# The equilibrium of LiBH₃ along a dilation: bounds proved in Lean

## Problem

I want rigorous lower and upper bounds on the t between 0.4 and 2.2 that minimises E(t), where E(t) is the ground-state energy of LiBH₃ (11 electrons). The nuclei are at t times the positions that the Lean file below lists in bohr. The Hamiltonian is the nonrelativistic Coulomb one, with point nuclei clamped at each geometry, and the energy includes their repulsion.

## Result

The exact value is between 0.5647 and 2.200000000001. The bounds differ by 74% of the upper one.

## The claim in Lean 4

```lean
import Mathlib

open MeasureTheory

abbrev Space := EuclideanSpace ℝ (Fin 3)

/-- `N` quantum particles: their masses, their potential energy, and a condition on their wave function. -/
structure Particles (N : ℕ) where
  mass : Fin N → ℝ
  potential : (Fin N → Space) → ℝ
  Allowed : ((Fin N → Space) → ℝ) → Prop

def Particles.IsState {N : ℕ} (S : Particles N) (ψ : (Fin N → Space) → ℝ) : Prop :=
  ContDiff ℝ (⊤ : ℕ∞) ψ ∧ HasCompactSupport ψ ∧ S.Allowed ψ ∧ ∫ x, ψ x ^ 2 = 1

noncomputable def kinetic {N : ℕ} (mass : Fin N → ℝ) (ψ : (Fin N → Space) → ℝ)
    (x : Fin N → Space) : ℝ :=
  ∑ i, ∑ k, fderiv ℝ ψ x (Pi.single i (EuclideanSpace.single k 1)) ^ 2 / (2 * mass i)

noncomputable def Particles.energy {N : ℕ} (S : Particles N) (ψ : (Fin N → Space) → ℝ) : ℝ :=
  ∫ x, (kinetic S.mass ψ x + S.potential x * ψ x ^ 2)

noncomputable def Particles.groundEnergy {N : ℕ} (S : Particles N) : ℝ :=
  sInf (S.energy '' {ψ | S.IsState ψ})

/-- The Pauli principle for electrons, of which the first `up` have spin up and the rest spin down. -/
def Pauli {N : ℕ} (up : ℕ) (ψ : (Fin N → Space) → ℝ) : Prop :=
  ∀ i j : Fin N, i ≠ j → (i.val < up ↔ j.val < up) → ∀ x, ψ (x ∘ Equiv.swap i j) = -ψ x

/-- The Coulomb energy of electrons at `x`, among nuclei given as (charge, position). -/
noncomputable def coulomb {N : ℕ} (nuclei : List (ℝ × Space)) (x : Fin N → Space) : ℝ :=
  ∑ i, ((∑ j ∈ Finset.Iio i, 1 / ‖x i - x j‖) - (nuclei.map fun n => n.1 / ‖x i - n.2‖).sum)

/-- The Coulomb repulsion of the nuclei, with each pair counted once. -/
noncomputable def nuclearRepulsion : List (ℝ × Space) → ℝ
  | [] => 0
  | n :: rest => (rest.map fun m => n.1 * m.1 / ‖n.2 - m.2‖).sum + nuclearRepulsion rest

/-- `N` electrons, `up` of them with spin up, among fixed nuclei. -/
noncomputable def molecule (N up : ℕ) (nuclei : List (ℝ × Space)) : Particles N where
  mass _ := 1
  potential x := coulomb nuclei x + nuclearRepulsion nuclei
  Allowed := Pauli up

/-- The same particles, with a further condition on their wave function. -/
def Particles.restrict {N : ℕ} (S : Particles N) (P : ((Fin N → Space) → ℝ) → Prop) : Particles N :=
  { S with Allowed := fun ψ => S.Allowed ψ ∧ P ψ }

/-- The same particles, with `V` added to their potential energy. -/
def Particles.perturb {N : ℕ} (S : Particles N) (V : (Fin N → Space) → ℝ) : Particles N :=
  { S with potential := fun x => S.potential x + V x }

/-- The energy levels, by the min-max principle. They are counted from 0, with multiplicity. -/
noncomputable def Particles.level {N : ℕ} (S : Particles N) (k : ℕ) : ℝ :=
  sInf {E | ∃ ψ : Fin (k + 1) → (Fin N → Space) → ℝ, ∀ c : Fin (k + 1) → ℝ, ∑ a, c a ^ 2 = 1 →
    S.IsState (∑ a, c a • ψ a) ∧ S.energy (∑ a, c a • ψ a) ≤ E}

noncomputable def mean {N : ℕ} (f ψ : (Fin N → Space) → ℝ) : ℝ :=
  ∫ x, f x * ψ x ^ 2

/-- The value of `A` in the ground state, or its least value if there are several: the lower limit of
`A ψ` as the energy of `ψ` tends to the lowest. -/
noncomputable def Particles.groundValue {N : ℕ} (S : Particles N) (A : ((Fin N → Space) → ℝ) → ℝ) : ℝ :=
  sSup {a | ∃ ε > 0, ∀ ψ, S.IsState ψ → S.energy ψ ≤ S.groundEnergy + ε → a ≤ A ψ}

/-- The nuclei, with their positions multiplied by `t`. -/
noncomputable def dilated (t : ℝ) (nuclei : List (ℝ × Space)) : List (ℝ × Space) :=
  nuclei.map fun n => (n.1, t • n.2)

/-- The point of `D` where `f` is lowest, or the least such point if there are several: the lower limit
of `t` as `f t` tends to its infimum. -/
noncomputable def minimiser (f : ℝ → ℝ) (D : Set ℝ) : ℝ :=
  sSup {a | ∃ ε > 0, ∀ t ∈ D, f t ≤ sInf (f '' D) + ε → a ≤ t}

noncomputable def nuclei : List (ℝ × Space) :=
  [(5, !₂[0, 0, 1.83]), (3, !₂[0, 0, -2.907]), (1, !₂[2.042, 0, 2.796]),
   (1, !₂[-2.042, 0, 2.796]), (1, !₂[0, 0, -6.022])]

noncomputable def curve (t : ℝ) : ℝ :=
  (molecule 11 6 (dilated t nuclei)).groundEnergy

noncomputable def quantity : ℝ :=
  minimiser curve (Set.Icc 0.4 2.2)

def Claim (bound : ℝ) : Prop :=
  bound ≤ quantity
```

## Numerical facts

These assertions were checked in ball arithmetic. The proof assumes them, as the proposition `Facts` about exact real numbers, with their definitions in the namespace `Numerics`. A body of `...` stands for an array in the certificate.

```python
bits = 128
def cu(a: Real) -> Real:
    return pi / a * sqrt(pi / a)
def dq(x: Real, y: Real, z: Real, X: Real, Y: Real, Z: Real) -> Real:
    return (x - X) ** 2 + (y - Y) ** 2 + (z - Z) ** 2
def ZZ(k: Nat) -> Real:
    return 5 if k == 0 else 3 if k == 1 else 1
def NXi(k: Nat) -> Real:
    return 2042 if k == 2 else -2042 if k == 3 else 0
def NZi(k: Nat) -> Real:
    return 1830 if k == 0 else -2907 if k == 1 else -6022 if k == 4 else 2796
def ok(a: Real, b: Real, c: Real) -> Real:
    return min(min(a, b), a * b - c ** 2)
def mo(p: Nat, c: Real, a: Real) -> Real:
    return c if p == 0 else -c * a if p == 1 else abs(c) * a ** 2 / 2 if p == 2 else abs(c)
def sgm(p: Nat, a: Real, b: Real, c: Real, x: Real) -> Real:
    return a * x ** 2 + b * x + c if p == 0 else -(a * x ** 4 + b * x ** 3 / 2) if p == 1 else abs(a) * x ** 6 + abs(b) * x ** 5 * 3 / 8 if p == 2 else abs(a) * x ** 2 + abs(b) * x
def gap(a: Nat, b: Nat, x: Nat) -> Nat:
    return ((a - x) + (x - b)) * ((a - x) + (x - b))
# ---- Gaussian integrals
hsp = sqrt(pi) / 2
def b0(x: Real) -> Real:
    s = sqrt(max(x, 0.0000000001))
    return boys(0, x) if x < 0.000000001 else hsp * erf(s) / s
def ov(a: Real, b: Real, R: Real) -> Real:
    return exp(-(a * b / (a + b)) * R) * cu(a + b)
def kin(a: Real, b: Real, R: Real) -> Real:
    return 2 * (a * b / (a + b)) * (3 - 2 * (a * b / (a + b)) * R) * ov(a, b, R)
def cou(a: Real, b: Real, R: Real) -> Real:
    return pi * sqrt(pi / (a + b)) / (2 * a * b) * b0(a * b / (a + b) * R)
def att(a: Real, R: Real) -> Real:
    return 2 * pi / a * b0(a * R)
def NX(k: Nat) -> Real:
    return NXi(k) / 1000
def NZ(k: Nat) -> Real:
    return NZi(k) / 1000
def EN(t: Real) -> Real:
    return sum(sum(ZZ(l) * ZZ(k) / sqrt(dq(t * NX(l), 0, t * NZ(l), t * NX(k), 0, t * NZ(k))) for l in range(k)) for k in range(5))
def ix(a: Nat, b: Nat) -> Nat:
    return a * (a + 1) // 2 + b if b <= a else b * (b + 1) // 2 + a

def gker(a: Real, u: Real, x: Real) -> Real:
    w = 1 / (1 + a * u)
    return w * sqrt(w) * exp(-(a * w * x))

def bsg(b: Nat) -> Real:
    return real(1) if b < 4 else -real(1)
# ---- basis functions and orthonormal orbitals
def gA_u() -> Nat: ...
def gn_u() -> Nat: ...
def gM_u() -> Nat: ...
def gl_u(a: Nat) -> Real: ...
def gx_u(a: Nat) -> Real: ...
def gy_u(a: Nat) -> Real: ...
def gz_u(a: Nat) -> Real: ...
def g0_u(p: Nat, a: Nat) -> Real: ...
def pa_u(k: Nat) -> Nat: ...
def pb_u(k: Nat) -> Nat: ...
@table(gA_u())
def ge_u(a: Nat) -> Real:
    return max(gl_u(a), 0.000000001)
@table(gA_u(), gA_u())
def gd_u(a: Nat, b: Nat) -> Real:
    return dq(gx_u(a), gy_u(a), gz_u(a), gx_u(b), gy_u(b), gz_u(b))
@table(gA_u(), gA_u())
def gS_u(a: Nat, b: Nat) -> Real:
    return ov(ge_u(a), ge_u(b), gd_u(a, b))
@table(gA_u(), gA_u())
def pK_u(a: Nat, b: Nat) -> Real:
    return exp(-(ge_u(a) * ge_u(b) / (ge_u(a) + ge_u(b))) * gd_u(a, b))
@table(gA_u(), gA_u())
def pE_u(a: Nat, b: Nat) -> Real:
    return ge_u(a) + ge_u(b)
@table(gA_u(), gA_u())
def pX_u(a: Nat, b: Nat) -> Real:
    return (ge_u(a) * gx_u(a) + ge_u(b) * gx_u(b)) / (ge_u(a) + ge_u(b))
@table(gA_u(), gA_u())
def pY_u(a: Nat, b: Nat) -> Real:
    return (ge_u(a) * gy_u(a) + ge_u(b) * gy_u(b)) / (ge_u(a) + ge_u(b))
@table(gA_u(), gA_u())
def pZ_u(a: Nat, b: Nat) -> Real:
    return (ge_u(a) * gz_u(a) + ge_u(b) * gz_u(b)) / (ge_u(a) + ge_u(b))
@table(gM_u(), gn_u())
def gS1_u(q: Nat, a: Nat) -> Real:
    return sum(g0_u(q, b) * gS_u(a, b) for b in range(gn_u()))
@table(gM_u() + 1, gM_u(), gM_u())
def gG_u(k: Nat, p: Nat, q: Nat) -> Real:
    return sum(g0_u(p, a) * gS1_u(q, a) for a in range(gn_u())) if k == 0 else gG_u(k - 1, p, q) - (gG_u(k - 1, p, k - 1) / gG_u(k - 1, k - 1, k - 1) if k - 1 < p else 0) * gG_u(k - 1, k - 1, q) - (gG_u(k - 1, q, k - 1) / gG_u(k - 1, k - 1, k - 1) if k - 1 < q else 0) * gG_u(k - 1, p, k - 1) + (gG_u(k - 1, p, k - 1) / gG_u(k - 1, k - 1, k - 1) if k - 1 < p else 0) * (gG_u(k - 1, q, k - 1) / gG_u(k - 1, k - 1, k - 1) if k - 1 < q else 0) * gG_u(k - 1, k - 1, k - 1)
@table(gM_u() + 1, gM_u(), gn_u())
def gT_u(k: Nat, p: Nat, a: Nat) -> Real:
    return g0_u(p, a) if k == 0 else gT_u(k - 1, p, a) - (gG_u(k - 1, p, k - 1) / gG_u(k - 1, k - 1, k - 1) if k - 1 < p else 0) * gT_u(k - 1, k - 1, a)
@table(gM_u(), gn_u())
def gC_u(p: Nat, a: Nat) -> Real:
    return gT_u(gM_u(), p, a) / sqrt(gG_u(gM_u(), p, p))
assert 0 < gM_u() and gM_u() <= gn_u()
assert all(0 < gG_u(k, k, k) and 0 < gG_u(gM_u(), k, k) for k in range(gM_u()))
assert all((pa_u(ix(a, b)) == a and pb_u(ix(a, b)) == b) or (pa_u(ix(a, b)) == b and pb_u(ix(a, b)) == a) for a in range(gn_u()) for b in range(gn_u()))
def pD_u(a: Nat, b: Nat, c: Nat, d: Nat) -> Real:
    return dq(pX_u(a, b), pY_u(a, b), pZ_u(a, b), pX_u(c, d), pY_u(c, d), pZ_u(c, d))
def pN_u(a: Nat, b: Nat, t: Real, k: Nat) -> Real:
    return dq(pX_u(a, b), pY_u(a, b), pZ_u(a, b), t * NX(k), 0, t * NZ(k))
def er_u(a: Nat, b: Nat, c: Nat, d: Nat) -> Real:
    return pK_u(a, b) * pK_u(c, d) * (4 * pi * cou(pE_u(a, b), pE_u(c, d), pD_u(a, b, c, d)))
# ---- four-index transformation
nP_u = ix(gn_u(), 0)
mP_u = ix(gM_u(), 0)
@table(nP_u, nP_u)
def e0_u(k: Nat, l: Nat) -> Real:
    return er_u(pa_u(k), pb_u(k), pa_u(l), pb_u(l)) if l <= k else 0
@table(nP_u, gn_u(), gM_u())
def t1_u(k: Nat, a: Nat, q: Nat) -> Real:
    return sum(gC_u(q, b) * e0_u(max(k, ix(a, b)), min(k, ix(a, b))) for b in range(gn_u()))
@table(nP_u, mP_u)
def t2_u(k: Nat, l: Nat) -> Real:
    return sum(gC_u(pa_u(l), a) * t1_u(k, a, pb_u(l)) for a in range(gn_u()))
@table(mP_u, gn_u(), gM_u())
def t3_u(l: Nat, a: Nat, q: Nat) -> Real:
    return sum(gC_u(q, b) * t2_u(ix(a, b), l) for b in range(gn_u()))
@table(mP_u, mP_u)
def t4_u(l: Nat, k: Nat) -> Real:
    return sum(gC_u(pa_u(k), a) * t3_u(l, a, pb_u(k)) for a in range(gn_u()))
# ---- configuration interaction
def uE_u() -> Real: ...
def uN_u() -> Nat: ...
def ud_u(I: Nat, a: Nat) -> Nat: ...
def uw_u(I: Nat) -> Real: ...
@table(gn_u(), gn_u())
def h1_u(a: Nat, b: Nat) -> Real:
    return kin(ge_u(a), ge_u(b), gd_u(a, b)) / 2 - pK_u(a, b) * sum(ZZ(k) * att(pE_u(a, b), pN_u(a, b, 1, k)) for k in range(5)) + (EN(1) - uE_u()) / 11 * gS_u(a, b)
@table(gM_u(), gM_u())
def h2_u(p: Nat, q: Nat) -> Real:
    return sum(gC_u(p, a) * sum(gC_u(q, b) * h1_u(a, b) for b in range(gn_u())) for a in range(gn_u())) / 10
def uW_u(p: Nat, r: Nat, q: Nat, s: Nat) -> Real:
    return t4_u(ix(r, s), ix(p, q)) / 2 + (h2_u(p, q) if r == s else 0)
@table(uN_u(), 2 * gM_u())
def ms_u(J: Nat, p: Nat) -> Nat:
    return prod(0 if ud_u(J, a) == p else 1 for a in range(11))
def miss_u(I: Nat, J: Nat) -> Nat:
    return sum(ms_u(J, ud_u(I, a)) for a in range(11))
def upd_u(I: Nat, i: Nat, j: Nat, p: Nat, q: Nat, a: Nat) -> Nat:
    return p if a == i else q if a == j else ud_u(I, a)
def s3_u(I: Nat, i: Nat, j: Nat, p: Nat, q: Nat) -> Nat:
    return prod(prod(1 if upd_u(I, i, j, p, q, a) < upd_u(I, i, j, p, q, b) else 0 if upd_u(I, i, j, p, q, a) == upd_u(I, i, j, p, q, b) else 2 for a in range(b)) for b in range(11))
def chi_u(k: Nat) -> Real:
    return 1 if k % 3 == 1 else -1 if k % 3 == 2 else 0
def fre_u(I: Nat, i: Nat, j: Nat, p: Nat) -> Nat:
    return 1 if p == ud_u(I, i) or p == ud_u(I, j) else ms_u(I, p)
def mel_u(I: Nat, J: Nat) -> Real:
    m = miss_u(I, J)
    return sum(sum(sum(sum(chi_u(s3_u(I, i, j, ud_u(J, k), ud_u(J, l))) * uW_u(ud_u(I, i) % gM_u(), ud_u(I, j) % gM_u(), ud_u(J, k) % gM_u(), ud_u(J, l) % gM_u()) if l // 6 == j // 6 and fre_u(I, i, j, ud_u(J, l)) != 0 else 0 for l in range(11)) if k // 6 == i // 6 and fre_u(I, i, j, ud_u(J, k)) != 0 else 0 for k in range(11)) if j != i and m == ms_u(J, ud_u(I, i)) + ms_u(J, ud_u(I, j)) else 0 for j in range(11)) for i in range(11))
uCI_u = sum(uw_u(I) * sum(0 if 2 < miss_u(I, J) else uw_u(J) * mel_u(I, J) for J in range(uN_u())) for I in range(uN_u()))
assert all(ud_u(I, a) // gM_u() == a // 6 and all(ud_u(I, b) < ud_u(I, a) for b in range(a)) for I in range(uN_u()) for a in range(11))
assert show(uCI_u) < 0
# ---- radial inequalities
def tN_a() -> Nat: ...
def wa_a(k: Nat) -> Real: ...
def wn_a(k: Nat) -> Real: ...
def hb_a(j: Nat) -> Real: ...
def hc_a(j: Nat) -> Real: ...
def rn0_a(l: Nat) -> Nat: ...
def rc0_a(l: Nat, j: Nat) -> Real: ...
def ra0_a(l: Nat, j: Nat) -> Real: ...
def rk0_a(l: Nat, j: Nat) -> Nat: ...
def eps_a(i: Nat) -> Real: ...
def e1_a(i: Nat) -> Real: ...
def gam_a(i: Nat) -> Real: ...
def ka_a(i: Nat) -> Real: ...
def rN_a(i: Nat) -> Nat: ...
def rr_a(i: Nat, n: Nat) -> Real: ...
def rn_a(l: Nat) -> Nat:
    return 40 if l == 0 else 8 if l == 4 else 0 if l == 6 else rn0_a(l)
@table(6, 160)
def rc_a(l: Nat, j: Nat) -> Real:
    return wn_a(j // 5) * hc_a(j) * cu(wa_a(j // 5) + hb_a(j)) if l == 0 else -wn_a(j) * cu(wa_a(j) + wa_a(j)) if l == 4 else rc0_a(l, j)
@table(6, 160)
def ra_a(l: Nat, j: Nat) -> Real:
    return wa_a(j // 5) * hb_a(j) / (wa_a(j // 5) + hb_a(j)) if l == 0 else wa_a(j) * wa_a(j) / (wa_a(j) + wa_a(j)) if l == 4 else ra0_a(l, j)
def rk_a(l: Nat, j: Nat) -> Nat:
    return (j if l == 0 else rk0_a(l, j)) % 5 if l < 4 else 5
assert all(0 < ra_a(l, j) for l in range(7) for j in range(rn_a(l)))
assert all(0 < wa_a(j) and 0 < wn_a(j) and 0 < hb_a(j) for j in range(40))
def rm_a(l: Nat, k: Nat, p: Nat, s: Real) -> Real:
    return sum(mo(p, rc_a(l, j), ra_a(l, j)) * exp(-ra_a(l, j) * s) if rk_a(l, j) == k else 0 for j in range(rn_a(l)))
def rg_a(i: Nat, f: Nat, p: Nat, s: Real) -> Real:
    return rm_a(f + 1 if i < 5 else f + 4, i, p, s) + rm_a(0 if i < 5 and 0 < f else 6, i, p, s)
def ral_a(i: Nat, f: Nat) -> Real:
    return eps_a(i) if i < 5 and f == 1 else 0
def rbe_a(i: Nat, f: Nat) -> Real:
    return (e1_a(i) if f == 0 else -ZZ(i)) if i < 5 else 1 if f == 0 else 0
def rga_a(i: Nat, f: Nat) -> Real:
    return gam_a(i) if f == 0 else ka_a(i) if f == 1 else 0 if i < 5 else 1
def rt_a(i: Nat, r: Real, f: Nat, p: Nat) -> Real:
    return sgm(p, ral_a(i, f), rbe_a(i, f), rga_a(i, f), 1 / r) + rg_a(i, f, p, r ** 2)
def rcell_a(i: Nat, r: Real, R: Real) -> Real:
    @table(3, 3)
    def T(f: Nat, p: Nat) -> Real:
        return rt_a(i, r, f, p)
    D = R ** 2 - r ** 2
    return min(ok(T(0, 0), T(1, 0), T(2, 0)), ok(T(0, 0) + T(0, 1) * D - T(0, 2) * D ** 2, T(1, 0) + T(1, 1) * D - T(1, 2) * D ** 2, abs(T(2, 0) + T(2, 1) * D) + T(2, 2) * D ** 2))
def rend_a(i: Nat, r: Real, R: Real) -> Real:
    def V(f: Nat) -> Real:
        return sgm(0, ral_a(i, f), rbe_a(i, f), rga_a(i, f), 1 / r) + rg_a(i, f, 0, 0)
    def E(f: Nat) -> Real:
        return abs(rg_a(i, f, 1, 0)) * r ** 2 + abs(rg_a(i, f, 2, 0)) * (r ** 2) ** 2
    def B(f: Nat) -> Real:
        return 2 * ral_a(i, f) / r + rbe_a(i, f)
    return min(min(ok(V(0) - E(0), V(1) - E(1), abs(V(2)) + E(2)), ok(B(0), B(1), B(2))), min(ok(ral_a(i, 0), ral_a(i, 1), ral_a(i, 2)), ok(rga_a(i, 0) - rt_a(i, R, 0, 3), rga_a(i, 1) - rt_a(i, R, 1, 3), abs(rga_a(i, 2)) + rt_a(i, R, 2, 3))))
assert all(all(0 < rr_a(i, n) for n in range(rN_a(i) + 1)) and 0 <= rend_a(i, rr_a(i, 0), rr_a(i, rN_a(i))) and all(0 <= rcell_a(i, rr_a(i, n), rr_a(i, n + 1)) for n in range(rN_a(i))) for i in range(6))
# ---- inequalities in space
def vm_a() -> Nat: ...
def kap_a() -> Real: ...
def eta_a() -> Real: ...
def vX_a(j: Nat) -> Nat: ...
def vY_a(j: Nat) -> Nat: ...
def vZ_a(j: Nat) -> Nat: ...
def va_a(j: Nat) -> Real: ...
def vc_a(j: Nat) -> Real: ...
def vr_a(q: Nat, j: Nat) -> Nat: ...
def px_a(j: Nat) -> Nat: ...
def py_a(j: Nat) -> Nat: ...
def zg_a(q: Nat, i: Nat) -> Nat: ...
vn_a = vm_a() + rn_a(2)
@table(2, vn_a)
def uc_a(q: Nat, j: Nat) -> Real:
    return vc_a(j) if q == 0 else -vc_a(j) * (5 / (8 * va_a(j))) if j // vm_a() == 0 else 0
@table(vn_a)
def ua_a(j: Nat) -> Real:
    return va_a(j) / 1000000000000
@table(2)
def uk_a(q: Nat) -> Real:
    return (kap_a() - sum(ka_a(i) for i in range(5)) if q == 0 else eta_a()) + sum(min(uc_a(q, j), 0) * exp(-ua_a(j) * real(vr_a(q, j)) ** 2) for j in range(vn_a))
def ulb_a(q: Nat, x0: Nat, x1: Nat, y0: Nat, y1: Nat, z0: Nat, z1: Nat) -> Real:
    x = (real(x0) + real(x1)) / 2
    y = (real(y0) + real(y1)) / 2
    z = (real(z0) + real(z1)) / 2
    hx = real(x1) - real(x0)
    hy = real(y1) - real(y0)
    hz = real(z1) - real(z0)
    hh = (hx ** 2 + hy ** 2 + hz ** 2) / 4
    @table(vn_a)
    def N(j: Nat) -> Nat:
        return vr_a(q, j) * vr_a(q, j) - (gap(x0, x1, vX_a(j)) + gap(y0, y1, vY_a(j)) + gap(z0, z1, vZ_a(j)))
    @table(vn_a)
    def W(j: Nat) -> Real:
        return 0 if N(j) == 0 else uc_a(q, j) * exp(-ua_a(j) * dq(x, y, z, vX_a(j), vY_a(j), vZ_a(j)))
    def K(b: Real) -> Real:
        return exp(b) - b
    return sum(0 if N(j) == 0 else W(j) * (1 - ua_a(j) * hh if 0 <= uc_a(q, j) else K(ua_a(j) * (hx * abs(x - vX_a(j)) + hy * abs(y - vY_a(j)) + hz * abs(z - vZ_a(j))))) for j in range(vn_a)) - (hx * abs(sum(0 if N(j) == 0 else W(j) * ua_a(j) * (x - vX_a(j)) for j in range(vn_a))) + hy * abs(sum(0 if N(j) == 0 else W(j) * ua_a(j) * (y - vY_a(j)) for j in range(vn_a))) + hz * abs(sum(0 if N(j) == 0 else W(j) * ua_a(j) * (z - vZ_a(j)) for j in range(vn_a))))
def uck_a(q: Nat, d: Nat, x0: Nat, x1: Nat, y0: Nat, y1: Nat, z0: Nat, z1: Nat) -> Nat:
    return 1 if d == 0 else 0 if 0 <= uk_a(q) + ulb_a(q, x0, x1, y0, y1, z0, z1) else uck_a(q, d - 1, x0, (x0 + x1) // 2, y0, y1, z0, z1) + uck_a(q, d - 1, (x0 + x1) // 2, x1, y0, y1, z0, z1) if y1 - y0 <= x1 - x0 and z1 - z0 <= x1 - x0 else uck_a(q, d - 1, x0, x1, y0, (y0 + y1) // 2, z0, z1) + uck_a(q, d - 1, x0, x1, (y0 + y1) // 2, y1, z0, z1) if z1 - z0 <= y1 - y0 else uck_a(q, d - 1, x0, x1, y0, y1, z0, (z0 + z1) // 2) + uck_a(q, d - 1, x0, x1, y0, y1, (z0 + z1) // 2, z1)
assert 0 < vm_a() and all(0 < va_a(j) and (vm_a() <= j or 0 < vc_a(j)) for j in range(vn_a))
assert all(px_a(j) < vn_a and px_a(px_a(j)) == j and px_a(j) // vm_a() == j // vm_a() and vc_a(px_a(j)) == vc_a(j) and va_a(px_a(j)) == va_a(j) and vX_a(px_a(j)) + vX_a(j) == 2147483648 and vY_a(px_a(j)) == vY_a(j) and vZ_a(px_a(j)) == vZ_a(j) for j in range(vn_a))
assert all(py_a(j) < vn_a and py_a(py_a(j)) == j and py_a(j) // vm_a() == j // vm_a() and vc_a(py_a(j)) == vc_a(j) and va_a(py_a(j)) == va_a(j) and vY_a(py_a(j)) + vY_a(j) == 2147483648 and vX_a(py_a(j)) == vX_a(j) and vZ_a(py_a(j)) == vZ_a(j) for j in range(vn_a))
assert all(vc_a(vm_a() + j) == -rc_a(2, j) and va_a(vm_a() + j) == ra_a(2, j) and real(vX_a(vm_a() + j)) == 1073741824 + real(tN_a()) * NXi(rk_a(2, j)) and vY_a(vm_a() + j) == 1073741824 and real(vZ_a(vm_a() + j)) == 1073741824 + real(tN_a()) * NZi(rk_a(2, j)) for j in range(rn_a(2)))
assert all(0 <= uk_a(q) and all(vX_a(j) + vr_a(q, j) <= 2147483648 and vY_a(j) + vr_a(q, j) <= 2147483648 and vZ_a(j) + vr_a(q, j) <= zg_a(q, 12) and zg_a(q, 0) + vr_a(q, j) <= vZ_a(j) for j in range(vn_a)) and all(uck_a(q, 100, 1073741824, 2147483648, 1073741824, 2147483648, zg_a(q, i), zg_a(q, i + 1)) == 0 for i in range(12)) for q in range(2))
# ---- basis functions and orthonormal orbitals
def gA_a() -> Nat: ...
def gn_a() -> Nat: ...
def gM_a() -> Nat: ...
def gl_a(a: Nat) -> Real: ...
def gx_a(a: Nat) -> Real: ...
def gy_a(a: Nat) -> Real: ...
def gz_a(a: Nat) -> Real: ...
def g0_a(p: Nat, a: Nat) -> Real: ...
def pa_a(k: Nat) -> Nat: ...
def pb_a(k: Nat) -> Nat: ...
@table(gA_a())
def ge_a(a: Nat) -> Real:
    return max(gl_a(a), 0.000000001)
@table(gA_a(), gA_a())
def gd_a(a: Nat, b: Nat) -> Real:
    return dq(gx_a(a), gy_a(a), gz_a(a), gx_a(b), gy_a(b), gz_a(b))
@table(gA_a(), gA_a())
def gS_a(a: Nat, b: Nat) -> Real:
    return ov(ge_a(a), ge_a(b), gd_a(a, b))
@table(gA_a(), gA_a())
def pK_a(a: Nat, b: Nat) -> Real:
    return exp(-(ge_a(a) * ge_a(b) / (ge_a(a) + ge_a(b))) * gd_a(a, b))
@table(gA_a(), gA_a())
def pE_a(a: Nat, b: Nat) -> Real:
    return ge_a(a) + ge_a(b)
@table(gA_a(), gA_a())
def pX_a(a: Nat, b: Nat) -> Real:
    return (ge_a(a) * gx_a(a) + ge_a(b) * gx_a(b)) / (ge_a(a) + ge_a(b))
@table(gA_a(), gA_a())
def pY_a(a: Nat, b: Nat) -> Real:
    return (ge_a(a) * gy_a(a) + ge_a(b) * gy_a(b)) / (ge_a(a) + ge_a(b))
@table(gA_a(), gA_a())
def pZ_a(a: Nat, b: Nat) -> Real:
    return (ge_a(a) * gz_a(a) + ge_a(b) * gz_a(b)) / (ge_a(a) + ge_a(b))
@table(gM_a(), gn_a())
def gS1_a(q: Nat, a: Nat) -> Real:
    return sum(g0_a(q, b) * gS_a(a, b) for b in range(gn_a()))
@table(gM_a() + 1, gM_a(), gM_a())
def gG_a(k: Nat, p: Nat, q: Nat) -> Real:
    return sum(g0_a(p, a) * gS1_a(q, a) for a in range(gn_a())) if k == 0 else gG_a(k - 1, p, q) - (gG_a(k - 1, p, k - 1) / gG_a(k - 1, k - 1, k - 1) if k - 1 < p else 0) * gG_a(k - 1, k - 1, q) - (gG_a(k - 1, q, k - 1) / gG_a(k - 1, k - 1, k - 1) if k - 1 < q else 0) * gG_a(k - 1, p, k - 1) + (gG_a(k - 1, p, k - 1) / gG_a(k - 1, k - 1, k - 1) if k - 1 < p else 0) * (gG_a(k - 1, q, k - 1) / gG_a(k - 1, k - 1, k - 1) if k - 1 < q else 0) * gG_a(k - 1, k - 1, k - 1)
@table(gM_a() + 1, gM_a(), gn_a())
def gT_a(k: Nat, p: Nat, a: Nat) -> Real:
    return g0_a(p, a) if k == 0 else gT_a(k - 1, p, a) - (gG_a(k - 1, p, k - 1) / gG_a(k - 1, k - 1, k - 1) if k - 1 < p else 0) * gT_a(k - 1, k - 1, a)
@table(gM_a(), gn_a())
def gC_a(p: Nat, a: Nat) -> Real:
    return gT_a(gM_a(), p, a) / sqrt(gG_a(gM_a(), p, p))
assert 0 < gM_a() and gM_a() <= gn_a()
assert all(0 < gG_a(k, k, k) and 0 < gG_a(gM_a(), k, k) for k in range(gM_a()))
assert all((pa_a(ix(a, b)) == a and pb_a(ix(a, b)) == b) or (pa_a(ix(a, b)) == b and pb_a(ix(a, b)) == a) for a in range(gn_a()) for b in range(gn_a()))
def pD_a(a: Nat, b: Nat, c: Nat, d: Nat) -> Real:
    return dq(pX_a(a, b), pY_a(a, b), pZ_a(a, b), pX_a(c, d), pY_a(c, d), pZ_a(c, d))
def pN_a(a: Nat, b: Nat, t: Real, k: Nat) -> Real:
    return dq(pX_a(a, b), pY_a(a, b), pZ_a(a, b), t * NX(k), 0, t * NZ(k))
# ---- the one-body operator
def oA_a(p: Nat, q: Nat) -> Real: ...
def oP_a(l: Nat, k: Nat) -> Real: ...
def oR_a(l: Nat, k: Nat) -> Real: ...
tv_a = real(tN_a()) / 1000
oN_a = gA_a() + vm_a()
def ta_a(k: Nat) -> Real:
    return ra_a(3, k) if k < rn_a(3) else 0
@table(gA_a(), rn_a(3) + 1)
def mc_a(i: Nat, k: Nat) -> Real:
    return (rc_a(3, k) if k < rn_a(3) else -kap_a()) * exp(-(ta_a(k) * ge_a(i) / (ta_a(k) + ge_a(i))) * dq(tv_a * NX(rk_a(3, k)), 0, tv_a * NZ(rk_a(3, k)), gx_a(i), gy_a(i), gz_a(i)))
@table(gA_a(), rn_a(3) + 1)
def ma_a(i: Nat, k: Nat) -> Real:
    return ta_a(k) + ge_a(i)
@table(gA_a(), rn_a(3) + 1)
def mx_a(i: Nat, k: Nat) -> Real:
    return (ta_a(k) * (tv_a * NX(rk_a(3, k))) + ge_a(i) * gx_a(i)) / (ta_a(k) + ge_a(i))
@table(gA_a(), rn_a(3) + 1)
def my_a(i: Nat, k: Nat) -> Real:
    return (ta_a(k) * 0 + ge_a(i) * gy_a(i)) / (ta_a(k) + ge_a(i))
@table(gA_a(), rn_a(3) + 1)
def mz_a(i: Nat, k: Nat) -> Real:
    return (ta_a(k) * (tv_a * NZ(rk_a(3, k))) + ge_a(i) * gz_a(i)) / (ta_a(k) + ge_a(i))
@table(oN_a)
def oa_a(k: Nat) -> Real:
    return ge_a(k) if k < gA_a() else va_a(k - gA_a())
@table(oN_a)
def ox_a(k: Nat) -> Real:
    return gx_a(k) if k < gA_a() else (real(vX_a(k - gA_a())) - 1073741824) / 1000000
@table(oN_a)
def oy_a(k: Nat) -> Real:
    return gy_a(k) if k < gA_a() else (real(vY_a(k - gA_a())) - 1073741824) / 1000000
@table(oN_a)
def oz_a(k: Nat) -> Real:
    return gz_a(k) if k < gA_a() else (real(vZ_a(k - gA_a())) - 1073741824) / 1000000
def oF_a(i: Nat, a: Real, x: Real, y: Real, z: Real) -> Real:
    return sum(mc_a(i, k) * cou(ma_a(i, k), a, dq(mx_a(i, k), my_a(i, k), mz_a(i, k), x, y, z)) for k in range(rn_a(3) + 1)) - ov(a, ge_a(i), dq(x, y, z, gx_a(i), gy_a(i), gz_a(i))) / 2
def oG_a(l: Nat, a: Nat, b: Nat) -> Real:
    return sum(rc_a(l, i) * ov(ra_a(l, i), pE_a(a, b), pN_a(a, b, tv_a, rk_a(l, i))) for i in range(rn_a(l)))
def om_a(g: Nat, k: Nat) -> Nat: ...
def ot_a(g: Nat, k: Nat) -> Nat: ...
def osx_a(g: Nat) -> Real:
    return -1 if g % 2 == 1 else 1
def osy_a(g: Nat) -> Real:
    return -1 if 2 <= g else 1
def otc_a(k: Nat) -> Real:
    return rc_a(3, k) if k < rn_a(3) else -kap_a()
def og_a(i: Nat, j: Nat) -> Nat:
    k0 = (i * 4096 + j) * 4 + 3
    k1 = (om_a(1, i) * 4096 + om_a(1, j)) * 4 + 2
    k2 = (om_a(2, i) * 4096 + om_a(2, j)) * 4 + 1
    k3 = (om_a(3, i) * 4096 + om_a(3, j)) * 4
    return 3 - max(max(k0, k1), max(k2, k3)) % 4
def oVf_a(i: Nat, j: Nat) -> Real:
    return sum(mc_a(j, k) * oF_a(i, ma_a(j, k), mx_a(j, k), my_a(j, k), mz_a(j, k)) for k in range(rn_a(3) + 1))
@table(gA_a(), gA_a())
def oV1_a(i: Nat, j: Nat) -> Real:
    return oVf_a(i, j) if og_a(i, j) == 0 and j <= i else 0
def oV2_a(i: Nat, j: Nat) -> Real:
    return oV1_a(om_a(og_a(i, j), i), om_a(og_a(i, j), j)) if og_a(i, j) < 4 and i < gA_a() and j < gA_a() and og_a(om_a(og_a(i, j), i), om_a(og_a(i, j), j)) == 0 and om_a(og_a(i, j), j) <= om_a(og_a(i, j), i) else oVf_a(i, j)
@table(oN_a, gA_a())
def oE1_a(k: Nat, i: Nat) -> Real:
    return oF_a(i, oa_a(k), ox_a(k), oy_a(k), oz_a(k)) if og_a(k, i) == 0 else 0
@table(gA_a(), gA_a())
def oVV_a(i: Nat, j: Nat) -> Real:
    return oV2_a(i, j) - (pK_a(i, j) * oG_a(3, i, j) - kap_a() * gS_a(i, j) - kin(ge_a(i), ge_a(j), gd_a(i, j)) / 2) / 2 if j <= i else 0
@table(oN_a, gA_a())
def oEV_a(k: Nat, i: Nat) -> Real:
    return oE1_a(om_a(og_a(k, i), k), om_a(og_a(k, i), i)) if og_a(k, i) < 4 and k < oN_a and i < gA_a() and og_a(om_a(og_a(k, i), k), om_a(og_a(k, i), i)) == 0 else oF_a(i, oa_a(k), ox_a(k), oy_a(k), oz_a(k))
@table(oN_a, oN_a)
def oEE_a(i: Nat, j: Nat) -> Real:
    return cou(oa_a(i), oa_a(j), dq(ox_a(i), oy_a(i), oz_a(i), ox_a(j), oy_a(j), oz_a(j))) if j <= i else 0
@table(gA_a(), gA_a())
def oVe_a(i: Nat, l: Nat) -> Real:
    return sum(oP_a(l, k) * oVV_a(max(i, k), min(i, k)) + oR_a(l, k) * oEV_a(k, i) for k in range(gA_a()))
@table(oN_a, gA_a())
def oEe_a(i: Nat, l: Nat) -> Real:
    return sum(oP_a(l, k) * oEV_a(i, k) + oR_a(l, k) * oEE_a(max(i, k), min(i, k)) for k in range(gA_a()))
@table(oN_a, gA_a())
def oXe_a(i: Nat, l: Nat) -> Real:
    return oVe_a(i, l) if i < gA_a() else oEe_a(i, l)
oal_a = 1 / 2 - (4 * sum(eps_a(k) for k in range(5)) + eta_a())
@table(oN_a, oN_a)
def oQ_a(i: Nat, j: Nat) -> Real:
    return ((oVV_a(i, j) if i < gA_a() else oEV_a(i, j) if j < gA_a() else oEE_a(i, j)) - sum(oXe_a(i, l) * oXe_a(j, l) for l in range(gA_a()))) / oal_a if j <= i else 0
@table(gM_a(), gA_a())
def oS_a(p: Nat, i: Nat) -> Real:
    return sum(gC_a(p, a) * gS_a(a, i) for a in range(gn_a()))
@table(gM_a(), gA_a())
def oT_a(p: Nat, j: Nat) -> Real:
    return sum(oA_a(p, q) * oS_a(q, j) for q in range(gM_a()))
@table(gA_a(), gA_a())
def oH_a(i: Nat, j: Nat) -> Real:
    return kin(ge_a(i), ge_a(j), gd_a(i, j)) / 2 - (pK_a(i, j) * (sum((ZZ(k) + e1_a(k)) * att(pE_a(i, j), pN_a(i, j, tv_a, k)) for k in range(5)) + oG_a(1, i, j) - oG_a(0, i, j)) + sum(gam_a(k) for k in range(5)) * gS_a(i, j)) + kap_a() * gS_a(i, j) - sum(oS_a(p, i) * oT_a(p, j) for p in range(gM_a())) - (0.000000000000000000000001 if i == j else 0)
assert 0 < oal_a and gn_a() <= gA_a() and all(0 <= eps_a(k) for k in range(5))
assert all(0 < abs(oR_a(l, l)) and all(oP_a(l, k) == 0 and (k <= l or oR_a(l, k) == 0) for k in range(gA_a())) for l in range(gn_a()))
assert psd(gA_a(), lambda i, j: (1 if i == j else 0) - sum(oP_a(i, k) * oVe_a(k, j) + oR_a(i, k) * oEe_a(k, j) for k in range(gA_a())))
assert psd(oN_a, lambda i, j: ((oH_a(i, j) if j < gA_a() else 0) if i < gA_a() else cu(oa_a(i)) / vc_a(i - gA_a()) if i == j else 0) - oQ_a(max(i, j), min(i, j)))
assert all(all(om_a(g, i) < gA_a() and gl_a(om_a(g, i)) == gl_a(i) and gx_a(om_a(g, i)) == osx_a(g) * gx_a(i) and gy_a(om_a(g, i)) == osy_a(g) * gy_a(i) and gz_a(om_a(g, i)) == gz_a(i) for i in range(gA_a())) for g in range(4))
assert all(all(k < gA_a() or (gA_a() <= om_a(g, k) and va_a(om_a(g, k) - gA_a()) == va_a(k - gA_a()) and real(vX_a(om_a(g, k) - gA_a())) - 1073741824 == osx_a(g) * (real(vX_a(k - gA_a())) - 1073741824) and real(vY_a(om_a(g, k) - gA_a())) - 1073741824 == osy_a(g) * (real(vY_a(k - gA_a())) - 1073741824) and vZ_a(om_a(g, k) - gA_a()) == vZ_a(k - gA_a())) for k in range(oN_a)) for g in range(4))
assert all(all(ot_a(g, k) < rn_a(3) + 1 and ot_a(g, ot_a(g, k)) == k and ta_a(ot_a(g, k)) == ta_a(k) and otc_a(ot_a(g, k)) == otc_a(k) and NXi(rk_a(3, ot_a(g, k))) == osx_a(g) * NXi(rk_a(3, k)) and NZi(rk_a(3, ot_a(g, k))) == NZi(rk_a(3, k)) for k in range(rn_a(3) + 1)) for g in range(4))

# ---- integrals of the kernel R
def er_a(a: Nat, b: Nat, c: Nat, d: Nat) -> Real:
    u = 1 / pE_a(a, b) + 1 / pE_a(c, d)
    x = pD_a(a, b, c, d)
    return gS_a(a, b) * gS_a(c, d) * (ka_a(5) + 0.000000000001 + sum(rc_a(5, k) * gker(ra_a(5, k), u, x) for k in range(rn_a(5))))

assert 0 <= ka_a(5) + sum(rc_a(5, k) for k in range(rn_a(5)))
# ---- four-index transformation
nP_a = ix(gn_a(), 0)
mP_a = ix(gM_a(), 0)
@table(nP_a, nP_a)
def e0_a(k: Nat, l: Nat) -> Real:
    return er_a(pa_a(k), pb_a(k), pa_a(l), pb_a(l)) if l <= k else 0
@table(nP_a, gn_a(), gM_a())
def t1_a(k: Nat, a: Nat, q: Nat) -> Real:
    return sum(gC_a(q, b) * e0_a(max(k, ix(a, b)), min(k, ix(a, b))) for b in range(gn_a()))
@table(nP_a, mP_a)
def t2_a(k: Nat, l: Nat) -> Real:
    return sum(gC_a(pa_a(l), a) * t1_a(k, a, pb_a(l)) for a in range(gn_a()))
@table(mP_a, gn_a(), gM_a())
def t3_a(l: Nat, a: Nat, q: Nat) -> Real:
    return sum(gC_a(q, b) * t2_a(ix(a, b), l) for b in range(gn_a()))
@table(mP_a, mP_a)
def t4_a(l: Nat, k: Nat) -> Real:
    return sum(gC_a(pa_a(k), a) * t3_a(l, a, pb_a(k)) for a in range(gn_a()))

# ---- sum of squares
def zlo_a(k: Nat) -> Nat: ...
def zhi_a(k: Nat) -> Nat: ...
def zU_a() -> Nat: ...
def zo_a(b: Nat, i: Nat) -> Nat: ...
def zl_a(b: Nat, i: Nat) -> Nat: ...
def zi_a(i: Nat) -> Nat: ...
def zp_a(i: Nat) -> Nat: ...
def zs_a(i: Nat) -> Real: ...
def zN_a(p: Nat, q: Nat) -> Real: ...
def zH_a(p: Nat, q: Nat) -> Real: ...
def bm_a(b: Nat) -> Nat: ...
def bP_a(b: Nat, i: Nat) -> Nat: ...
def bQ_a(b: Nat, i: Nat) -> Nat: ...
def bw_a(b: Nat, i: Nat) -> Real: ...

@table(zU_a())
def zu_a(k: Nat) -> Nat:
    return zlo_a(k) + 256 * (zhi_a(k) // 2 + 32768 if zhi_a(k) % 2 == 0 else 32767 - zhi_a(k) // 2)

@table(8, 1800, 1800)
def zA_a(b: Nat, i: Nat, j: Nat) -> Nat:
    x = zo_a(b, i)
    y = zo_a(b, j)
    return sum(zu_a(x + k) * zu_a(y + k) for k in range(min(min(zl_a(b, i), zl_a(b, j)), 1800))) if j <= i else 0

@table(8, 1800, 1801)
def zB_a(b: Nat, i: Nat, n: Nat) -> Nat:
    x = zo_a(b, i)
    return sum(zu_a(x + k) for k in range(n)) if n <= zl_a(b, i) else 0

def zT_a(b: Nat, i: Nat, j: Nat) -> Real:
    n = min(min(zl_a(b, i), zl_a(b, j)), 1800)
    return real(zA_a(b, i, j) + n * 8388736 * 8388736) - real(8388736 * (zB_a(b, i, n) + zB_a(b, j, n)))

def zZ_a(i: Nat, j: Nat) -> Real:
    return zs_a(i) * zs_a(j) * zT_a(zi_a(i) % 8, max(zp_a(i), zp_a(j)), min(zp_a(i), zp_a(j))) if zi_a(i) % 8 == zi_a(j) % 8 else 0

def zx_a(p: Nat, q: Nat) -> Nat:
    return 1 + p * gM_a() + q

def zy_a(p: Nat, q: Nat) -> Nat:
    return 1 + (p + gM_a()) * gM_a() + q

def zR_a(a: Nat, b: Nat, c: Nat, d: Nat) -> Real:
    return zZ_a(zx_a(c, a), zx_a(b, d)) - 2 * zZ_a(zy_a(d, a), zy_a(b, c)) - zZ_a(zy_a(c, a), zy_a(b, d)) - (zN_a(a, c) if b == d else 0)

def zY_a(a: Nat, b: Nat, c: Nat, d: Nat) -> Real:
    return zR_a(a, b, c, d) + zR_a(b, a, d, c)

def bY_a(b: Nat, i: Nat, c: Nat, j: Nat) -> Real:
    return 2 * bw_a(b, i) * bw_a(c, j) * (zY_a(bP_a(b, i), bQ_a(b, i), bP_a(c, j), bQ_a(c, j)) + bsg(c) * zY_a(bP_a(b, i), bQ_a(b, i), bQ_a(c, j), bP_a(c, j))) if b // 4 == c // 4 else 0

def zK_a(a: Nat, b: Nat, c: Nat, d: Nat) -> Real:
    return t4_a(ix(b, d), ix(a, c))

def bR_a(b: Nat, i: Nat, c: Nat, j: Nat) -> Real:
    p = bP_a(b, i)
    q = bQ_a(b, i)
    r = bP_a(c, j)
    s = bQ_a(c, j)
    return zK_a(p, q, r, s) + bsg(c) * zK_a(p, q, s, r) + bsg(b) * (zK_a(q, p, r, s) + bsg(c) * zK_a(q, p, s, r))

@table(3, gM_a(), gM_a())
def bW_a(z: Nat, p: Nat, q: Nat) -> Real:
    return sum(sum(bw_a(b, i) * bsg(b) ** z if bP_a(b, i) == p and bQ_a(b, i) == q else 0 for i in range(bm_a(b))) for b in range(8))

@table(1000, 8, 1000)
def bA_a(j: Nat, b: Nat, i: Nat) -> Real:
    return bR_a(b, i, b, j) + (0.00000001 if i == j else 0) if i < bm_a(b) and j < bm_a(b) else 0

@table(1000, 8, 1000)
def bB_a(i: Nat, b: Nat, j: Nat) -> Real:
    return (bY_a(b, i, b, j) + bY_a(b, j, b, i)) / 2 + (0.00000001 if i == j else 0) if i < bm_a(b) and j < bm_a(b) else 0

@table(1000, 8, 1000)
def bT_a(j: Nat, b: Nat, i: Nat) -> Real:
    return sum(bB_a(i, b, k) * bA_a(j, b, k) for k in range(bm_a(b))) if i < bm_a(b) and j < bm_a(b) else 0

@table(1000, 8, 1000)
def bU_a(i: Nat, b: Nat, j: Nat) -> Real:
    return sum(bA_a(i, b, k) * bT_a(j, b, k) for k in range(bm_a(b))) if i < bm_a(b) and j <= i else 0

zE_a = -zZ_a(0, 0) - 2 * sum(zH_a(p, p) for p in range(gM_a()))

assert psd(gM_a(), lambda p, q: zN_a(p, q))
assert psd(gM_a(), lambda p, q: zH_a(p, q))
assert psd(gM_a(), lambda q, s: oA_a(q, s) - sum(zZ_a(zx_a(p, q), zx_a(p, s)) + 3 * zZ_a(zy_a(p, q), zy_a(p, s)) for p in range(gM_a())) - 2 * zZ_a(0, zx_a(q, s)) - 10 * zN_a(q, s) + zH_a(q, s))
assert all(bm_a(b) <= 1000 and all(bP_a(b, i) < gM_a() and bQ_a(b, i) < gM_a() for i in range(bm_a(b))) for b in range(8))
assert all(all(bW_a(0, p, q) + bW_a(2, q, p) + (bW_a(1, p, q) + bW_a(1, q, p)) == 1 and (p == q or bW_a(1, p, q) + bW_a(1, q, p) == 0) for q in range(gM_a())) for p in range(gM_a()))
assert all(all(bm_a(b) <= i or all(b == c or all(abs(bR_a(b, i, c, j)) <= 0.000000000001 and abs(bY_a(b, i, c, j)) <= 0.000000000001 for j in range(bm_a(c))) for c in range(8)) for b in range(8)) for i in range(1000))
assert all(psd(bm_a(b), lambda i, j: bA_a(j, b, i) - bU_a(max(i, j), b, min(i, j)) - (0.00000001 if i == j else 0)) for b in range(8))

# ---- the lower bound at this geometry
def fD_a(l: Nat, k: Nat) -> Real:
    return dq(tv_a * NX(l), 0, tv_a * NZ(l), tv_a * NX(k), 0, tv_a * NZ(k))

def fS_a(m: Nat) -> Real:
    return sum(sum(hc_a(5 * m + k) * hc_a(5 * m + l) * ov(hb_a(5 * m + l), hb_a(5 * m + k), fD_a(l, k)) for l in range(5)) for k in range(5))

fL_a = zE_a + (EN(tv_a) - 11 * kap_a() - 55 * gam_a(5) - sum(wn_a(m) * (11 * (cu(wa_a(m) + wa_a(m)) / 2) + fS_a(m) / 2) for m in range(8)))
assert show(fL_a) < 0
# ---- radial inequalities
def tN_b() -> Nat: ...
def wa_b(k: Nat) -> Real: ...
def wn_b(k: Nat) -> Real: ...
def hb_b(j: Nat) -> Real: ...
def hc_b(j: Nat) -> Real: ...
def rn0_b(l: Nat) -> Nat: ...
def rc0_b(l: Nat, j: Nat) -> Real: ...
def ra0_b(l: Nat, j: Nat) -> Real: ...
def rk0_b(l: Nat, j: Nat) -> Nat: ...
def eps_b(i: Nat) -> Real: ...
def e1_b(i: Nat) -> Real: ...
def gam_b(i: Nat) -> Real: ...
def ka_b(i: Nat) -> Real: ...
def rN_b(i: Nat) -> Nat: ...
def rr_b(i: Nat, n: Nat) -> Real: ...
def rn_b(l: Nat) -> Nat:
    return 40 if l == 0 else 8 if l == 4 else 0 if l == 6 else rn0_b(l)
@table(6, 160)
def rc_b(l: Nat, j: Nat) -> Real:
    return wn_b(j // 5) * hc_b(j) * cu(wa_b(j // 5) + hb_b(j)) if l == 0 else -wn_b(j) * cu(wa_b(j) + wa_b(j)) if l == 4 else rc0_b(l, j)
@table(6, 160)
def ra_b(l: Nat, j: Nat) -> Real:
    return wa_b(j // 5) * hb_b(j) / (wa_b(j // 5) + hb_b(j)) if l == 0 else wa_b(j) * wa_b(j) / (wa_b(j) + wa_b(j)) if l == 4 else ra0_b(l, j)
def rk_b(l: Nat, j: Nat) -> Nat:
    return (j if l == 0 else rk0_b(l, j)) % 5 if l < 4 else 5
assert all(0 < ra_b(l, j) for l in range(7) for j in range(rn_b(l)))
assert all(0 < wa_b(j) and 0 < wn_b(j) and 0 < hb_b(j) for j in range(40))
def rm_b(l: Nat, k: Nat, p: Nat, s: Real) -> Real:
    return sum(mo(p, rc_b(l, j), ra_b(l, j)) * exp(-ra_b(l, j) * s) if rk_b(l, j) == k else 0 for j in range(rn_b(l)))
def rg_b(i: Nat, f: Nat, p: Nat, s: Real) -> Real:
    return rm_b(f + 1 if i < 5 else f + 4, i, p, s) + rm_b(0 if i < 5 and 0 < f else 6, i, p, s)
def ral_b(i: Nat, f: Nat) -> Real:
    return eps_b(i) if i < 5 and f == 1 else 0
def rbe_b(i: Nat, f: Nat) -> Real:
    return (e1_b(i) if f == 0 else -ZZ(i)) if i < 5 else 1 if f == 0 else 0
def rga_b(i: Nat, f: Nat) -> Real:
    return gam_b(i) if f == 0 else ka_b(i) if f == 1 else 0 if i < 5 else 1
def rt_b(i: Nat, r: Real, f: Nat, p: Nat) -> Real:
    return sgm(p, ral_b(i, f), rbe_b(i, f), rga_b(i, f), 1 / r) + rg_b(i, f, p, r ** 2)
def rcell_b(i: Nat, r: Real, R: Real) -> Real:
    @table(3, 3)
    def T(f: Nat, p: Nat) -> Real:
        return rt_b(i, r, f, p)
    D = R ** 2 - r ** 2
    return min(ok(T(0, 0), T(1, 0), T(2, 0)), ok(T(0, 0) + T(0, 1) * D - T(0, 2) * D ** 2, T(1, 0) + T(1, 1) * D - T(1, 2) * D ** 2, abs(T(2, 0) + T(2, 1) * D) + T(2, 2) * D ** 2))
def rend_b(i: Nat, r: Real, R: Real) -> Real:
    def V(f: Nat) -> Real:
        return sgm(0, ral_b(i, f), rbe_b(i, f), rga_b(i, f), 1 / r) + rg_b(i, f, 0, 0)
    def E(f: Nat) -> Real:
        return abs(rg_b(i, f, 1, 0)) * r ** 2 + abs(rg_b(i, f, 2, 0)) * (r ** 2) ** 2
    def B(f: Nat) -> Real:
        return 2 * ral_b(i, f) / r + rbe_b(i, f)
    return min(min(ok(V(0) - E(0), V(1) - E(1), abs(V(2)) + E(2)), ok(B(0), B(1), B(2))), min(ok(ral_b(i, 0), ral_b(i, 1), ral_b(i, 2)), ok(rga_b(i, 0) - rt_b(i, R, 0, 3), rga_b(i, 1) - rt_b(i, R, 1, 3), abs(rga_b(i, 2)) + rt_b(i, R, 2, 3))))
assert all(all(0 < rr_b(i, n) for n in range(rN_b(i) + 1)) and 0 <= rend_b(i, rr_b(i, 0), rr_b(i, rN_b(i))) and all(0 <= rcell_b(i, rr_b(i, n), rr_b(i, n + 1)) for n in range(rN_b(i))) for i in range(6))
# ---- inequalities in space
def vm_b() -> Nat: ...
def kap_b() -> Real: ...
def eta_b() -> Real: ...
def vX_b(j: Nat) -> Nat: ...
def vY_b(j: Nat) -> Nat: ...
def vZ_b(j: Nat) -> Nat: ...
def va_b(j: Nat) -> Real: ...
def vc_b(j: Nat) -> Real: ...
def vr_b(q: Nat, j: Nat) -> Nat: ...
def px_b(j: Nat) -> Nat: ...
def py_b(j: Nat) -> Nat: ...
def zg_b(q: Nat, i: Nat) -> Nat: ...
vn_b = vm_b() + rn_b(2)
@table(2, vn_b)
def uc_b(q: Nat, j: Nat) -> Real:
    return vc_b(j) if q == 0 else -vc_b(j) * (5 / (8 * va_b(j))) if j // vm_b() == 0 else 0
@table(vn_b)
def ua_b(j: Nat) -> Real:
    return va_b(j) / 1000000000000
@table(2)
def uk_b(q: Nat) -> Real:
    return (kap_b() - sum(ka_b(i) for i in range(5)) if q == 0 else eta_b()) + sum(min(uc_b(q, j), 0) * exp(-ua_b(j) * real(vr_b(q, j)) ** 2) for j in range(vn_b))
def ulb_b(q: Nat, x0: Nat, x1: Nat, y0: Nat, y1: Nat, z0: Nat, z1: Nat) -> Real:
    x = (real(x0) + real(x1)) / 2
    y = (real(y0) + real(y1)) / 2
    z = (real(z0) + real(z1)) / 2
    hx = real(x1) - real(x0)
    hy = real(y1) - real(y0)
    hz = real(z1) - real(z0)
    hh = (hx ** 2 + hy ** 2 + hz ** 2) / 4
    @table(vn_b)
    def N(j: Nat) -> Nat:
        return vr_b(q, j) * vr_b(q, j) - (gap(x0, x1, vX_b(j)) + gap(y0, y1, vY_b(j)) + gap(z0, z1, vZ_b(j)))
    @table(vn_b)
    def W(j: Nat) -> Real:
        return 0 if N(j) == 0 else uc_b(q, j) * exp(-ua_b(j) * dq(x, y, z, vX_b(j), vY_b(j), vZ_b(j)))
    def K(b: Real) -> Real:
        return exp(b) - b
    return sum(0 if N(j) == 0 else W(j) * (1 - ua_b(j) * hh if 0 <= uc_b(q, j) else K(ua_b(j) * (hx * abs(x - vX_b(j)) + hy * abs(y - vY_b(j)) + hz * abs(z - vZ_b(j))))) for j in range(vn_b)) - (hx * abs(sum(0 if N(j) == 0 else W(j) * ua_b(j) * (x - vX_b(j)) for j in range(vn_b))) + hy * abs(sum(0 if N(j) == 0 else W(j) * ua_b(j) * (y - vY_b(j)) for j in range(vn_b))) + hz * abs(sum(0 if N(j) == 0 else W(j) * ua_b(j) * (z - vZ_b(j)) for j in range(vn_b))))
def uck_b(q: Nat, d: Nat, x0: Nat, x1: Nat, y0: Nat, y1: Nat, z0: Nat, z1: Nat) -> Nat:
    return 1 if d == 0 else 0 if 0 <= uk_b(q) + ulb_b(q, x0, x1, y0, y1, z0, z1) else uck_b(q, d - 1, x0, (x0 + x1) // 2, y0, y1, z0, z1) + uck_b(q, d - 1, (x0 + x1) // 2, x1, y0, y1, z0, z1) if y1 - y0 <= x1 - x0 and z1 - z0 <= x1 - x0 else uck_b(q, d - 1, x0, x1, y0, (y0 + y1) // 2, z0, z1) + uck_b(q, d - 1, x0, x1, (y0 + y1) // 2, y1, z0, z1) if z1 - z0 <= y1 - y0 else uck_b(q, d - 1, x0, x1, y0, y1, z0, (z0 + z1) // 2) + uck_b(q, d - 1, x0, x1, y0, y1, (z0 + z1) // 2, z1)
assert 0 < vm_b() and all(0 < va_b(j) and (vm_b() <= j or 0 < vc_b(j)) for j in range(vn_b))
assert all(px_b(j) < vn_b and px_b(px_b(j)) == j and px_b(j) // vm_b() == j // vm_b() and vc_b(px_b(j)) == vc_b(j) and va_b(px_b(j)) == va_b(j) and vX_b(px_b(j)) + vX_b(j) == 2147483648 and vY_b(px_b(j)) == vY_b(j) and vZ_b(px_b(j)) == vZ_b(j) for j in range(vn_b))
assert all(py_b(j) < vn_b and py_b(py_b(j)) == j and py_b(j) // vm_b() == j // vm_b() and vc_b(py_b(j)) == vc_b(j) and va_b(py_b(j)) == va_b(j) and vY_b(py_b(j)) + vY_b(j) == 2147483648 and vX_b(py_b(j)) == vX_b(j) and vZ_b(py_b(j)) == vZ_b(j) for j in range(vn_b))
assert all(vc_b(vm_b() + j) == -rc_b(2, j) and va_b(vm_b() + j) == ra_b(2, j) and real(vX_b(vm_b() + j)) == 1073741824 + real(tN_b()) * NXi(rk_b(2, j)) and vY_b(vm_b() + j) == 1073741824 and real(vZ_b(vm_b() + j)) == 1073741824 + real(tN_b()) * NZi(rk_b(2, j)) for j in range(rn_b(2)))
assert all(0 <= uk_b(q) and all(vX_b(j) + vr_b(q, j) <= 2147483648 and vY_b(j) + vr_b(q, j) <= 2147483648 and vZ_b(j) + vr_b(q, j) <= zg_b(q, 12) and zg_b(q, 0) + vr_b(q, j) <= vZ_b(j) for j in range(vn_b)) and all(uck_b(q, 100, 1073741824, 2147483648, 1073741824, 2147483648, zg_b(q, i), zg_b(q, i + 1)) == 0 for i in range(12)) for q in range(2))
# ---- basis functions and orthonormal orbitals
def gA_b() -> Nat: ...
def gn_b() -> Nat: ...
def gM_b() -> Nat: ...
def gl_b(a: Nat) -> Real: ...
def gx_b(a: Nat) -> Real: ...
def gy_b(a: Nat) -> Real: ...
def gz_b(a: Nat) -> Real: ...
def g0_b(p: Nat, a: Nat) -> Real: ...
def pa_b(k: Nat) -> Nat: ...
def pb_b(k: Nat) -> Nat: ...
@table(gA_b())
def ge_b(a: Nat) -> Real:
    return max(gl_b(a), 0.000000001)
@table(gA_b(), gA_b())
def gd_b(a: Nat, b: Nat) -> Real:
    return dq(gx_b(a), gy_b(a), gz_b(a), gx_b(b), gy_b(b), gz_b(b))
@table(gA_b(), gA_b())
def gS_b(a: Nat, b: Nat) -> Real:
    return ov(ge_b(a), ge_b(b), gd_b(a, b))
@table(gA_b(), gA_b())
def pK_b(a: Nat, b: Nat) -> Real:
    return exp(-(ge_b(a) * ge_b(b) / (ge_b(a) + ge_b(b))) * gd_b(a, b))
@table(gA_b(), gA_b())
def pE_b(a: Nat, b: Nat) -> Real:
    return ge_b(a) + ge_b(b)
@table(gA_b(), gA_b())
def pX_b(a: Nat, b: Nat) -> Real:
    return (ge_b(a) * gx_b(a) + ge_b(b) * gx_b(b)) / (ge_b(a) + ge_b(b))
@table(gA_b(), gA_b())
def pY_b(a: Nat, b: Nat) -> Real:
    return (ge_b(a) * gy_b(a) + ge_b(b) * gy_b(b)) / (ge_b(a) + ge_b(b))
@table(gA_b(), gA_b())
def pZ_b(a: Nat, b: Nat) -> Real:
    return (ge_b(a) * gz_b(a) + ge_b(b) * gz_b(b)) / (ge_b(a) + ge_b(b))
@table(gM_b(), gn_b())
def gS1_b(q: Nat, a: Nat) -> Real:
    return sum(g0_b(q, b) * gS_b(a, b) for b in range(gn_b()))
@table(gM_b() + 1, gM_b(), gM_b())
def gG_b(k: Nat, p: Nat, q: Nat) -> Real:
    return sum(g0_b(p, a) * gS1_b(q, a) for a in range(gn_b())) if k == 0 else gG_b(k - 1, p, q) - (gG_b(k - 1, p, k - 1) / gG_b(k - 1, k - 1, k - 1) if k - 1 < p else 0) * gG_b(k - 1, k - 1, q) - (gG_b(k - 1, q, k - 1) / gG_b(k - 1, k - 1, k - 1) if k - 1 < q else 0) * gG_b(k - 1, p, k - 1) + (gG_b(k - 1, p, k - 1) / gG_b(k - 1, k - 1, k - 1) if k - 1 < p else 0) * (gG_b(k - 1, q, k - 1) / gG_b(k - 1, k - 1, k - 1) if k - 1 < q else 0) * gG_b(k - 1, k - 1, k - 1)
@table(gM_b() + 1, gM_b(), gn_b())
def gT_b(k: Nat, p: Nat, a: Nat) -> Real:
    return g0_b(p, a) if k == 0 else gT_b(k - 1, p, a) - (gG_b(k - 1, p, k - 1) / gG_b(k - 1, k - 1, k - 1) if k - 1 < p else 0) * gT_b(k - 1, k - 1, a)
@table(gM_b(), gn_b())
def gC_b(p: Nat, a: Nat) -> Real:
    return gT_b(gM_b(), p, a) / sqrt(gG_b(gM_b(), p, p))
assert 0 < gM_b() and gM_b() <= gn_b()
assert all(0 < gG_b(k, k, k) and 0 < gG_b(gM_b(), k, k) for k in range(gM_b()))
assert all((pa_b(ix(a, b)) == a and pb_b(ix(a, b)) == b) or (pa_b(ix(a, b)) == b and pb_b(ix(a, b)) == a) for a in range(gn_b()) for b in range(gn_b()))
def pD_b(a: Nat, b: Nat, c: Nat, d: Nat) -> Real:
    return dq(pX_b(a, b), pY_b(a, b), pZ_b(a, b), pX_b(c, d), pY_b(c, d), pZ_b(c, d))
def pN_b(a: Nat, b: Nat, t: Real, k: Nat) -> Real:
    return dq(pX_b(a, b), pY_b(a, b), pZ_b(a, b), t * NX(k), 0, t * NZ(k))
# ---- the one-body operator
def oA_b(p: Nat, q: Nat) -> Real: ...
def oP_b(l: Nat, k: Nat) -> Real: ...
def oR_b(l: Nat, k: Nat) -> Real: ...
tv_b = real(tN_b()) / 1000
oN_b = gA_b() + vm_b()
def ta_b(k: Nat) -> Real:
    return ra_b(3, k) if k < rn_b(3) else 0
@table(gA_b(), rn_b(3) + 1)
def mc_b(i: Nat, k: Nat) -> Real:
    return (rc_b(3, k) if k < rn_b(3) else -kap_b()) * exp(-(ta_b(k) * ge_b(i) / (ta_b(k) + ge_b(i))) * dq(tv_b * NX(rk_b(3, k)), 0, tv_b * NZ(rk_b(3, k)), gx_b(i), gy_b(i), gz_b(i)))
@table(gA_b(), rn_b(3) + 1)
def ma_b(i: Nat, k: Nat) -> Real:
    return ta_b(k) + ge_b(i)
@table(gA_b(), rn_b(3) + 1)
def mx_b(i: Nat, k: Nat) -> Real:
    return (ta_b(k) * (tv_b * NX(rk_b(3, k))) + ge_b(i) * gx_b(i)) / (ta_b(k) + ge_b(i))
@table(gA_b(), rn_b(3) + 1)
def my_b(i: Nat, k: Nat) -> Real:
    return (ta_b(k) * 0 + ge_b(i) * gy_b(i)) / (ta_b(k) + ge_b(i))
@table(gA_b(), rn_b(3) + 1)
def mz_b(i: Nat, k: Nat) -> Real:
    return (ta_b(k) * (tv_b * NZ(rk_b(3, k))) + ge_b(i) * gz_b(i)) / (ta_b(k) + ge_b(i))
@table(oN_b)
def oa_b(k: Nat) -> Real:
    return ge_b(k) if k < gA_b() else va_b(k - gA_b())
@table(oN_b)
def ox_b(k: Nat) -> Real:
    return gx_b(k) if k < gA_b() else (real(vX_b(k - gA_b())) - 1073741824) / 1000000
@table(oN_b)
def oy_b(k: Nat) -> Real:
    return gy_b(k) if k < gA_b() else (real(vY_b(k - gA_b())) - 1073741824) / 1000000
@table(oN_b)
def oz_b(k: Nat) -> Real:
    return gz_b(k) if k < gA_b() else (real(vZ_b(k - gA_b())) - 1073741824) / 1000000
def oF_b(i: Nat, a: Real, x: Real, y: Real, z: Real) -> Real:
    return sum(mc_b(i, k) * cou(ma_b(i, k), a, dq(mx_b(i, k), my_b(i, k), mz_b(i, k), x, y, z)) for k in range(rn_b(3) + 1)) - ov(a, ge_b(i), dq(x, y, z, gx_b(i), gy_b(i), gz_b(i))) / 2
def oG_b(l: Nat, a: Nat, b: Nat) -> Real:
    return sum(rc_b(l, i) * ov(ra_b(l, i), pE_b(a, b), pN_b(a, b, tv_b, rk_b(l, i))) for i in range(rn_b(l)))
def om_b(g: Nat, k: Nat) -> Nat: ...
def ot_b(g: Nat, k: Nat) -> Nat: ...
def osx_b(g: Nat) -> Real:
    return -1 if g % 2 == 1 else 1
def osy_b(g: Nat) -> Real:
    return -1 if 2 <= g else 1
def otc_b(k: Nat) -> Real:
    return rc_b(3, k) if k < rn_b(3) else -kap_b()
def og_b(i: Nat, j: Nat) -> Nat:
    k0 = (i * 4096 + j) * 4 + 3
    k1 = (om_b(1, i) * 4096 + om_b(1, j)) * 4 + 2
    k2 = (om_b(2, i) * 4096 + om_b(2, j)) * 4 + 1
    k3 = (om_b(3, i) * 4096 + om_b(3, j)) * 4
    return 3 - max(max(k0, k1), max(k2, k3)) % 4
def oVf_b(i: Nat, j: Nat) -> Real:
    return sum(mc_b(j, k) * oF_b(i, ma_b(j, k), mx_b(j, k), my_b(j, k), mz_b(j, k)) for k in range(rn_b(3) + 1))
@table(gA_b(), gA_b())
def oV1_b(i: Nat, j: Nat) -> Real:
    return oVf_b(i, j) if og_b(i, j) == 0 and j <= i else 0
def oV2_b(i: Nat, j: Nat) -> Real:
    return oV1_b(om_b(og_b(i, j), i), om_b(og_b(i, j), j)) if og_b(i, j) < 4 and i < gA_b() and j < gA_b() and og_b(om_b(og_b(i, j), i), om_b(og_b(i, j), j)) == 0 and om_b(og_b(i, j), j) <= om_b(og_b(i, j), i) else oVf_b(i, j)
@table(oN_b, gA_b())
def oE1_b(k: Nat, i: Nat) -> Real:
    return oF_b(i, oa_b(k), ox_b(k), oy_b(k), oz_b(k)) if og_b(k, i) == 0 else 0
@table(gA_b(), gA_b())
def oVV_b(i: Nat, j: Nat) -> Real:
    return oV2_b(i, j) - (pK_b(i, j) * oG_b(3, i, j) - kap_b() * gS_b(i, j) - kin(ge_b(i), ge_b(j), gd_b(i, j)) / 2) / 2 if j <= i else 0
@table(oN_b, gA_b())
def oEV_b(k: Nat, i: Nat) -> Real:
    return oE1_b(om_b(og_b(k, i), k), om_b(og_b(k, i), i)) if og_b(k, i) < 4 and k < oN_b and i < gA_b() and og_b(om_b(og_b(k, i), k), om_b(og_b(k, i), i)) == 0 else oF_b(i, oa_b(k), ox_b(k), oy_b(k), oz_b(k))
@table(oN_b, oN_b)
def oEE_b(i: Nat, j: Nat) -> Real:
    return cou(oa_b(i), oa_b(j), dq(ox_b(i), oy_b(i), oz_b(i), ox_b(j), oy_b(j), oz_b(j))) if j <= i else 0
@table(gA_b(), gA_b())
def oVe_b(i: Nat, l: Nat) -> Real:
    return sum(oP_b(l, k) * oVV_b(max(i, k), min(i, k)) + oR_b(l, k) * oEV_b(k, i) for k in range(gA_b()))
@table(oN_b, gA_b())
def oEe_b(i: Nat, l: Nat) -> Real:
    return sum(oP_b(l, k) * oEV_b(i, k) + oR_b(l, k) * oEE_b(max(i, k), min(i, k)) for k in range(gA_b()))
@table(oN_b, gA_b())
def oXe_b(i: Nat, l: Nat) -> Real:
    return oVe_b(i, l) if i < gA_b() else oEe_b(i, l)
oal_b = 1 / 2 - (4 * sum(eps_b(k) for k in range(5)) + eta_b())
@table(oN_b, oN_b)
def oQ_b(i: Nat, j: Nat) -> Real:
    return ((oVV_b(i, j) if i < gA_b() else oEV_b(i, j) if j < gA_b() else oEE_b(i, j)) - sum(oXe_b(i, l) * oXe_b(j, l) for l in range(gA_b()))) / oal_b if j <= i else 0
@table(gM_b(), gA_b())
def oS_b(p: Nat, i: Nat) -> Real:
    return sum(gC_b(p, a) * gS_b(a, i) for a in range(gn_b()))
@table(gM_b(), gA_b())
def oT_b(p: Nat, j: Nat) -> Real:
    return sum(oA_b(p, q) * oS_b(q, j) for q in range(gM_b()))
@table(gA_b(), gA_b())
def oH_b(i: Nat, j: Nat) -> Real:
    return kin(ge_b(i), ge_b(j), gd_b(i, j)) / 2 - (pK_b(i, j) * (sum((ZZ(k) + e1_b(k)) * att(pE_b(i, j), pN_b(i, j, tv_b, k)) for k in range(5)) + oG_b(1, i, j) - oG_b(0, i, j)) + sum(gam_b(k) for k in range(5)) * gS_b(i, j)) + kap_b() * gS_b(i, j) - sum(oS_b(p, i) * oT_b(p, j) for p in range(gM_b())) - (0.000000000000000000000001 if i == j else 0)
assert 0 < oal_b and gn_b() <= gA_b() and all(0 <= eps_b(k) for k in range(5))
assert all(0 < abs(oR_b(l, l)) and all(oP_b(l, k) == 0 and (k <= l or oR_b(l, k) == 0) for k in range(gA_b())) for l in range(gn_b()))
assert psd(gA_b(), lambda i, j: (1 if i == j else 0) - sum(oP_b(i, k) * oVe_b(k, j) + oR_b(i, k) * oEe_b(k, j) for k in range(gA_b())))
assert psd(oN_b, lambda i, j: ((oH_b(i, j) if j < gA_b() else 0) if i < gA_b() else cu(oa_b(i)) / vc_b(i - gA_b()) if i == j else 0) - oQ_b(max(i, j), min(i, j)))
assert all(all(om_b(g, i) < gA_b() and gl_b(om_b(g, i)) == gl_b(i) and gx_b(om_b(g, i)) == osx_b(g) * gx_b(i) and gy_b(om_b(g, i)) == osy_b(g) * gy_b(i) and gz_b(om_b(g, i)) == gz_b(i) for i in range(gA_b())) for g in range(4))
assert all(all(k < gA_b() or (gA_b() <= om_b(g, k) and va_b(om_b(g, k) - gA_b()) == va_b(k - gA_b()) and real(vX_b(om_b(g, k) - gA_b())) - 1073741824 == osx_b(g) * (real(vX_b(k - gA_b())) - 1073741824) and real(vY_b(om_b(g, k) - gA_b())) - 1073741824 == osy_b(g) * (real(vY_b(k - gA_b())) - 1073741824) and vZ_b(om_b(g, k) - gA_b()) == vZ_b(k - gA_b())) for k in range(oN_b)) for g in range(4))
assert all(all(ot_b(g, k) < rn_b(3) + 1 and ot_b(g, ot_b(g, k)) == k and ta_b(ot_b(g, k)) == ta_b(k) and otc_b(ot_b(g, k)) == otc_b(k) and NXi(rk_b(3, ot_b(g, k))) == osx_b(g) * NXi(rk_b(3, k)) and NZi(rk_b(3, ot_b(g, k))) == NZi(rk_b(3, k)) for k in range(rn_b(3) + 1)) for g in range(4))

# ---- integrals of the kernel R
def er_b(a: Nat, b: Nat, c: Nat, d: Nat) -> Real:
    u = 1 / pE_b(a, b) + 1 / pE_b(c, d)
    x = pD_b(a, b, c, d)
    return gS_b(a, b) * gS_b(c, d) * (ka_b(5) + 0.000000000001 + sum(rc_b(5, k) * gker(ra_b(5, k), u, x) for k in range(rn_b(5))))

assert 0 <= ka_b(5) + sum(rc_b(5, k) for k in range(rn_b(5)))
# ---- four-index transformation
nP_b = ix(gn_b(), 0)
mP_b = ix(gM_b(), 0)
@table(nP_b, nP_b)
def e0_b(k: Nat, l: Nat) -> Real:
    return er_b(pa_b(k), pb_b(k), pa_b(l), pb_b(l)) if l <= k else 0
@table(nP_b, gn_b(), gM_b())
def t1_b(k: Nat, a: Nat, q: Nat) -> Real:
    return sum(gC_b(q, b) * e0_b(max(k, ix(a, b)), min(k, ix(a, b))) for b in range(gn_b()))
@table(nP_b, mP_b)
def t2_b(k: Nat, l: Nat) -> Real:
    return sum(gC_b(pa_b(l), a) * t1_b(k, a, pb_b(l)) for a in range(gn_b()))
@table(mP_b, gn_b(), gM_b())
def t3_b(l: Nat, a: Nat, q: Nat) -> Real:
    return sum(gC_b(q, b) * t2_b(ix(a, b), l) for b in range(gn_b()))
@table(mP_b, mP_b)
def t4_b(l: Nat, k: Nat) -> Real:
    return sum(gC_b(pa_b(k), a) * t3_b(l, a, pb_b(k)) for a in range(gn_b()))

# ---- sum of squares
def zlo_b(k: Nat) -> Nat: ...
def zhi_b(k: Nat) -> Nat: ...
def zU_b() -> Nat: ...
def zo_b(b: Nat, i: Nat) -> Nat: ...
def zl_b(b: Nat, i: Nat) -> Nat: ...
def zi_b(i: Nat) -> Nat: ...
def zp_b(i: Nat) -> Nat: ...
def zs_b(i: Nat) -> Real: ...
def zN_b(p: Nat, q: Nat) -> Real: ...
def zH_b(p: Nat, q: Nat) -> Real: ...
def bm_b(b: Nat) -> Nat: ...
def bP_b(b: Nat, i: Nat) -> Nat: ...
def bQ_b(b: Nat, i: Nat) -> Nat: ...
def bw_b(b: Nat, i: Nat) -> Real: ...

@table(zU_b())
def zu_b(k: Nat) -> Nat:
    return zlo_b(k) + 256 * (zhi_b(k) // 2 + 32768 if zhi_b(k) % 2 == 0 else 32767 - zhi_b(k) // 2)

@table(8, 1800, 1800)
def zA_b(b: Nat, i: Nat, j: Nat) -> Nat:
    x = zo_b(b, i)
    y = zo_b(b, j)
    return sum(zu_b(x + k) * zu_b(y + k) for k in range(min(min(zl_b(b, i), zl_b(b, j)), 1800))) if j <= i else 0

@table(8, 1800, 1801)
def zB_b(b: Nat, i: Nat, n: Nat) -> Nat:
    x = zo_b(b, i)
    return sum(zu_b(x + k) for k in range(n)) if n <= zl_b(b, i) else 0

def zT_b(b: Nat, i: Nat, j: Nat) -> Real:
    n = min(min(zl_b(b, i), zl_b(b, j)), 1800)
    return real(zA_b(b, i, j) + n * 8388736 * 8388736) - real(8388736 * (zB_b(b, i, n) + zB_b(b, j, n)))

def zZ_b(i: Nat, j: Nat) -> Real:
    return zs_b(i) * zs_b(j) * zT_b(zi_b(i) % 8, max(zp_b(i), zp_b(j)), min(zp_b(i), zp_b(j))) if zi_b(i) % 8 == zi_b(j) % 8 else 0

def zx_b(p: Nat, q: Nat) -> Nat:
    return 1 + p * gM_b() + q

def zy_b(p: Nat, q: Nat) -> Nat:
    return 1 + (p + gM_b()) * gM_b() + q

def zR_b(a: Nat, b: Nat, c: Nat, d: Nat) -> Real:
    return zZ_b(zx_b(c, a), zx_b(b, d)) - 2 * zZ_b(zy_b(d, a), zy_b(b, c)) - zZ_b(zy_b(c, a), zy_b(b, d)) - (zN_b(a, c) if b == d else 0)

def zY_b(a: Nat, b: Nat, c: Nat, d: Nat) -> Real:
    return zR_b(a, b, c, d) + zR_b(b, a, d, c)

def bY_b(b: Nat, i: Nat, c: Nat, j: Nat) -> Real:
    return 2 * bw_b(b, i) * bw_b(c, j) * (zY_b(bP_b(b, i), bQ_b(b, i), bP_b(c, j), bQ_b(c, j)) + bsg(c) * zY_b(bP_b(b, i), bQ_b(b, i), bQ_b(c, j), bP_b(c, j))) if b // 4 == c // 4 else 0

def zK_b(a: Nat, b: Nat, c: Nat, d: Nat) -> Real:
    return t4_b(ix(b, d), ix(a, c))

def bR_b(b: Nat, i: Nat, c: Nat, j: Nat) -> Real:
    p = bP_b(b, i)
    q = bQ_b(b, i)
    r = bP_b(c, j)
    s = bQ_b(c, j)
    return zK_b(p, q, r, s) + bsg(c) * zK_b(p, q, s, r) + bsg(b) * (zK_b(q, p, r, s) + bsg(c) * zK_b(q, p, s, r))

@table(3, gM_b(), gM_b())
def bW_b(z: Nat, p: Nat, q: Nat) -> Real:
    return sum(sum(bw_b(b, i) * bsg(b) ** z if bP_b(b, i) == p and bQ_b(b, i) == q else 0 for i in range(bm_b(b))) for b in range(8))

@table(1000, 8, 1000)
def bA_b(j: Nat, b: Nat, i: Nat) -> Real:
    return bR_b(b, i, b, j) + (0.00000001 if i == j else 0) if i < bm_b(b) and j < bm_b(b) else 0

@table(1000, 8, 1000)
def bB_b(i: Nat, b: Nat, j: Nat) -> Real:
    return (bY_b(b, i, b, j) + bY_b(b, j, b, i)) / 2 + (0.00000001 if i == j else 0) if i < bm_b(b) and j < bm_b(b) else 0

@table(1000, 8, 1000)
def bT_b(j: Nat, b: Nat, i: Nat) -> Real:
    return sum(bB_b(i, b, k) * bA_b(j, b, k) for k in range(bm_b(b))) if i < bm_b(b) and j < bm_b(b) else 0

@table(1000, 8, 1000)
def bU_b(i: Nat, b: Nat, j: Nat) -> Real:
    return sum(bA_b(i, b, k) * bT_b(j, b, k) for k in range(bm_b(b))) if i < bm_b(b) and j <= i else 0

zE_b = -zZ_b(0, 0) - 2 * sum(zH_b(p, p) for p in range(gM_b()))

assert psd(gM_b(), lambda p, q: zN_b(p, q))
assert psd(gM_b(), lambda p, q: zH_b(p, q))
assert psd(gM_b(), lambda q, s: oA_b(q, s) - sum(zZ_b(zx_b(p, q), zx_b(p, s)) + 3 * zZ_b(zy_b(p, q), zy_b(p, s)) for p in range(gM_b())) - 2 * zZ_b(0, zx_b(q, s)) - 10 * zN_b(q, s) + zH_b(q, s))
assert all(bm_b(b) <= 1000 and all(bP_b(b, i) < gM_b() and bQ_b(b, i) < gM_b() for i in range(bm_b(b))) for b in range(8))
assert all(all(bW_b(0, p, q) + bW_b(2, q, p) + (bW_b(1, p, q) + bW_b(1, q, p)) == 1 and (p == q or bW_b(1, p, q) + bW_b(1, q, p) == 0) for q in range(gM_b())) for p in range(gM_b()))
assert all(all(bm_b(b) <= i or all(b == c or all(abs(bR_b(b, i, c, j)) <= 0.000000000001 and abs(bY_b(b, i, c, j)) <= 0.000000000001 for j in range(bm_b(c))) for c in range(8)) for b in range(8)) for i in range(1000))
assert all(psd(bm_b(b), lambda i, j: bA_b(j, b, i) - bU_b(max(i, j), b, min(i, j)) - (0.00000001 if i == j else 0)) for b in range(8))

# ---- the lower bound at this geometry
def fD_b(l: Nat, k: Nat) -> Real:
    return dq(tv_b * NX(l), 0, tv_b * NZ(l), tv_b * NX(k), 0, tv_b * NZ(k))

def fS_b(m: Nat) -> Real:
    return sum(sum(hc_b(5 * m + k) * hc_b(5 * m + l) * ov(hb_b(5 * m + l), hb_b(5 * m + k), fD_b(l, k)) for l in range(5)) for k in range(5))

fL_b = zE_b + (EN(tv_b) - 11 * kap_b() - 55 * gam_b(5) - sum(wn_b(m) * (11 * (cu(wa_b(m) + wa_b(m)) / 2) + fS_b(m) / 2) for m in range(8)))
assert show(fL_b) < 0

# ---- the excluded intervals
def xua() -> Real: ...
def xub() -> Real: ...

assert uE_u() < 0 and 0 < tv_a and xua() <= 1 and uE_u() * (1 - xua() ** 2) + 0.0001 < fL_a
assert uE_u() < 0 and 0 < tv_b and xub() <= 1 and uE_u() * (1 - xub() ** 2) + 0.0001 < fL_b
assert tN_a() == 400 and (1 - xua()) * tv_a <= 0.4 and 0.401 <= (1 + xua()) * tv_a and (1 - xub()) * tv_b <= (1 + xua()) * tv_a
assert 0.5647 <= (1 + xub()) * tv_b
```

## Proof

Comments that start with `-->` or `/->` are Lean's own output: what is new in the first goal and its hypotheses before the next tactic, apart from very long entries. In them, … is a subterm that hasn't changed since that goal or hypothesis was last shown.

```lean
section
noncomputable section
open MeasureTheory Real

section
variable {X : Type*} [MeasureSpace X] {f g : X → ℝ}
@[fun_prop] structure Bd (f : X → ℝ) : Prop where
  m : Measurable f
  b : ∃ C, ∀ x, |f x| ≤ C
@[fun_prop] structure Nice (f : X → ℝ) : Prop where
  b : Bd f
  i : Integrable f
@[fun_prop] lemma Bd.const (c : ℝ) : Bd (fun _ : X => c) := ⟨measurable_const, |c|, fun _ => le_rfl⟩
@[fun_prop] lemma Bd.add (hf : Bd f) (hg : Bd g) : Bd (fun x => f x + g x) := …  -- left out, as it's much like another proof
@[fun_prop] lemma Bd.mul (hf : Bd f) (hg : Bd g) : Bd (fun x => f x * g x) := …  -- left out, as it's much like another proof
@[fun_prop] lemma Bd.neg (hf : Bd f) : Bd (fun x => - f x) := by simpa using (Bd.const (-1)).mul hf
@[fun_prop] lemma Bd.sub (hf : Bd f) (hg : Bd g) : Bd (fun x => f x - g x) := hf.add hg.neg
@[fun_prop] lemma Bd.sum {ι : Type*} (s : Finset ι) {f : ι → X → ℝ} (h : ∀ i ∈ s, Bd (f i)) : Bd (fun x => ∑ i ∈ s, f i x) := …  -- left out, as it's much like another proof
lemma Bd.comp {Y : Type*} [MeasureSpace Y] (hf : Bd f) {p : Y → X} (hp : Measurable p) : Bd (fun y => f (p y)) := by
  obtain ⟨m, C, h⟩ := hf; exact ⟨m.comp hp, C, fun x => h _⟩
lemma Bd.muli (hf : Bd f) (hg : Integrable g) : Integrable (fun x => f x * g x) := by
  obtain ⟨m, C, h⟩ := hf; exact hg.bdd_mul m.aestronglyMeasurable (ae_of_all _ h)
lemma Bd.muln (hf : Bd f) (hg : Nice g) : Nice (fun x => f x * g x) := ⟨hf.mul hg.b, hf.muli hg.i⟩
lemma Nice.mulb (hf : Nice f) (hg : Bd g) : Nice (fun x => f x * g x) := by simpa only [mul_comm] using hg.muln hf
@[fun_prop] lemma Nice.mul (hf : Nice f) (hg : Nice g) : Nice (fun x => f x * g x) := hf.b.muln hg
@[fun_prop] lemma Nice.cmul (hf : Nice f) (c : ℝ) : Nice (fun x => c * f x) := (Bd.const c).muln hf
@[fun_prop] lemma Nice.sq (hf : Nice f) : Nice (fun x => f x ^ 2) := by simpa only [pow_two] using hf.mul hf
@[fun_prop] lemma Nice.add (hf : Nice f) (hg : Nice g) : Nice (fun x => f x + g x) := ⟨hf.b.add hg.b, hf.i.add hg.i⟩
@[fun_prop] lemma Nice.sub (hf : Nice f) (hg : Nice g) : Nice (fun x => f x - g x) := ⟨hf.b.sub hg.b, hf.i.sub hg.i⟩
@[fun_prop] lemma Nice.sum {ι : Type*} (s : Finset ι) {f : ι → X → ℝ} (h : ∀ i ∈ s, Nice (f i)) : Nice (fun x => ∑ i ∈ s, f i x) :=
  ⟨Bd.sum s fun i hi => (h i hi).b, integrable_finset_sum s fun i hi => (h i hi).i⟩
lemma Nice.zero : Nice (fun _ : X => (0:ℝ)) := ⟨Bd.const 0, integrable_zero _ _ _⟩
end

def ga (a : ℝ) (A x : Space) : ℝ := exp (-a * ‖x - A‖ ^ 2)
def cu (a : ℝ) : ℝ := π / a * √(π / a)
def mid (a b : ℝ) (A B : Space) : Space := (a / (a + b)) • A + (b / (a + b)) • B
def ov (a b R : ℝ) : ℝ := exp (-(a * b / (a + b)) * R) * cu (a + b)
def cou (a b R : ℝ) : ℝ := π * √(π / (a + b)) / (2 * a * b) * Numerics.boys 0 (a * b / (a + b) * R)
def att (a R : ℝ) : ℝ := 2 * π / a * Numerics.boys 0 (a * R)
variable {a b c : ℝ}
lemma ga_pos (a : ℝ) (A x : Space) : 0 < ga a A x := exp_pos _
lemma cu_pos (ha : 0 < a) : 0 < cu a := by unfold cu; positivity
lemma ga_comm (a : ℝ) (A x : Space) : ga a A x = ga a x A := by simp only [ga, norm_sub_rev]
@[fun_prop] lemma ga_cont (a : ℝ) (A : Space) : Continuous (ga a A) := by unfold ga; fun_prop
lemma ga_le (ha : 0 ≤ a) (A x : Space) : ga a A x ≤ 1 := exp_le_one_iff.2 (by nlinarith [sq_nonneg ‖x - A‖])
lemma ga_bd (ha : 0 ≤ a) (A : Space) : Bd (ga a A) := ⟨(ga_cont a A).measurable, 1, fun x => by rw [abs_of_pos (ga_pos ..)]; /-> ⊢ ga a A x ≤ 1 -/ exact ga_le ha A x⟩
lemma ga_int (ha : 0 < a) (A : Space) : ∫ x, ga a A x = cu a := by
  unfold ga
  rw [integral_sub_right_eq_self (fun x : Space => exp (-a * ‖x‖ ^ 2)), GaussianFourier.integral_rexp_neg_mul_sq_norm ha, cu, sqrt_eq_rpow,
    ← rpow_one_add' (by positivity) (by norm_num)]
  norm_num
lemma ga_nice (ha : 0 < a) (A : Space) : Nice (ga a A) := ⟨ga_bd ha.le A, .of_integral_ne_zero (by rw [ga_int ha]; /-> ⊢ cu a ≠ 0 -/ exact (cu_pos ha).ne')⟩
lemma ga_mul (h : 0 < a + b) (A B x : Space) : ga a A x * ga b B x = exp (-(a * b / (a + b)) * ‖A - B‖ ^ 2) * ga (a + b) (mid a b A B) x := by
  simp only [ga, ← exp_add, EuclideanSpace.real_norm_sq_eq, Fin.sum_univ_three, mid, PiLp.sub_apply, PiLp.add_apply, PiLp.smul_apply, smul_eq_mul]
  congr 1; field_simp; ring
lemma ga_ov (h : 0 < a + b) (A B : Space) : ∫ x, ga a A x * ga b B x = ov a b (‖A - B‖ ^ 2) := by
  simp only [ga_mul h, integral_const_mul, ga_int h, ov]
lemma ga_conv (h : 0 < a + c) (A x : Space) : ∫ y, ga a A y * ga c x y = cu (a + c) * ga (a * c / (a + c)) A x := by
  rw [ga_ov h, ov, ga, norm_sub_rev, mul_comm]

def anti (a R u : ℝ) : ℝ := π * √π / a * ∫ t in (0:ℝ)..u, exp (-(a * R) * t ^ 2)
lemma anti_d0 (a R u : ℝ) : HasDerivAt (anti a R) (π * √π / a * exp (-(a * R) * u ^ 2)) u :=
  ((by fun_prop : Continuous fun t : ℝ => exp (-(a * R) * t ^ 2)).integral_hasStrictDerivAt 0 u).hasDerivAt.const_mul _
lemma anti_d (ha : 0 < a) (R s : ℝ) : HasDerivAt (fun s => anti a R (s / √(a + s ^ 2))) (ov a (s ^ 2) R) s := by
  have h : 0 < a + s ^ 2 := by positivity
  have h0 := sqrt_pos.2 h
  --> h0 : 0 < √(a + s ^ 2)
  have h1 := (anti_d0 a R _).comp s ((hasDerivAt_id' s).fun_div (((hasDerivAt_pow 2 s).const_add a).sqrt h.ne') h0.ne')
  --> h1 : HasDerivAt (anti a R ∘ fun y => y / √(a + y ^ 2)) (π * √π / a * rexp (-(a * R) * (s / √(a + s ^ 2)) ^ 2) * ((1 * √(a + s ^ 2) - s * (↑2 * s ^ (2 - 1) / (2 * √(a + s ^ 2)))) / √(a + s ^ 2) ^ 2)) s
  refine h1.congr_deriv ?_
  --> ⊢ π * √π / a * rexp (-(a * R) * (s / √(a + s ^ 2)) ^ 2) * ((1 * √(a + s ^ 2) - s * (↑2 * s ^ (2 - 1) / (2 * √(a + s ^ 2)))) / √(a + s ^ 2) ^ 2) = ov a (s ^ 2) R
  have h2 := sq_sqrt h.le
  --> h2 : √(a + s ^ 2) ^ 2 = a + s ^ 2
  rw [div_pow, h2, ov, cu, sqrt_div pi_pos.le, show -(a * R) * (s ^ 2 / (a + s ^ 2)) = -(a * s ^ 2 / (a + s ^ 2)) * R by ring]
  --> ⊢ π * √π / a * rexp (-(a * s ^ 2 / (a + s ^ 2)) * R) * (… / (a + s ^ 2)) = rexp (-(a * s ^ 2 / (a + s ^ 2)) * R) * (π / (a + s ^ 2) * (√π / √(a + s ^ 2)))
  generalize exp _ = e
  --> e : ℝ  ⊢ π * √π / a * e * … = e * …
  field_simp; rw [h2]; norm_num; /-> ⊢ e * ((a + s ^ 2) * 2 - s * 2 * s) = a * e * 2 -/ ring
lemma ov_int (ha : 0 < a) (hb : 0 < b) (R : ℝ) : ∫ t in (0:ℝ)..1, ov a (b * t ^ 2) R = 2 * b * cou a b R := by
  have h0 := sqrt_pos.2 hb
  --> h0 : 0 < √b
  have h1 := sqrt_pos.2 (add_pos ha hb)
  --> h1 : 0 < √(a + b)
  have hc : Continuous fun s : ℝ => ov a (s ^ 2) R := by unfold ov cu; /-> ⊢ Continuous fun s => rexp (-(a * s ^ 2 / (a + s ^ 2)) * R) * (π / (a + s ^ 2) * √(π / (a + s ^ 2))) -/ fun_prop (disch := intros; positivity)
  have := intervalIntegral.integral_comp_mul_left (a := 0) (b := 1) (fun s => ov a (s ^ 2) R) h0.ne'
  --> this : ∫ (x : ℝ) in 0..1, ov a ((√b * x) ^ 2) R = (√b)⁻¹ • ∫ (x : ℝ) in √b * 0..√b * 1, ov a (x ^ 2) R
  simp only [mul_pow, sq_sqrt hb.le, mul_zero, mul_one] at this
  --> this : ∫ (x : ℝ) in 0..1, ov a (b * x ^ 2) R = (√b)⁻¹ • ∫ (x : ℝ) in 0..√b, ov a (x ^ 2) R
  rw [this, intervalIntegral.integral_eq_sub_of_hasDerivAt (fun s _ => anti_d ha R s) (hc.intervalIntegrable _ _)]
  --> ⊢ (√b)⁻¹ • (anti a R (√b / √(a + √b ^ 2)) - anti a R (0 / √(a + 0 ^ 2))) = 2 * b * cou a b R
  have h2 := intervalIntegral.smul_integral_comp_mul_left (a := 0) (b := 1) (fun t => exp (-(a * R) * t ^ 2)) (√b / √(a + b))
  --> h2 : (√b / √(a + b)) • ∫ (x : ℝ) in 0..1, rexp (-(a * R) * (√b / √(a + b) * x) ^ 2) = ∫ (x : ℝ) in √b / √(a + b) * 0..√b / √(a + b) * 1, rexp (-(a * R) * x ^ 2)
  simp only [mul_pow, div_pow, sq_sqrt hb.le, sq_sqrt (add_pos ha hb).le, mul_zero, mul_one] at h2
  --> h2 : (√b / √(a + b)) • ∫ (x : ℝ) in 0..1, rexp (-(a * R) * (b / (a + b) * x ^ 2)) = ∫ (x : ℝ) in 0..√b / √(a + b), rexp (-(a * R) * x ^ 2)
  simp only [anti, sq_sqrt hb.le, zero_div, intervalIntegral.integral_same, ← h2, cou, Numerics.boys, mul_zero, pow_zero, one_mul, smul_eq_mul, sub_zero,
    show ∀ t : ℝ, -(a * R) * (b / (a + b) * t ^ 2) = -(a * b / (a + b) * R) * t ^ 2 from fun t => by ring, sqrt_div pi_pos.le]
  --> ⊢ (√b)⁻¹ * (π * √π / a * (√b / √(a + b) * ∫ (x : ℝ) in 0..1, rexp (-(a * b / (a + b) * R) * x ^ 2))) = 2 * b * (π * (√π / √(a + b)) / (2 * a * b) * ∫ (x : ℝ) in 0..1, rexp (-(a * b / (a + b) * R) * x ^ 2))
  generalize (∫ t in (0:ℝ)..1, _ : ℝ) = e
  --> e : ℝ
  --> ⊢ (√b)⁻¹ * (π * √π / a * (√b / √(a + b) * e)) = 2 * b * (π * (√π / √(a + b)) / (2 * a * b) * e)
  field_simp
lemma ov_Ioi (ha : 0 < a) (R : ℝ) : IntegrableOn (fun s : ℝ => ov a (s ^ 2) R) (Set.Ioi 0) ∧ ∫ s in Set.Ioi (0:ℝ), ov a (s ^ 2) R = anti a R 1 := by
  have h0 : Filter.Tendsto (fun s : ℝ => s / √(a + s ^ 2)) Filter.atTop (nhds 1) := by
    have := ((((tendsto_const_nhds (x := a)).div_atTop (Filter.tendsto_pow_atTop (two_ne_zero))).add_const 1).sqrt).inv₀ (by simp)
    --> this : Filter.Tendsto (fun x => (√(a / x ^ 2 + 1))⁻¹) Filter.atTop (nhds (√(0 + 1))⁻¹)
    simp only [zero_add, sqrt_one, inv_one] at this
    --> this : Filter.Tendsto (fun x => (√(a / x ^ 2 + 1))⁻¹) Filter.atTop (nhds 1)
    refine this.congr' ((Filter.eventually_gt_atTop 0).mono fun s hs => ?_)
    --> s : ℝ;  hs : 0 < s  ⊢ (√(a / s ^ 2 + 1))⁻¹ = (fun s => s / √(a + s ^ 2)) s
    simp only [div_add_one (pow_pos hs 2).ne', sqrt_div' _ (sq_nonneg s), sqrt_sq hs.le, inv_div]
  have h := (anti_d0 a R 1).continuousAt.tendsto.comp h0
  --> h : Filter.Tendsto (anti a R ∘ fun s => s / √(a + s ^ 2)) Filter.atTop (nhds (anti a R 1))
  have hp : ∀ s ∈ Set.Ioi (0:ℝ), 0 ≤ ov a (s ^ 2) R := fun s _ => by unfold ov cu; /-> s : ℝ;  x✝ : s ∈ Set.Ioi 0  ⊢ 0 ≤ rexp (-(a * s ^ 2 / (a + s ^ 2)) * R) * (π / (a + s ^ 2) * √(π / (a + s ^ 2))) -/ positivity
  refine ⟨integrableOn_Ioi_deriv_of_nonneg' (fun s _ => anti_d ha R s) hp h, ?_⟩
  --> ⊢ ∫ (s : ℝ) in Set.Ioi 0, ov a (s ^ 2) R = anti a R 1
  rw [integral_Ioi_of_hasDerivAt_of_nonneg' (fun s _ => anti_d ha R s) hp h]; /-> ⊢ anti a R 1 - anti a R (0 / √(a + 0 ^ 2)) = anti a R 1 -/ simp [anti]
lemma boys_pos (x : ℝ) : 0 < Numerics.boys 0 x :=
  intervalIntegral.intervalIntegral_pos_of_pos (Continuous.intervalIntegrable (by fun_prop) _ _) (fun t => by simp [exp_pos]) one_pos
lemma ga_att (ha : 0 < a) (A C : Space) : ∫ x, ga a A x / ‖x - C‖ = att a (‖A - C‖ ^ 2) := by
  have h1 : ∀ s : ℝ, ∫ x, ga a A x * ga (s ^ 2) C x = ov a (s ^ 2) (‖A - C‖ ^ 2) := fun s => ga_ov (by positivity) A C
  have h2 : ∀ x, ∫ s in Set.Ioi (0:ℝ), ga a A x * ga (s ^ 2) C x = √π / 2 * (ga a A x / ‖x - C‖) := fun x => by
    --> x : Space  ⊢ ∫ (s : ℝ) in Set.Ioi 0, ga a A x * ga (s ^ 2) C x = √π / 2 * (ga a A x / ‖x - C‖)
    simp only [integral_const_mul, show ∀ s : ℝ, ga (s ^ 2) C x = exp (-(‖x - C‖ ^ 2) * s ^ 2) from fun s => by unfold ga; /-> s : ℝ  ⊢ rexp (-s ^ 2 * ‖x - C‖ ^ 2) = rexp (-‖x - C‖ ^ 2 * s ^ 2) -/ ring_nf]
    --> ⊢ ga a A x * ∫ (a : ℝ) in Set.Ioi 0, rexp (-‖x - C‖ ^ 2 * a ^ 2) = √π / 2 * (ga a A x / ‖x - C‖)
    rw [integral_gaussian_Ioi, sqrt_div pi_pos.le, sqrt_sq (norm_nonneg _)]; /-> ⊢ ga a A x * (√π / ‖x - C‖ / 2) = √π / 2 * (ga a A x / ‖x - C‖) -/ ring
  have h := integral_integral_swap (μ := volume.restrict (Set.Ioi (0:ℝ))) (ν := volume) (f := fun s x => ga a A x * ga (s ^ 2) C x) (by
    --> ⊢ Integrable (Function.uncurry fun s x => ga a A x * ga (s ^ 2) C x) ((volume.restrict (Set.Ioi 0)).prod volume)
    rw [integrable_prod_iff (Continuous.aestronglyMeasurable (by unfold ga Function.uncurry; /-> ⊢ Continuous fun a_1 => (fun s x => rexp (-a * ‖x - A‖ ^ 2) * rexp (-s ^ 2 * ‖x - C‖ ^ 2)) a_1.1 a_1.2 -/ fun_prop))]
    --> ⊢ (∀ᵐ (x : ℝ) ∂volume.restrict (Set.Ioi 0), Integrable (fun y => Function.uncurry (fun s x => ga a A x * ga (s ^ 2) C x) (x, y)) volume) ∧ Integrable (fun x => ∫ (y : Space), ‖Function.uncurry (fun s x => ga a A x * ga (s ^ 2) C x) (x, y)‖) (volume.restrict (Set.Ioi 0))
    refine ⟨ae_of_all _ fun s => ((ga_nice ha A).mulb (ga_bd (sq_nonneg s) C)).i, ?_⟩
    --> ⊢ Integrable (fun x => ∫ (y : Space), ‖Function.uncurry (fun s x => ga a A x * ga (s ^ 2) C x) (x, y)‖) (volume.restrict (Set.Ioi 0))
    simp only [Function.uncurry, norm_mul, norm_of_nonneg (ga_pos _ _ _).le, h1]
    --> ⊢ Integrable (fun x => ov a (x ^ 2) (‖A - C‖ ^ 2)) (volume.restrict (Set.Ioi 0))
    exact (ov_Ioi ha _).1)
  --> h : ∫ (x : ℝ) in Set.Ioi 0, ∫ (y : Space), ga a A y * ga (x ^ 2) C y = ∫ (y : Space), ∫ (x : ℝ) in Set.Ioi 0, ga a A y * ga (x ^ 2) C y
  simp only [h1, h2] at h
  --> h : ∫ (x : ℝ) in Set.Ioi 0, ov a (x ^ 2) (‖A - C‖ ^ 2) = ∫ (y : Space), √π / 2 * (ga a A y / ‖y - C‖)
  rw [integral_const_mul, (ov_Ioi ha _).2] at h
  --> h : anti a (‖A - C‖ ^ 2) 1 = √π / 2 * ∫ (a_1 : Space), ga a A a_1 / ‖a_1 - C‖
  apply mul_left_cancel₀ (by positivity : √π / 2 ≠ 0)
  --> ⊢ √π / 2 * ∫ (x : Space), ga a A x / ‖x - C‖ = √π / 2 * att a (‖A - C‖ ^ 2)
  rw [← h]; simp only [anti, att, Numerics.boys, mul_zero, pow_zero, one_mul]; /-> ⊢ π * √π / a * ∫ (t : ℝ) in 0..1, rexp (-(a * ‖A - C‖ ^ 2) * t ^ 2) = √π / 2 * (2 * π / a * ∫ (t : ℝ) in 0..1, rexp (-(a * ‖A - C‖ ^ 2) * t ^ 2)) -/ ring
lemma ga_att_i (ha : 0 < a) (A C : Space) : Integrable fun x => ga a A x / ‖x - C‖ :=
  .of_integral_ne_zero (by rw [ga_att ha]; /-> ⊢ att a (‖A - C‖ ^ 2) ≠ 0 -/ exact (mul_pos (by positivity) (boys_pos _)).ne')
lemma ga_eri0 (ha : 0 < a) (hb : 0 < b) (A B : Space) : ∫ x, ga a A x * ∫ y, ga b B y / ‖y - x‖ = 4 * π * cou a b (‖A - B‖ ^ 2) := by
  have h1 : ∀ s : ℝ, ∫ x, ga a A x * ga (b * s ^ 2) B x = ov a (b * s ^ 2) (‖A - B‖ ^ 2) := fun s => ga_ov (by positivity) A B
  have h2 : ∀ x, ga a A x * ∫ y, ga b B y / ‖y - x‖ = 2 * π / b * ∫ s in Set.Ioc (0:ℝ) 1, ga a A x * ga (b * s ^ 2) B x := fun x => by
    --> x : Space  ⊢ … = 2 * π / b * ∫ (s : ℝ) in Set.Ioc 0 1, ga a A x * ga (b * s ^ 2) B x
    rw [ga_att hb, att, Numerics.boys, integral_const_mul, intervalIntegral.integral_of_le zero_le_one, mul_left_comm, norm_sub_rev]
    --> ⊢ 2 * π / b * (ga a A x * ∫ (x_1 : ℝ) in Set.Ioc 0 1, x_1 ^ (2 * 0) * rexp (-(b * ‖x - B‖ ^ 2) * x_1 ^ 2) ∂volume) = 2 * π / b * (ga a A x * ∫ (a : ℝ) in Set.Ioc 0 1, ga (b * a ^ 2) B x)
    congr 3; ext s; unfold ga; /-> s : ℝ  ⊢ s ^ (2 * 0) * rexp (-(b * ‖x - B‖ ^ 2) * s ^ 2) = rexp (-(b * s ^ 2) * ‖x - B‖ ^ 2) -/ ring_nf
  simp only [h2]
  --> ⊢ ∫ (x : Space), 2 * π / b * ∫ (s : ℝ) in Set.Ioc 0 1, ga a A x * ga (b * s ^ 2) B x = 4 * π * cou a b (‖A - B‖ ^ 2)
  rw [integral_const_mul, integral_integral_swap]
  --> ⊢ 2 * π / b * ∫ (y : ℝ) in Set.Ioc 0 1, ∫ (x : Space), ga a A x * ga (b * y ^ 2) B x = 4 * π * cou a b (‖A - B‖ ^ 2)
  · simp only [h1]; rw [← intervalIntegral.integral_of_le zero_le_one, ov_int ha hb]; field_simp; /-> ⊢ 2 ^ 2 * cou a b (‖A - B‖ ^ 2) = cou a b (‖A - B‖ ^ 2) * 4 -/ ring
  --> ⊢ Integrable (Function.uncurry fun a_1 s => ga a A a_1 * ga (b * s ^ 2) B a_1) (volume.prod (volume.restrict (Set.Ioc 0 1)))
  · refine ((ga_nice ha A).i.comp_fst _).mono' (Continuous.aestronglyMeasurable (by unfold ga Function.uncurry; fun_prop)) (ae_of_all _ fun p => ?_)
    --> p : Space × ℝ  ⊢ ‖Function.uncurry (fun a_1 s => ga a A a_1 * ga (b * s ^ 2) B a_1) p‖ ≤ ga a A p.1
    simp only [Function.uncurry, norm_mul, norm_of_nonneg (ga_pos _ _ _).le]
    --> ⊢ ga a A p.1 * ga (b * p.2 ^ 2) B p.1 ≤ ga a A p.1
    exact mul_le_of_le_one_right (ga_pos ..).le (ga_le (by positivity) _ _)
lemma ga_eri (ha : 0 < a) (hb : 0 < b) (A B : Space) : Integrable (fun p : Space × Space => ga a A p.1 * (ga b B p.2 / ‖p.2 - p.1‖)) ∧
    ∫ p : Space × Space, ga a A p.1 * (ga b B p.2 / ‖p.2 - p.1‖) = 4 * π * cou a b (‖A - B‖ ^ 2) := by
  have h : Integrable (fun p : Space × Space => ga a A p.1 * (ga b B p.2 / ‖p.2 - p.1‖)) (volume.prod volume) := by
    rw [integrable_prod_iff (Measurable.aestronglyMeasurable (by unfold ga; /-> ⊢ Measurable fun p => rexp (-a * ‖p.1 - A‖ ^ 2) * (rexp (-b * ‖p.2 - B‖ ^ 2) / ‖p.2 - p.1‖) -/ fun_prop))]
    --> ⊢ (∀ᵐ (x : Space), Integrable (fun y => ga a A (x, y).1 * (ga b B (x, y).2 / ‖(x, y).2 - (x, y).1‖)) volume) ∧ Integrable (fun x => ∫ (y : Space), ‖ga a A (x, y).1 * (ga b B (x, y).2 / ‖(x, y).2 - (x, y).1‖)‖) volume
    refine ⟨ae_of_all _ fun x => (ga_att_i hb B x).const_mul (ga a A x), .of_integral_ne_zero ?_⟩
    --> ⊢ ∫ (a_1 : Space) (y : Space), ‖ga a A (a_1, y).1 * (ga b B (a_1, y).2 / ‖(a_1, y).2 - (a_1, y).1‖)‖ ≠ 0
    simp only [norm_mul, norm_div, norm_norm, norm_of_nonneg (ga_pos _ _ _).le, integral_const_mul, ga_eri0 ha hb]
    --> ⊢ 4 * π * cou a b (‖A - B‖ ^ 2) ≠ 0
    exact (mul_pos (by positivity) (mul_pos (by positivity) (boys_pos _))).ne'
  refine ⟨h, (integral_prod _ h).trans ?_⟩
  --> ⊢ ∫ (x : Space) (y : Space), ga a A (x, y).1 * (ga b B (x, y).2 / ‖(x, y).2 - (x, y).1‖) = 4 * π * cou a b (‖A - B‖ ^ 2)
  simp only [integral_const_mul, ga_eri0 ha hb]
end

end

section
noncomputable section
open MeasureTheory Real

lemma Nice.dom {X : Type*} [MeasureSpace X] {f g : X → ℝ} (hg : Nice g) (hm : Measurable f) (h : ∀ x, |f x| ≤ g x) : Nice f := by
  obtain ⟨C, hC⟩ := hg.b.b
  --> C : ℝ;  hC : ∀ (x : X), |g x| ≤ C
  exact ⟨⟨hm, C, fun x => (h x).trans ((le_abs_self _).trans (hC x))⟩, hg.i.mono' hm.aestronglyMeasurable (.of_forall h)⟩
lemma Nice.memLp {X : Type*} [MeasureSpace X] {f : X → ℝ} (hf : Nice f) : MemLp f 2 :=
  (memLp_two_iff_integrable_sq hf.i.1).2 hf.sq.i

def ek (k : Fin 3) : Space := EuclideanSpace.single k 1
def Dk (k : Fin 3) (f : Space → ℝ) (x : Space) : ℝ := fderiv ℝ f x (ek k)
structure H1 (f : Space → ℝ) : Prop where
  c : ContDiff ℝ 1 f
  n : Nice f
  d : ∀ k, Nice (Dk k f)
def KK (f g : Space → ℝ) : ℝ := ∑ k, ∫ x, Dk k f x * Dk k g x
def kin (a b R : ℝ) : ℝ := 2 * (a * b / (a + b)) * (3 - 2 * (a * b / (a + b)) * R) * ov a b R

variable {f g : Space → ℝ} {a b : ℝ}
lemma KK_comm (f g : Space → ℝ) : KK f g = KK g f := by simp only [KK, mul_comm]
lemma KK_nn (f : Space → ℝ) : 0 ≤ KK f f := Finset.sum_nonneg fun _ _ => integral_nonneg fun _ => mul_self_nonneg _
lemma H1.df (hf : H1 f) (x : Space) : DifferentiableAt ℝ f x := hf.c.differentiable (by simp) x
lemma Dk_add (hf : H1 f) (hg : H1 g) (k) : Dk k (fun x => f x + g x) = fun x => Dk k f x + Dk k g x := by
  ext x; /-> x : Space  ⊢ Dk k (fun x => f x + g x) x = Dk k f x + Dk k g x -/ simp [Dk, fderiv_fun_add (hf.df x) (hg.df x)]
lemma Dk_cmul (hf : H1 f) (c : ℝ) (k) : Dk k (fun x => c * f x) = fun x => c * Dk k f x := by
  ext x; /-> x : Space  ⊢ Dk k (fun x => c * f x) x = c * Dk k f x -/ simp [Dk, fderiv_const_mul (hf.df x)]
lemma Dk_mul (hf : H1 f) (hg : H1 g) (k) : Dk k (fun x => f x * g x) = fun x => f x * Dk k g x + g x * Dk k f x := by
  ext x; /-> x : Space  ⊢ Dk k (fun x => f x * g x) x = f x * Dk k g x + g x * Dk k f x -/ simp [Dk, fderiv_fun_mul (hf.df x) (hg.df x)]
lemma Dk_zero (k) : Dk k (fun _ => 0) = fun _ => 0 := by ext x; /-> x : Space  ⊢ Dk k (fun x => 0) x = 0 -/ simp [Dk]
lemma H1.add (hf : H1 f) (hg : H1 g) : H1 fun x => f x + g x :=
  ⟨hf.c.add hg.c, hf.n.add hg.n, fun k => Dk_add hf hg k ▸ (hf.d k).add (hg.d k)⟩
lemma H1.cmul (hf : H1 f) (c : ℝ) : H1 fun x => c * f x :=
  ⟨contDiff_const.mul hf.c, hf.n.cmul c, fun k => Dk_cmul hf c k ▸ (hf.d k).cmul c⟩
lemma H1.mul (hf : H1 f) (hg : H1 g) : H1 fun x => f x * g x :=
  ⟨hf.c.mul hg.c, hf.n.mul hg.n, fun k => Dk_mul hf hg k ▸ (hf.n.mul (hg.d k)).add (hg.n.mul (hf.d k))⟩
lemma H1.zero : H1 fun _ => 0 := ⟨contDiff_const, Nice.zero, fun k => by rw [Dk_zero]; /-> ⊢ Nice fun x => 0 -/ exact Nice.zero⟩
lemma H1.sub (hf : H1 f) (hg : H1 g) : H1 fun x => f x - g x := by
  simpa [sub_eq_add_neg] using hf.add (hg.cmul (-1))
lemma H1.sum {ι : Type*} (s : Finset ι) {f : ι → Space → ℝ} (h : ∀ i ∈ s, H1 (f i)) : H1 fun x => ∑ i ∈ s, f i x := …  -- left out, as it's much like another proof
lemma KK_add {h : Space → ℝ} (hf : H1 f) (hg : H1 g) (hh : H1 h) : KK (fun x => f x + g x) h = KK f h + KK g h := by
  simp only [KK, Dk_add hf hg, add_mul, ← Finset.sum_add_distrib]
  --> ⊢ ∑ x, ∫ (x_1 : Space), Dk x f x_1 * Dk x h x_1 + Dk x g x_1 * Dk x h x_1 = ∑ x, ((∫ (x_1 : Space), Dk x f x_1 * Dk x h x_1) + ∫ (x_1 : Space), Dk x g x_1 * Dk x h x_1)
  exact Finset.sum_congr rfl fun k _ => integral_add ((hf.d k).mul (hh.d k)).i ((hg.d k).mul (hh.d k)).i
lemma KK_cmul (hf : H1 f) (c : ℝ) : KK (fun x => c * f x) g = c * KK f g := by
  simp only [KK, Dk_cmul hf, mul_assoc, integral_const_mul, Finset.mul_sum]
lemma KK_sum {ι : Type*} (s : Finset ι) (c : ι → ℝ) {f : ι → Space → ℝ} (h : ∀ i ∈ s, H1 (f i)) (hg : H1 g) :
    KK (fun x => ∑ i ∈ s, c i * f i x) g = ∑ i ∈ s, c i * KK (f i) g := by
  classical
  induction s using Finset.induction_on with
  --> h : ∀ i ∈ ∅, H1 (f i)  ⊢ KK (fun x => ∑ i ∈ ∅, c i * f i x) g = ∑ i ∈ ∅, c i * KK (f i) g
  | empty => simp [KK, Dk_zero]
  | insert i s hi ih =>
    --> i : ι;  hi : i ∉ s
    --> ih : (∀ i ∈ s, H1 (f i)) → KK (fun x => ∑ i ∈ s, c i * f i x) g = ∑ i ∈ s, c i * KK (f i) g
    --> h : ∀ i_1 ∈ insert i s, H1 (f i_1)
    --> ⊢ KK (fun x => ∑ i ∈ insert i s, c i * f i x) g = ∑ i ∈ insert i s, c i * KK (f i) g
    have h' : ∀ j ∈ s, H1 (f j) := fun j hj => h j (by simp [hj])
    simp only [Finset.sum_insert hi]
    --> ⊢ KK (fun x => c i * f i x + ∑ i ∈ s, c i * f i x) g = c i * KK (f i) g + ∑ i ∈ s, c i * KK (f i) g
    rw [KK_add ((h i (by simp)).cmul _) (H1.sum s fun j hj => (h' j hj).cmul _) hg, ih h', KK_cmul (h i (by simp))]

lemma r2_eq (x A : Space) : ‖x - A‖ ^ 2 = ∑ k, (x k - A k) ^ 2 := by simp [EuclideanSpace.norm_sq_eq]
lemma r2_ge (x A : Space) (k) : (x k - A k) ^ 2 ≤ ‖x - A‖ ^ 2 := by
  rw [r2_eq]; exact Finset.single_le_sum (f := fun k => (x k - A k) ^ 2) (fun _ _ => sq_nonneg _) (Finset.mem_univ k)
lemma rad_line {φ φ' : ℝ → ℝ} (h : ∀ s, 0 ≤ s → HasDerivAt φ (φ' s) s) (A x : Space) (k) :
    HasDerivAt (fun t : ℝ => φ (‖x + t • ek k - A‖ ^ 2)) (φ' (‖x - A‖ ^ 2) * (2 * (x k - A k))) 0 := by
  have h1 := ((((hasDerivAt_id (0:ℝ)).smul_const (ek k)).const_add x).sub_const A).norm_sq
  --> h1 : HasDerivAt (fun x_1 => ‖x + id x_1 • ek k - A‖ ^ 2) (2 * inner ℝ (x + id 0 • ek k - A) (1 • ek k)) 0
  refine ((h _ (sq_nonneg ‖x - A‖)).comp_of_eq 0 h1 (by simp)).congr_deriv ?_
  --> ⊢ φ' (‖x - A‖ ^ 2) * (2 * inner ℝ (x + id 0 • ek k - A) (1 • ek k)) = φ' (‖x - A‖ ^ 2) * (2 * (x.ofLp k - A.ofLp k))
  simp [ek, EuclideanSpace.inner_single_right]

lemma rad_ibp {φ φ' : ℝ → ℝ} (h : ∀ s, 0 ≤ s → HasDerivAt φ (φ' s) s) (A : Space) (hf : H1 f)
    (h0 : Bd fun x : Space => φ (‖x - A‖ ^ 2)) (h1 : ∀ k, Bd fun x : Space => (x k - A k) * φ (‖x - A‖ ^ 2))
    (h2 : ∀ k, Bd fun x : Space => (x k - A k) ^ 2 * φ' (‖x - A‖ ^ 2)) :
    ∑ k, ∫ x : Space, (x k - A k) * φ (‖x - A‖ ^ 2) * Dk k f x = -∫ x, (3 * φ (‖x - A‖ ^ 2) + 2 * ‖x - A‖ ^ 2 * φ' (‖x - A‖ ^ 2)) * f x := by
  have hi := fun k => (h0.add ((Bd.const 2).mul (h2 k))).muli hf.n.i
  --> hi : ∀ (k : Fin 3), Integrable (fun x => (φ (‖x - A‖ ^ 2) + 2 * ((x.ofLp k - A.ofLp k) ^ 2 * φ' (‖x - A‖ ^ 2))) * f x) volume
  have : ∀ k, ∫ x : Space, (x k - A k) * φ (‖x - A‖ ^ 2) * Dk k f x = -∫ x : Space, (φ (‖x - A‖ ^ 2) + 2 * ((x k - A k) ^ 2 * φ' (‖x - A‖ ^ 2))) * f x := fun k => by
    --> k : Fin 3
    --> ⊢ … = -∫ (x : Space), (φ (‖x - A‖ ^ 2) + 2 * ((x.ofLp k - A.ofLp k) ^ 2 * φ' (‖x - A‖ ^ 2))) * f x
    refine integral_bilinear_hasLineDerivAt_right_eq_neg_left_of_integrable (B := ContinuousLinearMap.mul ℝ ℝ) (v := ek k) (hi k) ((h1 k).muli (hf.d k).i) ((h1 k).muli hf.n.i) (fun x _ => ?_) (fun x _ => (hf.df x).hasFDerivAt.hasLineDerivAt _)
    --> x : Space;  x✝ : x ∈ tsupport f  ⊢ HasLineDerivAt ℝ (fun x => …) … x (ek k)
    have e : HasDerivAt (fun t : ℝ => (x + t • ek k) k - A k) 1 0 := by
      exact (((hasDerivAt_id' (0:ℝ)).const_add (x k)).sub_const (A k)).congr_of_eventuallyEq (Filter.Eventually.of_forall fun t => by simp [ek])
    refine (e.mul (rad_line h A x k)).congr_deriv ?_
    --> ⊢ 1 * φ (‖x + 0 • ek k - A‖ ^ 2) + ((x + 0 • ek k).ofLp k - A.ofLp k) * (φ' (‖x - A‖ ^ 2) * (2 * (x.ofLp k - A.ofLp k))) = φ (‖x - A‖ ^ 2) + …
    simp; /-> ⊢ (x.ofLp k - A.ofLp k) * … = … -/ ring
  simp only [this, Finset.sum_neg_distrib]
  --> ⊢ -∑ x, ∫ (x_1 : Space), (φ (‖x_1 - A‖ ^ 2) + 2 * ((x_1.ofLp x - A.ofLp x) ^ 2 * φ' (‖x_1 - A‖ ^ 2))) * f x_1 = …
  rw [← integral_finset_sum _ fun k _ => hi k]
  --> ⊢ -∫ (a : Space), ∑ i, (φ (‖a - A‖ ^ 2) + 2 * ((a.ofLp i - A.ofLp i) ^ 2 * φ' (‖a - A‖ ^ 2))) * f a = …
  congr 2; ext x
  --> x : Space  ⊢ ∑ i, (φ (‖x - A‖ ^ 2) + 2 * ((x.ofLp i - A.ofLp i) ^ 2 * φ' (‖x - A‖ ^ 2))) * f x = …
  simp only [← Finset.sum_mul, Finset.sum_add_distrib, ← Finset.mul_sum, ← r2_eq]; /-> ⊢ (∑ x_1, φ (‖x - A‖ ^ 2) + 2 * (‖x - A‖ ^ 2 * φ' (‖x - A‖ ^ 2))) * f x = … -/ simp [mul_assoc]

lemma sexp_le (s : ℝ) : s * exp (-s) ≤ 1 := by
  rw [exp_neg, ← div_eq_mul_inv, div_le_one (exp_pos _)]; linarith [add_one_le_exp s]
lemma ga_r2 (ha : 0 < a) (A : Space) : Nice fun x => ‖x - A‖ ^ 2 * ga a A x := by
  refine ((ga_nice (half_pos ha) A).cmul (2 / a)).dom (by fun_prop) fun x => ?_
  --> x : Space  ⊢ |‖x - A‖ ^ 2 * ga a A x| ≤ 2 / a * ga (a / 2) A x
  rw [abs_of_nonneg (mul_nonneg (sq_nonneg _) (ga_pos ..).le)]
  --> ⊢ ‖x - A‖ ^ 2 * ga a A x ≤ 2 / a * ga (a / 2) A x
  refine le_trans (le_of_eq ?_) (mul_le_of_le_one_right (mul_nonneg (by positivity) (ga_pos ..).le) (sexp_le (a / 2 * ‖x - A‖ ^ 2)))
  --> ⊢ ‖x - A‖ ^ 2 * ga a A x = 2 / a * ga (a / 2) A x * (a / 2 * ‖x - A‖ ^ 2 * rexp (-(a / 2 * ‖x - A‖ ^ 2)))
  have : ga a A x = ga (a / 2) A x * exp (-(a / 2 * ‖x - A‖ ^ 2)) := by simp only [ga, ← exp_add]; congr 1; /-> ⊢ -a * ‖x - A‖ ^ 2 = -(a / 2) * ‖x - A‖ ^ 2 + -(a / 2 * ‖x - A‖ ^ 2) -/ ring
  rw [this]; /-> ⊢ ‖x - A‖ ^ 2 * (ga (a / 2) A x * rexp (-(a / 2 * ‖x - A‖ ^ 2))) = … -/ field_simp
lemma ga_x (ha : 0 < a) (A : Space) (k) : Nice fun x : Space => (x k - A k) * ga a A x := by
  refine ((ga_nice ha A).add (ga_r2 ha A)).dom (by fun_prop) fun x => ?_
  --> x : Space  ⊢ |(x.ofLp k - A.ofLp k) * ga a A x| ≤ ga a A x + ‖x - A‖ ^ 2 * ga a A x
  have := ga_pos a A x
  --> this : 0 < ga a A x
  have : |x k - A k| ≤ 1 + ‖x - A‖ ^ 2 := by nlinarith [r2_ge x A k, sq_abs (x k - A k), sq_nonneg (|x k - A k| - 1)]
  rw [abs_mul, abs_of_pos (ga_pos ..)]; /-> ⊢ |x.ofLp k - A.ofLp k| * ga a A x ≤ ga a A x + ‖x - A‖ ^ 2 * ga a A x -/ nlinarith
lemma exp_d (a s : ℝ) : HasDerivAt (fun s => exp (-a * s)) (exp (-a * s) * -a) s := by
  simpa using ((hasDerivAt_id s).const_mul (-a)).exp
lemma ga_cd (a : ℝ) (A : Space) {n} : ContDiff ℝ n (ga a A) :=
  (contDiff_const.mul ((contDiff_id.sub contDiff_const).norm_sq ℝ)).exp
lemma ga_D (a : ℝ) (A : Space) (k) : Dk k (ga a A) = fun x => -2 * a * ((x k - A k) * ga a A x) := by
  ext x
  refine (HasDerivAt.unique ((((ga_cd a A (n := 1)).differentiable (by simp)) x).hasFDerivAt.hasLineDerivAt (ek k)) (rad_line (fun s _ => exp_d a s) A x k)).trans ?_
  simp only [ga]; ring
lemma ga_H1 (ha : 0 < a) (A : Space) : H1 (ga a A) :=
  ⟨ga_cd a A, ga_nice ha A, fun k => ga_D a A k ▸ (ga_x ha A k).cmul _⟩
lemma ga_KK (ha : 0 < a) (A : Space) (hf : H1 f) : KK (ga a A) f = 2 * a * ∫ x, (3 - 2 * a * ‖x - A‖ ^ 2) * ga a A x * f x := by
  have := rad_ibp (fun s _ => exp_d a s) A hf (ga_nice ha A).b (fun k => (ga_x ha A k).b) (fun k => by
    --> k : Fin 3  ⊢ Bd fun x => (x.ofLp k - A.ofLp k) ^ 2 * (rexp (-a * ‖x - A‖ ^ 2) * -a)
    simp only [← mul_assoc]
    --> ⊢ Bd fun x => (x.ofLp k - A.ofLp k) ^ 2 * rexp (-a * ‖x - A‖ ^ 2) * -a
    refine ((ga_r2 ha A).dom (by fun_prop) fun x => ?_).b.mul (Bd.const _)
    --> x : Space  ⊢ |(x.ofLp k - A.ofLp k) ^ 2 * rexp (-a * ‖x - A‖ ^ 2)| ≤ ‖x - A‖ ^ 2 * ga a A x
    rw [abs_of_nonneg (by positivity)]; /-> ⊢ (x.ofLp k - A.ofLp k) ^ 2 * rexp (-a * ‖x - A‖ ^ 2) ≤ ‖x - A‖ ^ 2 * ga a A x -/ exact mul_le_mul_of_nonneg_right (r2_ge ..) (exp_pos _).le)
  --> this : ∑ k, ∫ (x : Space), (x.ofLp k - A.ofLp k) * rexp (-a * ‖x - A‖ ^ 2) * Dk k f x = -∫ (x : Space), (3 * rexp (-a * ‖x - A‖ ^ 2) + 2 * ‖x - A‖ ^ 2 * (rexp (-a * ‖x - A‖ ^ 2) * -a)) * f x
  simp only [KK, ga_D, mul_assoc (-2 * a), integral_const_mul, ← Finset.mul_sum]
  --> ⊢ -2 * a * ∑ i, ∫ (a_1 : Space), (a_1.ofLp i - A.ofLp i) * ga a A a_1 * Dk i f a_1 = …
  simp only [ga]; rw [this, neg_mul, neg_mul_neg]; congr 2; ext x; /-> x : Space  ⊢ (3 * rexp (-a * ‖x - A‖ ^ 2) + 2 * ‖x - A‖ ^ 2 * (rexp (-a * ‖x - A‖ ^ 2) * -a)) * f x = (3 - 2 * a * ‖x - A‖ ^ 2) * rexp (-a * ‖x - A‖ ^ 2) * f x -/ ring
lemma ga_kin (ha : 0 < a) (hb : 0 < b) (A B : Space) : KK (ga a A) (ga b B) = kin a b (‖A - B‖ ^ 2) := by
  have i0 := ((ga_nice ha A).mul (ga_nice hb B)).i
  --> i0 : Integrable (fun x => ga a A x * ga b B x) volume
  have iA := ((ga_r2 ha A).mul (ga_nice hb B)).i
  --> iA : Integrable (fun x => ‖x - A‖ ^ 2 * ga a A x * ga b B x) volume
  have iB := ((ga_r2 hb B).mul (ga_nice ha A)).i
  --> iB : Integrable (fun x => ‖x - B‖ ^ 2 * ga b B x * ga a A x) volume
  have lin : ∀ (F : Space → ℝ) (p q r : ℝ), (∀ x, F x = p * (ga a A x * ga b B x) + q * (‖x - A‖ ^ 2 * ga a A x * ga b B x) + r * (‖x - B‖ ^ 2 * ga b B x * ga a A x)) →
      ∫ x, F x = p * ov a b (‖A - B‖ ^ 2) + q * (∫ x, ‖x - A‖ ^ 2 * ga a A x * ga b B x) + r * ∫ x, ‖x - B‖ ^ 2 * ga b B x * ga a A x := by
    intro F p q r h
    --> F : Space → ℝ;  p q r : ℝ
    --> h : ∀ (x : Space), F x = p * (ga a A x * ga b B x) + q * (‖x - A‖ ^ 2 * ga a A x * ga b B x) + r * (‖x - B‖ ^ 2 * ga b B x * ga a A x)
    simp only [h]
    --> ⊢ ∫ (x : Space), p * (ga a A x * ga b B x) + q * (‖x - A‖ ^ 2 * ga a A x * ga b B x) + r * (‖x - B‖ ^ 2 * ga b B x * ga a A x) = …
    rw [integral_add (by exact (i0.const_mul _).add (iA.const_mul _)) (iB.const_mul _), integral_add (i0.const_mul _) (iA.const_mul _)]
    --> ⊢ ((∫ (a_1 : Space), p * (ga a A a_1 * ga b B a_1)) + ∫ (a_1 : Space), q * (‖a_1 - A‖ ^ 2 * ga a A a_1 * ga b B a_1)) + ∫ (a_1 : Space), r * (‖a_1 - B‖ ^ 2 * ga b B a_1 * ga a A a_1) = …
    simp only [integral_const_mul, ga_ov (add_pos ha hb)]
  have h1 := ga_KK ha A (ga_H1 hb B)
  --> h1 : KK (ga a A) (ga b B) = 2 * a * ∫ (x : Space), (3 - 2 * a * ‖x - A‖ ^ 2) * ga a A x * ga b B x
  have h2 := ga_KK hb B (ga_H1 ha A)
  --> h2 : KK (ga b B) (ga a A) = 2 * b * ∫ (x : Space), (3 - 2 * b * ‖x - B‖ ^ 2) * ga b B x * ga a A x
  rw [lin _ 3 (-2 * a) 0 fun x => by ring] at h1
  --> h1 : KK (ga a A) (ga b B) = 2 * a * ((3 * ov a b (‖A - B‖ ^ 2) + -2 * a * ∫ (x : Space), ‖x - A‖ ^ 2 * ga a A x * ga b B x) + 0 * ∫ (x : Space), ‖x - B‖ ^ 2 * ga b B x * ga a A x)
  rw [KK_comm, lin _ 3 0 (-2 * b) fun x => by ring] at h2
  --> h2 : KK (ga a A) (ga b B) = 2 * b * ((3 * ov a b (‖A - B‖ ^ 2) + 0 * ∫ (x : Space), ‖x - A‖ ^ 2 * ga a A x * ga b B x) + -2 * b * ∫ (x : Space), ‖x - B‖ ^ 2 * ga b B x * ga a A x)
  have h3 : KK (ga a A) (ga b B) = _ := (integral_finset_sum _ fun k _ => (((ga_H1 ha A).d k).mul ((ga_H1 hb B).d k)).i).symm.trans
    (lin _ (-2 * a * b * ‖A - B‖ ^ 2) (2 * a * b) (2 * a * b) fun x => by simp only [ga_D, r2_eq, Fin.sum_univ_three]; /-> x : Space  ⊢ (long) -/ ring)
  --> h3 : KK (ga a A) (ga b B) = (-2 * a * b * ‖A - B‖ ^ 2 * ov a b (‖A - B‖ ^ 2) + 2 * a * b * ∫ (x : Space), ‖x - A‖ ^ 2 * ga a A x * ga b B x) + 2 * a * b * ∫ (x : Space), ‖x - B‖ ^ 2 * ga b B x * ga a A x
  unfold kin; field_simp
  --> ⊢ KK (ga a A) (ga b B) * (a + b) ^ 2 = 2 * a * b * ((a + b) * 3 - 2 * a * b * ‖A - B‖ ^ 2) * ov a b (‖A - B‖ ^ 2)
  linear_combination b ^ 2 * h1 + a ^ 2 * h2 + 2 * a * b * h3

lemma hardy0 (A : Space) (hf : H1 f) {e : ℝ} (he : 0 < e) : (Integrable fun x => (‖x - A‖ ^ 2 + e)⁻¹ * (f x * f x)) ∧ ∫ x, (‖x - A‖ ^ 2 + e)⁻¹ * (f x * f x) ≤ 4 * KK f f := by
  have h0 : Bd fun x : Space => (‖x - A‖ ^ 2 + e)⁻¹ := ⟨by fun_prop, e⁻¹, fun x => by
    --> x : Space  ⊢ |(‖x - A‖ ^ 2 + e)⁻¹| ≤ e⁻¹
    rw [abs_of_pos (by positivity)]; /-> ⊢ (‖x - A‖ ^ 2 + e)⁻¹ ≤ e⁻¹ -/ exact inv_anti₀ he (by nlinarith [sq_nonneg ‖x - A‖])⟩
  have h1 : ∀ k, Bd fun x : Space => (x k - A k) * (‖x - A‖ ^ 2 + e)⁻¹ := fun k => ⟨by fun_prop, 1 + e⁻¹, fun x => by
    --> k : Fin 3;  x : Space  ⊢ |(x.ofLp k - A.ofLp k) * (‖x - A‖ ^ 2 + e)⁻¹| ≤ 1 + e⁻¹
    have hp : 0 < ‖x - A‖ ^ 2 + e := by positivity
    rw [← div_eq_mul_inv, abs_div, abs_of_pos hp, div_le_iff₀ hp]
    --> ⊢ |x.ofLp k - A.ofLp k| ≤ (1 + e⁻¹) * (‖x - A‖ ^ 2 + e)
    have : 0 ≤ e⁻¹ * ‖x - A‖ ^ 2 := by positivity
    nlinarith [r2_ge x A k, sq_abs (x k - A k), sq_nonneg (|x k - A k| - 1), inv_mul_cancel₀ he.ne', abs_nonneg (x k - A k)]⟩
  have ff := (hf.mul hf).n
  --> ff : Nice fun x => f x * f x
  have := rad_ibp (φ := fun s => (s + e)⁻¹) (φ' := fun s => -((s + e)⁻¹) ^ 2) (fun s hs =>
    (((hasDerivAt_id' s).add_const e).inv (by positivity)).congr_deriv (by simp [neg_div])) A (hf.mul hf) h0 h1 (fun k => by
    --> k : Fin 3  ⊢ Bd fun x => (x.ofLp k - A.ofLp k) ^ 2 * -(‖x - A‖ ^ 2 + e)⁻¹ ^ 2
    convert ((h1 k).mul (h1 k)).neg using 2; /-> ⊢ (x✝.ofLp k - A.ofLp k) ^ 2 * -(‖x✝ - A‖ ^ 2 + e)⁻¹ ^ 2 = -((x✝.ofLp k - A.ofLp k) * (‖x✝ - A‖ ^ 2 + e)⁻¹ * ((x✝.ofLp k - A.ofLp k) * (‖x✝ - A‖ ^ 2 + e)⁻¹)) -/ ring)
  --> this : ∑ k, ∫ (x : Space), (x.ofLp k - A.ofLp k) * (‖x - A‖ ^ 2 + e)⁻¹ * Dk k (fun x => f x * f x) x = -∫ (x : Space), (3 * (‖x - A‖ ^ 2 + e)⁻¹ + 2 * ‖x - A‖ ^ 2 * -(‖x - A‖ ^ 2 + e)⁻¹ ^ 2) * (f x * f x)
  refine ⟨h0.muli ff.i, ?_⟩
  --> ⊢ ∫ (x : Space), (‖x - A‖ ^ 2 + e)⁻¹ * (f x * f x) ≤ 4 * KK f f
  have i1 := fun k => ((h1 k).mul (h1 k)).muli ff.i
  --> i1 : ∀ (k : Fin 3), Integrable (fun x => (x.ofLp k - A.ofLp k) * (‖x - A‖ ^ 2 + e)⁻¹ * ((x.ofLp k - A.ofLp k) * (‖x - A‖ ^ 2 + e)⁻¹) * (f x * f x)) volume
  have i2 := integrable_finset_sum Finset.univ fun k _ => i1 k
  --> i2 : Integrable (fun a => ∑ i, (a.ofLp i - A.ofLp i) * (‖a - A‖ ^ 2 + e)⁻¹ * ((a.ofLp i - A.ofLp i) * (‖a - A‖ ^ 2 + e)⁻¹) * (f a * f a)) volume
  have e2 := integral_finset_sum Finset.univ fun k _ => i1 k
  --> e2 : ∫ (a : Space), ∑ i, (a.ofLp i - A.ofLp i) * (‖a - A‖ ^ 2 + e)⁻¹ * ((a.ofLp i - A.ofLp i) * (‖a - A‖ ^ 2 + e)⁻¹) * (f a * f a) = ∑ i, ∫ (a : Space), (a.ofLp i - A.ofLp i) * (‖a - A‖ ^ 2 + e)⁻¹ * ((a.ofLp i - A.ofLp i) * (‖a - A‖ ^ 2 + e)⁻¹) * (f a * f a)
  have e3 : ∀ x : Space, ∑ k, (x k - A k) * (‖x - A‖ ^ 2 + e)⁻¹ * ((x k - A k) * (‖x - A‖ ^ 2 + e)⁻¹) * (f x * f x) = ‖x - A‖ ^ 2 / (‖x - A‖ ^ 2 + e) * ((‖x - A‖ ^ 2 + e)⁻¹ * (f x * f x)) := fun x => by
    --> x : Space
    --> ⊢ ∑ k, (x.ofLp k - A.ofLp k) * (‖x - A‖ ^ 2 + e)⁻¹ * ((x.ofLp k - A.ofLp k) * (‖x - A‖ ^ 2 + e)⁻¹) * (f x * f x) = ‖x - A‖ ^ 2 / (‖x - A‖ ^ 2 + e) * ((‖x - A‖ ^ 2 + e)⁻¹ * (f x * f x))
    rw [div_eq_mul_inv]; generalize (‖x - A‖ ^ 2 + e)⁻¹ = z; simp only [r2_eq, Fin.sum_univ_three]; /-> z : ℝ  ⊢ (x.ofLp 0 - A.ofLp 0) * z * ((x.ofLp 0 - A.ofLp 0) * z) * (f x * f x) + (x.ofLp 1 - A.ofLp 1) * z * ((x.ofLp 1 - A.ofLp 1) * z) * (f x * f x) + (x.ofLp 2 - A.ofLp 2) * z * ((x.ofLp 2 - A.ofLp 2) * z) * (f x * f x) = ((x.ofLp 0 - A.ofLp 0) ^ 2 + (x.ofLp 1 - A.ofLp 1) ^ 2 + (x.ofLp 2 - A.ofLp 2) ^ 2) * z * (z * (f x * f x)) -/ ring
  simp only [e3] at i2 e2
  --> i2 : Integrable (fun a => ‖a - A‖ ^ 2 / (‖a - A‖ ^ 2 + e) * ((‖a - A‖ ^ 2 + e)⁻¹ * (f a * f a))) volume
  --> e2 : ∫ (a : Space), ‖a - A‖ ^ 2 / (‖a - A‖ ^ 2 + e) * ((‖a - A‖ ^ 2 + e)⁻¹ * (f a * f a)) = ∑ x, ∫ (a : Space), (a.ofLp x - A.ofLp x) * (‖a - A‖ ^ 2 + e)⁻¹ * ((a.ofLp x - A.ofLp x) * (‖a - A‖ ^ 2 + e)⁻¹) * (f a * f a)
  have l1 := integral_mono i2 (h0.muli ff.i) fun x => mul_le_of_le_one_left (mul_nonneg (by positivity) (mul_self_nonneg _)) (div_le_one_of_le₀ (by linarith) (by positivity))
  --> l1 : ∫ (x : Space), ‖x - A‖ ^ 2 / (‖x - A‖ ^ 2 + e) * ((‖x - A‖ ^ 2 + e)⁻¹ * (f x * f x)) ≤ ∫ (x : Space), (‖x - A‖ ^ 2 + e)⁻¹ * (f x * f x)
  have l2 := fun k => integral_mono (((h1 k).muli ((hf.mul hf).d k).i).const_mul (-2)) ((i1 k).add (((hf.d k).mul (hf.d k)).i.const_mul 4)) fun x => by
    --> k : Fin 3;  x : Space
    --> ⊢ -2 * ((x.ofLp k - A.ofLp k) * (‖x - A‖ ^ 2 + e)⁻¹ * Dk k (fun x => f x * f x) x) ≤ ((fun x => (x.ofLp k - A.ofLp k) * (‖x - A‖ ^ 2 + e)⁻¹ * ((x.ofLp k - A.ofLp k) * (‖x - A‖ ^ 2 + e)⁻¹) * (f x * f x)) + fun x => 4 * (Dk k f x * Dk k f x)) x
    simp only [Dk_mul hf hf, Pi.add_apply]; /-> ⊢ -2 * (… * (f x * Dk k f x + f x * Dk k f x)) ≤ … + 4 * (Dk k f x * Dk k f x) -/ nlinarith [sq_nonneg ((x k - A k) * (‖x - A‖ ^ 2 + e)⁻¹ * f x + 2 * Dk k f x)]
  --> l2 : ∀ (k : Fin 3), ∫ (x : Space), -2 * ((x.ofLp k - A.ofLp k) * (‖x - A‖ ^ 2 + e)⁻¹ * Dk k (fun x => f x * f x) x) ≤ ∫ (x : Space), ((fun x => (x.ofLp k - A.ofLp k) * (‖x - A‖ ^ 2 + e)⁻¹ * ((x.ofLp k - A.ofLp k) * (‖x - A‖ ^ 2 + e)⁻¹) * (f x * f x)) + fun x => 4 * (Dk k f x * Dk k f x)) x
  simp only [fun k => integral_add' (i1 k) (((hf.d k).mul (hf.d k)).i.const_mul 4), integral_const_mul] at l2
  --> l2 : ∀ (k : Fin 3), -2 * ∫ (a : Space), (a.ofLp k - A.ofLp k) * (‖a - A‖ ^ 2 + e)⁻¹ * Dk k (fun x => f x * f x) a ≤ (∫ (x : Space), …) + 4 * ∫ (a : Space), Dk k f a * Dk k f a
  have l3 := Finset.sum_le_sum fun k (_ : k ∈ Finset.univ) => l2 k
  --> l3 : ∑ i, -2 * ∫ (a : Space), (a.ofLp i - A.ofLp i) * (‖a - A‖ ^ 2 + e)⁻¹ * Dk i (fun x => f x * f x) a ≤ ∑ i, ((∫ (x : Space), (x.ofLp i - A.ofLp i) * (‖x - A‖ ^ 2 + e)⁻¹ * ((x.ofLp i - A.ofLp i) * (‖x - A‖ ^ 2 + e)⁻¹) * (f x * f x)) + 4 * ∫ (a : Space), Dk i f a * Dk i f a)
  rw [Finset.sum_add_distrib, ← Finset.mul_sum, ← Finset.mul_sum, this, ← e2, ← KK] at l3
  --> l3 : -2 * -∫ (x : Space), (3 * (‖x - A‖ ^ 2 + e)⁻¹ + 2 * ‖x - A‖ ^ 2 * -(‖x - A‖ ^ 2 + e)⁻¹ ^ 2) * (f x * f x) ≤ (∫ (a : Space), ‖a - A‖ ^ 2 / (‖a - A‖ ^ 2 + e) * ((‖a - A‖ ^ 2 + e)⁻¹ * (f a * f a))) + 4 * KK f f
  have e4 := integral_sub ((h0.muli ff.i).const_mul 3) (i2.const_mul 2)
  --> e4 : ∫ (a : Space), 3 * ((‖a - A‖ ^ 2 + e)⁻¹ * (f a * f a)) - 2 * (‖a - A‖ ^ 2 / (‖a - A‖ ^ 2 + e) * ((‖a - A‖ ^ 2 + e)⁻¹ * (f a * f a))) = (∫ (a : Space), 3 * ((‖a - A‖ ^ 2 + e)⁻¹ * (f a * f a))) - ∫ (a : Space), 2 * (‖a - A‖ ^ 2 / (‖a - A‖ ^ 2 + e) * ((‖a - A‖ ^ 2 + e)⁻¹ * (f a * f a)))
  rw [integral_const_mul, integral_const_mul] at e4
  --> e4 : … = (3 * ∫ (a : Space), (‖a - A‖ ^ 2 + e)⁻¹ * (f a * f a)) - 2 * ∫ (a : Space), ‖a - A‖ ^ 2 / (‖a - A‖ ^ 2 + e) * ((‖a - A‖ ^ 2 + e)⁻¹ * (f a * f a))
  rw [Eq.trans (integral_congr_ae (.of_forall fun x => by ring)) e4 (a := ∫ x, (3 * (‖x - A‖ ^ 2 + e)⁻¹ + 2 * ‖x - A‖ ^ 2 * -(‖x - A‖ ^ 2 + e)⁻¹ ^ 2) * (f x * f x))] at l3
  --> l3 : -2 * -((3 * ∫ (a : Space), (‖a - A‖ ^ 2 + e)⁻¹ * (f a * f a)) - 2 * ∫ (a : Space), …) ≤ (∫ (a : Space), ‖a - A‖ ^ 2 / (‖a - A‖ ^ 2 + e) * ((‖a - A‖ ^ 2 + e)⁻¹ * (f a * f a))) + 4 * KK f f
  linarith

lemma ae_ne (A : Space) : ∀ᵐ x : Space, 0 < ‖x - A‖ := by
  filter_upwards [Measure.ae_ne volume A] with x hx; simpa [sub_eq_zero]
lemma hardy (A : Space) (hf : H1 f) : (Integrable fun x => f x ^ 2 / ‖x - A‖ ^ 2) ∧ ∫ x, f x ^ 2 / ‖x - A‖ ^ 2 ≤ 4 * KK f f := by
  have m := hf.n.b.m
  --> m : Measurable f
  have nn : 0 ≤ᵐ[volume] fun x => f x ^ 2 / ‖x - A‖ ^ 2 := .of_forall fun x => by simp only [Pi.zero_apply]; /-> x : Space  ⊢ 0 ≤ f x ^ 2 / ‖x - A‖ ^ 2 -/ positivity
  have mm : AEStronglyMeasurable (fun x => f x ^ 2 / ‖x - A‖ ^ 2) := Measurable.aestronglyMeasurable (by fun_prop)
  have : ∫⁻ x, ENNReal.ofReal (f x ^ 2 / ‖x - A‖ ^ 2) ≤ ENNReal.ofReal (4 * KK f f) := by
    refine le_trans (le_of_eq (lintegral_congr_ae ?_)) ((lintegral_liminf_le (u := Filter.atTop) (f := fun (n : ℕ) x => ENNReal.ofReal ((‖x - A‖ ^ 2 + 1 / (n + 1))⁻¹ * (f x * f x))) fun n => by fun_prop).trans ?_)
    --> ⊢ (fun x => …) =ᵐ[volume] fun a => Filter.liminf (fun i => ENNReal.ofReal ((‖a - A‖ ^ 2 + 1 / (↑i + 1))⁻¹ * (f a * f a))) Filter.atTop
    · filter_upwards [ae_ne A] with x hx
      --> x : Space;  hx : 0 < ‖x - A‖
      --> ⊢ … = Filter.liminf (fun i => ENNReal.ofReal ((‖x - A‖ ^ 2 + 1 / (↑i + 1))⁻¹ * (f x * f x))) Filter.atTop
      refine (Filter.Tendsto.liminf_eq (ENNReal.tendsto_ofReal ?_)).symm
      --> ⊢ Filter.Tendsto (fun i => (‖x - A‖ ^ 2 + 1 / (↑i + 1))⁻¹ * (f x * f x)) Filter.atTop (nhds (f x ^ 2 / ‖x - A‖ ^ 2))
      convert (((tendsto_one_div_add_atTop_nhds_zero_nat (𝕜 := ℝ)).const_add (‖x - A‖ ^ 2)).inv₀ (by positivity)).mul_const (f x * f x) using 2; /-> ⊢ f x ^ 2 / ‖x - A‖ ^ 2 = (‖x - A‖ ^ 2 + 0)⁻¹ * (f x * f x) -/ ring
    --> ⊢ Filter.liminf (fun i => ∫⁻ (a : Space), ENNReal.ofReal ((‖a - A‖ ^ 2 + 1 / (↑i + 1))⁻¹ * (f a * f a))) Filter.atTop ≤ ENNReal.ofReal (4 * KK f f)
    · refine Filter.liminf_le_of_frequently_le' (.of_forall fun n => ?_)
      --> n : ℕ
      --> ⊢ ∫⁻ (a : Space), ENNReal.ofReal ((‖a - A‖ ^ 2 + 1 / (↑n + 1))⁻¹ * (f a * f a)) ≤ ENNReal.ofReal (4 * KK f f)
      have h := hardy0 A hf (e := 1 / (n + 1)) (by positivity)
      --> h : Integrable (fun x => (‖x - A‖ ^ 2 + 1 / (↑n + 1))⁻¹ * (f x * f x)) volume ∧ ∫ (x : Space), (‖x - A‖ ^ 2 + 1 / (↑n + 1))⁻¹ * (f x * f x) ≤ 4 * KK f f
      rw [← ofReal_integral_eq_lintegral_ofReal h.1 (.of_forall fun x => mul_nonneg (by positivity) (mul_self_nonneg _))]
      --> ⊢ ENNReal.ofReal (∫ (x : Space), (‖x - A‖ ^ 2 + 1 / (↑n + 1))⁻¹ * (f x * f x)) ≤ ENNReal.ofReal (4 * KK f f)
      exact ENNReal.ofReal_le_ofReal h.2
  refine ⟨⟨mm, (hasFiniteIntegral_iff_ofReal nn).2 (this.trans_lt ENNReal.ofReal_lt_top)⟩, ?_⟩
  --> ⊢ ∫ (x : Space), f x ^ 2 / ‖x - A‖ ^ 2 ≤ 4 * KK f f
  rw [integral_eq_lintegral_of_nonneg_ae nn mm]
  --> ⊢ (∫⁻ (a : Space), ENNReal.ofReal (f a ^ 2 / ‖a - A‖ ^ 2)).toReal ≤ 4 * KK f f
  exact ENNReal.toReal_le_of_le_ofReal (by linarith [KK_nn f]) this

abbrev Hs := PiLp 2 fun _ : Fin 3 => Lp ℝ 2 (volume : Measure Space)
open Classical in
def GR (f : Space → ℝ) : Hs := if h : H1 f then WithLp.toLp 2 fun k => (h.d k).memLp.toLp _ else 0
lemma GR_GR (hf : H1 f) (hg : H1 g) : inner ℝ (GR f) (GR g) = KK f g := by
  simp only [GR, dif_pos hf, dif_pos hg, PiLp.inner_apply, KK, L2.inner_def]
  --> ⊢ ∑ x, ∫ (a : Space), inner ℝ (↑↑(MemLp.toLp (Dk x f) ⋯) a) (↑↑(MemLp.toLp (Dk x g) ⋯) a) = ∑ k, ∫ (x : Space), Dk k f x * Dk k g x
  refine Finset.sum_congr rfl fun k _ => integral_congr_ae ?_
  --> k : Fin 3;  x✝ : k ∈ Finset.univ
  --> ⊢ (fun a => inner ℝ (↑↑(MemLp.toLp (Dk k f) ⋯) a) (↑↑(MemLp.toLp (Dk k g) ⋯) a)) =ᵐ[volume] fun x => Dk k f x * Dk k g x
  filter_upwards [(hf.d k).memLp.coeFn_toLp, (hg.d k).memLp.coeFn_toLp] with x h1 h2
  --> x : Space;  h1 : ↑↑(MemLp.toLp (Dk k f) ⋯) x = Dk k f x;  h2 : ↑↑(MemLp.toLp (Dk k g) ⋯) x = Dk k g x
  --> ⊢ inner ℝ (↑↑(MemLp.toLp (Dk k f) ⋯) x) (↑↑(MemLp.toLp (Dk k g) ⋯) x) = Dk k f x * Dk k g x
  simp [h1, h2, mul_comm]
def EF (a : ℝ) (A : Space) : Hs := (2 * a)⁻¹ • ∫ t in Set.Ioc (0:ℝ) 1, GR (ga (a * t ^ 2) A)
lemma EF_i (ha : 0 < a) (A : Space) : IntegrableOn (fun t : ℝ => GR (ga (a * t ^ 2) A)) (Set.Ioc 0 1) := by
  have e : ∀ s t : ℝ, 0 < s → 0 < t → inner ℝ (GR (ga (a * s ^ 2) A)) (GR (ga (a * t ^ 2) A)) = kin (a * s ^ 2) (a * t ^ 2) 0 := fun s t hs ht => by
    --> s t : ℝ;  hs : 0 < s;  ht : 0 < t
    --> ⊢ inner ℝ (GR (ga (a * s ^ 2) A)) (GR (ga (a * t ^ 2) A)) = kin (a * s ^ 2) (a * t ^ 2) 0
    rw [GR_GR (ga_H1 (by positivity) A) (ga_H1 (by positivity) A), ga_kin (by positivity) (by positivity)]; /-> ⊢ kin (a * s ^ 2) (a * t ^ 2) (‖A - A‖ ^ 2) = kin (a * s ^ 2) (a * t ^ 2) 0 -/ simp
  refine Integrable.mono' ((intervalIntegral.intervalIntegrable_rpow' (a := 0) (b := 1) (r := -(1 / 2)) (by norm_num)).1.const_mul √(kin a a 0)) (ContinuousOn.aestronglyMeasurable (fun t ht => ?_) measurableSet_Ioc) (ae_restrict_of_forall_mem measurableSet_Ioc fun t ht => ?_)
  --> t : ℝ;  ht : t ∈ Set.Ioc 0 1  ⊢ ContinuousWithinAt (fun t => GR (ga (a * t ^ 2) A)) (Set.Ioc 0 1) t
  · have t0 := ht.1
    --> t0 : 0 < t
    have c : ContinuousAt (fun s => √(kin (a * s ^ 2) (a * s ^ 2) 0 - 2 * kin (a * s ^ 2) (a * t ^ 2) 0 + kin (a * t ^ 2) (a * t ^ 2) 0)) t := by
      unfold kin ov cu; fun_prop (disch := positivity)
    refine tendsto_iff_norm_sub_tendsto_zero.2 ?_
    --> ⊢ Filter.Tendsto (fun e => ‖GR (ga (a * e ^ 2) A) - (fun t => GR (ga (a * t ^ 2) A)) t‖) (nhdsWithin t (Set.Ioc 0 1)) (nhds 0)
    have c := c.continuousWithinAt (s := Set.Ioc 0 1)
    --> c : ContinuousWithinAt … (Set.Ioc 0 1) t
    rw [ContinuousWithinAt, show ∀ z : ℝ, z - 2 * z + z = 0 from fun z => by ring, sqrt_zero] at c
    --> c : Filter.Tendsto … (nhdsWithin t (Set.Ioc 0 1)) (nhds 0)
    refine c.congr' (eventually_nhdsWithin_of_forall fun s hs => ?_)
    --> s : ℝ;  hs : s ∈ Set.Ioc 0 1
    --> ⊢ √(kin (a * s ^ 2) (a * s ^ 2) 0 - 2 * kin (a * s ^ 2) (a * t ^ 2) 0 + kin (a * t ^ 2) (a * t ^ 2) 0) = … s
    simp only [← e s s hs.1 hs.1, ← e s t hs.1 t0, ← e t t t0 t0, real_inner_self_eq_norm_sq]
    --> ⊢ √(‖GR (ga (a * s ^ 2) A)‖ ^ 2 - 2 * inner ℝ (GR (ga (a * s ^ 2) A)) (GR (ga (a * t ^ 2) A)) + ‖GR (ga (a * t ^ 2) A)‖ ^ 2) = ‖GR (ga (a * s ^ 2) A) - GR (ga (a * t ^ 2) A)‖
    rw [← norm_sub_sq_real, sqrt_sq (norm_nonneg _)]
  --> t : ℝ;  ht : t ∈ Set.Ioc 0 1  ⊢ ‖GR (ga (a * t ^ 2) A)‖ ≤ √(kin a a 0) * t ^ (-(1 / 2))
  · have t0 := ht.1
    --> t0 : 0 < t
    rw [norm_eq_sqrt_real_inner, e t t t0 t0, rpow_neg t0.le, ← sqrt_eq_rpow, ← div_eq_mul_inv, ← sqrt_div' _ t0.le]
    --> ⊢ √(kin (a * t ^ 2) (a * t ^ 2) 0) ≤ √(kin a a 0 / t)
    refine sqrt_le_sqrt (le_of_eq ?_)
    --> ⊢ kin (a * t ^ 2) (a * t ^ 2) 0 = kin a a 0 / t
    have : √(π / (a * t ^ 2 + a * t ^ 2)) = √(π / (a + a)) / t := by rw [← add_mul, ← div_div, sqrt_div' _ (sq_nonneg t), sqrt_sq t0.le]
    simp only [kin, ov, cu, this, mul_zero, exp_zero]; /-> ⊢ 2 * (a * t ^ 2 * (a * t ^ 2) / (a * t ^ 2 + a * t ^ 2)) * (3 - 0) * (1 * (π / (a * t ^ 2 + a * t ^ 2) * (√(π / (a + a)) / t))) = 2 * (a * a / (a + a)) * (3 - 0) * (1 * (π / (a + a) * √(π / (a + a)))) / t -/ field_simp
lemma EF_inner (ha : 0 < a) (A : Space) (v : Hs) : inner ℝ v (EF a A) = (2 * a)⁻¹ * ∫ t in Set.Ioc (0:ℝ) 1, inner ℝ v (GR (ga (a * t ^ 2) A)) := by
  rw [EF, real_inner_smul_right, integral_inner (EF_i ha A)]
lemma EF_GR (ha : 0 < a) (A : Space) (hf : H1 f) : inner ℝ (EF a A) (GR f) = ∫ x, ga a A x * f x := by
  rw [real_inner_comm, EF_inner ha, setIntegral_congr_fun measurableSet_Ioc (g := fun t => 2 * a * ∫ x, t ^ 2 * ((3 - 2 * (a * t ^ 2) * ‖x - A‖ ^ 2) * ga (a * t ^ 2) A x * f x)), integral_const_mul, inv_mul_cancel_left₀ (by positivity), integral_integral_swap]
  --> ⊢ ∫ (y : Space), ∫ (x : ℝ) in Set.Ioc 0 1, x ^ 2 * ((3 - 2 * (a * x ^ 2) * ‖y - A‖ ^ 2) * ga (a * x ^ 2) A y * f y) ∂volume = ∫ (x : Space), ga a A x * f x
  · congr 1; ext x
    --> x : Space
    --> ⊢ ∫ (x_1 : ℝ) in Set.Ioc 0 1, x_1 ^ 2 * ((3 - 2 * (a * x_1 ^ 2) * ‖x - A‖ ^ 2) * ga (a * x_1 ^ 2) A x * f x) ∂volume = ga a A x * f x
    rw [← intervalIntegral.integral_of_le zero_le_one, intervalIntegral.integral_eq_sub_of_hasDerivAt (f := fun t => t ^ 3 * ga (a * t ^ 2) A x * f x)]
    --> ⊢ 1 ^ 3 * ga (a * 1 ^ 2) A x * f x - 0 ^ 3 * ga (a * 0 ^ 2) A x * f x = ga a A x * f x
    · simp
    --> ⊢ ∀ x_1 ∈ Set.uIcc 0 1, HasDerivAt (fun t => t ^ 3 * ga (a * t ^ 2) A x * f x) (x_1 ^ 2 * …) x_1
    · intro t _
      --> t : ℝ;  a✝ : t ∈ Set.uIcc 0 1
      --> ⊢ HasDerivAt … (t ^ 2 * ((3 - 2 * (a * t ^ 2) * ‖x - A‖ ^ 2) * ga (a * t ^ 2) A x * f x)) t
      refine (((hasDerivAt_pow 3 t).mul (((hasDerivAt_pow 2 t).const_mul a).neg.mul_const (‖x - A‖ ^ 2)).exp).mul_const (f x)).congr_deriv ?_
      --> ⊢ (↑3 * t ^ (3 - 1) * rexp ((-fun y => a * y ^ 2) t * ‖x - A‖ ^ 2) + t ^ 3 * (rexp ((-fun y => a * y ^ 2) t * ‖x - A‖ ^ 2) * (-(a * (↑2 * t ^ (2 - 1))) * ‖x - A‖ ^ 2))) * f x = t ^ 2 * …
      simp only [ga, Pi.neg_apply]; push_cast; /-> ⊢ (3 * t ^ 2 * rexp (-(a * t ^ 2) * ‖x - A‖ ^ 2) + t ^ 3 * (rexp (-(a * t ^ 2) * ‖x - A‖ ^ 2) * (-(a * (2 * t ^ 1)) * ‖x - A‖ ^ 2))) * f x = t ^ 2 * ((3 - 2 * (a * t ^ 2) * ‖x - A‖ ^ 2) * rexp (-(a * t ^ 2) * ‖x - A‖ ^ 2) * f x) -/ ring
    --> ⊢ IntervalIntegrable (fun x_1 => …) volume 0 1
    · apply Continuous.intervalIntegrable; unfold ga; /-> ⊢ Continuous fun x_1 => x_1 ^ 2 * (… * rexp (-(a * x_1 ^ 2) * ‖x - A‖ ^ 2) * f x) -/ fun_prop
  --> ⊢ Integrable (Function.uncurry fun a_1 x => a_1 ^ 2 * ((3 - 2 * (a * a_1 ^ 2) * ‖x - A‖ ^ 2) * ga (a * a_1 ^ 2) A x * f x)) ((volume.restrict (Set.Ioc 0 1)).prod volume)
  · have := hf.c.continuous
    --> this : Continuous f
    refine ((hf.n.i.abs.const_mul 5).comp_snd _).mono' (Continuous.aestronglyMeasurable (by unfold Function.uncurry ga; fun_prop)) ?_
    --> ⊢ ∀ᵐ (a_1 : ℝ × Space) ∂… volume, ‖Function.uncurry (fun a_2 x => a_2 ^ 2 * ((3 - 2 * (a * a_2 ^ 2) * ‖x - A‖ ^ 2) * ga (a * a_2 ^ 2) A x * f x)) a_1‖ ≤ 5 * |f a_1.2|
    filter_upwards [Measure.quasiMeasurePreserving_fst.ae (ae_restrict_mem measurableSet_Ioc)] with ⟨t, x⟩ ht
    --> t : ℝ;  x : Space;  ht : (t, x).1 ∈ Set.Ioc 0 1
    --> ⊢ ‖Function.uncurry (fun a_1 x => a_1 ^ 2 * ((3 - 2 * (a * a_1 ^ 2) * ‖x - A‖ ^ 2) * ga (a * a_1 ^ 2) A x * f x)) (t, x)‖ ≤ 5 * |f (t, x).2|
    simp only [Function.uncurry, norm_eq_abs]
    --> ⊢ |t ^ 2 * ((3 - 2 * (a * t ^ 2) * ‖x - A‖ ^ 2) * ga (a * t ^ 2) A x * f x)| ≤ 5 * |f x|
    rw [abs_mul, abs_mul]
    --> ⊢ |t ^ 2| * (|(3 - 2 * (a * t ^ 2) * ‖x - A‖ ^ 2) * ga (a * t ^ 2) A x| * |f x|) ≤ 5 * |f x|
    refine (mul_le_of_le_one_left (by positivity) (by rw [abs_of_nonneg (sq_nonneg _)]; exact pow_le_one₀ ht.1.le ht.2)).trans (mul_le_mul_of_nonneg_right ?_ (abs_nonneg _))
    --> ⊢ |(3 - 2 * (a * t ^ 2) * ‖x - A‖ ^ 2) * ga (a * t ^ 2) A x| ≤ 5
    have h1 := ga_pos (a * t ^ 2) A x
    --> h1 : 0 < ga (a * t ^ 2) A x
    have h2 := ga_le (a := a * t ^ 2) (by positivity) A x
    --> h2 : ga (a * t ^ 2) A x ≤ 1
    have h3 : a * t ^ 2 * ‖x - A‖ ^ 2 * ga (a * t ^ 2) A x ≤ 1 := by simpa [ga] using sexp_le (a * t ^ 2 * ‖x - A‖ ^ 2)
    have h4 : 0 ≤ a * t ^ 2 * ‖x - A‖ ^ 2 * ga (a * t ^ 2) A x := by positivity
    rw [abs_le]; /-> ⊢ -5 ≤ … ∧ (3 - 2 * (a * t ^ 2) * ‖x - A‖ ^ 2) * ga (a * t ^ 2) A x ≤ 5 -/ constructor <;> linarith
  --> ⊢ Set.EqOn (fun t => inner ℝ (GR f) (GR (ga (a * t ^ 2) A))) (fun t => 2 * a * ∫ (x : Space), t ^ 2 * ((3 - 2 * (a * t ^ 2) * ‖x - A‖ ^ 2) * ga (a * t ^ 2) A x * f x)) (Set.Ioc 0 1)
  · intro t ht
    --> t : ℝ;  ht : t ∈ Set.Ioc 0 1
    --> ⊢ (fun t => inner ℝ (GR f) (GR (ga (a * t ^ 2) A))) t = (fun t => 2 * a * ∫ (x : Space), t ^ 2 * ((3 - 2 * (a * t ^ 2) * ‖x - A‖ ^ 2) * ga (a * t ^ 2) A x * f x)) t
    have t0 := ht.1
    --> t0 : 0 < t
    dsimp only
    --> ⊢ inner ℝ (GR f) (GR (ga (a * t ^ 2) A)) = 2 * a * ∫ (x : Space), t ^ 2 * ((3 - 2 * (a * t ^ 2) * ‖x - A‖ ^ 2) * ga (a * t ^ 2) A x * f x)
    rw [GR_GR hf (ga_H1 (by positivity) A), KK_comm, ga_KK (by positivity) A hf, integral_const_mul]; /-> ⊢ 2 * (a * t ^ 2) * ∫ (x : Space), … * f x = 2 * a * (t ^ 2 * ∫ (a_1 : Space), (3 - 2 * (a * t ^ 2) * ‖a_1 - A‖ ^ 2) * ga (a * t ^ 2) A a_1 * f a_1) -/ ring
lemma EF_EF (ha : 0 < a) (hb : 0 < b) (A B : Space) : inner ℝ (EF a A) (EF b B) = cou a b (‖A - B‖ ^ 2) := by
  rw [EF_inner hb, setIntegral_congr_fun measurableSet_Ioc (g := fun t => ov a (b * t ^ 2) (‖A - B‖ ^ 2)), ← intervalIntegral.integral_of_le zero_le_one, ov_int ha hb, inv_mul_cancel_left₀ (by positivity)]
  --> ⊢ Set.EqOn (fun t => inner ℝ (EF a A) (GR (ga (b * t ^ 2) B))) (fun t => ov a (b * t ^ 2) (‖A - B‖ ^ 2)) (Set.Ioc 0 1)
  intro t ht
  --> t : ℝ;  ht : t ∈ Set.Ioc 0 1
  --> ⊢ (fun t => inner ℝ (EF a A) (GR (ga (b * t ^ 2) B))) t = (fun t => ov a (b * t ^ 2) (‖A - B‖ ^ 2)) t
  have t0 := ht.1
  --> t0 : 0 < t
  dsimp only
  --> ⊢ inner ℝ (EF a A) (GR (ga (b * t ^ 2) B)) = ov a (b * t ^ 2) (‖A - B‖ ^ 2)
  rw [EF_GR ha A (ga_H1 (by positivity) B), ga_ov (by positivity)]
end

end

section
noncomputable section
open MeasureTheory Real

variable {f g : Space → ℝ} {a b : ℝ}

lemma inner_sp (v y : Space) : inner ℝ v y = ∑ k, v k * y k := by
  simp [PiLp.inner_apply, mul_comm]

lemma ga_mom (ha : 0 < a) (v : Space) : (Integrable fun y => ga a 0 y * inner ℝ v y ^ 2) ∧
    ∫ y, ga a 0 y * inner ℝ v y ^ 2 = cu a / (2 * a) * ‖v‖ ^ 2 := by
  have i2 : Integrable fun y => ga a 0 y * inner ℝ v y ^ 2 := by
    refine (((ga_r2 ha 0).cmul (‖v‖ ^ 2)).dom (by unfold ga; fun_prop) fun y => ?_).i
    --> y : Space  ⊢ |ga a 0 y * inner ℝ v y ^ 2| ≤ ‖v‖ ^ 2 * (‖y - 0‖ ^ 2 * ga a 0 y)
    have := ga_pos a 0 y
    --> this : 0 < ga a 0 y
    rw [abs_of_nonneg (by positivity), sub_zero]
    --> ⊢ ga a 0 y * inner ℝ v y ^ 2 ≤ ‖v‖ ^ 2 * (‖y‖ ^ 2 * ga a 0 y)
    have h : inner ℝ v y ^ 2 ≤ (‖v‖ * ‖y‖) ^ 2 := by
      rw [← sq_abs]; gcongr; /-> ⊢ |inner ℝ v y| ≤ ‖v‖ * ‖y‖ -/ exact abs_real_inner_le_norm v y
    nlinarith
  refine ⟨i2, ?_⟩
  --> ⊢ ∫ (y : Space), ga a 0 y * inner ℝ v y ^ 2 = cu a / (2 * a) * ‖v‖ ^ 2
  have i1 : Integrable fun y => inner ℝ v y * ga a 0 y := by
    have := (Nice.sum Finset.univ fun k _ => (ga_x ha 0 k).cmul (v k)).i
    --> this : Integrable (fun x => ∑ i, v.ofLp i * ((x.ofLp i - WithLp.ofLp 0 i) * ga a 0 x)) volume
    simpa [inner_sp, Finset.sum_mul, mul_assoc] using this
  have e : ∀ y, inner ℝ v y * (ga a 0 y * (-a * (2 * inner ℝ v y))) = -2 * a * (ga a 0 y * inner ℝ v y ^ 2) := fun y => by ring
  have := integral_bilinear_hasLineDerivAt_right_eq_neg_left_of_integrable (μ := volume)
    (f := fun y : Space => inner ℝ v y) (f' := fun _ => ‖v‖ ^ 2) (g := ga a 0)
    (g' := fun y => ga a 0 y * (-a * (2 * inner ℝ v y))) (v := v) (B := ContinuousLinearMap.mul ℝ ℝ)
    ((ga_nice ha 0).cmul _).i (by simp only [ContinuousLinearMap.mul_apply', e]; exact i2.const_mul _) i1
    (by
      --> ⊢ ∀ x ∈ tsupport (ga a 0), HasLineDerivAt ℝ (fun y => inner ℝ v y) (‖v‖ ^ 2) x v
      intros
      --> a✝ : x✝ ∈ tsupport (ga a 0)  ⊢ HasLineDerivAt ℝ (fun y => inner ℝ v y) (‖v‖ ^ 2) x✝ v
      unfold HasLineDerivAt
      --> ⊢ HasDerivAt (fun t => (fun y => inner ℝ v y) (x✝ + t • v)) (‖v‖ ^ 2) 0
      simp only [inner_add_right, inner_smul_right, real_inner_self_eq_norm_sq]
      --> ⊢ HasDerivAt (fun t => inner ℝ v x✝ + t * ‖v‖ ^ 2) (‖v‖ ^ 2) 0
      exact (hasDerivAt_mul_const _).const_add _)
    (by
      --> ⊢ ∀ x ∈ tsupport fun y => inner ℝ v y, HasLineDerivAt ℝ (ga a 0) (ga a 0 x * (-a * (2 * inner ℝ v x))) x v
      intro y; intros
      --> y : Space;  a✝ : y ∈ tsupport fun y => inner ℝ v y
      --> ⊢ HasLineDerivAt ℝ (ga a 0) (ga a 0 y * (-a * (2 * inner ℝ v y))) y v
      unfold HasLineDerivAt ga
      --> ⊢ HasDerivAt (fun t => rexp (-a * ‖y + t • v - 0‖ ^ 2)) (rexp (-a * ‖y - 0‖ ^ 2) * (-a * (2 * inner ℝ v y))) 0
      have := (((((hasDerivAt_id (0:ℝ)).smul_const v).const_add y).norm_sq).const_mul (-a)).exp
      --> this : HasDerivAt (fun x => rexp (-a * ‖y + id x • v‖ ^ 2)) (rexp (-a * ‖y + id 0 • v‖ ^ 2) * (-a * (2 * inner ℝ (y + id 0 • v) (1 • v)))) 0
      simpa [real_inner_comm] using this)
  --> this : ∫ (x : Space), ((ContinuousLinearMap.mul ℝ ℝ) (inner ℝ v x)) (ga a 0 x * (-a * (2 * inner ℝ v x))) = -∫ (x : Space), ((ContinuousLinearMap.mul ℝ ℝ) (‖v‖ ^ 2)) (ga a 0 x)
  simp only [ContinuousLinearMap.mul_apply', e] at this
  --> this : ∫ (x : Space), -2 * a * (ga a 0 x * inner ℝ v x ^ 2) = -∫ (x : Space), ‖v‖ ^ 2 * ga a 0 x
  rw [integral_const_mul, integral_const_mul, ga_int ha] at this
  --> this : -2 * a * ∫ (a_1 : Space), ga a 0 a_1 * inner ℝ v a_1 ^ 2 = -(‖v‖ ^ 2 * cu a)
  generalize (∫ y, ga a 0 y * inner ℝ v y ^ 2) = I at *
  --> I : ℝ;  this : -2 * a * I = -(‖v‖ ^ 2 * cu a)  ⊢ I = cu a / (2 * a) * ‖v‖ ^ 2
  field_simp; /-> ⊢ I * 2 * a = cu a * ‖v‖ ^ 2 -/ linarith

def rot (t : ℝ) (p : Space × Space) : Space × Space := (cos t • p.1 + sin t • p.2, -sin t • p.1 + cos t • p.2)

lemma rot_mp {t : ℝ} (h : 0 ≤ cos t) : MeasurePreserving (rot t) (volume.prod volume) (volume.prod volume) := …  -- left out, as it's proved elsewhere

lemma rot_ga (a t : ℝ) (p) : ga a 0 (rot t p).1 * ga a 0 (rot t p).2 = ga a 0 p.1 * ga a 0 p.2 := by
  simp only [ga, ← exp_add, rot, sub_zero, norm_add_sq_real, norm_smul, inner_smul_left, inner_smul_right, mul_pow, norm_eq_abs, sq_abs, conj_trivial]
  --> ⊢ rexp (-a * (cos t ^ 2 * ‖p.1‖ ^ 2 + 2 * (sin t * (cos t * inner ℝ p.1 p.2)) + sin t ^ 2 * ‖p.2‖ ^ 2) + -a * ((-sin t) ^ 2 * ‖p.1‖ ^ 2 + 2 * (cos t * (-sin t * inner ℝ p.1 p.2)) + cos t ^ 2 * ‖p.2‖ ^ 2)) = rexp (-a * ‖p.1‖ ^ 2 + -a * ‖p.2‖ ^ 2)
  congr 1
  --> ⊢ … + … = -a * ‖p.1‖ ^ 2 + -a * ‖p.2‖ ^ 2
  linear_combination (-a * (‖p.1‖ ^ 2 + ‖p.2‖ ^ 2)) * sin_sq_add_cos_sq t

lemma cs_int {d : ℝ → ℝ} (hd : Continuous d) {L : ℝ} (hL : 0 < L) : (∫ t in (0:ℝ)..L, d t) ^ 2 ≤ L * ∫ t in (0:ℝ)..L, d t ^ 2 := …  -- left out, as it's proved elsewhere

lemma fderiv_Dk (f : Space → ℝ) (x y : Space) : fderiv ℝ f x y = ∑ k, Dk k f x * y k := by
  have : y = ∑ k, y k • ek k := by
    ext i; fin_cases i <;> simp [ek, Fin.sum_univ_three]
  conv_lhs => rw [this]
  simp [Dk, mul_comm]

lemma H1.gs (hf : H1 f) : Nice fun x => ∑ k, Dk k f x ^ 2 := Nice.sum _ fun k _ => (hf.d k).sq

lemma KK_gs (hf : H1 f) : KK f f = ∫ x, ∑ k, Dk k f x ^ 2 := by
  rw [integral_finset_sum _ fun k _ => (hf.d k).sq.i]; /-> ⊢ KK f f = ∑ i, ∫ (a : Space), Dk i f a ^ 2 -/ simp [KK, sq]

lemma poincare (ha : 0 < a) (A : Space) (hf : H1 f) :
    ∫ x, ga a A x * f x ^ 2 ≤ (∫ x, ga a A x * f x) ^ 2 / cu a + 5 / (8 * a) * ∫ x, ga a A x * ∑ k, Dk k f x ^ 2 := by
  have tr : ∀ h : Space → ℝ, ∫ x, ga a A x * h x = ∫ x, ga a 0 x * h (A + x) := fun h => by
    --> h : Space → ℝ  ⊢ ∫ (x : Space), ga a A x * h x = ∫ (x : Space), ga a 0 x * h (A + x)
    rw [← integral_add_left_eq_self _ A]; /-> ⊢ ∫ (x : Space), ga a A (A + x) * h (A + x) ∂volume = ∫ (x : Space), ga a 0 x * h (A + x) -/ simp [ga]
  rw [tr, tr, tr]
  --> ⊢ ∫ (x : Space), ga a 0 x * f (A + x) ^ 2 ≤ (∫ (x : Space), ga a 0 x * f (A + x)) ^ 2 / cu a + 5 / (8 * a) * ∫ (x : Space), ga a 0 x * ∑ k, Dk k f (A + x) ^ 2
  have hc : 0 < cu a := by unfold cu; positivity
  have gp := ga_pos a 0
  --> gp : ∀ (x : Space), 0 < ga a 0 x
  have gc : Continuous (ga a 0) := (ga_cd a 0 (n := 0)).continuous
  have dc : Continuous (fderiv ℝ f) := hf.c.continuous_fderiv one_ne_zero
  have fc := hf.c.continuous
  --> fc : Continuous f
  let F : Space × Space → ℝ := fun p => ga a 0 p.1 * ga a 0 p.2 * fderiv ℝ f (A + p.1) p.2 ^ 2
  have Fc : Continuous F := by fun_prop
  have F0 : ∀ p, 0 ≤ F p := fun p => by have := gp p.1; have := gp p.2; /-> p : Space × Space;  this✝ : 0 < ga a 0 p.1;  this : 0 < ga a 0 p.2  ⊢ 0 ≤ F p -/ positivity
  have h1 : ∀ p : Space × Space, ENNReal.ofReal (ga a 0 p.1 * ga a 0 p.2 * (f (A + p.2) - f (A + p.1)) ^ 2) ≤
      ENNReal.ofReal (π / 2) * ∫⁻ t in Set.Ioc 0 (π / 2), ENNReal.ofReal (F (rot t p)) := fun p => by
    --> p : Space × Space
    --> ⊢ ENNReal.ofReal (ga a 0 p.1 * ga a 0 p.2 * (f (A + p.2) - f (A + p.1)) ^ 2) ≤ ENNReal.ofReal (π / 2) * ∫⁻ (t : ℝ) in Set.Ioc 0 (π / 2), ENNReal.ofReal (F (rot t p))
    rw [← ofReal_integral_eq_lintegral_ofReal (Continuous.integrableOn_Ioc (by unfold rot; fun_prop)) (ae_of_all _ fun _ => F0 _),
      ← ENNReal.ofReal_mul (by positivity), ← intervalIntegral.integral_of_le (by positivity)]
    --> ⊢ … ≤ ENNReal.ofReal (π / 2 * ∫ (x : ℝ) in 0..π / 2, F (rot x p))
    apply ENNReal.ofReal_le_ofReal
    --> ⊢ ga a 0 p.1 * ga a 0 p.2 * (f (A + p.2) - f (A + p.1)) ^ 2 ≤ π / 2 * ∫ (x : ℝ) in 0..π / 2, F (rot x p)
    simp only [F, rot_ga]
    --> ⊢ … ≤ π / 2 * ∫ (x : ℝ) in 0..π / 2, ga a 0 p.1 * ga a 0 p.2 * (fderiv ℝ f (A + (rot x p).1)) (rot x p).2 ^ 2
    rw [intervalIntegral.integral_const_mul, mul_left_comm]
    --> ⊢ … ≤ ga a 0 p.1 * ga a 0 p.2 * (π / 2 * ∫ (x : ℝ) in 0..π / 2, …)
    refine mul_le_mul_of_nonneg_left ?_ (mul_pos (gp _) (gp _)).le
    --> ⊢ (f (A + p.2) - f (A + p.1)) ^ 2 ≤ π / 2 * …
    have c : Continuous fun t => fderiv ℝ f (A + (rot t p).1) (rot t p).2 := by unfold rot; /-> ⊢ Continuous fun t => (fderiv ℝ f (A + (cos t • p.1 + sin t • p.2, -sin t • p.1 + cos t • p.2).1)) (cos t • p.1 + sin t • p.2, -sin t • p.1 + cos t • p.2).2 -/ fun_prop
    have := cs_int c pi_div_two_pos
    --> this : (∫ (t : ℝ) in 0..π / 2, (fderiv ℝ f (A + (rot t p).1)) (rot t p).2) ^ 2 ≤ π / 2 * ∫ (t : ℝ) in 0..π / 2, (fderiv ℝ f (A + (rot t p).1)) (rot t p).2 ^ 2
    rw [intervalIntegral.integral_eq_sub_of_hasDerivAt (f := fun t => f (A + (rot t p).1)) (f' := fun t => fderiv ℝ f (A + (rot t p).1) (rot t p).2) (fun t _ =>
      (hf.df _).hasFDerivAt.comp_hasDerivAt t ((((hasDerivAt_cos t).smul_const p.1).add ((hasDerivAt_sin t).smul_const p.2)).const_add A))
      (c.intervalIntegrable _ _)] at this
    --> this : (f (A + (rot (π / 2) p).1) - f (A + (rot 0 p).1)) ^ 2 ≤ …
    refine le_trans (le_of_eq ?_) this
    --> ⊢ (f (A + p.2) - f (A + p.1)) ^ 2 = (f (A + (rot (π / 2) p).1) - f (A + (rot 0 p).1)) ^ 2
    simp [rot]
  have iG : Nice fun x => ga a 0 x * ∑ k, Dk k f (A + x) ^ 2 := (ga_nice ha 0).mulb (hf.gs.b.comp (by fun_prop))
  have G0 : ∀ x, 0 ≤ ga a 0 x * ∑ k, Dk k f (A + x) ^ 2 := fun x => by have := gp x; /-> x : Space;  this : 0 < ga a 0 x  ⊢ 0 ≤ ga a 0 x * ∑ k, Dk k f (A + x) ^ 2 -/ positivity
  have h2 : ∫⁻ p, ENNReal.ofReal (F p) ∂(volume.prod volume) = ENNReal.ofReal (cu a / (2 * a) * ∫ x, ga a 0 x * ∑ k, Dk k f (A + x) ^ 2) := by
    rw [lintegral_prod _ (by fun_prop), ← integral_const_mul, ofReal_integral_eq_lintegral_ofReal (iG.cmul _).i
      (ae_of_all _ fun x => mul_nonneg (by positivity) (G0 x))]
    --> ⊢ ∫⁻ (x : Space) (y : Space), ENNReal.ofReal (F (x, y)) = ∫⁻ (x : Space), ENNReal.ofReal (cu a / (2 * a) * (ga a 0 x * ∑ k, Dk k f (A + x) ^ 2))
    refine lintegral_congr fun x => ?_
    --> x : Space  ⊢ ∫⁻ (y : Space), ENNReal.ofReal (F (x, y)) = …
    obtain ⟨m1, m2⟩ := ga_mom ha (WithLp.toLp 2 fun k => Dk k f (A + x))
    --> m1 : Integrable (fun y => ga a 0 y * inner ℝ (WithLp.toLp 2 fun k => Dk k f (A + x)) y ^ 2) volume
    --> m2 : ∫ (y : Space), ga a 0 y * inner ℝ (WithLp.toLp 2 fun k => Dk k f (A + x)) y ^ 2 = cu a / (2 * a) * ‖WithLp.toLp 2 fun k => Dk k f (A + x)‖ ^ 2
    simp only [inner_sp, ← fderiv_Dk, EuclideanSpace.norm_sq_eq, norm_eq_abs, sq_abs] at m1 m2
    --> m1 : Integrable (fun y => ga a 0 y * (fderiv ℝ f (A + x)) y ^ 2) volume
    --> m2 : ∫ (y : Space), ga a 0 y * (fderiv ℝ f (A + x)) y ^ 2 = cu a / (2 * a) * ∑ x_1, Dk x_1 f (A + x) ^ 2
    rw [← ofReal_integral_eq_lintegral_ofReal (by simp only [F, mul_assoc]; exact m1.const_mul _) (ae_of_all _ fun _ => F0 _)]
    --> ⊢ ENNReal.ofReal (∫ (x_1 : Space), F (x, x_1)) = …
    simp only [F, mul_assoc]
    --> ⊢ ENNReal.ofReal (∫ (x_1 : Space), ga a 0 x * (ga a 0 x_1 * (fderiv ℝ f (A + x)) x_1 ^ 2)) = …
    rw [integral_const_mul, m2]; congr 1; /-> ⊢ ga a 0 x * (cu a / (2 * a) * ∑ x_1, Dk x_1 f (A + x) ^ 2) = cu a / (2 * a) * … -/ ring
  have h3 := lintegral_mono (μ := volume.prod volume) h1
  --> h3 : ∫⁻ (a_1 : Space × Space), ENNReal.ofReal (ga a 0 a_1.1 * ga a 0 a_1.2 * (f (A + a_1.2) - f (A + a_1.1)) ^ 2) ∂volume.prod volume ≤ ∫⁻ (a : Space × Space), ENNReal.ofReal (π / 2) * ∫⁻ (t : ℝ) in Set.Ioc 0 (π / 2), ENNReal.ofReal (F (rot t a)) ∂volume.prod volume
  rw [lintegral_const_mul' _ _ ENNReal.ofReal_ne_top, lintegral_lintegral_swap (by
      --> h3 : … ≤ ENNReal.ofReal (π / 2) * ∫⁻ (a : Space × Space), … ∂volume.prod volume
      --> ⊢ AEMeasurable (Function.uncurry fun a t => ENNReal.ofReal (F (rot t a))) ((volume.prod volume).prod (volume.restrict (Set.Ioc 0 (π / 2))))
      apply Measurable.aemeasurable; apply ENNReal.measurable_ofReal.comp
      --> ⊢ Measurable fun x => F (rot x.2 x.1)
      apply Fc.measurable.comp; unfold rot; /-> ⊢ Measurable fun x => (cos x.2 • x.1.1 + sin x.2 • x.1.2, -sin x.2 • x.1.1 + cos x.2 • x.1.2) -/ fun_prop),
    setLIntegral_congr_fun measurableSet_Ioc (fun t ht => (rot_mp (cos_nonneg_of_mem_Icc ⟨by linarith [ht.1, pi_pos], ht.2⟩)).lintegral_comp
      (f := fun p => ENNReal.ofReal (F p)) (by fun_prop)), setLIntegral_const, h2, Real.volume_Ioc, sub_zero] at h3
  --> h3 : … ≤ ENNReal.ofReal (π / 2) * (ENNReal.ofReal (cu a / (2 * a) * ∫ (x : Space), ga a 0 x * ∑ k, Dk k f (A + x) ^ 2) * ENNReal.ofReal (π / 2))
  have I0 : 0 ≤ ∫ x, ga a 0 x * ∑ k, Dk k f (A + x) ^ 2 := integral_nonneg G0
  have fb : Bd fun x => f (A + x) := hf.n.b.comp (by fun_prop)
  have n0 := (ga_nice ha 0).i
  --> n0 : Integrable (ga a 0) volume
  have n1 := ((ga_nice ha 0).mulb fb).i
  --> n1 : Integrable (fun x => ga a 0 x * f (A + x)) volume
  have n2 : Integrable fun x => ga a 0 x * f (A + x) ^ 2 := by simpa [sq] using ((ga_nice ha 0).mulb (fb.mul fb)).i
  have e : (fun p : Space × Space => ga a 0 p.1 * ga a 0 p.2 * (f (A + p.2) - f (A + p.1)) ^ 2) = fun p =>
      ga a 0 p.1 * (ga a 0 p.2 * f (A + p.2) ^ 2) + (ga a 0 p.1 * f (A + p.1) ^ 2) * ga a 0 p.2 - 2 * ((ga a 0 p.1 * f (A + p.1)) * (ga a 0 p.2 * f (A + p.2))) := by
    funext p; /-> p : Space × Space  ⊢ ga a 0 p.1 * ga a 0 p.2 * (f (A + p.2) - f (A + p.1)) ^ 2 = ga a 0 p.1 * (ga a 0 p.2 * f (A + p.2) ^ 2) + ga a 0 p.1 * f (A + p.1) ^ 2 * ga a 0 p.2 - 2 * (ga a 0 p.1 * f (A + p.1) * (ga a 0 p.2 * f (A + p.2))) -/ ring
  have j1 := n0.mul_prod n2
  --> j1 : Integrable (fun z => ga a 0 z.1 * (ga a 0 z.2 * f (A + z.2) ^ 2)) (volume.prod volume)
  have j2 := n2.mul_prod n0
  --> j2 : Integrable (fun z => ga a 0 z.1 * f (A + z.1) ^ 2 * ga a 0 z.2) (volume.prod volume)
  have j3 := (n1.mul_prod n1).const_mul 2
  --> j3 : Integrable (fun x => 2 * (ga a 0 x.1 * f (A + x.1) * (ga a 0 x.2 * f (A + x.2)))) (volume.prod volume)
  rw [← ofReal_integral_eq_lintegral_ofReal (by rw [e]; /-> ⊢ Integrable (fun p => ga a 0 p.1 * (ga a 0 p.2 * f (A + p.2) ^ 2) + ga a 0 p.1 * f (A + p.1) ^ 2 * ga a 0 p.2 - 2 * (ga a 0 p.1 * f (A + p.1) * (ga a 0 p.2 * f (A + p.2)))) (volume.prod volume) -/ exact (j1.add j2).sub j3)
    (ae_of_all _ fun p => mul_nonneg (mul_pos (gp _) (gp _)).le (sq_nonneg _)), ← ENNReal.ofReal_mul (by positivity),
    ← ENNReal.ofReal_mul (by positivity), ENNReal.ofReal_le_ofReal_iff (by positivity), e, integral_sub (by exact j1.add j2) j3,
    integral_add j1 j2, integral_const_mul, integral_prod_mul (ga a 0) (fun x => ga a 0 x * f (A + x) ^ 2),
    integral_prod_mul (fun x => ga a 0 x * f (A + x) ^ 2) (ga a 0),
    integral_prod_mul (fun x => ga a 0 x * f (A + x)) (fun x => ga a 0 x * f (A + x)), ga_int ha] at h3
  --> h3 : cu a * ∫ (y : Space), ga a 0 y * f (A + y) ^ 2 ∂volume + (∫ (x : Space), ga a 0 x * f (A + x) ^ 2 ∂volume) * cu a - 2 * ((∫ (x : Space), ga a 0 x * f (A + x) ∂volume) * ∫ (y : Space), ga a 0 y * f (A + y) ∂volume) ≤ π / 2 * (… * (π / 2))
  generalize (∫ x, ga a 0 x * ∑ k, Dk k f (A + x) ^ 2) = G at *
  --> G : ℝ
  --> h2 : ∫⁻ (p : Space × Space), ENNReal.ofReal (F p) ∂volume.prod volume = ENNReal.ofReal (cu a / (2 * a) * G)
  --> h3 : … ≤ π / 2 * (cu a / (2 * a) * G * (π / 2));  I0 : 0 ≤ G
  --> ⊢ ∫ (x : Space), ga a 0 x * f (A + x) ^ 2 ≤ (∫ (x : Space), ga a 0 x * f (A + x)) ^ 2 / cu a + 5 / (8 * a) * G
  generalize (∫ x, ga a 0 x * f (A + x) ^ 2) = S at *
  --> S : ℝ;  h3 : cu a * S + S * cu a - … ≤ …
  --> ⊢ S ≤ (∫ (x : Space), ga a 0 x * f (A + x)) ^ 2 / cu a + 5 / (8 * a) * G
  generalize (∫ x, ga a 0 x * f (A + x)) = M at *
  --> M : ℝ;  h3 : cu a * S + S * cu a - 2 * (M * M) ≤ π / 2 * (cu a / (2 * a) * G * (π / 2))
  --> ⊢ S ≤ M ^ 2 / cu a + 5 / (8 * a) * G
  have p10 : π ^ 2 ≤ 10 := by nlinarith [pi_lt_d2, pi_pos]
  have h4 := mul_le_mul_of_nonneg_right p10 (show 0 ≤ cu a / (2 * a) * G by positivity)
  --> h4 : π ^ 2 * (cu a / (2 * a) * G) ≤ 10 * (cu a / (2 * a) * G)
  apply le_of_mul_le_mul_left _ hc
  --> ⊢ cu a * S ≤ cu a * (M ^ 2 / cu a + 5 / (8 * a) * G)
  rw [show cu a * (M ^ 2 / cu a + 5 / (8 * a) * G) = M ^ 2 + 5 / 4 * (cu a / (2 * a) * G) by field_simp; /-> ⊢ (M ^ 2 * 8 * a + cu a * 5 * G) * 4 * 2 = 8 * (M ^ 2 * a * 4 * 2 + cu a * 5 * G) -/ ring]
  --> ⊢ cu a * S ≤ M ^ 2 + 5 / 4 * (cu a / (2 * a) * G)
  linarith

end

end

section
noncomputable section
open MeasureTheory Real Finset
section
variable {X : Type*} [MeasureSpace X] {f g h : X → ℝ}
def ip (f g : X → ℝ) : ℝ := ∫ x, f x * g x
lemma ip_comm (f g : X → ℝ) : ip f g = ip g f := by simp only [ip, mul_comm]
lemma ip_nn (f : X → ℝ) : 0 ≤ ip f f := integral_nonneg fun x => mul_self_nonneg _
lemma ip_add (hf : Nice f) (hg : Nice g) (hh : Nice h) : ip (fun x => f x + g x) h = ip f h + ip g h := by
  simp only [ip, add_mul]; /-> ⊢ ∫ (x : X), f x * h x + g x * h x = (∫ (x : X), f x * h x) + ∫ (x : X), g x * h x -/ exact integral_add (hf.mul hh).i (hg.mul hh).i
lemma ip_sub (hf : Nice f) (hg : Nice g) (hh : Nice h) : ip (fun x => f x - g x) h = ip f h - ip g h := by
  simp only [ip, sub_mul]; exact integral_sub (hf.mul hh).i (hg.mul hh).i
lemma int_sum {ι : Type*} (s : Finset ι) (c : ι → ℝ) {f : ι → X → ℝ} (h : ∀ i ∈ s, Integrable (f i)) :
    ∫ x, ∑ i ∈ s, c i * f i x = ∑ i ∈ s, c i * ∫ x, f i x := by
  rw [integral_finsetSum _ fun i hi => (h i hi).const_mul _]; simp only [integral_const_mul]
lemma ip_sum {ι : Type*} (s : Finset ι) (c : ι → ℝ) {f : ι → X → ℝ} (h : ∀ i ∈ s, Nice (f i)) (hg : Bd g) :
    ip (fun x => ∑ i ∈ s, c i * f i x) g = ∑ i ∈ s, c i * ip (f i) g := by
  simp only [ip, sum_mul, mul_assoc]; /-> ⊢ ∫ (x : X), ∑ x_1 ∈ s, c x_1 * (f x_1 x * g x) = ∑ i ∈ s, c i * ∫ (x : X), f i x * g x -/ exact int_sum s c fun i hi => ((h i hi).mulb hg).i
lemma Nice.lp (hf : Nice f) : MemLp f 2 volume :=
  (memLp_two_iff_integrable_sq hf.b.m.aestronglyMeasurable).2 hf.sq.i
lemma ip_lp (hf : Nice f) (hg : Nice g) : inner ℝ (hf.lp.toLp _) (hg.lp.toLp _) = ip f g := by
  rw [L2.inner_def]; apply integral_congr_ae
  --> ⊢ (fun a => inner ℝ (↑↑(MemLp.toLp f ⋯) a) (↑↑(MemLp.toLp g ⋯) a)) =ᵐ[volume] fun a => f a * g a
  filter_upwards [hf.lp.coeFn_toLp, hg.lp.coeFn_toLp] with x h1 h2
  --> x : X;  h1 : ↑↑(MemLp.toLp f ⋯) x = f x;  h2 : ↑↑(MemLp.toLp g ⋯) x = g x
  --> ⊢ inner ℝ (↑↑(MemLp.toLp f ⋯) x) (↑↑(MemLp.toLp g ⋯) x) = f x * g x
  simp [h1, h2, mul_comm]
lemma ex_proj (n : ℕ) {g : ℕ → X → ℝ} (hg : ∀ i < n, Nice (g i)) (hf : Nice f) :
    ∃ c : ℕ → ℝ, ∀ j < n, ip (fun x => f x - ∑ i ∈ range n, c i * g i x) (g j) = 0 := by
  let v : Fin n → Lp ℝ 2 (volume : Measure X) := fun i => (hg i i.2).lp.toLp _
  let K := Submodule.span ℝ (Set.range v)
  have : FiniteDimensional ℝ K := FiniteDimensional.span_of_finite _ (Set.finite_range v)
  obtain ⟨y, hy, z, hz, e⟩ := K.exists_add_mem_mem_orthogonal (hf.lp.toLp _)
  --> y : ↥(Lp ℝ 2 volume);  hy : y ∈ K;  z : ↥(Lp ℝ 2 volume);  hz : z ∈ Kᗮ;  e : MemLp.toLp f ⋯ = y + z
  obtain ⟨c, hc⟩ := (Submodule.mem_span_range_iff_exists_fun ℝ).1 hy
  --> c : Fin n → ℝ;  hc : ∑ i, c i • v i = y
  refine ⟨fun i => if h : i < n then c ⟨i, h⟩ else 0, fun j hj => ?_⟩
  --> j : ℕ;  hj : j < n
  --> ⊢ ip (fun x => f x - ∑ i ∈ range n, (fun i => if h : i < n then c ⟨i, h⟩ else 0) i * g i x) (g j) = 0
  have h1 := (Submodule.mem_orthogonal' _ _).1 hz (v ⟨j, hj⟩) (Submodule.subset_span ⟨_, rfl⟩)
  --> h1 : inner ℝ z (v ⟨j, hj⟩) = 0
  rw [ip_sub hf (Nice.sum _ fun i hi => (hg i (mem_range.1 hi)).cmul _) (hg j hj),
    ip_sum _ _ (fun i hi => hg i (mem_range.1 hi)) (hg j hj).b, ← ip_lp hf (hg j hj), e, inner_add_left]
  --> ⊢ inner ℝ y (MemLp.toLp (g j) ⋯) + inner ℝ z (MemLp.toLp (g j) ⋯) - ∑ i ∈ range n, (if h : i < n then c ⟨i, h⟩ else 0) * ip (g i) (g j) = 0
  erw [h1]
  --> ⊢ inner ℝ y (MemLp.toLp (g j) ⋯) + 0 - ∑ i ∈ range n, (if h : i < n then c ⟨i, h⟩ else 0) * ip (g i) (g j) = 0
  rw [← hc, sum_inner, Finset.sum_range, add_zero, sub_eq_zero]
  --> ⊢ ∑ i, inner ℝ (c i • v i) (MemLp.toLp (g j) ⋯) = ∑ i, (if h : ↑i < n then c ⟨↑i, h⟩ else 0) * ip (g ↑i) (g j)
  refine sum_congr rfl fun i _ => ?_
  --> i : Fin n;  x✝ : i ∈ univ
  --> ⊢ inner ℝ (c i • v i) (MemLp.toLp (g j) ⋯) = (if h : ↑i < n then c ⟨↑i, h⟩ else 0) * ip (g ↑i) (g j)
  rw [real_inner_smul_left, dif_pos i.2, ← ip_lp (hg i i.2) (hg j hj)]
end
def Pot (U : Space → ℝ) : Prop := ∀ f g, H1 f → H1 g → Integrable fun x => U x * (f x * g x)
def PP (U f g : Space → ℝ) : ℝ := ∫ x, U x * (f x * g x)
section
variable {U W f g h : Space → ℝ}
lemma PP_comm (U f g : Space → ℝ) : PP U f g = PP U g f := by simp only [PP, mul_comm]
lemma PP_sum (hU : Pot U) {ι : Type*} (s : Finset ι) (c : ι → ℝ) {f : ι → Space → ℝ} (h : ∀ i ∈ s, H1 (f i)) (hg : H1 g) :
    PP U (fun x => ∑ i ∈ s, c i * f i x) g = ∑ i ∈ s, c i * PP U (f i) g := by
  unfold PP; rw [← int_sum s c fun i hi => hU _ _ (h i hi) hg]
  --> ⊢ ∫ (x : Space), U x * ((fun x => ∑ i ∈ s, c i * f i x) x * g x) = ∫ (x : Space), ∑ i ∈ s, c i * (U x * (f i x * g x))
  simp only [sum_mul, mul_sum]; congr 1; ext x; /-> x : Space  ⊢ ∑ i ∈ s, U x * (c i * f i x * g x) = ∑ i ∈ s, c i * (U x * (f i x * g x)) -/ exact sum_congr rfl fun _ _ => by ring
lemma Bd.pot (h : Bd U) : Pot U := fun f g hf hg => h.muli (hf.n.mul hg.n).i
lemma Pot.add (h : Pot U) (k : Pot W) : Pot fun x => U x + W x := fun f g hf hg => by
  --> ⊢ Integrable (fun x => (fun x => U x + W x) x * (f x * g x)) volume
  simp only [add_mul]; /-> ⊢ Integrable (fun x => U x * (f x * g x) + W x * (f x * g x)) volume -/ exact (h f g hf hg).add (k f g hf hg)
lemma Pot.sum {ι : Type*} (s : Finset ι) (c : ι → ℝ) {U : ι → Space → ℝ} (h : ∀ i ∈ s, Pot (U i)) :
    Pot fun x => ∑ i ∈ s, c i * U i x := fun f g hf hg => by
  --> ⊢ Integrable (fun x => (fun x => ∑ i ∈ s, c i * U i x) x * (f x * g x)) volume
  simp only [sum_mul, mul_assoc]; /-> ⊢ Integrable (fun x => ∑ x_1 ∈ s, c x_1 * (U x_1 x * (f x * g x))) volume -/ exact integrable_finsetSum _ fun i hi => (h i hi f g hf hg).const_mul _
lemma PP_addU (h : Pot U) (k : Pot W) (hf : H1 f) (hg : H1 g) : PP (fun x => U x + W x) f g = PP U f g + PP W f g := by
  simp only [PP, add_mul]; /-> ⊢ ∫ (x : Space), U x * (f x * g x) + W x * (f x * g x) = (∫ (x : Space), U x * (f x * g x)) + ∫ (x : Space), W x * (f x * g x) -/ exact integral_add (h f g hf hg) (k f g hf hg)
lemma PP_sumU {ι : Type*} (s : Finset ι) (c : ι → ℝ) {U : ι → Space → ℝ} (h : ∀ i ∈ s, Pot (U i)) (hf : H1 f) (hg : H1 g) :
    PP (fun x => ∑ i ∈ s, c i * U i x) f g = ∑ i ∈ s, c i * PP (U i) f g := by
  simp only [PP, sum_mul, mul_assoc]; /-> ⊢ ∫ (x : Space), ∑ x_1 ∈ s, c x_1 * (U x_1 x * (f x * g x)) = ∑ i ∈ s, c i * ∫ (x : Space), U i x * (f x * g x) -/ exact int_sum _ _ fun i hi => h i hi f g hf hg
lemma pot_r2 (A : Space) : Pot fun x => (‖x - A‖ ^ 2)⁻¹ := fun f g hf hg => by
  --> ⊢ Integrable (fun x => (fun x => (‖x - A‖ ^ 2)⁻¹) x * (f x * g x)) volume
  refine ((((hardy A (hf.add hg)).1.sub (hardy A hf).1).sub (hardy A hg).1).div_const 2).congr (.of_forall fun x => ?_)
  --> x : Space
  --> ⊢ (fun x => (((fun x => (f x + g x) ^ 2 / ‖x - A‖ ^ 2) - fun x => f x ^ 2 / ‖x - A‖ ^ 2) - fun x => g x ^ 2 / ‖x - A‖ ^ 2) x / 2) x = … x
  simp only [Pi.sub_apply]; /-> ⊢ ((f x + g x) ^ 2 / ‖x - A‖ ^ 2 - f x ^ 2 / ‖x - A‖ ^ 2 - g x ^ 2 / ‖x - A‖ ^ 2) / 2 = (‖x - A‖ ^ 2)⁻¹ * (f x * g x) -/ ring
lemma pot_r1 (A : Space) : Pot fun x => ‖x - A‖⁻¹ := fun f g hf hg => by
  --> ⊢ Integrable (fun x => (fun x => ‖x - A‖⁻¹) x * (f x * g x)) volume
  have m1 := hf.n.b.m; have m2 := hg.n.b.m
  --> m1 : Measurable f;  m2 : Measurable g
  refine ((Bd.const 1).pot.add (pot_r2 A) f g hf hg).mono (Measurable.aestronglyMeasurable (by fun_prop)) (.of_forall fun x => ?_)
  --> x : Space
  --> ⊢ ‖(fun x => ‖x - A‖⁻¹) x * (f x * g x)‖ ≤ ‖(fun x => 1 + (‖x - A‖ ^ 2)⁻¹) x * (f x * g x)‖
  simp only [norm_mul (_ : ℝ) (f x * g x)]; gcongr ?_ * _
  --> ⊢ ‖‖x - A‖⁻¹‖ ≤ ‖1 + (‖x - A‖ ^ 2)⁻¹‖
  rw [norm_of_nonneg (by positivity), norm_of_nonneg (by positivity), ← inv_pow]
  --> ⊢ ‖x - A‖⁻¹ ≤ 1 + ‖x - A‖⁻¹ ^ 2
  nlinarith [sq_nonneg (‖x - A‖⁻¹ - 1/2)]
end
structure GS where
  n : ℕ
  c : ℕ → ℝ
  a : ℕ → ℝ
  A : ℕ → Space
def GS.f (G : GS) (x : Space) : ℝ := ∑ i ∈ range G.n, G.c i * ga (G.a i) (G.A i) x
def GS.ok (G : GS) : Prop := ∀ i ∈ range G.n, 0 < G.a i
def GS.E (G : GS) : Hs := ∑ i ∈ range G.n, G.c i • EF (G.a i) (G.A i)
def GS.mul (G : GS) (b : ℝ) (B : Space) : GS :=
  ⟨G.n, fun k => G.c k * exp (-(G.a k * b / (G.a k + b)) * ‖G.A k - B‖ ^ 2), fun k => G.a k + b, fun k => mid (G.a k) b (G.A k) B⟩
lemma GS.ok.nice {G : GS} (h : G.ok) : Nice G.f := Nice.sum _ fun i hi => (ga_nice (h i hi) _).cmul _
lemma GS.ok.h1 {G : GS} (h : G.ok) : H1 G.f := H1.sum _ fun i hi => (ga_H1 (h i hi) _).cmul _
lemma GS.ok.mul {G : GS} (h : G.ok) {b : ℝ} (hb : 0 < b) (B : Space) : (G.mul b B).ok := fun i hi => add_pos (h i hi) hb
lemma GS.ok.mul_f {G : GS} (h : G.ok) {b : ℝ} (hb : 0 < b) (B x : Space) : (G.mul b B).f x = G.f x * ga b B x := by
  simp only [GS.f, GS.mul, sum_mul]
  --> ⊢ ∑ i ∈ range G.n, G.c i * rexp (-(G.a i * b / (G.a i + b)) * ‖G.A i - B‖ ^ 2) * ga (G.a i + b) (mid (G.a i) b (G.A i) B) x = ∑ i ∈ range G.n, G.c i * ga (G.a i) (G.A i) x * ga b B x
  exact sum_congr rfl fun i hi => by rw [mul_assoc (G.c i) (ga _ _ _), ga_mul (add_pos (h i hi) hb)]; /-> i : ℕ;  hi : i ∈ range G.n  ⊢ … = G.c i * (rexp (-(G.a i * b / (G.a i + b)) * ‖G.A i - B‖ ^ 2) * ga (G.a i + b) (mid (G.a i) b (G.A i) B) x) -/ ring
lemma GS.ok.E_GR {G : GS} (h : G.ok) {f : Space → ℝ} (hf : H1 f) : inner ℝ G.E (GR f) = ip G.f f := by
  unfold GS.f; rw [GS.E, sum_inner, ip_sum _ _ (fun i hi => ga_nice (h i hi) _) hf.n.b]
  --> ⊢ ∑ i ∈ range G.n, inner ℝ (G.c i • EF (G.a i) (G.A i)) (GR f) = ∑ i ∈ range G.n, G.c i * ip (ga (G.a i) (G.A i)) f
  exact sum_congr rfl fun i hi => by rw [real_inner_smul_left, EF_GR (h i hi) _ hf]; /-> i : ℕ;  hi : i ∈ range G.n  ⊢ G.c i * ∫ (x : Space), ga (G.a i) (G.A i) x * f x = G.c i * ip (ga (G.a i) (G.A i)) f -/ rfl
lemma GS.ok.ip_ga {G : GS} (h : G.ok) {b : ℝ} (hb : 0 < b) (B : Space) :
    ip G.f (ga b B) = ∑ i ∈ range G.n, G.c i * ov (G.a i) b (‖G.A i - B‖ ^ 2) := by
  unfold GS.f; rw [ip_sum _ _ (fun i hi => ga_nice (h i hi) _) (ga_bd hb.le _)]
  --> ⊢ ∑ i ∈ range G.n, G.c i * ip (ga (G.a i) (G.A i)) (ga b B) = …
  exact sum_congr rfl fun i hi => by rw [ip, ga_ov (add_pos (h i hi) hb)]
lemma GS.ok.E_EF {G : GS} (h : G.ok) {b : ℝ} (hb : 0 < b) (B : Space) :
    inner ℝ G.E (EF b B) = ∑ i ∈ range G.n, G.c i * cou (G.a i) b (‖G.A i - B‖ ^ 2) := by
  rw [GS.E, sum_inner]
  --> ⊢ ∑ i ∈ range G.n, inner ℝ (G.c i • EF (G.a i) (G.A i)) (EF b B) = …
  exact sum_congr rfl fun i hi => by rw [real_inner_smul_left, EF_EF (h i hi) hb]
lemma GS.ok.E_E {G H : GS} (h : G.ok) (k : H.ok) :
    inner ℝ G.E H.E = ∑ j ∈ range H.n, H.c j * ∑ i ∈ range G.n, G.c i * cou (G.a i) (H.a j) (‖G.A i - H.A j‖ ^ 2) := by
  rw [GS.E.eq_1 H, inner_sum]
  --> ⊢ ∑ i ∈ range H.n, inner ℝ G.E (H.c i • EF (H.a i) (H.A i)) = …
  exact sum_congr rfl fun i hi => by rw [real_inner_smul_right, h.E_EF (k i hi)]
def npot (Z : ℕ → ℝ) (N : ℕ → Space) (G : GS) (x : Space) : ℝ := ∑ k ∈ range 5, Z k * ‖x - N k‖⁻¹ + G.f x
lemma npot_pot (Z : ℕ → ℝ) (N : ℕ → Space) {G : GS} (h : G.ok) : Pot (npot Z N G) :=
  (Pot.sum _ _ fun k _ => pot_r1 _).add h.nice.b.pot
lemma npot_ga (Z : ℕ → ℝ) (N : ℕ → Space) {G : GS} (h : G.ok) {a b : ℝ} (ha : 0 < a) (hb : 0 < b) (A B : Space) :
    PP (npot Z N G) (ga a A) (ga b B) = exp (-(a * b / (a + b)) * ‖A - B‖ ^ 2) *
      (∑ k ∈ range 5, Z k * att (a + b) (‖mid a b A B - N k‖ ^ 2) + ∑ i ∈ range G.n, G.c i * ov (G.a i) (a + b) (‖G.A i - mid a b A B‖ ^ 2)) := by
  have hab := add_pos ha hb
  --> hab : 0 < a + b
  unfold npot
  --> ⊢ PP (fun x => ∑ k ∈ range 5, Z k * ‖x - N k‖⁻¹ + G.f x) (ga a A) (ga b B) = …
  rw [PP_addU (Pot.sum _ _ fun k _ => pot_r1 _) h.nice.b.pot (ga_H1 ha _) (ga_H1 hb _),
    PP_sumU _ _ (fun k _ => pot_r1 _) (ga_H1 ha _) (ga_H1 hb _), ← h.ip_ga hab, mul_add, mul_sum]
  --> ⊢ ∑ i ∈ range 5, Z i * PP (fun x => ‖x - N i‖⁻¹) (ga a A) (ga b B) + PP G.f (ga a A) (ga b B) = ∑ i ∈ range 5, … * (Z i * att (a + b) (‖mid a b A B - N i‖ ^ 2)) + rexp (-(a * b / (a + b)) * ‖A - B‖ ^ 2) * ip G.f (ga (a + b) (mid a b A B))
  simp only [PP, ga_mul hab, ← ga_att hab, ip, ← integral_const_mul]
  --> ⊢ (∑ x ∈ range 5, ∫ (a_1 : Space), Z x * (‖a_1 - N x‖⁻¹ * (… * ga (a + b) (mid a b A B) a_1))) + ∫ (x : Space), G.f x * (… * ga (a + b) (mid a b A B) x) = (∑ x ∈ range 5, ∫ (a_1 : Space), rexp (-(a * b / (a + b)) * ‖A - B‖ ^ 2) * (Z x * (ga (a + b) (mid a b A B) a_1 / ‖a_1 - N x‖))) + ∫ (a_1 : Space), rexp (-(a * b / (a + b)) * ‖A - B‖ ^ 2) * (G.f a_1 * ga (a + b) (mid a b A B) a_1)
  congr 1
  --> ⊢ ∑ x ∈ range 5, … = ∑ x ∈ range 5, …
  · refine sum_congr rfl fun _ _ => ?_; congr 1; ext x; /-> x✝¹ : ℕ;  x✝ : x✝¹ ∈ range 5;  x : Space  ⊢ Z x✝¹ * (‖x - N x✝¹‖⁻¹ * (… * ga (a + b) (mid a b A B) x)) = … * (Z x✝¹ * (ga (a + b) (mid a b A B) x / ‖x - N x✝¹‖)) -/ ring
  --> ⊢ ∫ (x : Space), G.f x * (rexp (-(a * b / (a + b)) * ‖A - B‖ ^ 2) * ga (a + b) (mid a b A B) x) = ∫ (a_1 : Space), rexp (-(a * b / (a + b)) * ‖A - B‖ ^ 2) * (G.f a_1 * ga (a + b) (mid a b A B) a_1)
  · congr 1; ext x; /-> x : Space  ⊢ … = … * (G.f x * ga (a + b) (mid a b A B) x) -/ ring
def cpot (e : ℕ → ℝ) (N : ℕ → Space) (G : GS) (x : Space) : ℝ := ∑ k ∈ range 5, e k * (‖x - N k‖ ^ 2)⁻¹ + G.f x
lemma cpot_pot (e : ℕ → ℝ) (N : ℕ → Space) {G : GS} (h : G.ok) : Pot (cpot e N G) :=
  (Pot.sum _ _ fun k _ => pot_r2 _).add h.nice.b.pot
lemma cover {e : ℕ → ℝ} (he : ∀ k ∈ range 5, 0 ≤ e k) (N : ℕ → Space) {G : GS} (h : G.ok) (hc : ∀ j ∈ range G.n, 0 < G.c j) {η : ℝ}
    (hη : ∀ x, ∑ j ∈ range G.n, G.c j * (5 / (8 * G.a j)) * ga (G.a j) (G.A j) x ≤ η) {r : Space → ℝ} (hr : H1 r) :
    PP (cpot e N G) r r ≤ (4 * ∑ k ∈ range 5, e k + η) * KK r r + ∑ j ∈ range G.n, inner ℝ (EF (G.a j) (G.A j)) (GR r) ^ 2 / (cu (G.a j) / G.c j) := by
  unfold cpot
  --> ⊢ PP (fun x => ∑ k ∈ range 5, e k * (‖x - N k‖ ^ 2)⁻¹ + G.f x) r r ≤ …
  rw [PP_addU (Pot.sum _ _ fun k _ => pot_r2 _) h.nice.b.pot hr hr, PP_sumU _ _ (fun k _ => pot_r2 _) hr hr, add_mul, add_assoc]
  --> ⊢ ∑ i ∈ range 5, e i * PP (fun x => (‖x - N i‖ ^ 2)⁻¹) r r + PP G.f r r ≤ (4 * ∑ k ∈ range 5, e k) * KK r r + (η * KK r r + …)
  apply add_le_add
  --> ⊢ ∑ i ∈ range 5, e i * PP (fun x => (‖x - N i‖ ^ 2)⁻¹) r r ≤ (4 * ∑ k ∈ range 5, e k) * KK r r
  · rw [mul_sum, sum_mul]; refine sum_le_sum fun k hk => ?_
    --> k : ℕ;  hk : k ∈ range 5  ⊢ e k * PP (fun x => (‖x - N k‖ ^ 2)⁻¹) r r ≤ 4 * e k * KK r r
    have := mul_le_mul_of_nonneg_left (hardy (N k) hr).2 (he k hk)
    --> this : e k * ∫ (x : Space), r x ^ 2 / ‖x - N k‖ ^ 2 ≤ e k * (4 * KK r r)
    have e1 : PP (fun x => (‖x - N k‖ ^ 2)⁻¹) r r = ∫ x, r x ^ 2 / ‖x - N k‖ ^ 2 := by unfold PP; congr 1; ext x; /-> x : Space  ⊢ (fun x => (‖x - N k‖ ^ 2)⁻¹) x * (r x * r x) = r x ^ 2 / ‖x - N k‖ ^ 2 -/ ring
    rw [e1]; /-> ⊢ e k * ∫ (x : Space), r x ^ 2 / ‖x - N k‖ ^ 2 ≤ 4 * e k * KK r r -/ linarith
  --> ⊢ PP G.f r r ≤ η * KK r r + ∑ j ∈ range G.n, inner ℝ (EF (G.a j) (G.A j)) (GR r) ^ 2 / (cu (G.a j) / G.c j)
  unfold GS.f
  --> ⊢ PP (fun x => ∑ i ∈ range G.n, G.c i * ga (G.a i) (G.A i) x) r r ≤ …
  rw [PP_sumU _ _ (fun j hj => (ga_nice (h j hj) _).b.pot) hr hr]
  --> ⊢ ∑ i ∈ range G.n, G.c i * PP (ga (G.a i) (G.A i)) r r ≤ …
  have h1 : ∑ j ∈ range G.n, G.c j * (5 / (8 * G.a j)) * ∫ x, ga (G.a j) (G.A j) x * ∑ k, Dk k r x ^ 2 ≤ η * KK r r := by
    rw [← int_sum _ _ fun j hj => ((ga_nice (h j hj) _).mul hr.gs).i, KK_gs hr, ← integral_const_mul]
    --> ⊢ ∫ (x : Space), ∑ i ∈ range G.n, G.c i * (5 / (8 * G.a i)) * (ga (G.a i) (G.A i) x * ∑ k, Dk k r x ^ 2) ≤ ∫ (a : Space), η * ∑ k, Dk k r a ^ 2
    refine integral_mono (Nice.sum _ fun j hj => ((ga_nice (h j hj) _).mul hr.gs).cmul _).i (hr.gs.cmul _).i fun x => ?_
    --> x : Space  ⊢ … ≤ η * ∑ k, Dk k r x ^ 2
    simp only [← mul_assoc, ← sum_mul]
    --> ⊢ (∑ i ∈ range G.n, G.c i * (5 / (8 * G.a i)) * ga (G.a i) (G.A i) x) * ∑ k, Dk k r x ^ 2 ≤ η * ∑ k, Dk k r x ^ 2
    exact mul_le_mul_of_nonneg_right (hη x) (by positivity)
  refine le_trans ?_ (add_le_add h1 le_rfl)
  --> ⊢ … ≤ (∑ j ∈ range G.n, G.c j * (5 / (8 * G.a j)) * ∫ (x : Space), ga (G.a j) (G.A j) x * ∑ k, Dk k r x ^ 2) + …
  rw [← sum_add_distrib]; refine sum_le_sum fun j hj => ?_
  --> j : ℕ;  hj : j ∈ range G.n
  --> ⊢ G.c j * PP (ga (G.a j) (G.A j)) r r ≤ (G.c j * (5 / (8 * G.a j)) * …) + …
  have := mul_le_mul_of_nonneg_left (poincare (h j hj) (G.A j) hr) (hc j hj).le
  --> this : G.c j * ∫ (x : Space), ga (G.a j) (G.A j) x * r x ^ 2 ≤ G.c j * ((∫ (x : Space), ga (G.a j) (G.A j) x * r x) ^ 2 / cu (G.a j) + 5 / (8 * G.a j) * ∫ (x : Space), ga (G.a j) (G.A j) x * ∑ k, Dk k r x ^ 2)
  rw [EF_GR (h j hj) _ hr, PP, div_div_eq_mul_div]; simp only [← sq]
  --> ⊢ G.c j * ∫ (x : Space), ga (G.a j) (G.A j) x * r x ^ 2 ≤ … + (∫ (x : Space), ga (G.a j) (G.A j) x * r x) ^ 2 * G.c j / cu (G.a j)
  refine this.trans (le_of_eq ?_); /-> ⊢ G.c j * (… / cu (G.a j) + 5 / (8 * G.a j) * ∫ (x : Space), ga (G.a j) (G.A j) x * ∑ k, Dk k r x ^ 2) = (G.c j * (5 / (8 * G.a j)) * ∫ (x : Space), ga (G.a j) (G.A j) x * ∑ k, Dk k r x ^ 2) + (∫ (x : Space), ga (G.a j) (G.A j) x * r x) ^ 2 * G.c j / cu (G.a j) -/ ring
section
variable {H : Type*} [NormedAddCommGroup H] [InnerProductSpace ℝ H]
def qf (n : ℕ) (M : ℕ → ℕ → ℝ) (x : ℕ → ℝ) : ℝ := ∑ i ∈ range n, ∑ j ∈ range n, x i * M i j * x j
lemma qf_sub (n : ℕ) (M N : ℕ → ℕ → ℝ) (x : ℕ → ℝ) : qf n (fun i j => M i j - N i j) x = qf n M x - qf n N x := by
  simp only [qf, mul_sub, sub_mul, sum_sub_distrib]
lemma qf_add (n : ℕ) (M N : ℕ → ℕ → ℝ) (x : ℕ → ℝ) : qf n (fun i j => M i j + N i j) x = qf n M x + qf n N x := by
  simp only [qf, mul_add, add_mul, sum_add_distrib]
lemma qf_div (n : ℕ) (M : ℕ → ℕ → ℝ) (a : ℝ) (x : ℕ → ℝ) : qf n (fun i j => M i j / a) x = qf n M x / a := by
  simp only [qf, sum_div]; exact sum_congr rfl fun _ _ => sum_congr rfl fun _ _ => by ring
lemma qf_mul (n : ℕ) (M : ℕ → ℕ → ℝ) (a : ℝ) (x : ℕ → ℝ) : qf n (fun i j => a * M i j) x = a * qf n M x := by
  simp only [qf, mul_sum]; exact sum_congr rfl fun _ _ => sum_congr rfl fun _ _ => by ring
lemma qf_sum {ι : Type*} (s : Finset ι) (n : ℕ) (M : ι → ℕ → ℕ → ℝ) (x : ℕ → ℝ) : qf n (fun i j => ∑ l ∈ s, M l i j) x = ∑ l ∈ s, qf n (M l) x := by
  simp only [qf, mul_sum, sum_mul]; rw [sum_comm (s := s)]; exact sum_congr rfl fun _ _ => sum_comm
lemma qf_one (n : ℕ) (u v x : ℕ → ℝ) : qf n (fun i j => u i * v j) x = (∑ i ∈ range n, x i * u i) * ∑ i ∈ range n, x i * v i := by
  rw [sum_mul_sum]; exact sum_congr rfl fun _ _ => sum_congr rfl fun _ _ => by ring
lemma qf_diag (n : ℕ) (d x : ℕ → ℝ) : qf n (fun i j => if i = j then d i else 0) x = ∑ i ∈ range n, d i * x i ^ 2 := by
  refine sum_congr rfl fun i hi => ?_
  simp only [mul_ite, ite_mul, mul_zero, zero_mul, sum_ite_eq, hi, if_true]; ring
lemma qf_congr {n : ℕ} {M N : ℕ → ℕ → ℝ} (h : ∀ i < n, ∀ j < n, M i j = N i j) (x : ℕ → ℝ) : qf n M x = qf n N x :=
  sum_congr rfl fun i hi => sum_congr rfl fun j hj => by rw [h i (mem_range.1 hi) j (mem_range.1 hj)]
lemma psd_congr {n : ℕ} {M N : ℕ → ℕ → ℝ} (hM : Numerics.psd n M) (h : ∀ i < n, ∀ j < n, M i j = N i j) : Numerics.psd n N :=
  fun x => (hM x).trans_eq (qf_congr h x)
lemma psd_qf {n : ℕ} {M : ℕ → ℕ → ℝ} (hM : Numerics.psd n M) (x : ℕ → ℝ) : 0 ≤ qf n M x := hM x
lemma qf_inner (n : ℕ) (V : ℕ → H) (x : ℕ → ℝ) : qf n (fun i j => inner ℝ (V i) (V j)) x = ‖∑ i ∈ range n, x i • V i‖ ^ 2 := by
  rw [← real_inner_self_eq_norm_sq, sum_inner]; refine sum_congr rfl fun _ _ => ?_
  --> x✝ : x✝¹ ∈ range n
  --> ⊢ ∑ j ∈ range n, x x✝¹ * (fun i j => inner ℝ (V i) (V j)) x✝¹ j * x j = inner ℝ (x x✝¹ • V x✝¹) (∑ i ∈ range n, x i • V i)
  rw [inner_sum]; refine sum_congr rfl fun _ _ => ?_
  --> x✝² : x✝³ ∈ range n
  --> ⊢ x x✝³ * (fun i j => inner ℝ (V i) (V j)) x✝³ x✝¹ * x x✝¹ = inner ℝ (x x✝³ • V x✝³) (x x✝¹ • V x✝¹)
  rw [real_inner_smul_left, real_inner_smul_right]; /-> ⊢ x x✝³ * (fun i j => inner ℝ (V i) (V j)) x✝³ x✝¹ * x x✝¹ = x x✝³ * (x x✝¹ * inner ℝ (V x✝³) (V x✝¹)) -/ ring
lemma dual_bd {n : ℕ} {e : ℕ → H} (hp : Numerics.psd n fun i j => (if i = j then 1 else 0) - inner ℝ (e i) (e j)) {r : H}
    (hr : ∀ l < n, inner ℝ (e l) r = 0) (v : H) {a : ℝ} (ha : 0 < a) :
    2 * inner ℝ v r ≤ a * inner ℝ r r + (‖v‖ ^ 2 - ∑ l ∈ range n, inner ℝ v (e l) ^ 2) / a := by
  have h1 := psd_qf hp fun l => inner ℝ v (e l)
  --> h1 : 0 ≤ qf n (fun i j => (if i = j then 1 else 0) - inner ℝ (e i) (e j)) fun l => inner ℝ v (e l)
  rw [qf_sub, qf_diag, qf_inner] at h1
  --> h1 : 0 ≤ ∑ i ∈ range n, 1 * inner ℝ v (e i) ^ 2 - ‖∑ i ∈ range n, inner ℝ v (e i) • e i‖ ^ 2
  set w := ∑ i ∈ range n, inner ℝ v (e i) • e i with hw
  have h2 : inner ℝ w r = 0 := by
    rw [hw, sum_inner]; /-> ⊢ ∑ i ∈ range n, inner ℝ (inner ℝ v (e i) • e i) r = 0 -/ exact sum_eq_zero fun l hl => by rw [real_inner_smul_left, hr l (mem_range.1 hl), mul_zero]
  have h3 : inner ℝ v w = ∑ l ∈ range n, inner ℝ v (e l) ^ 2 := by
    simp only [hw, inner_sum, real_inner_smul_right, sq]
  have h4 := sq_nonneg ‖v - w - a • r‖
  --> h4 : 0 ≤ ‖v - w - a • r‖ ^ 2
  rw [norm_sub_sq_real, norm_sub_sq_real, ← real_inner_self_eq_norm_sq (a • r)] at h4
  --> h4 : 0 ≤ ‖v‖ ^ 2 - 2 * inner ℝ v w + ‖w‖ ^ 2 - 2 * inner ℝ (v - w) (a • r) + inner ℝ (a • r) (a • r)
  simp only [real_inner_smul_right, real_inner_smul_left, inner_sub_left, h2, h3, one_mul] at h4 h1
  --> h4 : 0 ≤ ‖v‖ ^ 2 - 2 * ∑ l ∈ range n, inner ℝ v (e l) ^ 2 + ‖w‖ ^ 2 - 2 * (a * inner ℝ v r - a * 0) + a * (a * inner ℝ r r)
  --> h1 : 0 ≤ ∑ x ∈ range n, inner ℝ v (e x) ^ 2 - ‖w‖ ^ 2
  rw [← sub_le_iff_le_add', le_div_iff₀ ha]; /-> ⊢ (2 * inner ℝ v r - a * inner ℝ r r) * a ≤ ‖v‖ ^ 2 - ∑ l ∈ range n, inner ℝ v (e l) ^ 2 -/ nlinarith
end
lemma GR_lin {n : ℕ} {g : ℕ → Space → ℝ} (hg : ∀ i ∈ range n, H1 (g i)) (c : ℕ → ℝ) {f r : Space → ℝ} (hf : H1 f) (hr : H1 r)
    (e : f = fun x => ∑ i ∈ range n, c i * g i x + r x) : GR f = ∑ i ∈ range n, c i • GR (g i) + GR r := by
  have hu : H1 fun x => ∑ i ∈ range n, c i * g i x := H1.sum _ fun i hi => (hg i hi).cmul _
  have k : ∀ h, H1 h → inner ℝ (GR f - (∑ i ∈ range n, c i • GR (g i) + GR r)) (GR h) = 0 := fun h hh => by
    --> h : Space → ℝ;  hh : H1 h  ⊢ inner ℝ (GR f - (∑ i ∈ range n, c i • GR (g i) + GR r)) (GR h) = 0
    rw [inner_sub_left, inner_add_left, sum_inner, GR_GR hf hh, GR_GR hr hh, e, KK_add hu hr hh, KK_sum _ _ hg hh, sub_eq_zero]
    --> ⊢ ∑ i ∈ range n, c i * KK (g i) h + KK r h = ∑ i ∈ range n, inner ℝ (c i • GR (g i)) (GR h) + KK r h
    congr 1; /-> ⊢ ∑ i ∈ range n, c i * KK (g i) h = ∑ i ∈ range n, inner ℝ (c i • GR (g i)) (GR h) -/ exact sum_congr rfl fun i hi => by rw [real_inner_smul_left, GR_GR (hg i hi) hh]
  rw [← sub_eq_zero, ← inner_self_eq_zero (𝕜 := ℝ), inner_sub_right, inner_add_right, inner_sum, k f hf, k r hr,
    sum_eq_zero fun i hi => by rw [real_inner_smul_right, k _ (hg i hi), mul_zero]]
  --> ⊢ 0 - (0 + 0) = 0
  simp
lemma ex_solve (n : ℕ) (B : ℕ → ℕ → ℝ) (h : ∀ c : ℕ → ℝ, (∀ l < n, ∑ i ∈ range n, c i * B l i = 0) → ∀ i < n, c i = 0) (y : ℕ → ℝ) :
    ∃ c : ℕ → ℝ, ∀ l < n, ∑ i ∈ range n, c i * B l i = y l := …  -- left out, as it's proved elsewhere
theorem one_body {n m M : ℕ} {g φ : ℕ → Space → ℝ} {U U1 Ut U2 : Space → ℝ} {κ a ε : ℝ} {d : ℕ → ℝ} {V e : ℕ → Hs} {A : ℕ → ℕ → ℝ}
    (hg : ∀ i < n, H1 (g i)) (p0 : Pot U) (p1 : Pot U1) (pt : Pot Ut) (p2 : Pot U2) (ha : 0 < a) (hε : 0 < ε)
    (hφ : ∀ p < M, Nice (φ p) ∧ ∀ r, H1 r → (∀ l < n, inner ℝ (e l) (GR r) = 0) → ip (φ p) r = 0)
    (hpt : ∀ᵐ x, ∀ u r : ℝ, U x * (u + r) ^ 2 ≤ U1 x * u ^ 2 + 2 * Ut x * u * r + (κ + U2 x) * r ^ 2)
    (hV : ∀ i < n, ∀ r, H1 r → inner ℝ (V i) (GR r) = PP Ut (g i) r - κ * ip (g i) r - KK (g i) r / 2)
    (h2 : ∀ r, H1 r → PP U2 r r ≤ (1 / 2 - a) * KK r r + ∑ j ∈ range m, inner ℝ (V (n + j)) (GR r) ^ 2 / d (n + j))
    (hp : Numerics.psd n fun i j => (if i = j then 1 else 0) - inner ℝ (e i) (e j))
    (hP : Numerics.psd (n + m) fun i j => (if i < n then (if j < n then KK (g i) (g j) / 2 - PP U1 (g i) (g j) + κ * ip (g i) (g j)
        - ∑ p ∈ range M, ∑ q ∈ range M, A p q * (ip (φ p) (g i) * ip (φ q) (g j)) - (if i = j then ε else 0) else 0) else if i = j then d i else 0)
      - (inner ℝ (V i) (V j) - ∑ l ∈ range n, inner ℝ (V i) (e l) * inner ℝ (V j) (e l)) / a)
    {f : Space → ℝ} (hf : H1 f) :
    ∑ p ∈ range M, ∑ q ∈ range M, A p q * (ip (φ p) f * ip (φ q) f) ≤ KK f f / 2 - PP U f f + κ * ip f f := by
  have hg' : ∀ i ∈ range n, H1 (g i) := fun i hi => hg i (mem_range.1 hi)
  have hs : ∀ c : ℕ → ℝ, H1 fun x => ∑ i ∈ range n, c i * g i x := fun c => H1.sum _ fun i hi => (hg' i hi).cmul _
  suffices key : ∀ (f : Space → ℝ) (c : ℕ → ℝ), H1 f → (∀ l < n, ∑ i ∈ range n, c i * inner ℝ (e l) (GR (g i)) = inner ℝ (e l) (GR f)) →
      ∑ p ∈ range M, ∑ q ∈ range M, A p q * (ip (φ p) f * ip (φ q) f) + ∑ i ∈ range n, ε * c i ^ 2 ≤ KK f f / 2 - PP U f f + κ * ip f f by
    --> key : ∀ (f : Space → ℝ) (c : ℕ → ℝ), H1 f → (∀ l < n, ∑ i ∈ range n, c i * inner ℝ (e l) (GR (g i)) = inner ℝ (e l) (GR f)) → ∑ p ∈ range M, ∑ q ∈ range M, A p q * (ip (φ p) f * ip (φ q) f) + ∑ i ∈ range n, ε * c i ^ 2 ≤ KK f f / 2 - PP U f f + κ * ip f f
    have nn : ∀ c : ℕ → ℝ, ∀ i ∈ range n, 0 ≤ ε * c i ^ 2 := fun c i _ => by positivity
    obtain ⟨c, hc⟩ := ex_solve n (fun l i => inner ℝ (e l) (GR (g i))) (fun c hc i hi => by
      --> c : ℕ → ℝ;  hc : ∀ l < n, ∑ i ∈ range n, c i * inner ℝ (e l) (GR (g i)) = 0;  i : ℕ;  hi : i < n
      --> ⊢ c i = 0
      have h0 : H1 fun _ => (0 : ℝ) := by simpa using hf.cmul 0
      --> h0 : H1 fun x => 0
      have z : KK (fun _ => (0 : ℝ)) (fun _ => 0) = 0 := by simp [KK, Dk]
      --> z : (KK (fun x => 0) fun x => 0) = 0
      have z' : GR (fun _ => (0 : ℝ)) = 0 := by rw [← inner_self_eq_zero (𝕜 := ℝ), GR_GR h0 h0, z]
      --> z' : (GR fun x => 0) = 0
      have := key _ c h0 fun l hl => by rw [hc l hl, z', inner_zero_right]
      --> this : ∑ p ∈ range M, ∑ q ∈ range M, A p q * ((ip (φ p) fun x => 0) * ip (φ q) fun x => 0) + ∑ i ∈ range n, ε * c i ^ 2 ≤ ((KK (fun x => 0) fun x => 0) / 2 - PP U (fun x => 0) fun x => 0) + κ * ip (fun x => 0) fun x => 0
      simp only [z, ip, PP, mul_zero, integral_zero, sum_const_zero, zero_add, zero_div, sub_zero] at this
      --> this : ∑ i ∈ range n, ε * c i ^ 2 ≤ 0
      simpa [hε.ne'] using (sum_eq_zero_iff_of_nonneg (nn c)).1 (this.antisymm (sum_nonneg (nn c))) i (mem_range.2 hi))
      fun l => inner ℝ (e l) (GR f)
    --> c : ℕ → ℝ;  hc : ∀ l < n, ∑ i ∈ range n, c i * inner ℝ (e l) (GR (g i)) = inner ℝ (e l) (GR f)
    linarith [key f c hf hc, sum_nonneg (nn c)]
  clear hf f
  intro f c hf hc
  --> c : ℕ → ℝ;  hc : ∀ l < n, ∑ i ∈ range n, c i * inner ℝ (e l) (GR (g i)) = inner ℝ (e l) (GR f)
  obtain ⟨u, eu⟩ : ∃ u : Space → ℝ, u = fun x => ∑ i ∈ range n, c i * g i x := ⟨_, rfl⟩
  have hu : H1 u := eu ▸ hs c
  obtain ⟨r, hr, ef⟩ : ∃ r, H1 r ∧ f = (fun x => u x + r x) := ⟨_, hf.sub hu, by simp⟩
  have ho : ∀ l < n, inner ℝ (e l) (GR r) = 0 := fun l hl => by
    --> l : ℕ;  hl : l < n  ⊢ inner ℝ (e l) (GR r) = 0
    have := hc l hl
    --> this : ∑ i ∈ range n, c i * inner ℝ (e l) (GR (g i)) = inner ℝ (e l) (GR f)
    rw [GR_lin hg' c hf hr (by rw [ef, eu]), inner_add_right, inner_sum] at this
    --> this : … = ∑ i ∈ range n, inner ℝ (e l) (c i • GR (g i)) + inner ℝ (e l) (GR r)
    simp only [real_inner_smul_right] at this; /-> this : … = ∑ i ∈ range n, c i * inner ℝ (e l) (GR (g i)) + inner ℝ (e l) (GR r) -/ linarith
  clear hc
  have k1 : ∀ h, H1 h → KK u h = ∑ i ∈ range n, c i * KK (g i) h := fun h hh => eu ▸ KK_sum _ _ hg' hh
  have k2 : ∀ W, Pot W → ∀ h, H1 h → PP W u h = ∑ i ∈ range n, c i * PP W (g i) h := fun W hW h hh => eu ▸ PP_sum hW _ _ hg' hh
  have k3 : ∀ h, Nice h → ip u h = ∑ i ∈ range n, c i * ip (g i) h := fun h hh => eu ▸ ip_sum _ _ (fun i hi => (hg' i hi).n) hh.b
  have k4 : ∀ B : (Space → ℝ) → (Space → ℝ) → ℝ, (∀ f g, B f g = B g f) → (∀ h, H1 h → B u h = ∑ i ∈ range n, c i * B (g i) h) →
      qf n (fun i j => B (g i) (g j)) c = B u u := fun B h1 h2 => by
    --> B : (Space → ℝ) → (Space → ℝ) → ℝ;  h1 : ∀ (f g : Space → ℝ), B f g = B g f
    --> h2 : ∀ (h : Space → ℝ), H1 h → B u h = ∑ i ∈ range n, c i * B (g i) h
    --> ⊢ qf n (fun i j => B (g i) (g j)) c = B u u
    rw [h2 u hu]; refine sum_congr rfl fun i hi => ?_
    --> i : ℕ;  hi : i ∈ range n
    --> ⊢ ∑ j ∈ range n, c i * (fun i j => B (g i) (g j)) i j * c j = c i * B (g i) u
    rw [h1 _ u, h2 _ (hg' i hi), mul_sum]; /-> ⊢ ∑ j ∈ range n, c i * (fun i j => B (g i) (g j)) i j * c j = ∑ i_1 ∈ range n, c i * (c i_1 * B (g i_1) (g i)) -/ exact sum_congr rfl fun j _ => by rw [h1 (g j)]; /-> j : ℕ;  x✝ : j ∈ range n  ⊢ c i * (fun i j => B (g i) (g j)) i j * c j = c i * (c j * B (g i) (g j)) -/ ring
  have e1 : KK f f = KK u u + 2 * KK u r + KK r r := by
    nth_rw 1 [ef]; rw [KK_add hu hr hf, KK_comm u f, KK_comm r f, ef, KK_add hu hr hu, KK_add hu hr hr, KK_comm r u]; /-> ⊢ KK u u + KK u r + (KK u r + KK r r) = KK u u + 2 * KK u r + KK r r -/ ring
  have e2 : ip f f = ip u u + 2 * ip u r + ip r r := by
    nth_rw 1 [ef]; rw [ip_add hu.n hr.n hf.n, ip_comm u f, ip_comm r f, ef, ip_add hu.n hr.n hu.n, ip_add hu.n hr.n hr.n, ip_comm r u]; /-> ⊢ ip u u + ip u r + (ip u r + ip r r) = ip u u + 2 * ip u r + ip r r -/ ring
  have e3 : PP U f f ≤ PP U1 u u + 2 * PP Ut u r + κ * ip r r + PP U2 r r := by
    have i1 := p1 u u hu hu; have i2 := (pt u r hu hr).const_mul 2; have i3 := (hr.n.mul hr.n).i.const_mul κ; have i4 := p2 r r hr hr
    --> i1 : Integrable (fun x => U1 x * (u x * u x)) volume
    --> i2 : Integrable (fun x => 2 * (Ut x * (u x * r x))) volume
    --> i3 : Integrable (fun x => κ * (r x * r x)) volume
    --> i4 : Integrable (fun x => U2 x * (r x * r x)) volume
    simp only [PP, ip, ← integral_const_mul]
    --> ⊢ ∫ (x : Space), U x * (f x * f x) ≤ (((∫ (x : Space), U1 x * (u x * u x)) + ∫ (a : Space), 2 * (Ut a * (u a * r a))) + ∫ (a : Space), κ * (r a * r a)) + ∫ (x : Space), U2 x * (r x * r x)
    rw [← integral_add' i1 i2, ← integral_add' (i1.add i2) i3, ← integral_add' ((i1.add i2).add i3) i4]
    --> ⊢ ∫ (x : Space), U x * (f x * f x) ≤ ∫ (a : Space), ((((fun x => U1 x * (u x * u x)) + fun x => 2 * (Ut x * (u x * r x))) + fun x => κ * (r x * r x)) + fun x => U2 x * (r x * r x)) a ∂volume
    refine integral_mono_ae (p0 f f hf hf) (((i1.add i2).add i3).add i4) (hpt.mono fun x hx => ?_)
    --> x : Space;  hx : ∀ (u r : ℝ), U x * (u + r) ^ 2 ≤ U1 x * u ^ 2 + 2 * Ut x * u * r + (κ + U2 x) * r ^ 2
    --> ⊢ (fun x => U x * (f x * f x)) x ≤ … x
    simp only [ef, Pi.add_apply]; /-> ⊢ U x * ((u x + r x) * (u x + r x)) ≤ U1 x * (u x * u x) + 2 * (Ut x * (u x * r x)) + κ * (r x * r x) + U2 x * (r x * r x) -/ linarith [hx (u x) (r x)]
  let z : ℕ → ℝ := fun i => inner ℝ (V i) (GR r)
  obtain ⟨x, x1, x2⟩ : ∃ x : ℕ → ℝ, (∀ i ∈ range n, x i = c i) ∧ ∀ j, x (n + j) = z (n + j) / d (n + j) :=
    ⟨fun i => if i < n then c i else z i / d i, fun i hi => if_pos (mem_range.1 hi), fun j => if_neg (by omega)⟩
  have b1 : ∀ B : ℕ → ℕ → ℝ, qf (n + m) (fun i j => if i < n then (if j < n then B i j else 0) else if i = j then d i else 0) x =
      qf n B c + ∑ j ∈ range m, z (n + j) ^ 2 / d (n + j) := fun B => by
    --> B : ℕ → ℕ → ℝ
    --> ⊢ qf (n + m) (fun i j => if i < n then if j < n then B i j else 0 else if i = j then d i else 0) x = qf n B c + ∑ j ∈ range m, z (n + j) ^ 2 / d (n + j)
    rw [qf, sum_range_add]; congr 1
    --> ⊢ ∑ x_1 ∈ range n, ∑ j ∈ range (n + m), (x x_1 * if x_1 < n then if j < n then B x_1 j else 0 else if x_1 = j then d x_1 else 0) * x j = qf n B c
    · refine sum_congr rfl fun i hi => ?_
      --> i : ℕ;  hi : i ∈ range n
      --> ⊢ ∑ j ∈ range (n + m), (x i * if i < n then if j < n then B i j else 0 else if i = j then d i else 0) * x j = ∑ j ∈ range n, c i * B i j * c j
      rw [sum_range_add]; simp only [mem_range.1 hi, if_true, add_lt_iff_neg_left, Nat.not_lt_zero, if_false, mul_zero, zero_mul, sum_const_zero, add_zero]
      --> ⊢ ∑ x_1 ∈ range n, (x i * if x_1 < n then B i x_1 else 0) * x x_1 = ∑ j ∈ range n, c i * B i j * c j
      exact sum_congr rfl fun j hj => by rw [if_pos (mem_range.1 hj), x1 i hi, x1 j hj]
    --> ⊢ ∑ x_1 ∈ range m, ∑ j ∈ range (n + m), (x (n + x_1) * if n + x_1 < n then if j < n then B (n + x_1) j else 0 else if n + x_1 = j then d (n + x_1) else 0) * x j = …
    · refine sum_congr rfl fun i hi => ?_
      --> i : ℕ;  hi : i ∈ range m
      --> ⊢ ∑ j ∈ range (n + m), (x (n + i) * if n + i < n then if j < n then B (n + i) j else 0 else if n + i = j then d (n + i) else 0) * x j = z (n + i) ^ 2 / d (n + i)
      have : n + i ∈ range (n + m) := by simpa using hi
      simp only [add_lt_iff_neg_left, Nat.not_lt_zero, if_false, mul_ite, ite_mul, mul_zero, zero_mul, sum_ite_eq, this, if_true, x2]
      --> ⊢ z (n + i) / d (n + i) * d (n + i) * (z (n + i) / d (n + i)) = z (n + i) ^ 2 / d (n + i)
      by_cases h : d (n + i) = 0
      --> h : d (n + i) = 0
      · simp [h]
      --> h : ¬d (n + i) = 0
      · field_simp
  have b2 := psd_qf hP x
  --> b2 : 0 ≤ qf (n + m) (fun i j => (if i < n then if j < n then KK (g i) (g j) / 2 - PP U1 (g i) (g j) + κ * ip (g i) (g j) - ∑ p ∈ range M, ∑ q ∈ range M, A p q * (ip (φ p) (g i) * ip (φ q) (g j)) - if i = j then ε else 0 else 0 else if i = j then d i else 0) - (inner ℝ (V i) (V j) - ∑ l ∈ range n, inner ℝ (V i) (e l) * inner ℝ (V j) (e l)) / a) x
  rw [qf_sub, b1, qf_div, qf_sub, qf_diag n (fun _ => ε), qf_sub, qf_sub, qf_add, qf_sub, qf_div, qf_mul, k4 KK KK_comm k1, k4 (PP U1) (PP_comm U1) (k2 _ p1),
    k4 ip ip_comm fun h hh => k3 h hh.n, qf_inner] at b2
  --> b2 : 0 ≤ KK u u / 2 - PP U1 u u + κ * ip u u - qf n (fun i j => …) c - ∑ i ∈ range n, ε * c i ^ 2 + ∑ j ∈ range m, z (n + j) ^ 2 / d (n + j) - (‖∑ i ∈ range (n + m), x i • V i‖ ^ 2 - qf (n + m) (fun i j => …) x) / a
  simp only [qf_sum, qf_mul, qf_one] at b2
  --> b2 : 0 ≤ KK u u / 2 - PP U1 u u + κ * ip u u - ∑ x ∈ range M, ∑ x_1 ∈ range M, A x x_1 * ((∑ i ∈ range n, c i * ip (φ x) (g i)) * ∑ i ∈ range n, c i * ip (φ x_1) (g i)) - ∑ i ∈ range n, ε * c i ^ 2 + … - (… - ∑ x_1 ∈ range n, (∑ i ∈ range (n + m), x i * inner ℝ (V i) (e x_1)) * ∑ i ∈ range (n + m), x i * inner ℝ (V i) (e x_1)) / a
  have b3 := dual_bd hp ho (∑ i ∈ range (n + m), x i • V i) ha
  --> b3 : 2 * inner ℝ (∑ i ∈ range (n + m), x i • V i) (GR r) ≤ a * inner ℝ (GR r) (GR r) + (‖∑ i ∈ range (n + m), x i • V i‖ ^ 2 - ∑ l ∈ range n, inner ℝ (∑ i ∈ range (n + m), x i • V i) (e l) ^ 2) / a
  simp only [sum_inner, real_inner_smul_left, GR_GR hr hr] at b3
  --> b3 : 2 * ∑ x_1 ∈ range (n + m), x x_1 * inner ℝ (V x_1) (GR r) ≤ a * KK r r + (… - ∑ x_1 ∈ range n, (∑ x_2 ∈ range (n + m), x x_2 * inner ℝ (V x_2) (e x_1)) ^ 2) / a
  have b4 : ∑ i ∈ range (n + m), x i * inner ℝ (V i) (GR r) = PP Ut u r - κ * ip u r - KK u r / 2 + ∑ j ∈ range m, z (n + j) ^ 2 / d (n + j) := by
    rw [sum_range_add, k2 _ pt r hr, k1 r hr, k3 r hr.n, mul_sum, sum_div, ← sum_sub_distrib, ← sum_sub_distrib]; congr 1
    --> ⊢ ∑ x_1 ∈ range n, x x_1 * inner ℝ (V x_1) (GR r) = ∑ x ∈ range n, (c x * PP Ut (g x) r - κ * (c x * ip (g x) r) - c x * KK (g x) r / 2)
    · exact sum_congr rfl fun i hi => by rw [x1 i hi, hV i (mem_range.1 hi) r hr]; /-> i : ℕ;  hi : i ∈ range n  ⊢ c i * (PP Ut (g i) r - κ * ip (g i) r - KK (g i) r / 2) = c i * PP Ut (g i) r - κ * (c i * ip (g i) r) - c i * KK (g i) r / 2 -/ ring
    --> ⊢ ∑ x_1 ∈ range m, x (n + x_1) * inner ℝ (V (n + x_1)) (GR r) = ∑ j ∈ range m, z (n + j) ^ 2 / d (n + j)
    · exact sum_congr rfl fun i hi => by simp only [x2, z]; /-> i : ℕ;  hi : i ∈ range m  ⊢ inner ℝ (V (n + i)) (GR r) / d (n + i) * inner ℝ (V (n + i)) (GR r) = inner ℝ (V (n + i)) (GR r) ^ 2 / d (n + i) -/ ring
  have b5 : ∀ p ∈ range M, ip (φ p) f = ∑ i ∈ range n, c i * ip (φ p) (g i) := fun p hp => by
    --> p : ℕ;  hp : p ∈ range M  ⊢ ip (φ p) f = ∑ i ∈ range n, c i * ip (φ p) (g i)
    obtain ⟨h1, h2⟩ := hφ p (mem_range.1 hp)
    --> h1 : Nice (φ p);  h2 : ∀ (r : Space → ℝ), H1 r → (∀ l < n, inner ℝ (e l) (GR r) = 0) → ip (φ p) r = 0
    rw [ip_comm, ef, ip_add hu.n hr.n h1, ip_comm r, h2 r hr ho, k3 _ h1, add_zero]; /-> ⊢ ∑ i ∈ range n, c i * ip (g i) (φ p) = ∑ i ∈ range n, c i * ip (φ p) (g i) -/ simp only [ip_comm (φ p)]
  rw [sum_congr rfl fun p hp => sum_congr rfl fun q hq => by rw [b5 p hp, b5 q hq]]
  --> ⊢ ∑ p ∈ range M, ∑ q ∈ range M, A p q * ((∑ i ∈ range n, c i * ip (φ p) (g i)) * ∑ i ∈ range n, c i * ip (φ q) (g i)) + ∑ i ∈ range n, ε * c i ^ 2 ≤ KK f f / 2 - PP U f f + κ * ip f f
  simp only [← sq] at b2
  --> b2 : 0 ≤ … - (… - ∑ x_1 ∈ range n, … ^ 2) / a
  have := h2 r hr
  --> this : PP U2 r r ≤ (1 / 2 - a) * KK r r + ∑ j ∈ range m, inner ℝ (V (n + j)) (GR r) ^ 2 / d (n + j)
  rw [e1, e2]; simp only [z] at b2 b4; /-> b2 : 0 ≤ … + ∑ x ∈ range m, inner ℝ (V (n + x)) (GR r) ^ 2 / d (n + x) - …;  b4 : … = PP Ut u r - κ * ip u r - KK u r / 2 + ∑ x ∈ range m, inner ℝ (V (n + x)) (GR r) ^ 2 / d (n + x)  ⊢ … ≤ (KK u u + 2 * KK u r + KK r r) / 2 - PP U f f + κ * (ip u u + 2 * ip u r + ip r r) -/ linarith
end

end

section
noncomputable section
open MeasureTheory Real Finset

abbrev Cf (n : ℕ) := Fin n → Space
def QF {ι : Type*} (s : Finset ι) (K : ι → ι → ℝ) (x : ι → ℝ) : ℝ := ∑ i ∈ s, ∑ j ∈ s, x i * K i j * x j
def TR {ι : Type*} (s : Finset ι) (A K : ι → ι → ℝ) : ℝ := ∑ i ∈ s, ∑ j ∈ s, A i j * K i j
def Gram {ι : Type*} (K : ι → ι → ℝ) : Prop := ∀ s x, 0 ≤ QF s K x
section
variable {X Y Z : Type*} [MeasureSpace X] [MeasureSpace Y] [MeasureSpace Z]
lemma Nice.mp {F : Z → ℝ} (h : Nice F) {e : X → Z} (he : MeasurePreserving e) : Nice (fun x => F (e x)) :=
  ⟨h.b.comp he.measurable, (he.integrable_comp h.i.1).2 h.i⟩
lemma int_mp {F : Z → ℝ} (h : Integrable F) {e : X → Z} (he : MeasurePreserving e) : ∫ x, F (e x) = ∫ z, F z := by
  rw [← integral_map he.measurable.aemeasurable (by rw [he.map_eq]; exact h.1), he.map_eq]
variable [SigmaFinite (volume : Measure X)] [SigmaFinite (volume : Measure Y)]
lemma Nice.tens {f : X → ℝ} {g : Y → ℝ} (hf : Nice f) (hg : Nice g) : Nice (fun z : X × Y => f z.1 * g z.2) :=
  ⟨(hf.b.comp measurable_fst).mul (hg.b.comp measurable_snd), hf.i.mul_prod hg.i⟩
lemma Nice.part {f : X → ℝ} {F : X × Y → ℝ} (hf : Nice f) (hF : Nice F) : Nice (fun y => ip f fun x => F (x, y)) := by
  have h : Nice fun z : X × Y => f z.1 * F z := (hf.b.comp measurable_fst).muln hF
  obtain ⟨C, hC⟩ := hF.b.b
  --> C : ℝ;  hC : ∀ (x : X × Y), |F x| ≤ C
  refine ⟨⟨h.b.m.stronglyMeasurable.integral_prod_left'.measurable, ∫ x, |f x| * C, fun y => ?_⟩, Integrable.integral_prod_right h.i⟩
  --> y : Y  ⊢ |ip f fun x => F (x, y)| ≤ ∫ (x : X), |f x| * C
  exact norm_integral_le_of_norm_le (f := fun x => f x * F (x, y)) (hf.i.abs.mul_const C) (.of_forall fun x => by
    --> x : X  ⊢ ‖f x * F (x, y)‖ ≤ |f x| * C
    rw [norm_mul]; /-> ⊢ ‖f x‖ * ‖F (x, y)‖ ≤ |f x| * C -/ exact mul_le_mul_of_nonneg_left (hC _) (abs_nonneg _))
lemma Nice.slice {F : X × Y → ℝ} (hF : Nice F) : ∀ᵐ y, Nice fun x => F (x, y) := by
  filter_upwards [Integrable.prod_left_ae hF.i] with y hy
  --> y : Y;  hy : Integrable (fun x => F (x, y)) volume
  exact ⟨hF.b.comp (by fun_prop), hy⟩
lemma slice_le {ι : Type*} (s : Finset ι) (A : ι → ι → ℝ) {c : ι → Y → ℝ} (hc : ∀ i, Nice (c i)) {e : X × Y → Z}
    (he : MeasurePreserving e) {W : Z → ℝ} (hW : Integrable W) (h : ∀ᵐ y, QF s A (fun i => c i y) ≤ ∫ x, W (e (x, y))) :
    TR s A (fun i j => ip (c i) (c j)) ≤ ∫ z, W z := by
  have h1 : Integrable (fun z => W (e z)) (volume.prod volume) := (he.integrable_comp hW.1).2 hW
  have h2 : ∀ i j, Integrable fun y => A i j * (c i y * c j y) := fun i j => ((hc i).mul (hc j)).i.const_mul _
  rw [← int_mp hW he, Measure.volume_eq_prod, integral_prod_symm _ h1]
  --> ⊢ (TR s A fun i j => ip (c i) (c j)) ≤ ∫ (y : Y) (x : X), W (e (x, y))
  refine le_trans (le_of_eq ?_) (integral_mono_ae (f := fun y => ∑ i ∈ s, ∑ j ∈ s, A i j * (c i y * c j y))
    (integrable_finset_sum _ fun i _ => integrable_finset_sum _ fun j _ => h2 i j) h1.integral_prod_right (h.mono fun y hy => le_trans (le_of_eq ?_) hy))
  --> ⊢ (TR s A fun i j => ip (c i) (c j)) = ∫ (x : Y), ∑ i ∈ s, ∑ j ∈ s, A i j * (c i x * c j x)
  · rw [integral_finset_sum _ fun i _ => integrable_finset_sum _ fun j _ => h2 i j]
    --> ⊢ (TR s A fun i j => ip (c i) (c j)) = ∑ i ∈ s, ∫ (a : Y), ∑ i_1 ∈ s, A i i_1 * (c i a * c i_1 a)
    exact sum_congr rfl fun i _ => (int_sum _ _ fun j _ => ((hc i).mul (hc j)).i).symm
  --> y : Y;  hy : (QF s A fun i => c i y) ≤ ∫ (x : X), W (e (x, y))
  --> ⊢ (fun y => ∑ i ∈ s, ∑ j ∈ s, A i j * (c i y * c j y)) y = QF s A fun i => c i y
  · exact sum_congr rfl fun i _ => sum_congr rfl fun j _ => by ring
end
section
variable {n : ℕ} {f g : Space → ℝ}
lemma ip_cc {X : Type*} [MeasureSpace X] (a b : ℝ) (F G : X → ℝ) : ip (fun x => a * F x) (fun x => b * G x) = a * b * ip F G := by
  unfold ip; rw [← integral_const_mul]; congr 1; ext x; /-> x : X  ⊢ (fun x => a * F x) x * (fun x => b * G x) x = a * b * (F x * G x) -/ ring
lemma ip_cr {X : Type*} [MeasureSpace X] (b : ℝ) (F G : X → ℝ) : ip F (fun x => b * G x) = b * ip F G := by
  simpa using ip_cc 1 b F G
lemma ins_mp (i : Fin (n+1)) : MeasurePreserving (fun p : Space × Cf n => (Fin.insertNth i p.1 p.2 : Cf (n+1))) :=
  (volume_preserving_piFinSuccAbove (fun _ : Fin (n+1) => Space) i).symm
lemma cons_mp (n : ℕ) : MeasurePreserving (fun p : Space × Cf n => (Fin.cons p.1 p.2 : Cf (n+1))) := by
  simpa only [Fin.insertNth_zero'] using ins_mp (0 : Fin (n+1))
lemma tail_mp (n : ℕ) : MeasurePreserving (fun z : Cf (n+1) => (z 0, (Fin.tail z : Cf n))) :=
  volume_preserving_piFinSuccAbove (fun _ : Fin (n+1) => Space) 0
lemma cons2_mp (n : ℕ) : MeasurePreserving (fun p : (Space × Space) × Cf n => (Fin.cons p.1.1 (Fin.cons p.1.2 p.2 : Cf (n+1)) : Cf (n+2))) :=
  (cons_mp (n+1)).comp (((MeasurePreserving.id volume).prod (cons_mp n)).comp (measurePreserving_prodAssoc volume volume volume))
lemma perm_mp (σ : Equiv.Perm (Fin n)) : MeasurePreserving (fun z : Cf n => z ∘ σ) :=
  (volume_measurePreserving_piCongrLeft (fun _ : Fin n => Space) σ).symm
lemma perm_int (σ : Equiv.Perm (Fin n)) (F : Cf n → ℝ) : ∫ z : Cf n, F (z ∘ σ) = ∫ z, F z :=
  (volume_measurePreserving_piCongrLeft (fun _ : Fin n => Space) σ).symm.integral_comp' F
def an (f : Space → ℝ) (F : Cf (n+1) → ℝ) (y : Cf n) : ℝ := ip f (fun x => F (Fin.cons x y))
def tn (f : Space → ℝ) (G : Cf n → ℝ) (z : Cf (n+1)) : ℝ := f (z 0) * G (Fin.tail z)
lemma an_nice {F : Cf (n+1) → ℝ} (hf : Nice f) (hF : Nice F) : Nice (an f F) := hf.part (hF.mp (cons_mp n))
lemma tn_nice {G : Cf n → ℝ} (hf : Nice f) (hG : Nice G) : Nice (tn f G) := (hf.tens hG).mp (tail_mp n)
lemma an_c (a : ℝ) (F : Cf (n+1) → ℝ) : an f (fun z => a * F z) = fun y => a * an f F y := by
  ext y; /-> y : Cf n  ⊢ an f (fun z => a * F z) y = a * an f F y -/ exact ip_cr _ _ _
lemma ip_tn {G : Cf n → ℝ} {F : Cf (n+1) → ℝ} (hf : Nice f) (hG : Nice G) (hF : Nice F) : ip (tn f G) F = ip G (an f F) := by
  have h := (tn_nice hf hG).mul hF
  --> h : Nice fun x => tn f G x * F x
  unfold ip
  --> ⊢ ∫ (x : Cf (n + 1)), tn f G x * F x = ∫ (x : Cf n), G x * an f F x
  rw [← int_mp h.i (cons_mp n), Measure.volume_eq_prod, integral_prod_symm _ (h.mp (cons_mp n)).i]
  --> ⊢ ∫ (y : Cf n) (x : Space), tn f G (Fin.cons (x, y).1 (x, y).2) * F (Fin.cons (x, y).1 (x, y).2) = ∫ (x : Cf n), G x * an f F x
  congr 1; ext y
  --> y : Cf n
  --> ⊢ ∫ (x : Space), tn f G (Fin.cons (x, y).1 (x, y).2) * F (Fin.cons (x, y).1 (x, y).2) = G y * an f F y
  simp only [an, ip, tn, Fin.cons_zero, Fin.tail_cons, ← integral_const_mul]
  --> ⊢ ∫ (x : Space), f x * G y * F (Fin.cons x y) = ∫ (a : Space), G y * (f a * F (Fin.cons a y))
  congr 1; ext x; /-> x : Space  ⊢ f x * G y * F (Fin.cons x y) = G y * (f x * F (Fin.cons x y)) -/ ring
lemma an_an {F : Cf (n+2) → ℝ} (hf : Nice f) (hg : Nice g) (hF : Nice F) (y : Cf n) :
    an g (an f F) y = ip (fun z : Space × Space => f z.1 * g z.2) fun z => F (Fin.cons z.1 (Fin.cons z.2 y : Cf (n+1))) := by
  have h : Nice fun z : Space × Space => f z.1 * g z.2 * F (Fin.cons z.1 (Fin.cons z.2 y : Cf (n+1))) :=
    (hf.tens hg).mulb ((hF.mp (cons2_mp n)).b.comp (p := fun z => (z, y)) (by fun_prop))
  simp only [an, ip]
  --> ⊢ ∫ (x : Space), g x * ∫ (x_1 : Space), f x_1 * F (Fin.cons x_1 (Fin.cons x y)) = ∫ (x : Space × Space), f x.1 * g x.2 * F (Fin.cons x.1 (Fin.cons x.2 y))
  rw [Measure.volume_eq_prod, integral_prod_symm _ h.i]
  --> ⊢ … = ∫ (y_1 : Space) (x : Space), f (x, y_1).1 * g (x, y_1).2 * F (Fin.cons (x, y_1).1 (Fin.cons (x, y_1).2 y))
  simp only [← integral_const_mul]
  --> ⊢ ∫ (x : Space) (a : Space), g x * (f a * F (Fin.cons a (Fin.cons x y))) = ∫ (y_1 : Space) (x : Space), f x * g y_1 * F (Fin.cons x (Fin.cons y_1 y))
  congr 1; ext x; congr 1; ext x'; /-> x x' : Space  ⊢ g x * (f x' * F (Fin.cons x' (Fin.cons x y))) = f x' * g x * F (Fin.cons x' (Fin.cons x y)) -/ ring
lemma cons_sw {α : Type*} (a b : α) (y : Fin n → α) :
    (Fin.cons a (Fin.cons b y : Fin (n+1) → α) : Fin (n+2) → α) ∘ Equiv.swap 0 1 = Fin.cons b (Fin.cons a y : Fin (n+1) → α) := by
  ext i
  refine Fin.cases (by simp) (Fin.cases (by simp) fun j => ?_) i
  rw [Function.comp, Equiv.swap_apply_of_ne_of_ne (Fin.succ_ne_zero _) (Fin.succ_succ_ne_one _)]; simp

abbrev WF (n : ℕ) := (Fin n → Bool) → Cf n → ℝ
def sg (σ : Equiv.Perm (Fin n)) : ℝ := ((Equiv.Perm.sign σ : ℤ) : ℝ)
lemma sg_mul (σ τ : Equiv.Perm (Fin n)) : sg (σ * τ) = sg σ * sg τ := by simp [sg]
lemma sg_sq (σ : Equiv.Perm (Fin n)) : sg σ * sg σ = 1 := by
  rcases Int.units_eq_one_or (Equiv.Perm.sign σ) with h | h <;> simp [sg, h]
lemma sg_swap {i j : Fin n} (h : i ≠ j) : sg (Equiv.swap i j) = -1 := by simp [sg, h]
def PM (σ : Equiv.Perm (Fin n)) (Φ : WF n) : WF n := fun s z => sg σ * Φ (s ∘ σ) (z ∘ σ)
lemma PM_mul (σ τ : Equiv.Perm (Fin n)) (Φ : WF n) : PM σ (PM τ Φ) = PM (σ * τ) Φ := by
  ext s z; simp only [PM, sg_mul, mul_assoc]; /-> s : Fin n → Bool;  z : Cf n  ⊢ sg σ * (sg τ * Φ ((s ∘ ⇑σ) ∘ ⇑τ) ((z ∘ ⇑σ) ∘ ⇑τ)) = sg σ * (sg τ * Φ (s ∘ ⇑(σ * τ)) (z ∘ ⇑(σ * τ))) -/ rfl
def NW (Φ : WF n) : Prop := ∀ s, Nice (Φ s)
structure AS (Φ : WF n) : Prop where
  w : NW Φ
  a : ∀ σ, PM σ Φ = Φ
def IP (Φ Ψ : WF n) : ℝ := (∑ s, ip (Φ s) (Ψ s)) / n.factorial
lemma IP_comm (Φ Ψ : WF n) : IP Φ Ψ = IP Ψ Φ := by simp only [IP, ip_comm]
lemma IP_c (a : ℝ) (Φ Ψ : WF n) : IP Φ (fun s z => a * Ψ s z) = a * IP Φ Ψ := by
  simp only [IP, ip_cr, ← mul_sum, mul_div_assoc]
lemma NW.pm {Φ : WF n} (h : NW Φ) (σ : Equiv.Perm (Fin n)) : NW (PM σ Φ) := fun s => ((h _).mp (perm_mp σ)).cmul _
lemma IP_PM (σ : Equiv.Perm (Fin n)) (Φ Ψ : WF n) : IP (PM σ Φ) (PM σ Ψ) = IP Φ Ψ := by
  unfold IP PM; congr 1
  --> ⊢ (∑ s, ip (fun z => sg σ * Φ (s ∘ ⇑σ) (z ∘ ⇑σ)) fun z => sg σ * Ψ (s ∘ ⇑σ) (z ∘ ⇑σ)) = ∑ s, ip (Φ s) (Ψ s)
  refine Fintype.sum_equiv (Equiv.arrowCongr σ.symm (Equiv.refl Bool)) _ _ fun s => ?_
  --> s : Fin n → Bool
  --> ⊢ (ip … fun z => sg σ * Ψ (s ∘ ⇑σ) (z ∘ ⇑σ)) = ip (Φ (((Equiv.symm σ).arrowCongr (Equiv.refl Bool)) s)) (Ψ (((Equiv.symm σ).arrowCongr (Equiv.refl Bool)) s))
  rw [ip_cc, sg_sq, one_mul]
  --> ⊢ (ip (fun z => Φ (s ∘ ⇑σ) (z ∘ ⇑σ)) fun z => Ψ (s ∘ ⇑σ) (z ∘ ⇑σ)) = …
  exact perm_int σ fun z => Φ (s ∘ σ) z * Ψ (s ∘ σ) z
def dl (b c : Bool) : ℝ := if b = c then 1 else 0
def AN (f : Space → ℝ) (b : Bool) (Φ : WF (n+1)) : WF n := fun s => an f (Φ (Fin.cons b s))
def TN (f : Space → ℝ) (b : Bool) (Φ : WF n) : WF (n+1) := fun s z => dl (s 0) b * tn f (Φ (Fin.tail s)) z
def CR (f : Space → ℝ) (b : Bool) (Φ : WF n) : WF (n+1) := fun s z => ∑ i, PM (Equiv.swap 0 i) (TN f b Φ) s z
lemma NW.an {Φ : WF (n+1)} (h : NW Φ) (hf : Nice f) (b : Bool) : NW (AN f b Φ) := fun s => an_nice hf (h _)
lemma NW.tn {Φ : WF n} (h : NW Φ) (hf : Nice f) (b : Bool) : NW (TN f b Φ) := fun s => (tn_nice hf (h _)).cmul _
lemma sum_spin (F : (Fin (n+1) → Bool) → ℝ) : ∑ s, F s = ∑ b, ∑ s : Fin n → Bool, F (Fin.cons b s) := by
  rw [← (Fin.consEquiv fun _ => Bool).sum_comp, Fintype.sum_prod_type]; rfl
lemma IP_TN {Φ : WF n} {Ψ : WF (n+1)} (hf : Nice f) (b : Bool) (h : NW Φ) (h' : NW Ψ) : (n + 1) * IP (TN f b Φ) Ψ = IP Φ (AN f b Ψ) := by
  have : ∑ s, ip (TN f b Φ s) (Ψ s) = ∑ s, ip (Φ s) (AN f b Ψ s) := by
    rw [sum_spin, sum_comm]
    --> ⊢ ∑ y, ∑ x, ip (TN f b Φ (Fin.cons x y)) (Ψ (Fin.cons x y)) = ∑ s, ip (Φ s) (AN f b Ψ s)
    refine sum_congr rfl fun s _ => ?_
    --> s : Fin n → Bool;  x✝ : s ∈ univ
    --> ⊢ ∑ x, ip (TN f b Φ (Fin.cons x s)) (Ψ (Fin.cons x s)) = ip (Φ s) (AN f b Ψ s)
    have : ∀ c, ip (TN f b Φ (Fin.cons c s)) (Ψ (Fin.cons c s)) = dl c b * ip (Φ s) (AN f c Ψ s) := fun c => by
      --> c : Bool  ⊢ ip (TN f b Φ (Fin.cons c s)) (Ψ (Fin.cons c s)) = dl c b * ip (Φ s) (AN f c Ψ s)
      unfold TN; rw [ip_comm, ip_cr, ip_comm, ip_tn hf (h _) (h' _)]; /-> ⊢ dl (Fin.cons c s 0) b * ip (Φ (Fin.tail (Fin.cons c s))) (an f (Ψ (Fin.cons c s))) = dl c b * ip (Φ s) (AN f c Ψ s) -/ simp [AN]
    simp only [this]; /-> ⊢ ∑ x, dl x b * ip (Φ s) (AN f x Ψ s) = ip (Φ s) (AN f b Ψ s) -/ cases b <;> simp [dl]
  unfold IP; rw [this, Nat.factorial_succ]; push_cast; /-> ⊢ (↑n + 1) * ((∑ s, ip (Φ s) (AN f b Ψ s)) / ((↑n + 1) * ↑n.factorial)) = (∑ s, ip (Φ s) (AN f b Ψ s)) / ↑n.factorial -/ field_simp
def lf (e : Equiv.Perm (Fin n)) : Equiv.Perm (Fin (n+1)) := Equiv.Perm.decomposeFin.symm (0, e)
lemma sg_lf (e : Equiv.Perm (Fin n)) : sg (lf e) = sg e := by simp [sg, lf]
lemma cons_lf {α : Type*} (e : Equiv.Perm (Fin n)) (a : α) (y : Fin n → α) : (Fin.cons a y : Fin (n+1) → α) ∘ lf e = Fin.cons a (y ∘ e) := by
  ext i; /-> i : Fin (n + 1)  ⊢ (Fin.cons a y ∘ ⇑(lf e)) i = Fin.cons a (y ∘ ⇑e) i -/ refine Fin.cases ?_ (fun j => ?_) i <;> simp [lf]
lemma AS.an {Φ : WF (n+1)} (h : AS Φ) (hf : Nice f) (b : Bool) : AS (AN f b Φ) := by
  refine ⟨h.w.an hf b, fun e => ?_⟩
  --> e : Equiv.Perm (Fin n)  ⊢ PM e (AN f b Φ) = AN f b Φ
  conv_rhs => rw [← h.a (lf e)]
  --> ⊢ PM e (AN f b Φ) = AN f b (PM (lf e) Φ)
  ext s z; /-> s : Fin n → Bool;  z : Cf n  ⊢ PM e (AN f b Φ) s z = AN f b (PM (lf e) Φ) s z -/ simp only [AN, PM, _root_.an, ip_cr, cons_lf, sg_lf]
lemma TN_fix {Φ : WF n} (h : AS Φ) (b : Bool) {σ : Equiv.Perm (Fin (n+1))} (hσ : σ 0 = 0) : PM σ (TN f b Φ) = TN f b Φ := by
  obtain ⟨⟨p, e⟩, rfl⟩ := Equiv.Perm.decomposeFin.symm.surjective σ
  --> p : Fin n.succ;  e : Equiv.Perm (Fin n);  hσ : (Equiv.Perm.decomposeFin.symm (p, e)) 0 = 0
  --> ⊢ PM (Equiv.Perm.decomposeFin.symm (p, e)) (TN f b Φ) = TN f b Φ
  obtain rfl : p = 0 := by simpa using hσ
  --> ⊢ PM (Equiv.Perm.decomposeFin.symm (0, e)) (TN f b Φ) = TN f b Φ
  change PM (lf e) _ = _
  --> ⊢ PM (lf e) (TN f b Φ) = TN f b Φ
  conv_rhs => rw [← h.a e]
  --> ⊢ PM (lf e) (TN f b Φ) = TN f b (PM e Φ)
  ext s z
  --> s : Fin (n + 1) → Bool;  z : Cf (n + 1)  ⊢ PM (lf e) (TN f b Φ) s z = TN f b (PM e Φ) s z
  induction s using Fin.consCases; induction z using Fin.consCases
  --> x✝¹ : Fin n → Bool;  x₀✝ : Space;  x✝ : Fin n → Space
  --> ⊢ PM (lf e) (TN f b Φ) (Fin.cons x₀✝¹ x✝¹) (Fin.cons x₀✝ x✝) = TN f b (PM e Φ) (Fin.cons x₀✝¹ x✝¹) (Fin.cons x₀✝ x✝)
  simp only [TN, PM, tn, cons_lf, sg_lf, Fin.cons_zero, Fin.tail_cons]; /-> ⊢ sg e * (dl x₀✝¹ b * (f x₀✝ * Φ (x✝¹ ∘ ⇑e) (x✝ ∘ ⇑e))) = dl x₀✝¹ b * (f x₀✝ * (sg e * Φ (x✝¹ ∘ ⇑e) (x✝ ∘ ⇑e))) -/ ring
lemma TN_mv {Φ : WF n} (h : AS Φ) (b : Bool) (τ : Equiv.Perm (Fin (n+1))) (i : Fin (n+1)) :
    PM τ (PM (Equiv.swap 0 i) (TN f b Φ)) = PM (Equiv.swap 0 (τ i)) (TN f b Φ) := by
  conv_rhs => rw [← TN_fix h b (σ := Equiv.swap 0 (τ i) * (τ * Equiv.swap 0 i)) (by simp)]
  --> ⊢ … = PM (Equiv.swap 0 (τ i)) (PM (Equiv.swap 0 (τ i) * (τ * Equiv.swap 0 i)) (TN f b Φ))
  rw [PM_mul, PM_mul, Equiv.swap_mul_self_mul]
lemma AS.cr {Φ : WF n} (h : AS Φ) (hf : Nice f) (b : Bool) : AS (CR f b Φ) := by
  refine ⟨fun s => Nice.sum _ fun i _ => (h.w.tn hf b).pm _ s, fun τ => ?_⟩
  --> τ : Equiv.Perm (Fin (n + 1))  ⊢ PM τ (CR f b Φ) = CR f b Φ
  ext s z
  --> s : Fin (n + 1) → Bool;  z : Cf (n + 1)  ⊢ PM τ (CR f b Φ) s z = CR f b Φ s z
  conv_rhs => rw [CR, ← Equiv.sum_comp τ]
  --> ⊢ PM τ (CR f b Φ) s z = ∑ i, PM (Equiv.swap 0 (τ i)) (TN f b Φ) s z
  simp only [← TN_mv h b τ]
  --> ⊢ PM τ (CR f b Φ) s z = ∑ x, PM τ (PM (Equiv.swap 0 x) (TN f b Φ)) s z
  rw [PM, CR, mul_sum]; /-> ⊢ ∑ i, sg τ * PM (Equiv.swap 0 i) (TN f b Φ) (s ∘ ⇑τ) (z ∘ ⇑τ) = ∑ x, PM τ (PM (Equiv.swap 0 x) (TN f b Φ)) s z -/ rfl
lemma IP_CR0 {Φ : WF n} {Ψ : WF (n+1)} (hf : Nice f) (b : Bool) (h : NW Φ) (h' : NW Ψ) :
    IP (CR f b Φ) Ψ = ∑ i, IP (PM (Equiv.swap 0 i) (TN f b Φ)) Ψ := by
  unfold IP CR; rw [← sum_div, sum_comm]; congr 1
  --> ⊢ ∑ s, ip (fun z => ∑ i, PM (Equiv.swap 0 i) (TN f b Φ) s z) (Ψ s) = ∑ y, ∑ x, ip (PM (Equiv.swap 0 x) (TN f b Φ) y) (Ψ y)
  refine sum_congr rfl fun s _ => ?_
  --> s : Fin (n + 1) → Bool;  x✝ : s ∈ univ
  --> ⊢ ip (fun z => ∑ i, PM (Equiv.swap 0 i) (TN f b Φ) s z) (Ψ s) = ∑ x, ip (PM (Equiv.swap 0 x) (TN f b Φ) s) (Ψ s)
  simpa using ip_sum univ (fun _ => 1) (fun i _ => (h.tn hf b).pm (Equiv.swap 0 i) s) (h' s).b
lemma IP_CR {Φ : WF n} {Ψ : WF (n+1)} (hf : Nice f) (b : Bool) (h : AS Φ) (h' : AS Ψ) : IP (CR f b Φ) Ψ = IP Φ (AN f b Ψ) := by
  have : ∀ σ, IP (PM σ (TN f b Φ)) Ψ = IP (TN f b Φ) Ψ := fun σ => by rw [← IP_PM σ (TN f b Φ) Ψ, h'.a]
  rw [IP_CR0 hf b h.w h'.w, ← IP_TN hf b h.w h'.w]; /-> ⊢ ∑ i, IP (PM (Equiv.swap 0 i) (TN f b Φ)) Ψ = (↑n + 1) * IP (TN f b Φ) Ψ -/ simp [this]
lemma IP_CC {Φ Ψ : WF (n+1)} (hf : Nice f) (hg : Nice g) (b c : Bool) (h : AS Φ) (h' : AS Ψ) :
    IP (CR f b Φ) (CR g c Ψ) = dl b c * ip f g * IP Φ Ψ - IP (AN g c Φ) (AN f b Ψ) := by
  have e0 : AN f b (PM (Equiv.swap 0 0) (TN g c Ψ)) = fun s z => (dl b c * ip f g) * Ψ s z := by
    ext s z; simp only [AN, an, ip, ← integral_const_mul, ← integral_mul_const]
    --> s : Fin (n + 1) → Bool;  z : Cf (n + 1)
    --> ⊢ ∫ (x : Space), f x * PM (Equiv.swap 0 0) (TN g c Ψ) (Fin.cons b s) (Fin.cons x z) = ∫ (a : Space), dl b c * (f a * g a) * Ψ s z
    congr 1; ext x; simp [PM, TN, tn, sg]; /-> x : Space  ⊢ f x * (dl b c * (g x * Ψ s z)) = dl b c * (f x * g x) * Ψ s z -/ ring
  have e1 : AN f b (PM (Equiv.swap 0 1) (TN g c Ψ)) = fun s z => (-1) * TN g c (AN f b Ψ) s z := by
    ext s z
    --> s : Fin (n + 1) → Bool;  z : Cf (n + 1)
    --> ⊢ AN f b (PM (Equiv.swap 0 1) (TN g c Ψ)) s z = -1 * TN g c (AN f b Ψ) s z
    induction s using Fin.consCases; induction z using Fin.consCases
    --> x✝¹ : Fin n → Bool;  x₀✝ : Space;  x✝ : Fin n → Space
    --> ⊢ AN f b (PM (Equiv.swap 0 1) (TN g c Ψ)) (Fin.cons x₀✝¹ x✝¹) (Fin.cons x₀✝ x✝) = -1 * TN g c (AN f b Ψ) (Fin.cons x₀✝¹ x✝¹) (Fin.cons x₀✝ x✝)
    simp only [AN, an, ip, PM, TN, tn, cons_sw, Fin.cons_zero, Fin.tail_cons, ← integral_const_mul, sg_swap (Fin.zero_ne_one (n := n))]
    --> ⊢ ∫ (x : Space), f x * (-1 * (dl x₀✝¹ c * (g x₀✝ * Ψ (Fin.cons b x✝¹) (Fin.cons x x✝)))) = ∫ (a : Space), -1 * (dl x₀✝¹ c * (g x₀✝ * (f a * Ψ (Fin.cons b x✝¹) (Fin.cons a x✝))))
    congr 1; ext x; /-> x : Space  ⊢ … = -1 * (dl x₀✝¹ c * (g x₀✝ * (f x * Ψ (Fin.cons b x✝¹) (Fin.cons x x✝)))) -/ ring
  have e2 : ∀ i : Fin (n+1), IP (PM (Equiv.swap 0 i.succ) (TN g c Ψ)) (TN f b Φ) = IP (TN f b Φ) (PM (Equiv.swap 0 1) (TN g c Ψ)) := fun i => by
    --> i : Fin (n + 1)
    --> ⊢ IP (PM (Equiv.swap 0 i.succ) (TN g c Ψ)) (TN f b Φ) = IP (TN f b Φ) (PM (Equiv.swap 0 1) (TN g c Ψ))
    rw [← IP_PM (Equiv.swap i.succ 1), TN_mv h', TN_fix h b (Equiv.swap_apply_of_ne_of_ne (Fin.succ_ne_zero _).symm Fin.zero_ne_one), Equiv.swap_apply_left, IP_comm]
  have a0 := IP_TN hf b h.w ((h'.w.tn hg c).pm (Equiv.swap 0 0))
  --> a0 : (↑(n + 1) + 1) * IP (TN f b Φ) (PM (Equiv.swap 0 0) (TN g c Ψ)) = IP Φ (AN f b (PM (Equiv.swap 0 0) (TN g c Ψ)))
  have a1 := IP_TN hf b h.w ((h'.w.tn hg c).pm (Equiv.swap 0 1))
  --> a1 : (↑(n + 1) + 1) * IP (TN f b Φ) (PM (Equiv.swap 0 1) (TN g c Ψ)) = IP Φ (AN f b (PM (Equiv.swap 0 1) (TN g c Ψ)))
  have a2 := IP_TN hg c (h'.w.an hf b) h.w
  --> a2 : (↑n + 1) * IP (TN g c (AN f b Ψ)) Φ = IP (AN f b Ψ) (AN g c Φ)
  rw [e0, IP_c, IP_comm] at a0; rw [e1, IP_c] at a1; rw [IP_comm, IP_comm (AN f b Ψ)] at a2
  --> a0 : (↑(n + 1) + 1) * IP (PM (Equiv.swap 0 0) (TN g c Ψ)) (TN f b Φ) = dl b c * ip f g * IP Φ Ψ
  --> a1 : (↑(n + 1) + 1) * IP (TN f b Φ) (PM (Equiv.swap 0 1) (TN g c Ψ)) = -1 * IP Φ (TN g c (AN f b Ψ))
  --> a2 : (↑n + 1) * IP Φ (TN g c (AN f b Ψ)) = IP (AN g c Φ) (AN f b Ψ)
  rw [IP_CR hf b h (h'.cr hg c), ← IP_TN hf b h.w (h'.cr hg c).w, IP_comm, IP_CR0 hg c h'.w (h.w.tn hf b), Fin.sum_univ_succ]
  --> ⊢ (↑(n + 1) + 1) * (IP (PM (Equiv.swap 0 0) (TN g c Ψ)) (TN f b Φ) + ∑ i, IP (PM (Equiv.swap 0 i.succ) (TN g c Ψ)) (TN f b Φ)) = …
  simp only [e2, sum_const, card_univ, Fintype.card_fin, nsmul_eq_mul]
  --> ⊢ (↑(n + 1) + 1) * (… + ↑(n + 1) * IP (TN f b Φ) (PM (Equiv.swap 0 1) (TN g c Ψ))) = …
  push_cast at a0 a1 ⊢
  --> a0 : (↑n + 1 + 1) * IP (PM (Equiv.swap 0 0) (TN g c Ψ)) (TN f b Φ) = dl b c * ip f g * IP Φ Ψ
  --> a1 : (↑n + 1 + 1) * IP (TN f b Φ) (PM (Equiv.swap 0 1) (TN g c Ψ)) = -1 * IP Φ (TN g c (AN f b Ψ))
  --> ⊢ (↑n + 1 + 1) * (… + (↑n + 1) * …) = …
  linear_combination a0 + (n + 1) * a1 - a2
lemma AN_AN {Ψ : WF (n+2)} (hf : Nice f) (hg : Nice g) (b c : Bool) (h : AS Ψ) (Θ : WF n) :
    IP Θ (AN g c (AN f b Ψ)) = - IP Θ (AN f b (AN g c Ψ)) := by
  rw [← neg_one_mul, ← IP_c]; congr 1; ext s y
  --> s : Fin n → Bool;  y : Cf n  ⊢ AN g c (AN f b Ψ) s y = -1 * AN f b (AN g c Ψ) s y
  simp only [AN]
  --> ⊢ an g (an f (Ψ (Fin.cons b (Fin.cons c s)))) y = -1 * an f (an g (Ψ (Fin.cons c (Fin.cons b s)))) y
  rw [an_an hf hg (h.w _), an_an hg hf (h.w _), ← ip_cr]
  --> ⊢ (ip (fun z => f z.1 * g z.2) fun z => Ψ (Fin.cons b (Fin.cons c s)) (Fin.cons z.1 (Fin.cons z.2 y))) = ip (fun z => g z.1 * f z.2) fun x => -1 * Ψ (Fin.cons c (Fin.cons b s)) (Fin.cons x.1 (Fin.cons x.2 y))
  conv_lhs => rw [← h.a (Equiv.swap 0 1)]
  --> ⊢ (ip (fun z => f z.1 * g z.2) fun z => PM (Equiv.swap 0 1) Ψ (Fin.cons b (Fin.cons c s)) (Fin.cons z.1 (Fin.cons z.2 y))) = …
  unfold ip; rw [Measure.volume_eq_prod, ← integral_prod_swap]
  --> ⊢ ∫ (z : Space × Space), (fun z => f z.1 * g z.2) z.swap * (fun z => …) z.swap ∂volume.prod volume = ∫ (x : Space × Space), (fun z => g z.1 * f z.2) x * (fun x => …) x ∂volume.prod volume
  congr 1; ext z
  --> z : Space × Space  ⊢ … = (fun z => g z.1 * f z.2) z * … z
  simp only [PM, cons_sw, sg_swap (Fin.zero_ne_one (n := n)), Prod.swap]; /-> ⊢ f z.2 * g z.1 * (-1 * Ψ (Fin.cons c (Fin.cons b s)) (Fin.cons z.1 (Fin.cons z.2 y))) = g z.1 * f z.2 * (-1 * Ψ (Fin.cons c (Fin.cons b s)) (Fin.cons z.1 (Fin.cons z.2 y))) -/ ring
abbrev HW (n : ℕ) := PiLp 2 fun _ : Fin n → Bool => Lp ℝ 2 (volume : Measure (Cf n))
lemma IP_vec (n : ℕ) : ∃ v : WF n → HW n, ∀ Φ Ψ, AS Φ → AS Ψ → inner ℝ (v Φ) (v Ψ) = IP Φ Ψ := by
  classical
  refine ⟨fun Φ => (√(n.factorial : ℝ))⁻¹ • if h : NW Φ then WithLp.toLp 2 fun s => (h s).lp.toLp _ else 0, fun Φ Ψ h h' => ?_⟩
  --> Φ Ψ : WF n;  h : AS Φ;  h' : AS Ψ
  --> ⊢ inner ℝ ((fun Φ => (√↑n.factorial)⁻¹ • if h : NW Φ then WithLp.toLp 2 fun s => MemLp.toLp (Φ s) ⋯ else 0) Φ) ((fun Φ => (√↑n.factorial)⁻¹ • if h : NW Φ then WithLp.toLp 2 fun s => MemLp.toLp (Φ s) ⋯ else 0) Ψ) = IP Φ Ψ
  simp only [dif_pos h.w, dif_pos h'.w]
  --> ⊢ inner ℝ ((√↑n.factorial)⁻¹ • …) ((√↑n.factorial)⁻¹ • WithLp.toLp 2 fun s => MemLp.toLp (Ψ s) ⋯) = IP Φ Ψ
  rw [real_inner_smul_left, real_inner_smul_right, ← mul_assoc, ← mul_inv, mul_self_sqrt (by positivity), PiLp.inner_apply, IP, div_eq_inv_mul]
  --> ⊢ (↑n.factorial)⁻¹ * ∑ i, inner ℝ ((WithLp.toLp 2 fun s => MemLp.toLp (Φ s) ⋯).ofLp i) ((WithLp.toLp 2 fun s => MemLp.toLp (Ψ s) ⋯).ofLp i) = (↑n.factorial)⁻¹ * ∑ s, ip (Φ s) (Ψ s)
  congr 1; /-> ⊢ … = ∑ s, ip (Φ s) (Ψ s) -/ exact sum_congr rfl fun s _ => ip_lp (h.w s) (h'.w s)
lemma gram_in {ι H : Type*} [NormedAddCommGroup H] [InnerProductSpace ℝ H] (v : ι → H) : Gram fun i j => inner ℝ (v i) (v j) := fun s x => by
  --> ⊢ 0 ≤ QF s (fun i j => inner ℝ (v i) (v j)) x
  refine (real_inner_self_nonneg (x := ∑ i ∈ s, x i • v i)).trans (le_of_eq ?_)
  --> ⊢ inner ℝ (∑ i ∈ s, x i • v i) (∑ i ∈ s, x i • v i) = QF s (fun i j => inner ℝ (v i) (v j)) x
  rw [sum_inner]; simp only [inner_sum, real_inner_smul_left, real_inner_smul_right]
  --> ⊢ ∑ x_1 ∈ s, ∑ x_2 ∈ s, x x_2 * (x x_1 * inner ℝ (v x_1) (v x_2)) = QF s (fun i j => inner ℝ (v i) (v j)) x
  exact sum_congr rfl fun i _ => sum_congr rfl fun j _ => by ring
lemma Gram.add {ι : Type*} {K L : ι → ι → ℝ} (h : Gram K) (h' : Gram L) : Gram fun i j => K i j + L i j := fun s x => by
  --> ⊢ 0 ≤ QF s (fun i j => K i j + L i j) x
  simpa only [QF, mul_add, add_mul, sum_add_distrib] using add_nonneg (h s x) (h' s x)
lemma Gram.congr {ι : Type*} {K L : ι → ι → ℝ} (h : Gram K) (e : ∀ i j, K i j = L i j) : Gram L := by
  rwa [← funext₂ e]
structure RDM (S g : ℕ → ℕ → ℝ) (Γ : ℕ → ℕ → ℕ → ℕ → ℝ) : Prop where
  g1 : ∀ p q, g p q = g q p
  s1 : ∀ p q r s, Γ p q r s = Γ r s p q
  s2 : ∀ p q r s, Γ p q r s = Γ q p s r
  d : Gram g
  h : Gram fun p q => 2 * S p q - g p q
  gs : Gram fun I J : ℕ × ℕ => S I.1 J.1 * g I.2 J.2 + Γ I.2 J.1 I.1 J.2 - g I.1 I.2 * g J.1 J.2
  gt : Gram fun I J : ℕ × ℕ => 3 * (S I.1 J.1 * g I.2 J.2) - 2 * Γ I.2 J.1 J.2 I.1 - Γ I.2 J.1 I.1 J.2
  q : Gram fun I J : ℕ × ℕ => 4 * (S I.1 J.1 * S I.2 J.2) - 2 * (S I.1 J.2 * S I.2 J.1) - 2 * (S I.1 J.1 * g I.2 J.2)
    - 2 * (S I.2 J.2 * g I.1 J.1) + S I.1 J.2 * g I.2 J.1 + S I.2 J.1 * g I.1 J.2 + Γ I.1 I.2 J.1 J.2
def rd1 (φ : ℕ → Space → ℝ) (Ψ : WF (n+1)) (p q : ℕ) : ℝ := ∑ b, IP (AN (φ p) b Ψ) (AN (φ q) b Ψ)
def rd2 (φ : ℕ → Space → ℝ) (Ψ : WF (n+2)) (p q r s : ℕ) : ℝ := ∑ b, ∑ c, IP (AN (φ q) c (AN (φ p) b Ψ)) (AN (φ s) c (AN (φ r) b Ψ))
theorem rdm_ok {φ : ℕ → Space → ℝ} (hφ : ∀ p, Nice (φ p)) {Ψ : WF (n+2)} (h : AS Ψ) (h1 : IP Ψ Ψ = 1) :
    RDM (fun p q => ip (φ p) (φ q)) (rd1 φ Ψ) (rd2 φ Ψ) := by
  obtain ⟨v, hv⟩ := IP_vec (n+2)
  --> v : WF (n + 2) → HW (n + 2);  hv : ∀ (Φ Ψ : WF (n + 2)), AS Φ → AS Ψ → inner ℝ (v Φ) (v Ψ) = IP Φ Ψ
  have ha := fun p b => h.an (hφ p) b
  --> ha : ∀ (p : ℕ) (b : Bool), AS (AN (φ p) b Ψ)
  have hc := fun p b => h.cr (hφ p) b
  --> hc : ∀ (p : ℕ) (b : Bool), AS (CR (φ p) b Ψ)
  have hca := fun p b q c => (ha q c).cr (hφ p) b
  --> hca : ∀ (p : ℕ) (b : Bool) (q : ℕ) (c : Bool), AS (CR (φ p) b (AN (φ q) c Ψ))
  obtain ⟨u, hu, hu1, hu2⟩ : ∃ u : ℕ → Bool → ℕ → Bool → HW (n+2), (∀ p b q c r d s e, inner ℝ (u p b q c) (u r d s e) =
      dl b d * ip (φ p) (φ r) * IP (AN (φ q) c Ψ) (AN (φ s) e Ψ) - IP (AN (φ r) d (AN (φ q) c Ψ)) (AN (φ p) b (AN (φ s) e Ψ))) ∧
      (∀ p b q c, inner ℝ (u p b q c) (v Ψ) = IP (AN (φ p) b Ψ) (AN (φ q) c Ψ)) ∧ inner ℝ (v Ψ) (v Ψ) = 1 := by
    refine ⟨fun p b q c => v (CR (φ p) b (AN (φ q) c Ψ)), fun p b q c r d s e => ?_, fun p b q c => ?_, by rw [hv _ _ h h, h1]⟩
    --> p : ℕ;  b : Bool;  q : ℕ;  c : Bool;  r : ℕ;  d : Bool;  s : ℕ;  e : Bool
    --> ⊢ inner ℝ ((fun p b q c => v (CR (φ p) b (AN (φ q) c Ψ))) p b q c) ((fun p b q c => v (CR (φ p) b (AN (φ q) c Ψ))) r d s e) = …
    · rw [hv _ _ (hca ..) (hca ..), IP_CC (hφ _) (hφ _) _ _ (ha ..) (ha ..)]
    --> p : ℕ;  b : Bool;  q : ℕ;  c : Bool
    --> ⊢ inner ℝ ((fun p b q c => v (CR (φ p) b (AN (φ q) c Ψ))) p b q c) (v Ψ) = IP (AN (φ p) b Ψ) (AN (φ q) c Ψ)
    · rw [hv _ _ (hca ..) h, IP_CR (hφ _) _ (ha ..) h, IP_comm]
  have hu3 := fun p b q c => (real_inner_comm _ _).trans (hu1 p b q c)
  --> hu3 : ∀ (p : ℕ) (b : Bool) (q : ℕ) (c : Bool), inner ℝ (v Ψ) (u p b q c) = IP (AN (φ p) b Ψ) (AN (φ q) c Ψ)
  have d1 : ∀ b, dl b b = 1 := by simp [dl]
  have d2 : dl true false = 0 ∧ dl false true = 0 := by simp [dl]
  have sw := fun p q b c => AN_AN (hφ p) (hφ q) b c h
  --> sw : ∀ (p q : ℕ) (b c : Bool) (Θ : WF n), IP Θ (AN (φ q) c (AN (φ p) b Ψ)) = -IP Θ (AN (φ p) b (AN (φ q) c Ψ))
  have hh : ∀ p b q c, IP (CR (φ p) b Ψ) (CR (φ q) c Ψ) = dl b c * ip (φ p) (φ q) - IP (AN (φ p) b Ψ) (AN (φ q) c Ψ) := fun p b q c => by
    --> p : ℕ;  b : Bool;  q : ℕ;  c : Bool
    --> ⊢ IP (CR (φ p) b Ψ) (CR (φ q) c Ψ) = dl b c * ip (φ p) (φ q) - IP (AN (φ p) b Ψ) (AN (φ q) c Ψ)
    rw [IP_CC (hφ _) (hφ _) _ _ h h, h1, mul_one, IP_comm]
  refine ⟨fun p q => by simp only [rd1, IP_comm], fun p q r s => by simp only [rd2, IP_comm], fun p q r s => ?_, ?_, ?_, ?_, ?_, ?_⟩
  --> p q r s : ℕ  ⊢ rd2 φ Ψ p q r s = rd2 φ Ψ q p s r
  · rw [rd2, sum_comm]
    --> ⊢ ∑ y, ∑ x, IP (AN (φ q) y (AN (φ p) x Ψ)) (AN (φ s) y (AN (φ r) x Ψ)) = rd2 φ Ψ q p s r
    refine sum_congr rfl fun c _ => sum_congr rfl fun b _ => ?_
    --> c : Bool;  x✝¹ : c ∈ univ;  b : Bool;  x✝ : b ∈ univ
    --> ⊢ IP (AN (φ q) c (AN (φ p) b Ψ)) (AN (φ s) c (AN (φ r) b Ψ)) = IP (AN (φ p) b (AN (φ q) c Ψ)) (AN (φ r) b (AN (φ s) c Ψ))
    rw [sw, IP_comm, sw, IP_comm, neg_neg]
  --> ⊢ Gram (rd1 φ Ψ)
  · obtain ⟨w, hw⟩ := IP_vec (n+1)
    --> w : WF (n + 1) → HW (n + 1);  hw : ∀ (Φ Ψ : WF (n + 1)), AS Φ → AS Ψ → inner ℝ (w Φ) (w Ψ) = IP Φ Ψ
    have := fun b => gram_in fun p => w (AN (φ p) b Ψ)
    --> this : ∀ (b : Bool), Gram fun i j => inner ℝ (w (AN (φ i) b Ψ)) (w (AN (φ j) b Ψ))
    refine ((this true).add (this false)).congr fun p q => ?_
    --> p q : ℕ
    --> ⊢ inner ℝ (w (AN (φ p) true Ψ)) (w (AN (φ q) true Ψ)) + inner ℝ (w (AN (φ p) false Ψ)) (w (AN (φ q) false Ψ)) = rd1 φ Ψ p q
    simp only [hw _ _ (ha _ _) (ha _ _), rd1, Fintype.sum_bool]
  --> ⊢ Gram fun p q => 2 * ip (φ p) (φ q) - rd1 φ Ψ p q
  · obtain ⟨w, hw⟩ := IP_vec (n+2+1)
    --> w : WF (n + 2 + 1) → HW (n + 2 + 1)
    --> hw : ∀ (Φ Ψ : WF (n + 2 + 1)), AS Φ → AS Ψ → inner ℝ (w Φ) (w Ψ) = IP Φ Ψ
    have := fun b => gram_in fun p => w (CR (φ p) b Ψ)
    --> this : ∀ (b : Bool), Gram fun i j => inner ℝ (w (CR (φ i) b Ψ)) (w (CR (φ j) b Ψ))
    refine ((this true).add (this false)).congr fun p q => ?_
    --> p q : ℕ
    --> ⊢ inner ℝ (w (CR (φ p) true Ψ)) (w (CR (φ q) true Ψ)) + inner ℝ (w (CR (φ p) false Ψ)) (w (CR (φ q) false Ψ)) = 2 * ip (φ p) (φ q) - rd1 φ Ψ p q
    simp only [hw _ _ (hc _ _) (hc _ _), rd1, Fintype.sum_bool, hh, d1]; /-> ⊢ 1 * ip (φ p) (φ q) - IP (AN (φ p) true Ψ) (AN (φ q) true Ψ) + (1 * ip (φ p) (φ q) - IP (AN (φ p) false Ψ) (AN (φ q) false Ψ)) = 2 * ip (φ p) (φ q) - (IP (AN (φ p) true Ψ) (AN (φ q) true Ψ) + IP (AN (φ p) false Ψ) (AN (φ q) false Ψ)) -/ ring
  --> ⊢ Gram fun I J => ip (φ I.1) (φ J.1) * rd1 φ Ψ I.2 J.2 + rd2 φ Ψ I.2 J.1 I.1 J.2 - rd1 φ Ψ I.1 I.2 * rd1 φ Ψ J.1 J.2
  · refine (gram_in fun I : ℕ × ℕ => u I.1 true I.2 true + u I.1 false I.2 false - rd1 φ Ψ I.1 I.2 • v Ψ).congr fun ⟨p, q⟩ ⟨r, s⟩ => ?_
    --> x✝¹ x✝ : ℕ × ℕ;  p q r s : ℕ
    --> ⊢ inner ℝ (u (p, q).1 true (p, q).2 true + u (p, q).1 false (p, q).2 false - rd1 φ Ψ (p, q).1 (p, q).2 • v Ψ) (u (r, s).1 true (r, s).2 true + u (r, s).1 false (r, s).2 false - rd1 φ Ψ (r, s).1 (r, s).2 • v Ψ) = ip (φ (p, q).1) (φ (r, s).1) * rd1 φ Ψ (p, q).2 (r, s).2 + rd2 φ Ψ (p, q).2 (r, s).1 (p, q).1 (r, s).2 - rd1 φ Ψ (p, q).1 (p, q).2 * rd1 φ Ψ (r, s).1 (r, s).2
    simp only [inner_add_left, inner_add_right, inner_sub_left, inner_sub_right, real_inner_smul_left, real_inner_smul_right, hu, hu1, hu2, hu3,
      rd1, rd2, Fintype.sum_bool, d1, d2, sw s p]; ring
  --> ⊢ Gram fun I J => 3 * (ip (φ I.1) (φ J.1) * rd1 φ Ψ I.2 J.2) - 2 * rd2 φ Ψ I.2 J.1 J.2 I.1 - rd2 φ Ψ I.2 J.1 I.1 J.2
  · have := fun b c => gram_in fun I : ℕ × ℕ => u I.1 b I.2 c
    --> this : ∀ (b c : Bool), Gram fun i j => inner ℝ (u i.1 b i.2 c) (u j.1 b j.2 c)
    have := (this true false).add (this false true)
    --> this : Gram fun i j => inner ℝ (u i.1 true i.2 false) (u j.1 true j.2 false) + inner ℝ (u i.1 false i.2 true) (u j.1 false j.2 true)
    refine ((gram_in fun I : ℕ × ℕ => u I.1 true I.2 true - u I.1 false I.2 false).add (this.add this)).congr fun ⟨p, q⟩ ⟨r, s⟩ => ?_
    --> x✝¹ x✝ : ℕ × ℕ;  p q r s : ℕ  ⊢ (long)
    simp only [inner_sub_left, inner_sub_right, hu, rd1, rd2, Fintype.sum_bool, d1, d2, sw s p]; ring
  --> ⊢ Gram fun I J => 4 * (ip (φ I.1) (φ J.1) * ip (φ I.2) (φ J.2)) - 2 * (ip (φ I.1) (φ J.2) * ip (φ I.2) (φ J.1)) - 2 * (ip (φ I.1) (φ J.1) * rd1 φ Ψ I.2 J.2) - 2 * (ip (φ I.2) (φ J.2) * rd1 φ Ψ I.1 J.1) + ip (φ I.1) (φ J.2) * rd1 φ Ψ I.2 J.1 + ip (φ I.2) (φ J.1) * rd1 φ Ψ I.1 J.2 + rd2 φ Ψ I.1 I.2 J.1 J.2
  · obtain ⟨w, hw⟩ := IP_vec (n+2+1+1)
    --> w : WF (n + 2 + 1 + 1) → HW (n + 2 + 1 + 1)
    --> hw : ∀ (Φ Ψ : WF (n + 2 + 1 + 1)), AS Φ → AS Ψ → inner ℝ (w Φ) (w Ψ) = IP Φ Ψ
    have k1 : ∀ r b q c Θ, AS Θ → IP (AN (φ r) b (CR (φ q) c Ψ)) Θ = dl b c * ip (φ r) (φ q) * IP Θ Ψ - IP Θ (CR (φ q) c (AN (φ r) b Ψ)) := fun r b q c Θ hΘ => by
      --> r : ℕ;  b : Bool;  q : ℕ;  c : Bool;  Θ : WF (n + 2);  hΘ : AS Θ
      --> ⊢ IP (AN (φ r) b (CR (φ q) c Ψ)) Θ = dl b c * ip (φ r) (φ q) * IP Θ Ψ - IP Θ (CR (φ q) c (AN (φ r) b Ψ))
      rw [IP_comm, ← IP_CR (hφ _) _ hΘ (hc ..), IP_CC (hφ _) (hφ _) _ _ hΘ h, IP_comm Θ (CR (φ q) c _), IP_CR (hφ _) _ (ha ..) hΘ, IP_comm (AN _ c Θ)]
    have k2 : ∀ p q r s b c, inner ℝ (w (CR (φ p) b (CR (φ q) c Ψ))) (w (CR (φ r) b (CR (φ s) c Ψ))) =
        ip (φ p) (φ r) * (ip (φ q) (φ s) - IP (AN (φ q) c Ψ) (AN (φ s) c Ψ)) - (dl b c * ip (φ q) (φ r) * (dl b c * ip (φ p) (φ s) - IP (AN (φ p) b Ψ) (AN (φ s) c Ψ))
        - (dl b c * ip (φ p) (φ s) * IP (AN (φ q) c Ψ) (AN (φ r) b Ψ) - (ip (φ q) (φ s) * IP (AN (φ p) b Ψ) (AN (φ r) b Ψ) - IP (AN (φ q) c (AN (φ p) b Ψ)) (AN (φ s) c (AN (φ r) b Ψ))))) := fun p q r s b c => by
      --> p q r s : ℕ;  b c : Bool
      --> ⊢ inner ℝ (w (CR (φ p) b (CR (φ q) c Ψ))) (w (CR (φ r) b (CR (φ s) c Ψ))) = ip (φ p) (φ r) * (ip (φ q) (φ s) - IP (AN (φ q) c Ψ) (AN (φ s) c Ψ)) - (dl b c * ip (φ q) (φ r) * (dl b c * ip (φ p) (φ s) - IP (AN (φ p) b Ψ) (AN (φ s) c Ψ)) - (dl b c * ip (φ p) (φ s) * IP (AN (φ q) c Ψ) (AN (φ r) b Ψ) - (ip (φ q) (φ s) * IP (AN (φ p) b Ψ) (AN (φ r) b Ψ) - IP (AN (φ q) c (AN (φ p) b Ψ)) (AN (φ s) c (AN (φ r) b Ψ)))))
      rw [hw _ _ ((hc ..).cr (hφ _) _) ((hc ..).cr (hφ _) _), IP_CC (hφ _) (hφ _) _ _ (hc ..) (hc ..), k1 _ _ _ _ _ ((hc ..).an (hφ _) _),
        k1 _ _ _ _ _ (hca ..), IP_comm _ Ψ, ← IP_CR (hφ _) _ h (hc ..), hh, hh, IP_CR (hφ _) _ (ha ..) h, IP_CC (hφ _) (hφ _) _ _ (ha ..) (ha ..)]
      simp only [d1, one_mul, IP_comm, ip_comm]
    have := fun b c => gram_in fun I : ℕ × ℕ => w (CR (φ I.1) b (CR (φ I.2) c Ψ))
    --> this : ∀ (b c : Bool), Gram fun i j => inner ℝ (w (CR (φ i.1) b (CR (φ i.2) c Ψ))) (w (CR (φ j.1) b (CR (φ j.2) c Ψ)))
    refine (((this true true).add (this true false)).add ((this false true).add (this false false))).congr fun ⟨p, q⟩ ⟨r, s⟩ => ?_
    --> x✝¹ x✝ : ℕ × ℕ;  p q r s : ℕ  ⊢ (long)
    simp only [k2, rd1, rd2, Fintype.sum_bool, d1, d2]; ring
lemma rd1_eq (φ : ℕ → Space → ℝ) (Ψ : WF (n+1)) (p q : ℕ) : rd1 φ Ψ p q = (∑ s, ip (an (φ p) (Ψ s)) (an (φ q) (Ψ s))) / n.factorial := by
  rw [sum_spin, sum_div]; /-> ⊢ rd1 φ Ψ p q = ∑ i, (∑ s, ip (an (φ p) (Ψ (Fin.cons i s))) (an (φ q) (Ψ (Fin.cons i s)))) / ↑n.factorial -/ rfl
lemma rd2_eq (φ : ℕ → Space → ℝ) (Ψ : WF (n+2)) (p q r t : ℕ) :
    rd2 φ Ψ p q r t = (∑ s, ip (an (φ q) (an (φ p) (Ψ s))) (an (φ t) (an (φ r) (Ψ s)))) / n.factorial := by
  rw [sum_spin, sum_div]; refine sum_congr rfl fun b _ => ?_
  --> b : Bool;  x✝ : b ∈ univ
  --> ⊢ ∑ c, IP (AN (φ q) c (AN (φ p) b Ψ)) (AN (φ t) c (AN (φ r) b Ψ)) = (∑ s, ip (an (φ q) (an (φ p) (Ψ (Fin.cons b s)))) (an (φ t) (an (φ r) (Ψ (Fin.cons b s))))) / ↑n.factorial
  rw [sum_spin, sum_div]; /-> ⊢ … = ∑ i, (∑ s, ip (an (φ q) (an (φ p) (Ψ (Fin.cons b (Fin.cons i s))))) (an (φ t) (an (φ r) (Ψ (Fin.cons b (Fin.cons i s)))))) / ↑n.factorial -/ rfl
end
end

end

section
noncomputable section
open MeasureTheory Real
variable {n : ℕ}

lemma pauli_perm {ψ : Cf n → ℝ} (s0 : Fin n → Bool) (h : ∀ i j, i ≠ j → s0 i = s0 j → ∀ x, ψ (x ∘ Equiv.swap i j) = -ψ x) (k : ℕ) :
    ∀ τ : Equiv.Perm (Fin n), τ.support.card < k → s0 ∘ τ = s0 → ∀ z, sg τ * ψ (z ∘ τ) = ψ z := by
  induction k with
  --> ⊢ ∀ (τ : Equiv.Perm (Fin n)), τ.support.card < 0 → s0 ∘ ⇑τ = s0 → ∀ (z : Fin n → Space), sg τ * ψ (z ∘ ⇑τ) = ψ z
  | zero => intro τ h; /-> τ : Equiv.Perm (Fin n);  h : τ.support.card < 0 -/ omega
  | succ k ih =>
    --> ih : ∀ (τ : Equiv.Perm (Fin n)), τ.support.card < k → s0 ∘ ⇑τ = s0 → ∀ (z : Fin n → Space), sg τ * ψ (z ∘ ⇑τ) = ψ z
    --> ⊢ ∀ (τ : Equiv.Perm (Fin n)), τ.support.card < k + 1 → …
    intro τ hk hτ z
    --> τ : Equiv.Perm (Fin n);  hk : τ.support.card < k + 1;  hτ : s0 ∘ ⇑τ = s0;  z : Fin n → Space
    by_cases h1 : τ = 1
    --> h1 : τ = 1
    · subst h1; /-> hk : (Equiv.Perm.support 1).card < k + 1;  hτ : s0 ∘ ⇑1 = s0  ⊢ sg 1 * ψ (z ∘ ⇑1) = ψ z -/ simp [sg]
    --> h1 : ¬τ = 1
    obtain ⟨i, hi⟩ : ∃ i, τ i ≠ i := by
      by_contra! hc; /-> hc : ∀ (i : Fin n), τ i = i  ⊢ False -/ exact h1 (Equiv.ext hc)
    have e : s0 i = s0 (τ i) := (congrFun hτ i).symm
    have h2 := ih (Equiv.swap i (τ i) * τ) (by have := Equiv.Perm.card_support_swap_mul hi; /-> this : (Equiv.swap i (τ i) * τ).support.card < τ.support.card  ⊢ (Equiv.swap i (τ i) * τ).support.card < k -/ omega)
      (by funext j; exact (Equiv.apply_swap_eq_self e _).trans (congrFun hτ j)) (z ∘ Equiv.swap i (τ i))
    --> h2 : sg (Equiv.swap i (τ i) * τ) * ψ ((z ∘ ⇑(Equiv.swap i (τ i))) ∘ ⇑(Equiv.swap i (τ i) * τ)) = ψ (z ∘ ⇑(Equiv.swap i (τ i)))
    have e2 : (z ∘ Equiv.swap i (τ i)) ∘ ⇑(Equiv.swap i (τ i) * τ) = z ∘ τ := by funext j; /-> j : Fin n  ⊢ ((z ∘ ⇑(Equiv.swap i (τ i))) ∘ ⇑(Equiv.swap i (τ i) * τ)) j = (z ∘ ⇑τ) j -/ simp
    rw [e2, sg_mul, sg_swap hi.symm, h _ _ hi.symm e] at h2
    --> h2 : -1 * sg τ * ψ (z ∘ ⇑τ) = -ψ z
    linarith

lemma lift_spin {ψ : Cf n → ℝ} {up : ℕ} (hp : Pauli up ψ) (hn : Nice ψ) :
    ∃ Ψ : WF n, AS Ψ ∧ ∀ q : (Cf n → ℝ) → ℝ, (∀ c F, q (fun z => c * F z) = c * c * q F) →
      ∑ s, q (Ψ s) = ∑ σ : Equiv.Perm (Fin n), q (fun z => ψ (z ∘ σ)) := by
  classical
  let s0 : Fin n → Bool := fun i => decide (i.val < up)
  have h := fun τ => pauli_perm s0 (fun i j hij e => hp i j hij (by simpa [s0] using e)) _ τ (Nat.lt_succ_self _)
  --> h : ∀ (τ : Equiv.Perm (Fin n)), s0 ∘ ⇑τ = s0 → ∀ (z : Fin n → Space), sg τ * ψ (z ∘ ⇑τ) = ψ z
  let T : (Fin n → Bool) → Finset (Equiv.Perm (Fin n)) := fun s => Finset.univ.filter fun σ => s0 ∘ σ.symm = s
  have mT : ∀ s σ, σ ∈ T s ↔ s0 = s ∘ σ := fun s σ => by simp [T, Equiv.comp_symm_eq]
  refine ⟨fun s z => (√(T s).card)⁻¹ * ∑ σ ∈ T s, sg σ * ψ (z ∘ σ), ⟨fun s => ?_, fun τ => ?_⟩, fun q hq => ?_⟩
  --> s : Fin n → Bool  ⊢ Nice fun z => (√↑(T s).card)⁻¹ * ∑ σ ∈ T s, sg σ * ψ (z ∘ ⇑σ)
  · have : ∀ σ : Equiv.Perm (Fin n), Nice fun z : Cf n => sg σ * ψ (z ∘ σ) := fun σ => (hn.mp (perm_mp σ)).cmul _
    apply Nice.cmul; apply Nice.sum; intros; /-> i✝ : Equiv.Perm (Fin n);  a✝ : i✝ ∈ T s  ⊢ Nice fun x => sg i✝ * ψ (x ∘ ⇑i✝) -/ apply this
  --> τ : Equiv.Perm (Fin n)
  --> ⊢ (PM τ fun s z => (√↑(T s).card)⁻¹ * ∑ σ ∈ T s, sg σ * ψ (z ∘ ⇑σ)) = fun s z => (√↑(T s).card)⁻¹ * ∑ σ ∈ T s, sg σ * ψ (z ∘ ⇑σ)
  · funext s z
    --> s : Fin n → Bool;  z : Cf n  ⊢ PM τ (fun s z => …) s z = …
    have m : ∀ σ, σ ∈ T (s ∘ τ) ↔ Equiv.mulLeft τ σ ∈ T s := fun σ => by rw [mT, mT]; /-> σ : Equiv.Perm (Fin n)  ⊢ s0 = (s ∘ ⇑τ) ∘ ⇑σ ↔ s0 = s ∘ ⇑((Equiv.mulLeft τ) σ) -/ rfl
    simp only [PM]
    --> ⊢ sg τ * ((√↑(T (s ∘ ⇑τ)).card)⁻¹ * ∑ σ ∈ T (s ∘ ⇑τ), sg σ * ψ ((z ∘ ⇑τ) ∘ ⇑σ)) = …
    rw [Finset.card_equiv _ m, mul_left_comm, Finset.mul_sum]
    --> ⊢ (√↑(T s).card)⁻¹ * ∑ i ∈ T (s ∘ ⇑τ), sg τ * (sg i * ψ ((z ∘ ⇑τ) ∘ ⇑i)) = …
    congr 1
    --> ⊢ ∑ i ∈ T (s ∘ ⇑τ), sg τ * (sg i * ψ ((z ∘ ⇑τ) ∘ ⇑i)) = ∑ σ ∈ T s, sg σ * ψ (z ∘ ⇑σ)
    refine Finset.sum_equiv _ m fun σ _ => ?_
    --> σ : Equiv.Perm (Fin n);  x✝ : σ ∈ T (s ∘ ⇑τ)
    --> ⊢ sg τ * (sg σ * ψ ((z ∘ ⇑τ) ∘ ⇑σ)) = sg ((Equiv.mulLeft τ) σ) * ψ (z ∘ ⇑((Equiv.mulLeft τ) σ))
    rw [← mul_assoc, ← sg_mul]; /-> ⊢ sg (τ * σ) * ψ ((z ∘ ⇑τ) ∘ ⇑σ) = sg ((Equiv.mulLeft τ) σ) * ψ (z ∘ ⇑((Equiv.mulLeft τ) σ)) -/ rfl
  --> q : (Cf n → ℝ) → ℝ;  hq : ∀ (c : ℝ) (F : Cf n → ℝ), (q fun z => c * F z) = c * c * q F
  --> ⊢ ∑ s, q ((fun s z => (√↑(T s).card)⁻¹ * ∑ σ ∈ T s, sg σ * ψ (z ∘ ⇑σ)) s) = ∑ σ, q fun z => ψ (z ∘ ⇑σ)
  · rw [← Finset.sum_fiberwise Finset.univ (fun σ : Equiv.Perm (Fin n) => s0 ∘ σ.symm)]
    --> ⊢ … = ∑ j, ∑ i with s0 ∘ ⇑(Equiv.symm i) = j, q fun z => ψ (z ∘ ⇑i)
    refine Finset.sum_congr rfl fun s _ => ?_
    --> s : Fin n → Bool;  x✝ : s ∈ Finset.univ
    --> ⊢ … = ∑ i with s0 ∘ ⇑(Equiv.symm i) = s, q fun z => ψ (z ∘ ⇑i)
    change _ = ∑ σ ∈ T s, _
    --> ⊢ q ((fun s z => (√↑(T s).card)⁻¹ * ∑ σ ∈ T s, sg σ * ψ (z ∘ ⇑σ)) s) = ∑ σ ∈ T s, q fun z => ψ (z ∘ ⇑σ)
    rw [hq, ← mul_inv, mul_self_sqrt (by positivity)]
    --> ⊢ ((↑(T s).card)⁻¹ * q fun z => ∑ σ ∈ T s, sg σ * ψ (z ∘ ⇑σ)) = ∑ σ ∈ T s, q fun z => ψ (z ∘ ⇑σ)
    rcases (T s).eq_empty_or_nonempty with e | ⟨ρ, hρ⟩
    --> e : T s = ∅
    · simp [e]
    --> ρ : Equiv.Perm (Fin n);  hρ : ρ ∈ T s
    have c0 : ((T s).card : ℝ) ≠ 0 := by exact_mod_cast Finset.card_ne_zero_of_mem hρ
    have e : ∀ z : Cf n, ∀ σ ∈ T s, sg σ * ψ (z ∘ σ) = sg ρ * ψ (z ∘ ρ) := fun z σ hσ => by
      --> z : Cf n;  σ : Equiv.Perm (Fin n);  hσ : σ ∈ T s  ⊢ sg σ * ψ (z ∘ ⇑σ) = sg ρ * ψ (z ∘ ⇑ρ)
      obtain ⟨τ, rfl⟩ : ∃ τ, σ = ρ * τ := ⟨ρ⁻¹ * σ, by simp⟩
      --> ⊢ sg (ρ * τ) * ψ (z ∘ ⇑(ρ * τ)) = sg ρ * ψ (z ∘ ⇑ρ)
      rw [mT] at hρ hσ
      --> hρ : s0 = s ∘ ⇑ρ;  hσ : s0 = s ∘ ⇑(ρ * τ)
      rw [← h τ (by nth_rw 1 [hρ]; exact hσ.symm) (z ∘ ρ), sg_mul, mul_assoc]; /-> ⊢ sg ρ * (sg τ * ψ (z ∘ ⇑(ρ * τ))) = sg ρ * (sg τ * ψ ((z ∘ ⇑ρ) ∘ ⇑τ)) -/ rfl
    have e2 : ∀ σ ∈ T s, q (fun z => ψ (z ∘ σ)) = q fun z => sg ρ * ψ (z ∘ ρ) := fun σ hσ => by
      --> σ : Equiv.Perm (Fin n);  hσ : σ ∈ T s  ⊢ (q fun z => ψ (z ∘ ⇑σ)) = q fun z => sg ρ * ψ (z ∘ ⇑ρ)
      simp only [← e _ σ hσ]; /-> ⊢ (q fun z => ψ (z ∘ ⇑σ)) = q fun z => sg σ * ψ (z ∘ ⇑σ) -/ rw [hq, sg_sq, one_mul]
    simp only [fun z => Finset.sum_congr rfl (e z), Finset.sum_congr rfl e2, Finset.sum_const, nsmul_eq_mul]
    --> ⊢ ((↑(T s).card)⁻¹ * q fun z => ↑(T s).card * (sg ρ * ψ (z ∘ ⇑ρ))) = ↑(T s).card * q fun z => sg ρ * ψ (z ∘ ⇑ρ)
    rw [hq]; /-> ⊢ (↑(T s).card)⁻¹ * (↑(T s).card * ↑(T s).card * q fun z => sg ρ * ψ (z ∘ ⇑ρ)) = … -/ field_simp

lemma sum_perm1 (F : Fin (n+1) → ℝ) : ∑ σ : Equiv.Perm (Fin (n+1)), F (σ 0) = n.factorial * ∑ i, F i := by
  rw [← Equiv.Perm.decomposeFin.symm.sum_comp, Fintype.sum_prod_type]
  simp [Fintype.card_perm, Finset.mul_sum]

lemma sum_sym (F : Fin n → Fin n → ℝ) (h : ∀ i j, F i j = F j i) : ∑ i, ∑ j, F i j = ∑ i, F i i + 2 * ∑ i, ∑ j ∈ Finset.Iio i, F i j := …  -- left out, as it's proved elsewhere

lemma sum_perm2 (F : Fin (n+2) → Fin (n+2) → ℝ) (h : ∀ i j, F i j = F j i) :
    ∑ σ : Equiv.Perm (Fin (n+2)), F (σ 0) (σ 1) = n.factorial * (2 * ∑ i, ∑ j ∈ Finset.Iio i, F i j) := by
  rw [← Equiv.Perm.decomposeFin.symm.sum_comp, Fintype.sum_prod_type, eq_sub_of_add_eq' (sum_sym F h).symm, ← Finset.sum_sub_distrib, Finset.mul_sum]
  --> ⊢ ∑ x, ∑ y, F ((Equiv.Perm.decomposeFin.symm (x, y)) 0) ((Equiv.Perm.decomposeFin.symm (x, y)) 1) = ∑ i, ↑n.factorial * (∑ j, F i j - F i i)
  refine Finset.sum_congr rfl fun p _ => ?_
  --> p : Fin (n + 1).succ;  x✝ : p ∈ Finset.univ
  --> ⊢ ∑ y, F ((Equiv.Perm.decomposeFin.symm (p, y)) 0) ((Equiv.Perm.decomposeFin.symm (p, y)) 1) = ↑n.factorial * (∑ j, F p j - F p p)
  simp only [Equiv.Perm.decomposeFin_symm_apply_zero, Equiv.Perm.decomposeFin_symm_apply_one]
  --> ⊢ ∑ x, F p ((Equiv.swap 0 p) (x 0).succ) = ↑n.factorial * (∑ j, F p j - F p p)
  rw [sum_perm1 fun j => F p (Equiv.swap 0 p j.succ), ← Equiv.sum_comp (Equiv.swap 0 p) (F p), Fin.sum_univ_succ (n := n+1)]
  --> ⊢ ↑n.factorial * ∑ i, F p ((Equiv.swap 0 p) i.succ) = ↑n.factorial * (F p ((Equiv.swap 0 p) 0) + ∑ i, F p ((Equiv.swap 0 p) i.succ) - F p p)
  simp

lemma cs_nice {X : Type*} [MeasureSpace X] [TopologicalSpace X] [OpensMeasurableSpace X] [IsFiniteMeasureOnCompacts (volume : Measure X)]
    {f : X → ℝ} (hc : Continuous f) (hs : HasCompactSupport f) : Nice f :=
  ⟨⟨hc.measurable, hs.exists_bound_of_continuous hc⟩, hc.integrable_of_hasCompactSupport hs⟩

def DD (i : Fin n) (k : Fin 3) (ψ : Cf n → ℝ) (x : Cf n) : ℝ := fderiv ℝ ψ x (Pi.single i (ek k))
structure CS (ψ : Cf n → ℝ) : Prop where
  c : ContDiff ℝ 1 ψ
  s : HasCompactSupport ψ
lemma kinetic_eq (ψ : Cf n → ℝ) (x : Cf n) : kinetic (fun _ => 1) ψ x = ∑ i, (∑ k, DD i k ψ x ^ 2) / 2 := by
  simp only [kinetic, mul_one, Finset.sum_div, DD, ek]
lemma CS.nice {ψ : Cf n → ℝ} (h : CS ψ) : Nice ψ := cs_nice h.c.continuous h.s
lemma CS.dd {ψ : Cf n → ℝ} (h : CS ψ) (i k) : Nice (DD i k ψ) :=
  cs_nice ((h.c.continuous_fderiv one_ne_zero).clm_apply continuous_const) (h.s.fderiv_apply ℝ _)
lemma CS.k1 {ψ : Cf n → ℝ} (h : CS ψ) (i) : Integrable fun x => (∑ k, DD i k ψ x ^ 2) / 2 :=
  (integrable_finset_sum _ fun k _ => (h.dd i k).sq.i).div_const _
lemma CS.kin {ψ : Cf n → ℝ} (h : CS ψ) : Integrable fun x => kinetic (fun _ => 1) ψ x := by
  simp only [kinetic_eq]; /-> ⊢ Integrable (fun x => ∑ i, (∑ k, DD i k ψ x ^ 2) / 2) volume -/ exact integrable_finset_sum _ fun i _ => h.k1 i

lemma CS.slice {ψ : Cf n → ℝ} (h : CS ψ) (z : Cf n) (i : Fin n) : H1 (fun x => ψ (Function.update z i x)) ∧
    ∀ k x, Dk k (fun x => ψ (Function.update z i x)) x = DD i k ψ (Function.update z i x) := by
  have c : ContDiff ℝ 1 fun x => ψ (Function.update z i x) := h.c.comp (contDiff_update 1 z i)
  have s : HasCompactSupport fun x => ψ (Function.update z i x) := h.s.comp_isClosedEmbedding (isClosedEmbedding_update z i)
  refine ⟨⟨c, cs_nice c.continuous s, fun k => cs_nice ((c.continuous_fderiv one_ne_zero).clm_apply continuous_const) (s.fderiv_apply ℝ _)⟩, fun k x => ?_⟩
  --> k : Fin 3;  x : Space
  have := ((h.c.differentiable one_ne_zero _).hasFDerivAt.comp x (hasFDerivAt_update (𝕜 := ℝ) z (i := i) x)).fderiv
  --> this : fderiv ℝ (ψ ∘ Function.update z i) x = fderiv ℝ ψ (Function.update z i x) ∘SL ContinuousLinearMap.pi (Pi.single i (ContinuousLinearMap.id ℝ Space))
  simp only [Function.comp_def] at this
  --> this : fderiv ℝ (fun x => ψ (Function.update z i x)) x = …
  simp only [Dk, DD, this, ContinuousLinearMap.comp_apply]
  --> ⊢ (fderiv ℝ ψ (Function.update z i x)) ((ContinuousLinearMap.pi (Pi.single i (ContinuousLinearMap.id ℝ Space))) (ek k)) = (fderiv ℝ ψ (Function.update z i x)) (Pi.single i (ek k))
  congr 1; funext j
  --> j : Fin n
  --> ⊢ (ContinuousLinearMap.pi (Pi.single i (ContinuousLinearMap.id ℝ Space))) (ek k) j = Pi.single i (ek k) j
  by_cases e : j = i
  --> e : j = i
  · subst e; /-> c : ContDiff ℝ 1 fun x => ψ (Function.update z j x);  s : HasCompactSupport fun x => ψ (Function.update z j x);  this : fderiv ℝ (fun x => ψ (Function.update z j x)) x = fderiv ℝ ψ (Function.update z j x) ∘SL ContinuousLinearMap.pi (Pi.single j (ContinuousLinearMap.id ℝ Space))  ⊢ (ContinuousLinearMap.pi (Pi.single j (ContinuousLinearMap.id ℝ Space))) (ek k) j = Pi.single j (ek k) j -/ simp
  --> e : ¬j = i
  · simp [e]

def OB (φ : ℕ → Space → ℝ) (M : ℕ) (A : ℕ → ℕ → ℝ) (U : Space → ℝ) (κ : ℝ) : Prop :=
  ∀ f, H1 f → QF (Finset.range M) A (fun p => ip (φ p) f) ≤ KK f f / 2 - PP U f f + κ * ip f f

lemma one_slice {ψ : Cf (n+1) → ℝ} (h : CS ψ) {φ : ℕ → Space → ℝ} (hφ : ∀ p, Nice (φ p)) {M A U κ} (hU : Pot U)
    (hI : ∀ i, Integrable fun x => U (x i) * ψ x ^ 2) (ob : OB φ M A U κ) (σ : Equiv.Perm (Fin (n+1))) :
    TR (Finset.range M) A (fun p q => ip (an (φ p) fun z => ψ (z ∘ σ)) (an (φ q) fun z => ψ (z ∘ σ))) ≤
      ∫ x, ((∑ k, DD (σ⁻¹ 0) k ψ x ^ 2) / 2 - U (x (σ⁻¹ 0)) * ψ x ^ 2 + κ * ψ x ^ 2) := by
  refine slice_le _ A (fun p => an_nice (hφ p) (h.nice.mp (perm_mp σ))) ((perm_mp σ).comp (cons_mp n))
    (((h.k1 _).sub (hI _)).add (h.nice.sq.i.const_mul κ)) (.of_forall fun y => ?_)
  --> y : Cf n
  --> ⊢ (QF (Finset.range M) A fun i => an (φ i) (fun x => ψ (x ∘ ⇑σ)) y) ≤ ∫ (x : Space), (∑ k, DD (σ⁻¹ 0) k ψ (((fun z => z ∘ ⇑σ) ∘ fun p => Fin.cons p.1 p.2) (x, y)) ^ 2) / 2 - U (((fun z => z ∘ ⇑σ) ∘ fun p => Fin.cons p.1 p.2) (x, y) (σ⁻¹ 0)) * ψ (((fun z => z ∘ ⇑σ) ∘ fun p => Fin.cons p.1 p.2) (x, y)) ^ 2 + κ * ψ (((fun z => z ∘ ⇑σ) ∘ fun p => Fin.cons p.1 p.2) (x, y)) ^ 2
  obtain ⟨z, e⟩ : ∃ z : Cf (n+1), ∀ x, (Fin.cons x y : Cf (n+1)) ∘ σ = Function.update z (σ⁻¹ 0) x :=
    ⟨(Fin.cons 0 y : Cf (n+1)) ∘ σ, fun x => by
      --> x : Space  ⊢ Fin.cons x y ∘ ⇑σ = Function.update (Fin.cons 0 y ∘ ⇑σ) (σ⁻¹ 0) x
      rw [Equiv.Perm.inv_def, ← Function.update_comp_equiv, Fin.update_cons_zero]⟩
  obtain ⟨h1, h2⟩ := h.slice z (σ⁻¹ 0)
  --> h1 : H1 fun x => ψ (Function.update z (σ⁻¹ 0) x)
  --> h2 : ∀ (k : Fin 3) (x : Space), Dk k (fun x => ψ (Function.update z (σ⁻¹ 0) x)) x = DD (σ⁻¹ 0) k ψ (Function.update z (σ⁻¹ 0) x)
  simp only [an, Function.comp_apply (f := fun z : Cf (n+1) => z ∘ σ), e, Function.update_self, ← h2]
  --> ⊢ (QF (Finset.range M) A fun i => ip (φ i) fun x => ψ (Function.update z (σ⁻¹ 0) x)) ≤ ∫ (x : Space), (∑ x_1, Dk x_1 (fun x => ψ (Function.update z (σ⁻¹ 0) x)) x ^ 2) / 2 - U x * ψ (Function.update z (σ⁻¹ 0) x) ^ 2 + κ * ψ (Function.update z (σ⁻¹ 0) x) ^ 2
  refine (ob _ h1).trans_eq ?_
  --> ⊢ (((KK … fun x => ψ (Function.update z (σ⁻¹ 0) x)) / 2 - PP U (fun x => ψ (Function.update z (σ⁻¹ 0) x)) fun x => ψ (Function.update z (σ⁻¹ 0) x)) + κ * ip (fun x => ψ (Function.update z (σ⁻¹ 0) x)) fun x => ψ (Function.update z (σ⁻¹ 0) x)) = ∫ (x : Space), (∑ x_1, Dk x_1 (fun x => ψ (Function.update z (σ⁻¹ 0) x)) x ^ 2) / 2 - … + …
  have i2 := hU _ _ h1 h1
  --> i2 : Integrable (fun x => U x * (ψ (Function.update z (σ⁻¹ 0) x) * ψ (Function.update z (σ⁻¹ 0) x))) volume
  simp only [← sq] at i2
  --> i2 : Integrable (fun x => U x * ψ (Function.update z (σ⁻¹ 0) x) ^ 2) volume
  rw [integral_add ((h1.gs.i.div_const 2).sub' i2) (h1.n.sq.i.const_mul κ), integral_sub (h1.gs.i.div_const 2) i2, integral_div, integral_const_mul, KK_gs h1]
  --> ⊢ (((∫ (x : Space), ∑ k, Dk k … x ^ 2) / 2 - …) + …) = ((∫ (a : Space), ∑ k, Dk k … a ^ 2) / 2 - ∫ (a : Space), U a * ψ (Function.update z (σ⁻¹ 0) a) ^ 2) + κ * ∫ (a : Space), ψ (Function.update z (σ⁻¹ 0) a) ^ 2
  simp only [PP, ip, sq]

lemma bessel {X ι : Type*} [MeasureSpace X] (s : Finset ι) {Φ : ι → X → ℝ} (hΦ : ∀ i, Nice (Φ i)) {R : X → ℝ} (hR : Bd R)
    (hV : Bd fun x => 1 / R x) (hp : ∀ x, 0 < R x) {F : X → ℝ} (hF : Nice F) (y : ι → ℝ) :
    2 * ∑ i ∈ s, y i * ip (Φ i) F - QF s (fun i j => ∫ x, R x * (Φ i x * Φ j x)) y ≤ ∫ x, 1 / R x * F x ^ 2 := by
  have i1 : ∀ i ∈ s, Integrable fun x => y i * (Φ i x * F x) := fun i _ => ((hΦ i).mul hF).i.const_mul _
  have i2 : ∀ i, ∀ j ∈ s, Integrable fun x => y i * (R x * (Φ i x * Φ j x)) * y j := fun i j _ => ((hR.muln ((hΦ i).mul (hΦ j))).i.const_mul _).mul_const _
  have i3 := fun i (_ : i ∈ s) => integrable_finset_sum s (i2 i)
  --> i3 : ∀ i ∈ s, Integrable (fun a => ∑ i_1 ∈ s, y i * (R a * (Φ i a * Φ i_1 a)) * y i_1) volume
  simp only [QF, ip, ← integral_const_mul, ← integral_mul_const, ← integral_finset_sum s i1, ← integral_finset_sum s (i2 _), ← integral_finset_sum s i3]
  --> ⊢ (∫ (a : X), 2 * ∑ i ∈ s, y i * (Φ i a * F a)) - ∫ (a : X), ∑ i ∈ s, ∑ i_1 ∈ s, y i * (R a * (Φ i a * Φ i_1 a)) * y i_1 ≤ ∫ (x : X), 1 / R x * F x ^ 2
  have i4 := (integrable_finset_sum s i1).const_mul 2
  --> i4 : Integrable (fun x => 2 * ∑ i ∈ s, y i * (Φ i x * F x)) volume
  rw [← integral_sub i4 (integrable_finset_sum s i3)]
  --> ⊢ ∫ (a : X), 2 * ∑ i ∈ s, y i * (Φ i a * F a) - … ≤ ∫ (x : X), 1 / R x * F x ^ 2
  refine integral_mono (i4.sub (integrable_finset_sum s i3)) (hV.muln hF.sq).i fun x => ?_
  --> x : X
  --> ⊢ 2 * ∑ i ∈ s, y i * (Φ i x * F x) - ∑ i ∈ s, ∑ i_1 ∈ s, y i * (R x * (Φ i x * Φ i_1 x)) * y i_1 ≤ 1 / R x * F x ^ 2
  have e1 : ∑ i ∈ s, y i * (Φ i x * F x) = (∑ i ∈ s, y i * Φ i x) * F x := by simp only [Finset.sum_mul, mul_assoc]
  have e2 : ∑ i ∈ s, ∑ j ∈ s, y i * (R x * (Φ i x * Φ j x)) * y j = R x * (∑ i ∈ s, y i * Φ i x) ^ 2 := by
    rw [sq, Finset.sum_mul_sum]; simp only [Finset.mul_sum]; congr! 2; /-> x✝¹ : ι;  a✝¹ : x✝¹ ∈ s;  x✝ : ι;  a✝ : x✝ ∈ s  ⊢ y x✝¹ * (R x * (Φ x✝¹ x * Φ x✝ x)) * y x✝ = R x * (y x✝¹ * Φ x✝¹ x * (y x✝ * Φ x✝ x)) -/ ring
  simp only [e1, e2]
  --> ⊢ 2 * ((∑ i ∈ s, y i * Φ i x) * F x) - R x * (∑ i ∈ s, y i * Φ i x) ^ 2 ≤ 1 / R x * F x ^ 2
  rw [one_div, le_inv_mul_iff₀ (hp x)]
  --> ⊢ R x * (2 * ((∑ i ∈ s, y i * Φ i x) * F x) - R x * (∑ i ∈ s, y i * Φ i x) ^ 2) ≤ F x ^ 2
  nlinarith [sq_nonneg (F x - R x * ∑ i ∈ s, y i * Φ i x)]

lemma bessel1 {X ι : Type*} [MeasureSpace X] (s : Finset ι) {Φ : ι → X → ℝ} (hΦ : ∀ i, Nice (Φ i)) {F : X → ℝ} (hF : Nice F) (y : ι → ℝ) :
    2 * ∑ i ∈ s, y i * ip (Φ i) F - QF s (fun i j => ip (Φ i) (Φ j)) y ≤ ip F F := by
  simpa [ip, sq] using bessel s hΦ (Bd.const 1) (Bd.const _) (fun _ => one_pos) hF y

lemma TR_sum {ι κ : Type*} (s : Finset ι) (t : Finset κ) (A : ι → ι → ℝ) (K : κ → ι → ι → ℝ) (c : ℝ) :
    TR s A (fun i j => (∑ k ∈ t, K k i j) / c) = (∑ k ∈ t, TR s A (K k)) / c := by
  simp only [TR, Finset.sum_div, Finset.mul_sum, mul_div_assoc]
  --> ⊢ ∑ x ∈ s, ∑ x_1 ∈ s, ∑ i ∈ t, A x x_1 * (K i x x_1 / c) = ∑ x ∈ t, ∑ x_1 ∈ s, ∑ x_2 ∈ s, A x_1 x_2 * (K x x_1 x_2 / c)
  rw [Finset.sum_comm (s := t)]; /-> ⊢ … = ∑ y ∈ s, ∑ x ∈ t, ∑ x_1 ∈ s, A y x_1 * (K x y x_1 / c) -/ exact Finset.sum_congr rfl fun _ _ => Finset.sum_comm
lemma QF_TR {ι : Type*} (s : Finset ι) (K : ι → ι → ℝ) (x : ι → ℝ) : QF s K x = TR s (fun i j => x i * x j) K := by
  unfold QF TR; congr! 2; /-> x✝¹ : ι;  a✝¹ : x✝¹ ∈ s;  x✝ : ι;  a✝ : x✝ ∈ s  ⊢ x x✝¹ * K x✝¹ x✝ * x x✝ = (fun i j => x i * x j) x✝¹ x✝ * K x✝¹ x✝ -/ ring
lemma QF_ip {X ι : Type*} [MeasureSpace X] (s : Finset ι) {Φ : ι → X → ℝ} (hΦ : ∀ i, Nice (Φ i)) (y : ι → ℝ) :
    QF s (fun i j => ip (Φ i) (Φ j)) y = ip (fun x => ∑ i ∈ s, y i * Φ i x) (fun x => ∑ i ∈ s, y i * Φ i x) := by
  have i2 : ∀ i, ∀ j ∈ s, Integrable fun x => y i * (Φ i x * Φ j x) * y j := fun i j _ => (((hΦ i).mul (hΦ j)).i.const_mul _).mul_const _
  have i3 := fun i (_ : i ∈ s) => integrable_finset_sum s (i2 i)
  --> i3 : ∀ i ∈ s, Integrable (fun a => ∑ i_1 ∈ s, y i * (Φ i a * Φ i_1 a) * y i_1) volume
  simp only [QF, ip, ← integral_const_mul, ← integral_mul_const, ← integral_finset_sum s (i2 _), ← integral_finset_sum s i3, Finset.sum_mul_sum]
  --> ⊢ ∫ (a : X), ∑ i ∈ s, ∑ i_1 ∈ s, y i * (Φ i a * Φ i_1 a) * y i_1 = ∫ (x : X), ∑ i ∈ s, ∑ j ∈ s, y i * Φ i x * (y j * Φ j x)
  congr! 4; /-> x✝² : X;  x✝¹ : ι;  a✝¹ : x✝¹ ∈ s;  x✝ : ι;  a✝ : x✝ ∈ s  ⊢ y x✝¹ * (Φ x✝¹ x✝² * Φ x✝ x✝²) * y x✝ = y x✝¹ * Φ x✝¹ x✝² * (y x✝ * Φ x✝ x✝²) -/ ring

lemma num_gram {φ : ℕ → Space → ℝ} (hφ : ∀ p, Nice (φ p)) {M : ℕ}
    (hS : ∀ y, QF (Finset.range M) (fun p q => ip (φ p) (φ q)) y ≤ ∑ p ∈ Finset.range M, y p * y p) {F : ℕ → Cf (n+1) → ℝ} (hF : ∀ p, Nice (F p)) :
    Gram fun p r => ip (F p) (F r) - ∑ q ∈ Finset.range M, ip (an (φ q) (F p)) (an (φ q) (F r)) := by
  intro s x
  --> s : Finset ℕ;  x : ℕ → ℝ
  --> ⊢ 0 ≤ QF s (fun p r => ip (F p) (F r) - ∑ q ∈ Finset.range M, ip (an (φ q) (F p)) (an (φ q) (F r))) x
  have hG : Nice fun z => ∑ i ∈ s, x i * F i z := by apply Nice.sum; intros; /-> a✝ : i✝ ∈ s  ⊢ Nice fun x_1 => x i✝ * F i✝ x_1 -/ exact (hF _).cmul _
  have := slice_le (Finset.range M) (fun p q => if p = q then 1 else 0) (fun q => an_nice (hφ q) hG) (cons_mp n) (hG.mul hG).i (by
    --> ⊢ ∀ᵐ (y : Cf n), (QF (Finset.range M) (fun p q => if p = q then 1 else 0) fun i => an (φ i) (fun z => ∑ i ∈ s, x i * F i z) y) ≤ ∫ (x_1 : Space), (∑ i ∈ s, x i * F i (Fin.cons (x_1, y).1 (x_1, y).2)) * ∑ i ∈ s, x i * F i (Fin.cons (x_1, y).1 (x_1, y).2)
    filter_upwards [(hG.mp (cons_mp n)).slice] with y hy
    --> y : Cf n;  hy : Nice fun x_1 => ∑ i ∈ s, x i * F i (Fin.cons x_1 y)
    --> ⊢ … ≤ ∫ (x_1 : Space), (∑ i ∈ s, x i * F i (Fin.cons x_1 y)) * ∑ i ∈ s, x i * F i (Fin.cons x_1 y)
    have h1 := bessel1 (Finset.range M) hφ hy fun q => an (φ q) (fun z => ∑ i ∈ s, x i * F i z) y
    --> h1 : ((2 * ∑ i ∈ Finset.range M, an (φ i) (fun z => ∑ i ∈ s, x i * F i z) y * ip (φ i) fun x_1 => ∑ i ∈ s, x i * F i (Fin.cons x_1 y)) - QF (Finset.range M) (fun i j => ip (φ i) (φ j)) fun q => an (φ q) (fun z => ∑ i ∈ s, x i * F i z) y) ≤ ip (fun x_1 => ∑ i ∈ s, x i * F i (Fin.cons x_1 y)) fun x_1 => ∑ i ∈ s, x i * F i (Fin.cons x_1 y)
    have h2 := hS fun q => an (φ q) (fun z => ∑ i ∈ s, x i * F i z) y
    --> h2 : (QF (Finset.range M) (fun p q => ip (φ p) (φ q)) fun q => an (φ q) (fun z => ∑ i ∈ s, x i * F i z) y) ≤ ∑ p ∈ Finset.range M, an (φ p) (fun z => ∑ i ∈ s, x i * F i z) y * an (φ p) (fun z => ∑ i ∈ s, x i * F i z) y
    refine le_trans ?_ h1
    --> ⊢ … ≤ (2 * ∑ i ∈ Finset.range M, an (φ i) (fun z => ∑ i ∈ s, x i * F i z) y * ip (φ i) fun x_1 => ∑ i ∈ s, x i * F i (Fin.cons x_1 y)) - QF (Finset.range M) (fun i j => ip (φ i) (φ j)) fun q => an (φ q) (fun z => ∑ i ∈ s, x i * F i z) y
    conv_lhs => simp +contextual [QF, -Finset.mem_range]
    --> ⊢ ∑ x_1 ∈ Finset.range M, an (φ x_1) (fun z => ∑ i ∈ s, x i * F i z) y * an (φ x_1) (fun z => ∑ i ∈ s, x i * F i z) y ≤ …
    simp only [an] at h2 ⊢; linarith)
  --> this : (TR (Finset.range M) (fun p q => if p = q then 1 else 0) fun i j => ip (an (φ i) fun z => ∑ i ∈ s, x i * F i z) (an (φ j) fun z => ∑ i ∈ s, x i * F i z)) ≤ ∫ (z : Fin (n + 1) → Space), (∑ i ∈ s, x i * F i z) * ∑ i ∈ s, x i * F i z
  have e : ∀ q, an (φ q) (fun z => ∑ i ∈ s, x i * F i z) = fun y => ∑ i ∈ s, x i * an (φ q) (F i) y := fun q => by
    --> q : ℕ  ⊢ (an (φ q) fun z => ∑ i ∈ s, x i * F i z) = fun y => ∑ i ∈ s, x i * an (φ q) (F i) y
    funext y
    --> y : Cf n  ⊢ an (φ q) (fun z => ∑ i ∈ s, x i * F i z) y = ∑ i ∈ s, x i * an (φ q) (F i) y
    simp only [an, ip, Finset.mul_sum, mul_left_comm (φ q _), ← integral_const_mul]
    --> ⊢ ∫ (x_1 : Space), ∑ x_2 ∈ s, x x_2 * (φ q x_1 * F x_2 (Fin.cons x_1 y)) = ∑ i ∈ s, ∫ (a : Space), x i * (φ q a * F i (Fin.cons a y))
    refine integral_finset_sum _ fun i _ => ((hφ q).mulb ⟨?_, (hF i).b.b.imp fun C h _ => h _⟩).i.const_mul _
    --> i : ℕ;  x✝ : i ∈ s  ⊢ Measurable fun x => F i (Fin.cons x y)
    exact (hF i).b.m.comp ((cons_mp n).measurable.comp (measurable_prodMk_right (y := y)))
  conv_lhs at this => simp +contextual [TR, -Finset.mem_range]
  --> this : ∑ x_1 ∈ Finset.range M, ip (an (φ x_1) fun z => ∑ i ∈ s, x i * F i z) (an (φ x_1) fun z => ∑ i ∈ s, x i * F i z) ≤ …
  simp only [e, ← QF_ip s (fun i => an_nice (hφ _) (hF i))] at this
  --> this : ∑ x_1 ∈ Finset.range M, QF s (fun i j => ip (an (φ x_1) (F i)) (an (φ x_1) (F j))) x ≤ …
  have := this.trans_eq (QF_ip s hF x).symm
  --> this : … ≤ QF s (fun i j => ip (F i) (F j)) x
  have e := TR_sum s (Finset.range M) (fun i j => x i * x j) (fun q p r => ip (an (φ q) (F p)) (an (φ q) (F r))) 1
  --> e : (TR s (fun i j => x i * x j) fun i j => (∑ k ∈ Finset.range M, ip (an (φ k) (F i)) (an (φ k) (F j))) / 1) = (∑ k ∈ Finset.range M, TR s (fun i j => x i * x j) fun p r => ip (an (φ k) (F p)) (an (φ k) (F r))) / 1
  simp only [QF_TR, div_one, TR, mul_sub, Finset.sum_sub_distrib] at this e ⊢
  --> this : ∑ x_1 ∈ Finset.range M, ∑ x_2 ∈ s, ∑ x_3 ∈ s, x x_2 * x x_3 * ip (an (φ x_1) (F x_2)) (an (φ x_1) (F x_3)) ≤ ∑ x_1 ∈ s, ∑ x_2 ∈ s, x x_1 * x x_2 * ip (F x_1) (F x_2)
  --> e : ∑ x_1 ∈ s, ∑ x_2 ∈ s, x x_1 * x x_2 * ∑ k ∈ Finset.range M, ip (an (φ k) (F x_1)) (an (φ k) (F x_2)) = ∑ k ∈ Finset.range M, ∑ x_1 ∈ s, ∑ x_2 ∈ s, x x_1 * x x_2 * ip (an (φ k) (F x_1)) (an (φ k) (F x_2))
  --> ⊢ 0 ≤ ∑ x_1 ∈ s, ∑ x_2 ∈ s, x x_1 * x x_2 * ip (F x_1) (F x_2) - ∑ x_1 ∈ s, ∑ x_2 ∈ s, x x_1 * x x_2 * ∑ q ∈ Finset.range M, ip (an (φ q) (F x_1)) (an (φ q) (F x_2))
  linarith

def SOS (ν : ℝ) (M : ℕ) (S A : ℕ → ℕ → ℝ) (Y : ℕ × ℕ → ℕ × ℕ → ℝ) (e : ℝ) : Prop := ∀ g Γ, RDM S g Γ →
  Gram (fun p r => ν * g p r - ∑ q ∈ Finset.range M, Γ p q r q) →
  e ≤ TR (Finset.range M) A g + TR (Finset.range M ×ˢ Finset.range M) Y (fun I J => Γ I.1 I.2 J.1 J.2) / 2
def INV {ι : Type*} (s : Finset ι) (R Y : ι → ι → ℝ) : Prop := ∀ c, ∃ y : ι → ℝ, QF s Y c ≤ 2 * ∑ i ∈ s, y i * c i - QF s R y
def RM (R : Space × Space → ℝ) (φ : ℕ → Space → ℝ) (I J : ℕ × ℕ) : ℝ := ∫ z, R z * (φ I.1 z.1 * φ I.2 z.2 * (φ J.1 z.1 * φ J.2 z.2))

theorem many_body {ψ : Cf (n+2) → ℝ} (h : CS ψ) {up : ℕ} (hp : Pauli up ψ) (h1 : ∫ x, ψ x ^ 2 = 1)
    {φ : ℕ → Space → ℝ} (hφ : ∀ p, Nice (φ p)) {M A U κ} (hU : Pot U) (hI : ∀ i, Integrable fun x => U (x i) * ψ x ^ 2) (ob : OB φ M A U κ)
    (hS : ∀ y, QF (Finset.range M) (fun p q => ip (φ p) (φ q)) y ≤ ∑ p ∈ Finset.range M, y p * y p)
    {R : Space × Space → ℝ} (hR : Bd R) (Rs : ∀ x y, R (x, y) = R (y, x)) {δ : ℝ} (hδ : 0 < δ) (Rp : ∀ z, δ ≤ R z)
    {Y e} (hY : INV (Finset.range M ×ˢ Finset.range M) (RM R φ) Y) (so : SOS (n+1) M (fun p q => ip (φ p) (φ q)) A Y e)
    {W : Cf (n+2) → ℝ} (hW : Integrable fun x => W x * ψ x ^ 2) {c : ℝ}
    (pt : ∀ᵐ x : Cf (n+2), ∑ i, (κ - U (x i) + ∑ j ∈ Finset.Iio i, 1 / R (x i, x j)) + c ≤ W x) :
    e + c ≤ ∫ x, (kinetic (fun _ => 1) ψ x + W x * ψ x ^ 2) := by
  obtain ⟨Ψ, hA, hq⟩ := lift_spin hp h.nice
  --> Ψ : WF (n + 2);  hA : AS Ψ
  --> hq : ∀ (q : (Cf (n + 2) → ℝ) → ℝ), (∀ (c : ℝ) (F : Cf (n + 2) → ℝ), (q fun z => c * F z) = c * c * q F) → ∑ s, q (Ψ s) = ∑ σ, q fun z => ψ (z ∘ ⇑σ)
  have R0 := fun z => hδ.trans_le (Rp z)
  --> R0 : ∀ (z : Space × Space), 0 < R z
  have hV : Bd fun z => 1 / R z := ⟨hR.m.const_div _, 1 / δ, fun z => by
    --> z : Space × Space  ⊢ |1 / R z| ≤ 1 / δ
    rw [abs_of_pos (one_div_pos.2 (R0 z))]; /-> ⊢ 1 / R z ≤ 1 / δ -/ exact one_div_le_one_div_of_le hδ (Rp z)⟩
  have n1 : IP Ψ Ψ = 1 := by
    rw [IP, hq (fun F => ip F F) fun c F => ip_cc _ _ _ _]
    --> ⊢ (∑ σ, ip (fun z => ψ (z ∘ ⇑σ)) fun z => ψ (z ∘ ⇑σ)) / ↑(n + 2).factorial = 1
    simp only [ip, ← sq, fun σ => perm_int σ fun z => ψ z ^ 2, h1]
    --> ⊢ (∑ σ, 1) / ↑(n + 2).factorial = 1
    simp [Fintype.card_perm, Nat.factorial_ne_zero]
  have s0 := so _ _ (rdm_ok hφ hA n1) (by
    --> ⊢ Gram fun p r => (↑n + 1) * rd1 φ Ψ p r - ∑ q ∈ Finset.range M, rd2 φ Ψ p q r q
    refine Gram.congr (K := fun p r => (∑ s, (ip (an (φ p) (Ψ s)) (an (φ r) (Ψ s)) -
      ∑ q ∈ Finset.range M, ip (an (φ q) (an (φ p) (Ψ s))) (an (φ q) (an (φ r) (Ψ s))))) / n.factorial) (fun s x => ?_) fun p r => ?_
    --> s : Finset ℕ;  x : ℕ → ℝ
    --> ⊢ 0 ≤ QF s (fun p r => (∑ s, (ip (an (φ p) (Ψ s)) (an (φ r) (Ψ s)) - ∑ q ∈ Finset.range M, ip (an (φ q) (an (φ p) (Ψ s))) (an (φ q) (an (φ r) (Ψ s))))) / ↑n.factorial) x
    · rw [QF_TR, TR_sum]; simp only [← QF_TR]
      --> ⊢ 0 ≤ (∑ x_1, QF s (fun p r => ip (an (φ p) (Ψ x_1)) (an (φ r) (Ψ x_1)) - ∑ q ∈ Finset.range M, ip (an (φ q) (an (φ p) (Ψ x_1))) (an (φ q) (an (φ r) (Ψ x_1)))) x) / ↑n.factorial
      exact div_nonneg (Finset.sum_nonneg fun t _ => num_gram hφ hS (fun p => an_nice (hφ p) (hA.w t)) s x) (by positivity)
    --> p r : ℕ
    --> ⊢ (∑ s, (ip (an (φ p) (Ψ s)) (an (φ r) (Ψ s)) - ∑ q ∈ Finset.range M, ip (an (φ q) (an (φ p) (Ψ s))) (an (φ q) (an (φ r) (Ψ s))))) / ↑n.factorial = …
    · simp only [rd1_eq, rd2_eq, Finset.sum_sub_distrib, ← Finset.sum_div, Nat.factorial_succ]
      --> ⊢ (∑ x, ip (an (φ p) (Ψ x)) (an (φ r) (Ψ x)) - ∑ x, ∑ q ∈ Finset.range M, ip (an (φ q) (an (φ p) (Ψ x))) (an (φ q) (an (φ r) (Ψ x)))) / ↑n.factorial = (↑n + 1) * ((∑ s, …) / ↑((n + 1) * n.factorial)) - (∑ i ∈ Finset.range M, ∑ s, ip (an (φ i) (an (φ p) (Ψ s))) (an (φ i) (an (φ r) (Ψ s)))) / ↑n.factorial
      rw [Finset.sum_comm]; push_cast; /-> ⊢ (… - ∑ y ∈ Finset.range M, ∑ x, ip (an (φ y) (an (φ p) (Ψ x))) (an (φ y) (an (φ r) (Ψ x)))) / ↑n.factorial = (↑n + 1) * (… / ((↑n + 1) * ↑n.factorial)) - … -/ field_simp)
  --> s0 : e ≤ TR (Finset.range M) A (rd1 φ Ψ) + (TR (Finset.range M ×ˢ Finset.range M) Y fun I J => rd2 φ Ψ I.1 I.2 J.1 J.2) / 2
  have iw := fun i => ((h.k1 i).sub' (hI i)).fun_add (h.nice.sq.i.const_mul κ)
  --> iw : ∀ (i : Fin (n + 2)), Integrable (fun i_1 => (∑ k, DD i k ψ i_1 ^ 2) / 2 - U (i_1 i) * ψ i_1 ^ 2 + κ * ψ i_1 ^ 2) volume
  have iv : ∀ i j, Integrable fun x : Cf (n+2) => 1 / R (x i, x j) * ψ x ^ 2 := fun i j =>
    (Bd.muln (f := fun x : Cf (n+2) => 1 / R (x i, x j)) ⟨hV.m.comp (f := fun x : Cf (n+2) => (x i, x j)) (by fun_prop), hV.b.imp fun C h _ => h _⟩ h.nice.sq).i
  have s1 : TR (Finset.range M) A (rd1 φ Ψ) ≤ ∑ i, ∫ x, ((∑ k, DD i k ψ x ^ 2) / 2 - U (x i) * ψ x ^ 2 + κ * ψ x ^ 2) := by
    have e : rd1 φ Ψ = _ := funext₂ fun p q => (rd1_eq φ Ψ p q).trans (congrArg (· / _)
      (hq (fun F => ip (an (φ p) F) (an (φ q) F)) fun c F => by simp only [an_c, ip_cc]))
    --> so : SOS (↑n + 1) M (fun p q => ip (φ p) (φ q)) A Y e✝
    --> s0 : e✝ ≤ TR (Finset.range M) A (rd1 φ Ψ) + (TR (Finset.range M ×ˢ Finset.range M) Y fun I J => rd2 φ Ψ I.1 I.2 J.1 J.2) / 2
    --> e : rd1 φ Ψ = fun p q => (∑ σ, ip (an (φ p) fun z => ψ (z ∘ ⇑σ)) (an (φ q) fun z => ψ (z ∘ ⇑σ))) / ↑(n + 1).factorial
    rw [e, TR_sum, div_le_iff₀' (by positivity), ← sum_perm1]
    --> ⊢ (∑ k, TR (Finset.range M) A fun p q => ip (an (φ p) fun z => ψ (z ∘ ⇑k)) (an (φ q) fun z => ψ (z ∘ ⇑k))) ≤ ∑ σ, ∫ (x : Cf (n + 2)), (∑ k, DD (σ 0) k ψ x ^ 2) / 2 - U (x (σ 0)) * ψ x ^ 2 + κ * ψ x ^ 2
    exact (Finset.sum_le_sum fun σ _ => one_slice h hφ hU hI ob σ).trans_eq (Fintype.sum_equiv (Equiv.inv _) _ _ fun _ => rfl)
  have s2 : TR (Finset.range M ×ˢ Finset.range M) Y (fun I J => rd2 φ Ψ I.1 I.2 J.1 J.2) ≤
      2 * ∑ i, ∑ j ∈ Finset.Iio i, ∫ x, 1 / R (x i, x j) * ψ x ^ 2 := by
    have e := fun p q r t => hq (fun F => ip (an (φ q) (an (φ p) F)) (an (φ t) (an (φ r) F))) fun c F => by simp only [an_c, ip_cc]
    --> so : SOS (↑n + 1) M (fun p q => ip (φ p) (φ q)) A Y e✝
    --> s0 : e✝ ≤ TR (Finset.range M) A (rd1 φ Ψ) + (TR (Finset.range M ×ˢ Finset.range M) Y fun I J => rd2 φ Ψ I.1 I.2 J.1 J.2) / 2
    --> e : ∀ (p q r t : ℕ), ∑ s, ip (an (φ q) (an (φ p) (Ψ s))) (an (φ t) (an (φ r) (Ψ s))) = ∑ σ, ip (an (φ q) (an (φ p) fun z => ψ (z ∘ ⇑σ))) (an (φ t) (an (φ r) fun z => ψ (z ∘ ⇑σ)))
    simp only [rd2_eq, e]
    --> ⊢ (TR (Finset.range M ×ˢ Finset.range M) Y fun I J => (∑ σ, ip (an (φ I.2) (an (φ I.1) fun z => ψ (z ∘ ⇑σ))) (an (φ J.2) (an (φ J.1) fun z => ψ (z ∘ ⇑σ)))) / ↑n.factorial) ≤ …
    rw [TR_sum, div_le_iff₀' (by positivity), ← sum_perm2 _ fun i j => by congr! 2; /-> i j : Fin (n + 2);  x✝ : Cf (n + 2)  ⊢ 1 / R (x✝ i, x✝ j) * ψ x✝ ^ 2 = 1 / R (x✝ j, x✝ i) * ψ x✝ ^ 2 -/ rw [Rs]]
    --> ⊢ (∑ k, TR (Finset.range M ×ˢ Finset.range M) Y fun I J => ip (an (φ I.2) (an (φ I.1) fun z => ψ (z ∘ ⇑k))) (an (φ J.2) (an (φ J.1) fun z => ψ (z ∘ ⇑k)))) ≤ ∑ σ, ∫ (x : Cf (n + 2)), 1 / R (x (σ 0), x (σ 1)) * ψ x ^ 2
    refine (Finset.sum_le_sum fun σ _ => ?_).trans_eq (Equiv.sum_comp (Equiv.inv _) _)
    --> σ : Equiv.Perm (Fin (n + 2));  x✝ : σ ∈ Finset.univ
    --> ⊢ (TR (Finset.range M ×ˢ Finset.range M) Y fun I J => ip (an (φ I.2) (an (φ I.1) fun z => ψ (z ∘ ⇑σ))) (an (φ J.2) (an (φ J.1) fun z => ψ (z ∘ ⇑σ)))) ≤ ∫ (x : Cf (n + 2)), 1 / R (x (((Equiv.inv (Equiv.Perm (Fin (n + 2)))) σ) 0), x (((Equiv.inv (Equiv.Perm (Fin (n + 2)))) σ) 1)) * ψ x ^ 2
    have hσ := h.nice.mp (perm_mp σ)
    --> hσ : Nice fun x => ψ (x ∘ ⇑σ)
    refine slice_le _ Y (fun I => an_nice (hφ I.2) (an_nice (hφ I.1) hσ)) ((perm_mp σ).comp (cons2_mp n)) (iv _ _) ?_
    --> ⊢ ∀ᵐ (y : Cf n), (QF (Finset.range M ×ˢ Finset.range M) Y fun i => an (φ i.2) (an (φ i.1) fun x => ψ (x ∘ ⇑σ)) y) ≤ ∫ (x : Space × Space), 1 / R (((fun z => z ∘ ⇑σ) ∘ fun p => Fin.cons p.1.1 (Fin.cons p.1.2 p.2)) (x, y) …, ((fun z => z ∘ ⇑σ) ∘ fun p => Fin.cons p.1.1 (Fin.cons p.1.2 p.2)) (x, y) …) * ψ (((fun z => z ∘ ⇑σ) ∘ fun p => Fin.cons p.1.1 (Fin.cons p.1.2 p.2)) (x, y)) ^ 2
    filter_upwards [(hσ.mp (cons2_mp n)).slice] with y hy
    --> y : Cf n;  hy : Nice fun x => ψ (Fin.cons x.1 (Fin.cons x.2 y) ∘ ⇑σ)
    simp only [an_an (hφ _) (hφ _) hσ]
    --> ⊢ (QF (Finset.range M ×ˢ Finset.range M) Y fun i => ip (fun z => φ i.1 z.1 * φ i.2 z.2) fun z => ψ (Fin.cons z.1 (Fin.cons z.2 y) ∘ ⇑σ)) ≤ …
    refine (hY _).elim fun v hv => le_trans hv ((bessel _ (fun I : ℕ × ℕ => (hφ I.1).tens (hφ I.2)) hR hV R0 hy v).trans_eq ?_)
    --> v : ℕ × ℕ → ℝ
    --> hv : (QF (Finset.range M ×ˢ Finset.range M) Y fun i => ip (fun z => φ i.1 z.1 * φ i.2 z.2) fun z => ψ (Fin.cons z.1 (Fin.cons z.2 y) ∘ ⇑σ)) ≤ (2 * ∑ i ∈ Finset.range M ×ˢ Finset.range M, v i * ip (fun z => φ i.1 z.1 * φ i.2 z.2) fun z => ψ (Fin.cons z.1 (Fin.cons z.2 y) ∘ ⇑σ)) - QF (Finset.range M ×ˢ Finset.range M) (RM R φ) v
    --> ⊢ ∫ (x : Space × Space), 1 / R x * ψ (Fin.cons x.1 (Fin.cons x.2 y) ∘ ⇑σ) ^ 2 = …
    simp
  have i3 := fun i => integrable_finset_sum (Finset.Iio i) fun j _ => iv i j
  --> i3 : ∀ (i : Fin (n + 2)), Integrable (fun a => ∑ i_1 < i, 1 / R (a i, a i_1) * ψ a ^ 2) volume
  have i4 := fun i (_ : i ∈ Finset.univ) => (iw i).fun_add (i3 i)
  --> i4 : ∀ i ∈ Finset.univ, Integrable (fun i_1 => (∑ k, DD i k ψ i_1 ^ 2) / 2 - U (i_1 i) * ψ i_1 ^ 2 + κ * ψ i_1 ^ 2 + ∑ i_2 < i, 1 / R (i_1 i, i_1 i_2) * ψ i_1 ^ 2) volume
  have i5 := integrable_finset_sum _ i4
  --> i5 : Integrable (fun a => ∑ i, ((∑ k, DD i k ψ a ^ 2) / 2 - U (a i) * ψ a ^ 2 + κ * ψ a ^ 2 + ∑ i_1 < i, 1 / R (a i, a i_1) * ψ a ^ 2)) volume
  refine le_trans ?_ (integral_mono_ae (i5.fun_add (h.nice.sq.i.const_mul c)) (h.kin.fun_add hW) ?_)
  --> ⊢ e + c ≤ ∫ (x : Fin (n + 2) → Space), ∑ i, ((∑ k, DD i k ψ x ^ 2) / 2 - U (x i) * ψ x ^ 2 + κ * ψ x ^ 2 + ∑ i_1 < i, 1 / R (x i, x i_1) * ψ x ^ 2) + c * ψ x ^ 2
  · rw [integral_add i5 (h.nice.sq.i.const_mul c), integral_finset_sum _ i4, integral_const_mul, h1]
    --> ⊢ e + c ≤ (∑ i, ∫ (a : Cf (n + 2)), (∑ k, DD i k ψ a ^ 2) / 2 - U (a i) * ψ a ^ 2 + κ * ψ a ^ 2 + ∑ i_1 < i, 1 / R (a i, a i_1) * ψ a ^ 2) + c * 1
    simp only [integral_add (iw _) (i3 _), fun i => integral_finset_sum (Finset.Iio i) fun j _ => iv i j, Finset.sum_add_distrib]
    --> ⊢ e + c ≤ (∑ x, ∫ (a : Cf (n + 2)), (∑ k, DD x k ψ a ^ 2) / 2 - U (a x) * ψ a ^ 2 + κ * ψ a ^ 2) + ∑ x, ∑ i < x, ∫ (a : Cf (n + 2)), 1 / R (a x, a i) * ψ a ^ 2 ∂volume + c * 1
    linarith
  --> ⊢ (fun i => ∑ i_1, ((∑ k, DD i_1 k ψ i ^ 2) / 2 - U (i i_1) * ψ i ^ 2 + κ * ψ i ^ 2 + ∑ i_2 < i_1, 1 / R (i i_1, i i_2) * ψ i ^ 2) + c * ψ i ^ 2) ≤ᵐ[volume] fun x => …
  · filter_upwards [pt] with x hx
    --> x : Fin (n + 2) → Space;  hx : ∑ i, (κ - U (x i) + ∑ j < i, 1 / R (x i, x j)) + c ≤ W x
    --> ⊢ ∑ i, ((∑ k, DD i k ψ x ^ 2) / 2 - U (x i) * ψ x ^ 2 + κ * ψ x ^ 2 + ∑ i_1 < i, 1 / R (x i, x i_1) * ψ x ^ 2) + c * ψ x ^ 2 ≤ …
    have := mul_le_mul_of_nonneg_right hx (sq_nonneg (ψ x))
    --> this : (∑ i, (κ - U (x i) + ∑ j < i, 1 / R (x i, x j)) + c) * ψ x ^ 2 ≤ W x * ψ x ^ 2
    simp only [kinetic_eq, Finset.sum_add_distrib, Finset.sum_sub_distrib, ← Finset.sum_mul] at this ⊢
    --> this : (∑ x, κ - ∑ x_1, U (x x_1) + ∑ x_1, ∑ j < x_1, 1 / R (x x_1, x j) + c) * ψ x ^ 2 ≤ W x * ψ x ^ 2
    --> ⊢ ∑ x_1, (∑ k, DD x_1 k ψ x ^ 2) / 2 - (∑ i, U (x i)) * ψ x ^ 2 + (∑ i, κ) * ψ x ^ 2 + (∑ i, ∑ i_1 < i, 1 / R (x i, x i_1)) * ψ x ^ 2 + c * ψ x ^ 2 ≤ ∑ x_1, (∑ k, DD x_1 k ψ x ^ 2) / 2 + W x * ψ x ^ 2
    linarith

lemma screen_le {u : Fin n → Space → ℝ} (hu : ∀ i, Nice (u i)) {H : Space → ℝ} (hH : Nice H) :
    ∑ i, (ip (u i) H - ip (u i) (u i) / 2) - ip H H / 2 ≤ ∑ i, ∑ j ∈ Finset.Iio i, ip (u i) (u j) := by
  have := bessel1 Finset.univ hu hH fun _ => 1
  --> this : (2 * ∑ i, 1 * ip (u i) H - QF Finset.univ (fun i j => ip (u i) (u j)) fun x => 1) ≤ ip H H
  simp only [QF, one_mul, mul_one, sum_sym (fun i j => ip (u i) (u j)) fun _ _ => ip_comm _ _] at this
  --> this : 2 * ∑ x, ip (u x) H - (∑ i, ip (u i) (u i) + 2 * ∑ i, ∑ j < i, ip (u i) (u j)) ≤ ip H H
  rw [Finset.sum_sub_distrib, ← Finset.sum_div]; /-> ⊢ ∑ x, ip (u x) H - (∑ i, ip (u i) (u i)) / 2 - ip H H / 2 ≤ ∑ i, ∑ j < i, ip (u i) (u j) -/ linarith

lemma ae_pair : ∀ᵐ x : Cf n, ∀ i j, i ≠ j → x i ≠ x j := by
  simp only [ae_all_iff]
  intro i j hij
  have := Measure.addHaar_submodule (volume : Measure (Cf n)) (LinearMap.eqLocus (LinearMap.proj i : Cf n →ₗ[ℝ] Space) (LinearMap.proj j)) (fun h => by
    obtain ⟨v, hv⟩ := exists_ne (0 : Space)
    have := Submodule.eq_top_iff'.1 h (Pi.single i v)
    simp [hij.symm, hv] at this)
  rw [ae_iff]; simp only [not_not]; exact this

end
end

section
noncomputable section
open MeasureTheory Real
variable {n : ℕ}

lemma inv_le_ga (u : Space) : 1 / ‖u‖ ≤ 1 + exp 1 * (ga 1 0 u / ‖u - 0‖) := by
  rcases le_total 1 ‖u‖ with h | h
  --> h : 1 ≤ ‖u‖
  · have : 0 ≤ exp 1 * (ga 1 0 u / ‖u - 0‖) := by unfold ga; /-> ⊢ 0 ≤ rexp 1 * (rexp (-1 * ‖u - 0‖ ^ 2) / ‖u - 0‖) -/ positivity
    linarith [div_le_one_of_le₀ h (norm_nonneg u)]
  --> h : ‖u‖ ≤ 1
  · rw [sub_zero, ← mul_div_assoc, ga, sub_zero, ← exp_add]
    --> ⊢ 1 / ‖u‖ ≤ 1 + rexp (1 + -1 * ‖u‖ ^ 2) / ‖u‖
    have : 1 ≤ exp (1 + -1 * ‖u‖ ^ 2) := one_le_exp (by nlinarith [norm_nonneg u])
    linarith [div_le_div_of_nonneg_right this (norm_nonneg u)]

lemma sing_mul {Y : Type*} [MeasureSpace Y] [SigmaFinite (volume : Measure Y)] {f : Space → ℝ} (hf : Nice f) {F : Y → ℝ}
    (hF : Integrable F) (mF : Measurable F) {h : Y → Space} (hh : Measurable h) :
    Integrable fun p : Space × Y => 1 / ‖p.1 - h p.2‖ * (f p.1 * F p.2) := by
  obtain ⟨C, hC⟩ := hf.b.b
  --> C : ℝ;  hC : ∀ (x : Space), |f x| ≤ C
  have mf := hf.b.m
  --> mf : Measurable f
  obtain ⟨k, k0, mk, ik, hk⟩ : ∃ k : Space → ℝ, (∀ u, 0 ≤ k u) ∧ Measurable k ∧ Integrable k ∧ ∀ u, 1 / ‖u‖ ≤ 1 + k u :=
    ⟨fun u => exp 1 * (ga 1 0 u / ‖u - 0‖), fun u => by unfold ga; positivity, by unfold ga; fun_prop, (ga_att_i one_pos 0 0).const_mul (exp 1), inv_le_ga⟩
  have i2 : Integrable fun p : Space × Y => k (p.1 - h p.2) * |F p.2| := by
    refine (integrable_prod_iff' (Measurable.aestronglyMeasurable (by fun_prop))).2 ⟨.of_forall fun y => (ik.comp_sub_right (h y)).mul_const |F y|, ?_⟩
    --> ⊢ Integrable (fun y => ∫ (x : Space), ‖k ((x, y).1 - h (x, y).2) * |F (x, y).2|‖) volume
    simp only [norm_mul, integral_mul_const, integral_sub_right_eq_self fun x => ‖k x‖]
    --> ⊢ Integrable (fun y => (∫ (x : Space), ‖k x‖ ∂volume) * ‖|F y|‖) volume
    exact hF.abs.norm.const_mul _
  refine ((hf.i.abs.mul_prod hF.abs).add (i2.const_mul C)).mono' (Measurable.aestronglyMeasurable (by fun_prop)) (.of_forall fun p => ?_)
  --> p : Space × Y
  --> ⊢ ‖1 / ‖p.1 - h p.2‖ * (f p.1 * F p.2)‖ ≤ ((fun z => |f z.1| * |F z.2|) + fun x => C * (k (x.1 - h x.2) * |F x.2|)) p
  simp only [norm_mul, Real.norm_eq_abs, Pi.add_apply, abs_of_nonneg (one_div_nonneg.2 (norm_nonneg _))]
  --> ⊢ 1 / ‖p.1 - h p.2‖ * (|f p.1| * |F p.2|) ≤ |f p.1| * |F p.2| + C * (k (p.1 - h p.2) * |F p.2|)
  have a := mul_nonneg (sub_nonneg.2 (hk (p.1 - h p.2))) (mul_nonneg (abs_nonneg (f p.1)) (abs_nonneg (F p.2)))
  --> a : 0 ≤ (1 + k (p.1 - h p.2) - 1 / ‖p.1 - h p.2‖) * (|f p.1| * |F p.2|)
  linarith [mul_nonneg (sub_nonneg.2 (hC p.1)) (mul_nonneg (k0 (p.1 - h p.2)) (abs_nonneg (F p.2)))]

structure Sg (W : Cf n → ℝ) : Prop where
  m : Measurable W
  i : ∀ f : Fin n → Space → ℝ, (∀ i, Nice (f i)) → Integrable fun z => W z * ∏ j, f j (z j)

lemma Bd.sg {W : Cf n → ℝ} (h : Bd W) : Sg W := ⟨h.m, fun f hf => h.muli (Integrable.fintype_prod fun i => (hf i).i)⟩
lemma Sg.const (c : ℝ) : Sg fun _ : Cf n => c := Bd.sg ⟨measurable_const, |c|, fun _ => le_rfl⟩
lemma Sg.add {V W : Cf n → ℝ} (h : Sg V) (k : Sg W) : Sg fun z => V z + W z :=
  ⟨h.m.add k.m, fun f hf => by simp only [add_mul]; /-> ⊢ Integrable (fun z => V z * ∏ j, f j (z j) + W z * ∏ j, f j (z j)) volume -/ exact (h.i f hf).add (k.i f hf)⟩
lemma Sg.sub {V W : Cf n → ℝ} (h : Sg V) (k : Sg W) : Sg fun z => V z - W z :=
  ⟨h.m.sub k.m, fun f hf => by simp only [sub_mul]; /-> ⊢ Integrable (fun z => V z * ∏ j, f j (z j) - W z * ∏ j, f j (z j)) volume -/ exact (h.i f hf).sub (k.i f hf)⟩
lemma Sg.cmul {V : Cf n → ℝ} (h : Sg V) (c : ℝ) : Sg fun z => c * V z :=
  ⟨h.m.const_mul c, fun f hf => by simp only [mul_assoc]; /-> ⊢ Integrable (fun z => c * (V z * ∏ j, f j (z j))) volume -/ exact (h.i f hf).const_mul c⟩
lemma Sg.sum {ι : Type*} (s : Finset ι) {V : ι → Cf n → ℝ} (h : ∀ i ∈ s, Sg (V i)) : Sg fun z => ∑ i ∈ s, V i z :=
  ⟨s.measurable_sum fun i hi => (h i hi).m, fun f hf => by
    --> ⊢ Integrable (fun z => (∑ i ∈ s, V i z) * ∏ j, f j (z j)) volume
    simp only [Finset.sum_mul]; /-> ⊢ Integrable (fun z => ∑ i ∈ s, V i z * ∏ j, f j (z j)) volume -/ exact integrable_finset_sum _ fun i hi => (h i hi).i f hf⟩

lemma sg_gen (i : Fin (n+1)) {h : Cf n → Space} (hh : Measurable h) :
    Sg fun z : Cf (n+1) => 1 / ‖z i - h fun j => z (i.succAbove j)‖ := by
  refine ⟨by fun_prop, fun f hf => ?_⟩
  --> f : Fin (n + 1) → Space → ℝ;  hf : ∀ (i : Fin (n + 1)), Nice (f i)
  --> ⊢ Integrable (fun z => 1 / ‖z i - h fun j => z (i.succAbove j)‖ * ∏ j, f j (z j)) volume
  have mf := fun i => (hf i).b.m
  --> mf : ∀ (i : Fin (n + 1)), Measurable (f i)
  rw [← (ins_mp i).integrable_comp (Measurable.aestronglyMeasurable (by fun_prop))]
  --> ⊢ Integrable (… ∘ fun p => i.insertNth p.1 p.2) volume
  simp only [Function.comp_def, Fin.prod_univ_succAbove _ i, Fin.insertNth_apply_same, Fin.insertNth_apply_succAbove]
  --> ⊢ Integrable (fun x => 1 / ‖x.1 - h fun j => x.2 j‖ * (f i x.1 * ∏ x_1, f (i.succAbove x_1) (x.2 x_1))) volume
  exact sing_mul (hf i) (F := fun y : Cf n => ∏ j, f (i.succAbove j) (y j)) (Integrable.fintype_prod fun j => (hf _).i) (by fun_prop) hh

lemma sg_nuc (i : Fin (n+1)) (A : Space) : Sg fun z : Cf (n+1) => ‖z i - A‖⁻¹ := by
  simpa using sg_gen i (measurable_const (a := A))

lemma sg_pair {i j : Fin (n+1)} (h : j ≠ i) : Sg fun z : Cf (n+1) => 1 / ‖z i - z j‖ := by
  obtain ⟨k, rfl⟩ := Fin.exists_succAbove_eq h
  --> k : Fin n;  h : i.succAbove k ≠ i  ⊢ Sg fun z => 1 / ‖z i - z (i.succAbove k)‖
  exact sg_gen (n := n) i (h := fun y => y k) (measurable_pi_apply k)

lemma Sg.cs {W ψ : Cf n → ℝ} (h : Sg W) (k : CS ψ) : Integrable fun x => W x * ψ x ^ 2 := by
  obtain ⟨R, hR⟩ := k.s.isBounded.subset_closedBall 0
  --> R : ℝ;  hR : tsupport ψ ⊆ Metric.closedBall 0 R
  have hf : Nice ((Metric.closedBall (0 : Space) R).indicator fun _ => (1:ℝ)) :=
    ⟨⟨measurable_const.indicator measurableSet_closedBall, 1, fun x => by
      --> x : Space  ⊢ |(Metric.closedBall 0 R).indicator (fun x => 1) x| ≤ 1
      by_cases hx : x ∈ Metric.closedBall (0 : Space) R <;> simp only [Set.indicator, hx] <;> simp⟩,
      (integrable_indicator_iff measurableSet_closedBall).2 (integrableOn_const measure_closedBall_lt_top.ne)⟩
  --> hf : Nice ((Metric.closedBall 0 R).indicator fun x => 1)
  refine (k.nice.sq.b.muli (h.i _ fun _ => hf)).congr (.of_forall fun x => ?_)
  --> x : Cf n
  --> ⊢ (fun x => ψ x ^ 2 * (W x * ∏ j, (Metric.closedBall 0 R).indicator (fun x => 1) (x j))) x = (fun x => W x * ψ x ^ 2) x
  by_cases hx : ψ x = 0
  --> hx : ψ x = 0
  · simp [hx]
  --> hx : ¬ψ x = 0
  have := mem_closedBall_zero_iff.1 (hR (subset_tsupport _ hx))
  --> this : ‖x‖ ≤ R
  dsimp only
  --> ⊢ ψ x ^ 2 * (W x * ∏ j, (Metric.closedBall 0 R).indicator (fun x => 1) (x j)) = W x * ψ x ^ 2
  rw [Finset.prod_eq_one fun j _ => Set.indicator_of_mem (mem_closedBall_zero_iff.2 ((norm_le_pi_norm x j).trans this)) _]
  --> ⊢ ψ x ^ 2 * (W x * 1) = W x * ψ x ^ 2
  ring

lemma sg_npot (Z N) {G : GS} (h : G.ok) (i : Fin (n+1)) : Sg fun z : Cf (n+1) => npot Z N G (z i) :=
  (Sg.sum _ fun k _ => (sg_nuc i _).cmul _).add (Bd.sg ⟨h.nice.b.m.comp (measurable_pi_apply i), h.nice.b.b.imp fun C h z => h _⟩)

def ZZ (k : ℕ) : ℝ := if k = 0 then 5 else if k = 1 then 3 else 1
def NX (k : ℕ) : ℝ := if k = 2 then 2.042 else if k = 3 then -2.042 else 0
def NZ (k : ℕ) : ℝ := if k = 0 then 1.83 else if k = 1 then -2.907 else if k = 4 then -6.022 else 2.796
def NN (t : ℝ) (k : ℕ) : Space := t • !₂[NX k, 0, NZ k]
def EN (t : ℝ) : ℝ := ∑ k ∈ Finset.range 5, ∑ l ∈ Finset.range k, ZZ l * ZZ k / ‖NN t l - NN t k‖
def VV (t : ℝ) (x : Cf n) : ℝ :=
  ∑ i, (∑ j ∈ Finset.Iio i, 1 / ‖x i - x j‖ - ∑ k ∈ Finset.range 5, ZZ k * ‖x i - NN t k‖⁻¹) + EN t
def St (ψ : Cf 11 → ℝ) : Prop := ContDiff ℝ (⊤ : ℕ∞) ψ ∧ HasCompactSupport ψ ∧ Pauli 6 ψ ∧ ∫ x, ψ x ^ 2 = 1
def En (t : ℝ) (ψ : Cf n → ℝ) : ℝ := ∫ x, (kinetic (fun _ => 1) ψ x + VV t x * ψ x ^ 2)
def LB (t L : ℝ) : Prop := ∀ ψ, St ψ → L ≤ En t ψ
lemma St.cs {ψ} (h : St ψ) : CS ψ := ⟨h.1.of_le (by simp), h.2.1⟩
lemma ZZ_pos (k) : 0 < ZZ k := by unfold ZZ; /-> ⊢ 0 < if k = 0 then 5 else if k = 1 then 3 else 1 -/ split_ifs <;> norm_num

lemma sg_VV (t : ℝ) : Sg (VV (n := n+1) t) :=
  (Sg.sum _ fun i _ => (Sg.sum _ fun j hj => sg_pair (Finset.mem_Iio.1 hj).ne).sub (Sg.sum _ fun k _ => (sg_nuc i _).cmul _)).add (Sg.const _)

lemma curve_eq (t : ℝ) : curve t = sInf (En t '' {ψ | St ψ}) := by
  have (x : Cf 11) : coulomb (dilated t nuclei) x + nuclearRepulsion (dilated t nuclei) = VV t x := by
    unfold coulomb VV
    --> ⊢ ∑ i, (∑ j < i, 1 / ‖x i - x j‖ - (List.map (fun n => n.1 / ‖x i - n.2‖) (dilated t nuclei)).sum) + nuclearRepulsion (dilated t nuclei) = ∑ i, (∑ j < i, 1 / ‖x i - x j‖ - ∑ k ∈ Finset.range 5, ZZ k * ‖x i - NN t k‖⁻¹) + EN t
    refine congrArg₂ (fun a b : ℝ => a + b) ?_ ?_
    --> ⊢ ∑ i, (∑ j < i, 1 / ‖x i - x j‖ - (List.map (fun n => n.1 / ‖x i - n.2‖) (dilated t nuclei)).sum) = ∑ i, (∑ j < i, 1 / ‖x i - x j‖ - ∑ k ∈ Finset.range 5, ZZ k * ‖x i - NN t k‖⁻¹)
    · refine Finset.sum_congr rfl fun i _ => ?_
      --> i : Fin 11;  x✝ : i ∈ Finset.univ  ⊢ ∑ j < i, 1 / ‖x i - x j‖ - … = ∑ j < i, 1 / ‖x i - x j‖ - …
      rw [sub_right_inj]
      --> ⊢ (List.map (fun n => n.1 / ‖x i - n.2‖) (dilated t nuclei)).sum = ∑ k ∈ Finset.range 5, ZZ k * ‖x i - NN t k‖⁻¹
      simp [dilated, nuclei, Finset.sum_range_succ, ZZ, NN, NX, NZ]
      --> ⊢ 5 / ‖x i - t • !₂[0, 0, 1.83]‖ + (3 / ‖x i - t • !₂[0, 0, -2.907]‖ + (‖x i - t • !₂[2.042, 0, 2.796]‖⁻¹ + (‖x i - t • !₂[-2.042, 0, 2.796]‖⁻¹ + ‖x i - t • !₂[0, 0, -6.022]‖⁻¹))) = 5 * ‖x i - t • !₂[0, 0, 1.83]‖⁻¹ + 3 * ‖x i - t • !₂[0, 0, -2.907]‖⁻¹ + ‖x i - t • !₂[2.042, 0, 2.796]‖⁻¹ + ‖x i - t • !₂[-2.042, 0, 2.796]‖⁻¹ + ‖x i - t • !₂[0, 0, -6.022]‖⁻¹
      ring
    --> ⊢ nuclearRepulsion (dilated t nuclei) = EN t
    · simp [dilated, nuclei, nuclearRepulsion, EN, Finset.sum_range_succ, ZZ, NN, NX, NZ]
      ring
  unfold En
  --> ⊢ curve t = sInf ((fun ψ => ∫ (x : Fin 11 → Space), kinetic (fun x => 1) ψ x + VV t x * ψ x ^ 2) '' {ψ | St ψ})
  simp only [← this]
  --> ⊢ curve t = sInf ((fun a => ∫ (x : Fin 11 → Space), kinetic (fun x => 1) a x + (coulomb (dilated t nuclei) x + nuclearRepulsion (dilated t nuclei)) * a x ^ 2) '' {ψ | St ψ})
  rfl

lemma VV_scale {l : ℝ} (hl : 0 < l) (s : ℝ) (x : Cf n) : VV s x = l * VV (l * s) (l • x) := by
  simp only [VV, EN, NN, mul_smul, Pi.smul_apply, ← smul_sub l, norm_smul l, Real.norm_of_nonneg hl.le, mul_add, mul_sub, Finset.mul_sum]
  have := hl.ne'
  --> this : l ≠ 0  ⊢ (long)
  congr! 3 <;> [congr! 1; congr! 1; skip] <;> field_simp

lemma kin_nn (ψ : Cf n → ℝ) (x) : 0 ≤ kinetic (fun _ => 1) ψ x := by unfold kinetic; /-> ⊢ 0 ≤ ∑ i, ∑ k, (fderiv ℝ ψ x) (Pi.single i (EuclideanSpace.single k 1)) ^ 2 / (2 * (fun x => 1) i) -/ positivity

lemma St.en {ψ} (h : St ψ) (t) : En t ψ = (∫ x, kinetic (fun _ => 1) ψ x) + ∫ x, VV t x * ψ x ^ 2 :=
  integral_add h.cs.kin ((sg_VV t).cs h.cs)

lemma LB.scale {s L l t : ℝ} (H : LB s L) {ψ} (h : St ψ) (hl : 0 < l) (e : l * s = t) :
    L ≤ l ^ 2 * (∫ x, kinetic (fun _ => 1) ψ x) + l * ∫ x, VV t x * ψ x ^ 2 := by
  obtain ⟨c, hc⟩ : ∃ c : ℝ, ∀ F : Cf 11 → ℝ, ∫ x, c ^ 2 * F (l • x) = ∫ x, F x :=
    ⟨√(l ^ Module.finrank ℝ (Cf 11)), fun F => by
      --> F : Cf 11 → ℝ  ⊢ ∫ (x : Cf 11), √(l ^ Module.finrank ℝ (Cf 11)) ^ 2 * F (l • x) = ∫ (x : Cf 11), F x
      rw [integral_const_mul, Measure.integral_comp_smul_of_nonneg volume F l (hR := hl.le), sq_sqrt (by positivity), smul_eq_mul, mul_inv_cancel_left₀ (by positivity)]⟩
  have k : St fun x => c * ψ (l • x) :=
    ⟨contDiff_const.mul (h.1.comp (contDiff_id.const_smul l)), (h.2.1.comp_smul hl.ne').mul_left,
      fun i j a b x => by rw [← mul_neg, ← h.2.2.1 i j a b]; rfl, by simp only [mul_pow]; /-> ⊢ ∫ (x : Cf 11), c ^ 2 * ψ (l • x) ^ 2 = 1 -/ exact (hc fun x => ψ x ^ 2).trans h.2.2.2⟩
  refine (H _ k).trans_eq ?_
  --> ⊢ (En s fun x => c * ψ (l • x)) = …
  rw [k.en, ← hc fun x => kinetic (fun _ => 1) ψ x, ← hc fun x => VV t x * ψ x ^ 2, ← integral_const_mul, ← integral_const_mul]
  --> ⊢ (∫ (x : Fin 11 → Space), kinetic (fun x => 1) (fun x => c * ψ (l • x)) x) + ∫ (x : Cf 11), VV s x * (c * ψ (l • x)) ^ 2 = (∫ (a : Cf 11), l ^ 2 * (c ^ 2 * kinetic (fun x => 1) ψ (l • a))) + ∫ (a : Cf 11), l * (c ^ 2 * (VV t (l • a) * ψ (l • a) ^ 2))
  congr 2 <;> ext x
  --> x : Fin 11 → Space
  --> ⊢ kinetic (fun x => 1) (fun x => c * ψ (l • x)) x = l ^ 2 * (c ^ 2 * kinetic (fun x => 1) ψ (l • x))
  · have := (((h.cs.c.differentiable one_ne_zero (l • x)).hasFDerivAt.comp x ((hasFDerivAt_id (𝕜 := ℝ) x).const_smul l)).const_mul c).fderiv
    --> this : fderiv ℝ (fun y => c * (ψ ∘ HSMul.hSMul l) y) x = c • fderiv ℝ ψ (l • x) ∘SL (l • ContinuousLinearMap.id ℝ (Fin 11 → Space))
    simp only [Function.comp_apply, Pi.smul_apply, id] at this
    --> this : fderiv ℝ (fun y => c * ψ (l • y)) x = …
    simp only [kinetic, this, Finset.mul_sum]
    --> ⊢ ∑ x_1, ∑ x_2, (c • fderiv ℝ ψ (l • x) ∘SL (l • ContinuousLinearMap.id ℝ (Fin 11 → Space))) (Pi.single x_1 (EuclideanSpace.single x_2 1)) ^ 2 / (2 * 1) = ∑ x_1, ∑ i, l ^ 2 * (c ^ 2 * ((fderiv ℝ ψ (l • x)) (Pi.single x_1 (EuclideanSpace.single i 1)) ^ 2 / (2 * 1)))
    refine Finset.sum_congr rfl fun i _ => Finset.sum_congr rfl fun k _ => ?_
    --> i : Fin 11;  x✝¹ : i ∈ Finset.univ;  k : Fin 3;  x✝ : k ∈ Finset.univ
    --> ⊢ … (Pi.single i (EuclideanSpace.single k 1)) ^ 2 / (2 * 1) = l ^ 2 * (c ^ 2 * ((fderiv ℝ ψ (l • x)) (Pi.single i (EuclideanSpace.single k 1)) ^ 2 / (2 * 1)))
    simp; /-> ⊢ (c * (l * …)) ^ 2 / 2 = l ^ 2 * (c ^ 2 * ((fderiv ℝ ψ (l • x)) (Pi.single i (EuclideanSpace.single k 1)) ^ 2 / 2)) -/ ring
  --> x : Cf 11  ⊢ VV s x * (c * ψ (l • x)) ^ 2 = l * (c ^ 2 * (VV t (l • x) * ψ (l • x) ^ 2))
  · rw [VV_scale hl, e]; /-> ⊢ l * VV t (l • x) * (c * ψ (l • x)) ^ 2 = l * (c ^ 2 * (VV t (l • x) * ψ (l • x) ^ 2)) -/ ring

lemma crude (t : ℝ) : LB t (-20000) := by
  intro ψ h
  --> ψ : Cf 11 → ℝ;  h : St ψ  ⊢ -20000 ≤ En t ψ
  let G : GS := ⟨0, 0, 0, 0⟩
  have ok : G.ok := fun i hi => by simp [G] at hi
  have G0 x : G.f x = 0 := by simp [G, GS.f]
  have := many_body (n := 9) h.cs h.2.2.1 h.2.2.2 (φ := fun _ => ga 1 0) (fun _ => ga_nice one_pos _) (M := 0) (A := 0) (κ := 1250)
    (npot_pot ZZ (NN t) ok) (fun i => (sg_npot _ _ ok i).cs h.cs) ?_ (by simp [QF]) (R := fun _ => 1) ⟨measurable_const, 1, by simp⟩
    (fun _ _ => rfl) one_pos (fun _ => le_rfl) (Y := 0) (e := 0) (by simp [INV, QF]) (by simp [SOS, TR]) ((sg_VV t).cs h.cs) (c := -20000) (.of_forall fun x => ?_)
  --> this : 0 + -20000 ≤ ∫ (x : Fin (9 + 2) → Space), kinetic (fun x => 1) ψ x + VV t x * ψ x ^ 2
  · rwa [zero_add] at this
  --> ⊢ OB (fun x => ga 1 0) 0 0 (npot ZZ (NN t) G) 1250
  · intro f hf
    --> f : Space → ℝ;  hf : H1 f
    --> ⊢ (QF (Finset.range 0) 0 fun p => ip ((fun x => ga 1 0) p) f) ≤ KK f f / 2 - PP (npot ZZ (NN t) G) f f + 1250 * ip f f
    have k k : ZZ k * PP (fun x => ‖x - NN t k‖⁻¹) f f ≤ KK f f / 10 + 250 * ip f f := by
      obtain ⟨a, b⟩ := hardy (NN t k) hf
      --> a : Integrable (fun x => f x ^ 2 / ‖x - NN t k‖ ^ 2) volume
      --> b : ∫ (x : Space), f x ^ 2 / ‖x - NN t k‖ ^ 2 ≤ 4 * KK f f
      have := integral_mono ((pot_r1 (NN t k) f f hf hf).const_mul (ZZ k)) ((a.div_const 40).add ((hf.n.mul hf.n).i.const_mul 250)) fun x => by
        --> x : Space
        --> ⊢ ZZ k * ((fun x => ‖x - NN t k‖⁻¹) x * (f x * f x)) ≤ ((fun x => f x ^ 2 / ‖x - NN t k‖ ^ 2 / 40) + fun x => 250 * (f x * f x)) x
        have z : ZZ k ≤ 5 := by unfold ZZ; /-> ⊢ (if k = 0 then 5 else if k = 1 then 3 else 1) ≤ 5 -/ split_ifs <;> norm_num
        simp only [Pi.add_apply, div_eq_mul_inv (f x ^ 2), ← inv_pow]
        --> ⊢ ZZ k * (‖x - NN t k‖⁻¹ * (f x * f x)) ≤ f x ^ 2 * ‖x - NN t k‖⁻¹ ^ 2 / 40 + 250 * (f x * f x)
        have : 0 ≤ ‖x - NN t k‖⁻¹ * f x ^ 2 := by positivity
        nlinarith [sq_nonneg (f x * (‖x - NN t k‖⁻¹ - 100))]
      --> this : ∫ (x : Space), ZZ k * ((fun x => ‖x - NN t k‖⁻¹) x * (f x * f x)) ∂volume ≤ ∫ (x : Space), ((fun x => f x ^ 2 / ‖x - NN t k‖ ^ 2 / 40) + fun x => 250 * (f x * f x)) x ∂volume
      rw [integral_add' (a.div_const 40) ((hf.n.mul hf.n).i.const_mul 250), integral_div, integral_const_mul, integral_const_mul] at this
      --> this : ZZ k * ∫ (a : Space), (fun x => ‖x - NN t k‖⁻¹) a * (f a * f a) ∂volume ≤ (∫ (a : Space), f a ^ 2 / ‖a - NN t k‖ ^ 2) / 40 + 250 * ∫ (a : Space), f a * f a
      unfold PP ip; /-> ⊢ ZZ k * ∫ (x : Space), (fun x => ‖x - NN t k‖⁻¹) x * (f x * f x) ≤ KK f f / 10 + 250 * ∫ (x : Space), f x * f x -/ linarith
    unfold npot
    --> ⊢ … ≤ KK f f / 2 - PP (fun x => ∑ k ∈ Finset.range 5, ZZ k * ‖x - NN t k‖⁻¹ + G.f x) f f + 1250 * ip f f
    simp only [G0, add_zero]
    --> ⊢ (QF (Finset.range 0) 0 fun p => ip (ga 1 0) f) ≤ KK f f / 2 - PP (fun x => …) f f + 1250 * ip f f
    rw [PP_sumU _ _ (fun k _ => pot_r1 _) hf hf]
    --> ⊢ … ≤ KK f f / 2 - ∑ i ∈ Finset.range 5, ZZ i * PP (fun x => ‖x - NN t i‖⁻¹) f f + 1250 * ip f f
    simp only [QF, Finset.sum_range_succ, Finset.sum_range_zero]
    --> ⊢ 0 ≤ KK f f / 2 - (0 + ZZ 0 * PP (fun x => ‖x - NN t 0‖⁻¹) f f + ZZ 1 * PP (fun x => ‖x - NN t 1‖⁻¹) f f + ZZ 2 * PP (fun x => ‖x - NN t 2‖⁻¹) f f + ZZ 3 * PP (fun x => ‖x - NN t 3‖⁻¹) f f + ZZ 4 * PP (fun x => ‖x - NN t 4‖⁻¹) f f) + 1250 * ip f f
    linarith [k 0, k 1, k 2, k 3, k 4]
  --> x : Cf (9 + 2)  ⊢ ∑ i, (1250 - npot ZZ (NN t) G (x i) + ∑ j < i, 1 / 1) + -20000 ≤ VV t x
  · have : 0 ≤ EN t := Finset.sum_nonneg fun k _ => Finset.sum_nonneg fun l _ => by have := ZZ_pos k; have := ZZ_pos l; /-> k : ℕ;  x✝¹ : k ∈ Finset.range 5;  l : ℕ;  x✝ : l ∈ Finset.range k;  this✝ : 0 < ZZ k;  this : 0 < ZZ l  ⊢ 0 ≤ ZZ l * ZZ k / ‖NN t l - NN t k‖ -/ positivity
    have e : ∑ i : Fin 11, ∑ j ∈ Finset.Iio i, (1 / 1 : ℝ) = 55 := by simp [Fin.sum_univ_succ]; /-> ⊢ 1 + (1 + 1 + (1 + 1 + 1 + (1 + 1 + 1 + 1 + (1 + 1 + 1 + 1 + 1 + (1 + 1 + 1 + 1 + 1 + 1 + (1 + 1 + 1 + 1 + 1 + 1 + 1 + (1 + 1 + 1 + 1 + 1 + 1 + 1 + 1 + (1 + 1 + 1 + 1 + 1 + 1 + 1 + 1 + 1 + (1 + 1 + 1 + 1 + 1 + 1 + 1 + 1 + 1 + 1))))))))) = 55 -/ norm_num
    simp only [VV, npot, G0, add_zero, Finset.sum_add_distrib, Finset.sum_sub_distrib, e]
    --> ⊢ ∑ x, 1250 - ∑ x_1, ∑ k ∈ Finset.range 5, ZZ k * ‖x x_1 - NN t k‖⁻¹ + 55 + -20000 ≤ ∑ x_1, ∑ j < x_1, 1 / ‖x x_1 - x j‖ - ∑ x_1, ∑ k ∈ Finset.range 5, ZZ k * ‖x x_1 - NN t k‖⁻¹ + EN t
    have : 0 ≤ ∑ i, ∑ j ∈ Finset.Iio i, ‖x i - x j‖⁻¹ := by positivity
    rw [Finset.sum_const]; norm_num; /-> ⊢ 13750 - … + 55 ≤ ∑ x_1, ∑ x_2 < x_1, ‖x x_1 - x x_2‖⁻¹ - … + EN t + 20000 -/ linarith

def Emin : ℝ := sInf (curve '' Set.Icc 0.4 2.2)
def UB (E : ℝ) : Prop := ∃ ψ, St ψ ∧ En 1 ψ ≤ E
def Excl (t : ℝ) : Prop := LB t (Emin + 1e-15)

lemma curve_LB (t) : LB t (curve t) := fun ψ h => by
  --> ⊢ curve t ≤ En t ψ
  rw [curve_eq]; /-> ⊢ sInf (En t '' {ψ | St ψ}) ≤ En t ψ -/ exact csInf_le ⟨_, Set.forall_mem_image.2 (crude t)⟩ ⟨ψ, h, rfl⟩
lemma UB.le {E t L} (h : UB E) (k : LB t L) : L ≤ curve t := by
  obtain ⟨ψ, h, -⟩ := h
  --> ψ : Cf 11 → ℝ;  h : St ψ
  rw [curve_eq]; /-> ⊢ L ≤ sInf (En t '' {ψ | St ψ}) -/ exact le_csInf ⟨_, ψ, h, rfl⟩ (Set.forall_mem_image.2 k)
lemma UB.min {E t} (h : UB E) (a : 0.4 ≤ t) (b : t ≤ 2.2) : LB t Emin := fun ψ k =>
  le_trans (csInf_le ⟨-20000, Set.forall_mem_image.2 fun t _ => h.le (crude t)⟩ ⟨t, ⟨a, b⟩, rfl⟩) (curve_LB t ψ k)

lemma excl {E s L t : ℝ} (h : UB E) (H : LB s L) (u : ℝ) (c : E < 0 ∧ 0 < s ∧ u ≤ 1 ∧ E * (1 - u ^ 2) + 0.0001 < L)
    (d : 0.4 ≤ t ∧ t ≤ 2 ∧ (1 - u) * s ≤ t ∧ t ≤ (1 + u) * s) (o : s ≤ t ∨ 0.401 ≤ t) : Excl t := by
  obtain ⟨c1, c2, c3, c4⟩ := c
  --> c1 : E < 0;  c2 : 0 < s;  c3 : u ≤ 1;  c4 : E * (1 - u ^ 2) + 1e-4 < L
  obtain ⟨d1, d2, d3, d4⟩ := d
  --> d1 : 0.4 ≤ t;  d2 : t ≤ 2;  d3 : (1 - u) * s ≤ t;  d4 : t ≤ (1 + u) * s
  intro ψ k
  --> ψ : Cf 11 → ℝ;  k : St ψ  ⊢ Emin + 1e-15 ≤ En t ψ
  by_contra! N
  --> N : En t ψ < Emin + 1e-15  ⊢ False
  have m : Emin ≤ E := by
    obtain ⟨χ, a, b⟩ := id h
    --> χ : Cf 11 → ℝ;  a : St χ;  b : En 1 χ ≤ E
    exact (h.min (by norm_num) (by norm_num) χ a).trans b
  have cr := crude t ψ k
  --> cr : -20000 ≤ En t ψ
  rw [k.en] at N cr
  --> N : (∫ (x : Fin 11 → Space), kinetic (fun x => 1) ψ x) + ∫ (x : Cf 11), VV t x * ψ x ^ 2 < Emin + 1e-15
  --> cr : -20000 ≤ (∫ (x : Fin 11 → Space), kinetic (fun x => 1) ψ x) + ∫ (x : Cf 11), VV t x * ψ x ^ 2
  have a := H.scale k (l := t / s) (t := t) (by positivity) (by field_simp)
  --> a : L ≤ ((t / s) ^ 2 * ∫ (x : Fin 11 → Space), kinetic (fun x => 1) ψ x) + t / s * ∫ (x : Cf 11), VV t x * ψ x ^ 2
  have b := (h.min (t := t * (1e9 / 999999999)) (by linarith) (by linarith)).scale k (l := 0.999999999) (t := t) (by norm_num) (by linarith)
  --> b : Emin ≤ (0.999999999 ^ 2 * ∫ (x : Fin 11 → Space), kinetic (fun x => 1) ψ x) + 0.999999999 * ∫ (x : Cf 11), VV t x * ψ x ^ 2
  have b' := fun o : 0.401 ≤ t => (h.min (t := t * (1e9 / 1000000001)) (by linarith) (by linarith)).scale k (l := 1.000000001) (t := t) (by norm_num) (by linarith)
  --> b' : 0.401 ≤ t → Emin ≤ (1.000000001 ^ 2 * ∫ (x : Fin 11 → Space), kinetic (fun x => 1) ψ x) + 1.000000001 * ∫ (x : Cf 11), VV t x * ψ x ^ 2
  rw [← le_div_iff₀ c2] at d3
  --> d3 : 1 - u ≤ t / s
  rw [← div_le_iff₀ c2] at d4
  --> d4 : t / s ≤ 1 + u
  rw [← one_le_div c2] at o
  --> o : 1 ≤ t / s ∨ 0.401 ≤ t
  generalize t / s = l at *
  --> l : ℝ;  o : 1 ≤ l ∨ 0.401 ≤ t;  d3 : 1 - u ≤ l;  d4 : l ≤ 1 + u
  --> a : L ≤ (l ^ 2 * ∫ (x : Fin 11 → Space), kinetic (fun x => 1) ψ x) + l * ∫ (x : Cf 11), VV t x * ψ x ^ 2
  generalize (∫ x, kinetic (fun _ => 1) ψ x) = T at *
  --> T : ℝ;  N : T + ∫ (x : Cf 11), VV t x * ψ x ^ 2 < Emin + 1e-15
  --> cr : -20000 ≤ T + ∫ (x : Cf 11), VV t x * ψ x ^ 2
  --> b : Emin ≤ 0.999999999 ^ 2 * T + 0.999999999 * ∫ (x : Cf 11), VV t x * ψ x ^ 2
  --> b' : 0.401 ≤ t → Emin ≤ 1.000000001 ^ 2 * T + 1.000000001 * ∫ (x : Cf 11), VV t x * ψ x ^ 2
  --> a : L ≤ l ^ 2 * T + l * ∫ (x : Cf 11), VV t x * ψ x ^ 2
  generalize (∫ x, VV t x * ψ x ^ 2) = V at *
  --> V : ℝ;  N : T + V < Emin + 1e-15;  cr : -20000 ≤ T + V
  --> b : Emin ≤ 0.999999999 ^ 2 * T + 0.999999999 * V
  --> b' : 0.401 ≤ t → Emin ≤ 1.000000001 ^ 2 * T + 1.000000001 * V;  a : L ≤ l ^ 2 * T + l * V
  have v : 2 * T + V ≤ 0.00004 := by linarith
  have q : (l - 1) ^ 2 ≤ u ^ 2 := sq_le_sq' (by linarith) (by linarith)
  have u1 : u ^ 2 ≤ 1 := pow_le_one₀ (by linarith) c3
  have w : (l ^ 2 - l) * (2 * T + V) ≤ 0.00008 := by
    have l0 : 0 ≤ l := by linarith
    have l2 : 0 ≤ 2 - l := by linarith
    rcases le_or_gt 1 l with l1 | l1
    --> l1 : 1 ≤ l
    · linarith [mul_nonneg (mul_nonneg l0 (sub_nonneg.2 l1)) (sub_nonneg.2 v), mul_nonneg l0 l2]
    --> l1 : l < 1
    · have := b' (o.resolve_left l1.not_ge)
      --> this : Emin ≤ 1.000000001 ^ 2 * T + 1.000000001 * V
      have v' : 0 ≤ 2 * T + V + 0.00004 := by linarith
      linarith [mul_nonneg (mul_nonneg l0 (sub_nonneg.2 l1.le)) v', sq_nonneg l]
  have e : 0 ≤ E + 1e-15 - (T + V) := by linarith
  linarith [mul_nonneg e (sub_nonneg.2 (q.trans u1)), mul_nonneg (neg_nonneg.2 c1.le) (sub_nonneg.2 q), sq_nonneg (l - 1)]

lemma final {E a b : ℝ} (h : UB E) (H : ∀ t, 0.4 ≤ t → t < a → Excl t) (hb : 2.2 < b) : Claim a ∧ ¬Claim b := by
  have u : ∀ a ∈ {a | ∃ ε > 0, ∀ t ∈ Set.Icc (0.4:ℝ) 2.2, curve t ≤ Emin + ε → a ≤ t}, a ≤ 2.2 := by
    rintro a ⟨ε, e, k⟩
    --> H : ∀ (t : ℝ), 0.4 ≤ t → t < a✝ → Excl t;  ε : ℝ;  e : ε > 0
    --> k : ∀ t ∈ Set.Icc 0.4 2.2, curve t ≤ Emin + ε → a ≤ t
    obtain ⟨_, ⟨t, ht, rfl⟩, l⟩ := Real.lt_sInf_add_pos (s := curve '' Set.Icc 0.4 2.2) ⟨_, 1, by norm_num, rfl⟩ e
    --> t : ℝ;  ht : t ∈ Set.Icc 0.4 2.2;  l : curve t < sInf (curve '' Set.Icc 0.4 2.2) + ε
    exact (k t ht l.le).trans ht.2
  have m : a ∈ {a | ∃ ε > 0, ∀ t ∈ Set.Icc (0.4:ℝ) 2.2, curve t ≤ Emin + ε → a ≤ t} :=
    ⟨1e-16, by norm_num, fun t ht l => not_lt.1 fun k => by linarith [h.le (H t ht.1 k)]⟩
  exact ⟨le_csSup ⟨_, u⟩ m, ((csSup_le ⟨_, m⟩ u).trans_lt hb).not_ge⟩
end

end

section
noncomputable section
open MeasureTheory Real
variable {n : ℕ}

structure CI (G : ℝ → Cf n → ℝ) : Prop where
  i : ∀ e, Integrable (G e)
  c : Continuous fun e => ∫ z, G e z

lemma CI.add {F G : ℝ → Cf n → ℝ} (h : CI F) (k : CI G) : CI fun e z => F e z + G e z :=
  ⟨fun e => (h.i e).add (k.i e), (h.c.add k.c).congr fun e => (integral_add (h.i e) (k.i e)).symm⟩

lemma CI.sum {ι : Type*} (s : Finset ι) {F : ι → ℝ → Cf n → ℝ} (h : ∀ i, CI (F i)) : CI fun e z => ∑ i ∈ s, F i e z :=
  ⟨fun e => integrable_finsetSum _ fun i _ => (h i).i e,
    (continuous_finsetSum s fun i _ => (h i).c).congr fun e => (integral_finsetSum _ fun i _ => (h i).i e).symm⟩

lemma CI.base {b f : Cf n → ℝ} {c : ℝ → ℝ} (hc : Continuous c) (hb : Continuous b) (sb : HasCompactSupport b)
    (hf : Integrable f) : CI fun e z => c e * (b (e • z) * f z) := by
  obtain ⟨C, hC⟩ := hb.bounded_above_of_compact_support sb
  --> C : ℝ;  hC : ∀ (x : Cf n), ‖b x‖ ≤ C
  have i (e : ℝ) : Integrable fun z => b (e • z) * f z :=
    Bd.muli ⟨(by fun_prop : Continuous fun z : Cf n => b (e • z)).measurable, C, fun z => hC _⟩ hf
  refine ⟨fun e => (i e).const_mul _, ?_⟩
  --> ⊢ Continuous fun e => ∫ (z : Cf n), c e * (b (e • z) * f z)
  simp only [integral_const_mul]
  --> ⊢ Continuous fun e => c e * ∫ (a : Cf n), b (e • a) * f a
  refine hc.mul (continuous_of_dominated (bound := fun z => C * ‖f z‖) (fun e => (i e).1)
    (fun e => .of_forall fun z => ?_) (hf.norm.const_mul C) (.of_forall fun z => by fun_prop))
  --> e : ℝ;  z : Cf n  ⊢ ‖b (e • z) * f z‖ ≤ C * ‖f z‖
  rw [norm_mul]; gcongr; /-> ⊢ ‖b (e • z)‖ ≤ C -/ exact hC _

def QE (E : ℝ) (ψ : Cf n → ℝ) : ℝ := ∫ x, (kinetic (fun _ => 1) ψ x + (VV 1 x - E) * ψ x ^ 2)

lemma DD_mul {f g : Cf n → ℝ} (hf : Differentiable ℝ f) (hg : Differentiable ℝ g) (i k z) :
    DD i k (fun z => f z * g z) z = DD i k f z * g z + f z * DD i k g z := by
  simp [DD, fderiv_fun_mul (hf z) (hg z)]; /-> ⊢ f z * (fderiv ℝ g z) (Pi.single i (ek k)) + g z * (fderiv ℝ f z) (Pi.single i (ek k)) = (fderiv ℝ f z) (Pi.single i (ek k)) * g z + f z * (fderiv ℝ g z) (Pi.single i (ek k)) -/ ring

lemma DD_cmul {g : Cf n → ℝ} (hg : Differentiable ℝ g) (c : ℝ) (i k z) :
    DD i k (fun z => c * g z) z = c * DD i k g z := by
  rw [DD_mul (differentiable_const c) hg]; /-> ⊢ DD i k (fun x => c) z * g z + c * DD i k g z = c * DD i k g z -/ simp [DD]

lemma ub_cs {E : ℝ} {ψ : Cf 11 → ℝ} (c : ContDiff ℝ (⊤ : ℕ∞) ψ) (s : HasCompactSupport ψ) (p : Pauli 6 ψ)
    (h : QE E ψ < 0) : UB E := by
  have cs : CS ψ := ⟨c.of_le (by simp), s⟩
  have i0 : Integrable fun x => ψ x ^ 2 := by simpa using (Sg.const 1).cs cs
  have i1 := (sg_VV (n := 10) 1).cs cs
  --> i1 : Integrable (fun x => VV 1 x * ψ x ^ 2) volume
  have hp : 0 < ∫ x, ψ x ^ 2 := by
    refine (integral_nonneg fun x => sq_nonneg (ψ x)).lt_of_ne fun e => h.not_ge (integral_nonneg_of_ae ?_)
    --> e : 0 = ∫ (x : Cf 11), ψ x ^ 2
    --> ⊢ 0 ≤ᵐ[volume] fun x => kinetic (fun x => 1) ψ x + (VV 1 x - E) * ψ x ^ 2
    filter_upwards [(integral_eq_zero_iff_of_nonneg (fun x => sq_nonneg (ψ x)) i0).1 e.symm] with x hx
    --> x : Fin 11 → Space;  hx : ψ x ^ 2 = 0 x  ⊢ 0 x ≤ kinetic (fun x => 1) ψ x + (VV 1 x - E) * ψ x ^ 2
    simp only [Pi.zero_apply] at hx ⊢
    --> hx : ψ x ^ 2 = 0  ⊢ 0 ≤ kinetic (fun x => 1) ψ x + (VV 1 x - E) * ψ x ^ 2
    rw [hx, kinetic_eq, mul_zero, add_zero]; /-> ⊢ 0 ≤ ∑ i, (∑ k, DD i k ψ x ^ 2) / 2 -/ positivity
  have e : QE E ψ = En 1 ψ - E * ∫ x, ψ x ^ 2 := by
    rw [QE, En, ← integral_const_mul, ← integral_sub (by exact cs.kin.add i1) (i0.const_mul E)]
    --> ⊢ ∫ (x : Fin 11 → Space), kinetic (fun x => 1) ψ x + (VV 1 x - E) * ψ x ^ 2 = ∫ (a : Cf 11), kinetic (fun x => 1) ψ a + VV 1 a * ψ a ^ 2 - E * ψ a ^ 2
    congr 1; ext x; /-> x : Fin 11 → Space  ⊢ kinetic (fun x => 1) ψ x + (VV 1 x - E) * ψ x ^ 2 = kinetic (fun x => 1) ψ x + VV 1 x * ψ x ^ 2 - E * ψ x ^ 2 -/ ring
  obtain ⟨r, hr⟩ : ∃ r : ℝ, r ^ 2 = (∫ x, ψ x ^ 2)⁻¹ := ⟨_, sq_sqrt (inv_pos.2 hp).le⟩
  refine ⟨fun x => r * ψ x, ⟨contDiff_const.mul c, s.mul_left, fun i j a b x => ?_, ?_⟩, ?_⟩
  --> i j : Fin 11;  a : i ≠ j;  b : ↑i < 6 ↔ ↑j < 6;  x : Fin 11 → Space
  --> ⊢ (fun x => r * ψ x) (x ∘ ⇑(Equiv.swap i j)) = -(fun x => r * ψ x) x
  · simp only [p i j a b x]; /-> ⊢ r * -ψ x = -(r * ψ x) -/ ring
  --> ⊢ ∫ (x : Cf 11), (fun x => r * ψ x) x ^ 2 = 1
  · simp only [mul_pow, integral_const_mul, hr]; /-> ⊢ (∫ (x : Cf 11), ψ x ^ 2)⁻¹ * ∫ (a : Cf 11), ψ a ^ 2 = 1 -/ exact inv_mul_cancel₀ hp.ne'
  --> ⊢ (En 1 fun x => r * ψ x) ≤ E
  · have : En 1 (fun x => r * ψ x) = r ^ 2 * En 1 ψ := by
      rw [En, En, ← integral_const_mul]; congr 1; ext x
      --> x : Fin 11 → Space
      --> ⊢ kinetic (fun x => 1) (fun x => r * ψ x) x + VV 1 x * (r * ψ x) ^ 2 = r ^ 2 * (kinetic (fun x => 1) ψ x + VV 1 x * ψ x ^ 2)
      simp only [kinetic_eq, DD_cmul (c.differentiable (by simp)), mul_pow, ← Finset.mul_sum, ← Finset.sum_div]; /-> ⊢ (r ^ 2 * ∑ i, ∑ i_1, DD i i_1 ψ x ^ 2) / 2 + VV 1 x * (r ^ 2 * ψ x ^ 2) = r ^ 2 * ((∑ i, ∑ k, DD i k ψ x ^ 2) / 2 + VV 1 x * ψ x ^ 2) -/ ring
    rw [this, hr, inv_mul_le_iff₀ hp]; /-> ⊢ En 1 ψ ≤ (∫ (x : Cf 11), ψ x ^ 2) * E -/ linarith

lemma ub_nice {E : ℝ} {ψ : Cf 11 → ℝ} (c : ContDiff ℝ (⊤ : ℕ∞) ψ) (p : Pauli 6 ψ) (n0 : Nice ψ)
    (n1 : ∀ i k, Nice (DD i k ψ)) (h : QE E ψ < 0) : UB E := by
  have iv : Integrable fun x => (VV 1 x - E) * ψ x ^ 2 := by
    have a := Integrable.of_integral_ne_zero h.ne
    --> a : Integrable (fun a => kinetic (fun x => 1) ψ a + (VV 1 a - E) * ψ a ^ 2) volume
    have b : Integrable fun x => kinetic (fun _ => 1) ψ x := by
      simp only [kinetic_eq, sq]
      --> ⊢ Integrable (fun x => ∑ x_1, (∑ x_2, DD x_1 x_2 ψ x * DD x_1 x_2 ψ x) / 2) volume
      exact integrable_finsetSum _ fun i _ => (integrable_finsetSum _ fun k _ => ((n1 i k).mul (n1 i k)).i).div_const _
    --> b : Integrable (fun x => kinetic (fun x => 1) ψ x) volume
    exact (a.sub b).congr (.of_forall fun x => by simp)
  obtain ⟨χ, c1, s1, z1, p1⟩ : ∃ χ : Cf 11 → ℝ, ContDiff ℝ (⊤ : ℕ∞) χ ∧ HasCompactSupport χ ∧ χ 0 = 1 ∧
      ∀ (σ : Equiv.Perm (Fin 11)) z, χ (z ∘ σ) = χ z := by
    let b : ContDiffBump (0 : Space) := ⟨1, 2, one_pos, one_lt_two⟩
    refine ⟨fun z => ∏ i, b (z i), contDiff_prod fun i _ => b.contDiff.comp (contDiff_apply ℝ Space i), ?_, ?_,
      fun σ z => Equiv.prod_comp σ fun i => b (z i)⟩
    --> ⊢ HasCompactSupport fun z => ∏ i, ↑b (z i)
    · refine HasCompactSupport.intro (isCompact_closedBall 0 2) fun z hz => ?_
      --> z : Cf 11;  hz : z ∉ Metric.closedBall 0 2  ⊢ ∏ i, ↑b (z i) = 0
      rw [mem_closedBall_zero_iff, pi_norm_le_iff_of_nonneg zero_le_two] at hz
      --> hz : ¬∀ (i : Fin 11), ‖z i‖ ≤ 2
      obtain ⟨i, hi⟩ := not_forall.1 hz
      --> i : Fin 11;  hi : ¬‖z i‖ ≤ 2
      exact Finset.prod_eq_zero (Finset.mem_univ i) (b.zero_of_le_dist (by rw [dist_zero_right]; /-> ⊢ b.rOut ≤ ‖z i‖ -/ exact (not_le.1 hi).le))
    --> ⊢ (fun z => ∏ i, ↑b (z i)) 0 = 1
    · exact Finset.prod_eq_one fun i _ => b.one_of_mem_closedBall (by simp [b])
  have dχ := c1.differentiable (by simp)
  --> dχ : Differentiable ℝ χ
  have dψ := c.differentiable (by simp)
  --> dψ : Differentiable ℝ ψ
  have cd (i k) : Continuous (DD i k χ) := (c1.continuous_fderiv (by simp)).clm_apply continuous_const
  have sd (i k) : HasCompactSupport (DD i k χ) := s1.fderiv_apply ℝ _
  have dd (e : ℝ) (i k z) : DD i k (fun z => χ (e • z) * ψ z) z = e * DD i k χ (e • z) * ψ z + χ (e • z) * DD i k ψ z := by
    rw [DD_mul (by fun_prop) dψ]; /-> ⊢ DD i k (fun z => χ (e • z)) z * ψ z + χ (e • z) * DD i k ψ z = … -/ simp [DD, fderiv_comp_smul]
  have H := (CI.sum Finset.univ fun i => CI.sum Finset.univ fun k =>
    ((CI.base (c := fun e => e ^ 2 / 2) (by fun_prop) ((cd i k).mul (cd i k)) (sd i k).mul_left (n0.mul n0).i).add
    (CI.base (c := fun e => e) (by fun_prop) ((cd i k).mul c1.continuous) s1.mul_left (n0.mul (n1 i k)).i)).add
    (CI.base (c := fun _ => 1 / 2) (by fun_prop) (c1.continuous.mul c1.continuous) s1.mul_left ((n1 i k).mul (n1 i k)).i)).add
    (CI.base (c := fun _ => 1) (by fun_prop) (c1.continuous.mul c1.continuous) s1.mul_left iv)
  --> H : CI fun e z => ∑ i, ∑ i_1, (e ^ 2 / 2 * ((DD i i_1 χ * DD i i_1 χ) (e • z) * (ψ z * ψ z)) + e * ((DD i i_1 χ * χ) (e • z) * (ψ z * DD i i_1 ψ z)) + 1 / 2 * ((χ * χ) (e • z) * (DD i i_1 ψ z * DD i i_1 ψ z))) + 1 * ((χ * χ) (e • z) * ((VV 1 z - E) * ψ z ^ 2))
  have K : Continuous fun e : ℝ => QE E fun z => χ (e • z) * ψ z := by
    refine H.c.congr fun e => ?_
    --> e : ℝ
    --> ⊢ ∫ (z : Cf 11), ∑ i, ∑ i_1, (e ^ 2 / 2 * ((DD i i_1 χ * DD i i_1 χ) (e • z) * (ψ z * ψ z)) + e * ((DD i i_1 χ * χ) (e • z) * (ψ z * DD i i_1 ψ z)) + 1 / 2 * ((χ * χ) (e • z) * (DD i i_1 ψ z * DD i i_1 ψ z))) + 1 * ((χ * χ) (e • z) * ((VV 1 z - E) * ψ z ^ 2)) = QE E fun z => χ (e • z) * ψ z
    rw [QE]; congr 1; ext z
    --> z : Cf 11
    --> ⊢ … = kinetic (fun x => 1) (fun z => χ (e • z) * ψ z) z + (VV 1 z - E) * (χ (e • z) * ψ z) ^ 2
    simp only [kinetic_eq, dd, Finset.sum_div, Pi.mul_apply]
    --> ⊢ ∑ x, ∑ x_1, (e ^ 2 / 2 * (DD x x_1 χ (e • z) * DD x x_1 χ (e • z) * (ψ z * ψ z)) + e * (DD x x_1 χ (e • z) * χ (e • z) * (ψ z * DD x x_1 ψ z)) + 1 / 2 * (χ (e • z) * χ (e • z) * (DD x x_1 ψ z * DD x x_1 ψ z))) + 1 * (χ (e • z) * χ (e • z) * ((VV 1 z - E) * ψ z ^ 2)) = ∑ x, ∑ i, (e * DD x i χ (e • z) * ψ z + χ (e • z) * DD x i ψ z) ^ 2 / 2 + …
    congr 1
    --> ⊢ ∑ x, ∑ x_1, (e ^ 2 / 2 * (DD x x_1 χ (e • z) * DD x x_1 χ (e • z) * (ψ z * ψ z)) + e * (DD x x_1 χ (e • z) * χ (e • z) * (ψ z * DD x x_1 ψ z)) + 1 / 2 * (χ (e • z) * χ (e • z) * (DD x x_1 ψ z * DD x x_1 ψ z))) = ∑ x, ∑ i, (e * DD x i χ (e • z) * ψ z + χ (e • z) * DD x i ψ z) ^ 2 / 2
    · exact Finset.sum_congr rfl fun i _ => Finset.sum_congr rfl fun k _ => by ring
    --> ⊢ 1 * (χ (e • z) * χ (e • z) * ((VV 1 z - E) * ψ z ^ 2)) = (VV 1 z - E) * (χ (e • z) * ψ z) ^ 2
    · ring
  have K0 : (QE E fun z => χ ((0 : ℝ) • z) * ψ z) < 0 := by simpa [z1] using h
  obtain ⟨e, e0, he⟩ := (K.continuousAt.eventually (gt_mem_nhds K0)).exists_gt
  --> e : ℝ;  e0 : 0 < e;  he : (QE E fun z => χ (e • z) * ψ z) < 0
  refine ub_cs ((c1.comp (contDiff_const_smul e)).mul c) (s1.comp_smul e0.ne').mul_right (fun i j a b x => ?_) he
  --> i j : Fin 11;  a : i ≠ j;  b : ↑i < 6 ↔ ↑j < 6;  x : Fin 11 → Space
  --> ⊢ (χ ∘ fun p => e • p) (x ∘ ⇑(Equiv.swap i j)) * ψ (x ∘ ⇑(Equiv.swap i j)) = -((χ ∘ fun p => e • p) x * ψ x)
  show χ ((e • x) ∘ Equiv.swap i j) * ψ _ = -(χ (e • x) * ψ x)
  --> ⊢ χ ((e • x) ∘ ⇑(Equiv.swap i j)) * ψ (x ∘ ⇑(Equiv.swap i j)) = -(χ (e • x) * ψ x)
  rw [p1, p i j a b x]; /-> ⊢ χ (e • x) * -ψ x = -(χ (e • x) * ψ x) -/ ring

structure HI {X : Type*} [MeasureSpace X] (F : X → ℝ) (v : ℝ) : Prop where
  i : Integrable F
  e : ∫ x, F x = v

section
variable {X : Type*} [MeasureSpace X] {F G : X → ℝ} {v w : ℝ}
lemma HI.add (h : HI F v) (k : HI G w) : HI (fun x => F x + G x) (v + w) :=
  ⟨h.i.add k.i, by rw [integral_add h.i k.i, h.e, k.e]⟩
lemma HI.cmul (h : HI F v) (c : ℝ) : HI (fun x => c * F x) (c * v) := ⟨h.i.const_mul c, by rw [integral_const_mul, h.e]⟩
lemma HI.sum {ι : Type*} (s : Finset ι) {F : ι → X → ℝ} {v : ι → ℝ} (h : ∀ i ∈ s, HI (F i) (v i)) :
    HI (fun x => ∑ i ∈ s, F i x) (∑ i ∈ s, v i) := …  -- left out, as it's much like another proof
lemma HI.congr (h : HI F v) (a : ∀ x, F x = G x) (b : v = w) : HI G w := by rwa [← funext a, ← b]
lemma HI.of (h : Integrable F) : HI F (∫ x, F x) := ⟨h, rfl⟩
end

lemma hi_one {ρ : Fin n → Space → ℝ} (h : ∀ l, Nice (ρ l)) (i : Fin n) {u : Space → ℝ} {v : ℝ} (hu : HI u v) :
    HI (fun z : Cf n => u (z i) * ∏ l ∈ Finset.univ.erase i, ρ l (z l)) (v * ∏ l ∈ Finset.univ.erase i, ∫ x, ρ l x) := by
  have a (l) : Integrable (if l = i then u else ρ l) := by split_ifs; /-> h✝ : l = i  ⊢ Integrable u volume -/ exacts [hu.i, (h l).i]
  refine (HI.mk (Integrable.fintype_prod a) (integral_fintype_prod_volume_eq_prod _)).congr (fun z => ?_) ?_
  --> z : Fin n → Space
  --> ⊢ ∏ i_1, (if i_1 = i then u else ρ i_1) (z i_1) = u (z i) * ∏ l ∈ Finset.univ.erase i, ρ l (z l)
  all_goals
    rw [← Finset.mul_prod_erase _ _ (Finset.mem_univ i), if_pos rfl]
    try rw [hu.e]
    congr 1
    exact Finset.prod_congr rfl fun l hl => by rw [if_neg (Finset.ne_of_mem_erase hl)]

def two (ρ ρ' : Space → ℝ) : ℝ := ∫ p : Space × Space, ρ p.1 * (ρ' p.2 / ‖p.2 - p.1‖)

lemma hi_two {ρ : Fin (n+2) → Space → ℝ} (h : ∀ l, Nice (ρ l)) {i j : Fin (n+2)} (ne : j ≠ i) :
    HI (fun z : Cf (n+2) => 1 / ‖z i - z j‖ * ∏ l, ρ l (z l))
      (two (ρ i) (ρ j) * ∏ l, if l = i ∨ l = j then 1 else ∫ x, ρ l x) := by
  refine ⟨(sg_pair ne).i ρ h, ?_⟩
  --> ⊢ ∫ (x : Cf (n + 2)), 1 / ‖x i - x j‖ * ∏ l, ρ l (x l) = two (ρ i) (ρ j) * …
  obtain ⟨σ, rfl, rfl⟩ : ∃ σ : Equiv.Perm (Fin (n+2)), σ 0 = i ∧ σ 1 = j := by
    refine ⟨Equiv.swap 0 i * Equiv.swap 1 (Equiv.swap 0 i j), ?_, by simp⟩
    --> ⊢ (Equiv.swap 0 i * Equiv.swap 1 ((Equiv.swap 0 i) j)) 0 = i
    rw [Equiv.Perm.mul_apply, Equiv.swap_apply_of_ne_of_ne (x := 0) (a := 1) (by simp), Equiv.swap_apply_left]
    --> ⊢ 0 ≠ (Equiv.swap 0 i) j
    rw [ne_comm, Ne, Equiv.swap_apply_eq_iff]; /-> ⊢ ¬j = (Equiv.swap 0 i) 0 -/ simpa using ne
  --> ⊢ ∫ (x : Cf (n + 2)), 1 / ‖x (σ 0) - x (σ 1)‖ * ∏ l, ρ l (x l) = two (ρ (σ 0)) (ρ (σ 1)) * ∏ l, if l = σ 0 ∨ l = σ 1 then 1 else ∫ (x : Space), ρ l x
  have e1 := perm_int σ fun z : Cf (n+2) => 1 / ‖z 0 - z 1‖ * ∏ l, ρ (σ l) (z l)
  --> e1 : ∫ (z : Cf (n + 2)), 1 / ‖(z ∘ ⇑σ) 0 - (z ∘ ⇑σ) 1‖ * ∏ l, ρ (σ l) ((z ∘ ⇑σ) l) = ∫ (z : Cf (n + 2)), 1 / ‖z 0 - z 1‖ * ∏ l, ρ (σ l) (z l)
  have e2 (z : Cf (n+2)) : ∏ l, ρ (σ l) (z (σ l)) = ∏ l, ρ l (z l) := Equiv.prod_comp σ fun l => ρ l (z l)
  simp only [Function.comp_apply, e2] at e1
  --> e1 : ∫ (z : Cf (n + 2)), 1 / ‖z (σ 0) - z (σ 1)‖ * ∏ l, ρ l (z l) = …
  rw [e1, ← int_mp ((sg_pair (by simp : (1 : Fin (n+2)) ≠ 0)).i _ fun l => h (σ l)) (cons2_mp n), ← Equiv.prod_comp σ]
  --> ⊢ ∫ (x : (Space × Space) × Cf n), 1 / ‖Fin.cons x.1.1 (Fin.cons x.1.2 x.2) 0 - Fin.cons x.1.1 (Fin.cons x.1.2 x.2) 1‖ * ∏ j, ρ (σ j) (Fin.cons x.1.1 (Fin.cons x.1.2 x.2) j) = two (ρ (σ 0)) (ρ (σ 1)) * ∏ i, if σ i = σ 0 ∨ σ i = σ 1 then 1 else ∫ (x : Space), ρ (σ i) x
  have e3 := integral_prod_mul (μ := volume) (ν := volume) (fun p : Space × Space => ρ (σ 0) p.1 * (ρ (σ 1) p.2 / ‖p.2 - p.1‖))
    (fun z : Cf n => ∏ l : Fin n, ρ (σ l.succ.succ) (z l))
  --> e3 : ∫ (z : (Space × Space) × Cf n), ρ (σ 0) z.1.1 * (ρ (σ 1) z.1.2 / ‖z.1.2 - z.1.1‖) * ∏ l, ρ (σ l.succ.succ) (z.2 l) ∂volume.prod volume = (∫ (x : Space × Space), ρ (σ 0) x.1 * (ρ (σ 1) x.2 / ‖x.2 - x.1‖)) * ∫ (y : Cf n), ∏ l, ρ (σ l.succ.succ) (y l)
  rw [integral_fintype_prod_volume_eq_prod fun l : Fin n => ρ (σ l.succ.succ)] at e3
  --> e3 : … = … * ∏ i, ∫ (x : Space), ρ (σ i.succ.succ) x
  refine Eq.trans ?_ (e3.trans ?_)
  --> ⊢ … = ∫ (z : (Space × Space) × Cf n), ρ (σ 0) z.1.1 * (ρ (σ 1) z.1.2 / ‖z.1.2 - z.1.1‖) * ∏ l, ρ (σ l.succ.succ) (z.2 l) ∂volume.prod volume
  · refine integral_congr_ae (.of_forall fun p => ?_)
    --> p : (Space × Space) × Cf n  ⊢ (fun x => …) p = (fun z => …) p
    simp only [Fin.prod_univ_succ, Fin.cons_zero, Fin.cons_succ, Fin.cons_one]
    --> ⊢ 1 / ‖p.1.1 - p.1.2‖ * (ρ (σ 0) p.1.1 * (ρ (σ (Fin.succ 0)) p.1.2 * ∏ x, ρ (σ x.succ.succ) (p.2 x))) = ρ (σ 0) p.1.1 * (ρ (σ 1) p.1.2 / ‖p.1.2 - p.1.1‖) * ∏ x, ρ (σ x.succ.succ) (p.2 x)
    rw [norm_sub_rev, Fin.succ_zero_eq_one]; /-> ⊢ 1 / ‖p.1.2 - p.1.1‖ * (ρ (σ 0) p.1.1 * (ρ (σ 1) p.1.2 * ∏ x, ρ (σ x.succ.succ) (p.2 x))) = … -/ ring
  --> ⊢ (∫ (x : Space × Space), ρ (σ 0) x.1 * (ρ (σ 1) x.2 / ‖x.2 - x.1‖)) * ∏ i, ∫ (x : Space), ρ (σ i.succ.succ) x = …
  · congr 1
    --> ⊢ ∏ i, ∫ (x : Space), ρ (σ i.succ.succ) x = ∏ i, if σ i = σ 0 ∨ σ i = σ 1 then 1 else ∫ (x : Space), ρ (σ i) x
    simp [Fin.prod_univ_succ, Fin.succ_succ_ne_one]

def PR (f : Fin n → Space → ℝ) (z : Cf n) : ℝ := ∏ l, f l (z l)

lemma PR_cd {f : Fin n → Space → ℝ} {m} (h : ∀ l, ContDiff ℝ m (f l)) : ContDiff ℝ m (PR f) :=
  contDiff_prod fun i _ => (h i).comp (contDiff_apply ℝ Space i)

lemma PR_DD {f : Fin n → Space → ℝ} (h : ∀ l, H1 (f l)) (i k z) :
    DD i k (PR f) z = Dk k (f i) (z i) * ∏ l ∈ Finset.univ.erase i, f l (z l) := by
  have := HasFDerivAt.finsetProd (u := Finset.univ) (g := fun l (z : Cf n) => f l (z l)) fun l _ =>
    ((h l).c.differentiable (by simp) (z l)).hasFDerivAt.comp z (hasFDerivAt_apply (𝕜 := ℝ) l z)
  --> this : HasFDerivAt (fun x => ∏ i, f i (x i)) (∑ i, (∏ j ∈ Finset.univ.erase i, f j (z j)) • fderiv ℝ (f i) (z i) ∘SL ContinuousLinearMap.proj i) z
  unfold DD PR
  --> ⊢ (fderiv ℝ (fun z => ∏ l, f l (z l)) z) (Pi.single i (ek k)) = …
  rw [this.fderiv, ContinuousLinearMap.sum_apply, Finset.sum_eq_single i]
  --> ⊢ ((∏ j ∈ Finset.univ.erase i, f j (z j)) • fderiv ℝ (f i) (z i) ∘SL ContinuousLinearMap.proj i) (Pi.single i (ek k)) = …
  · simp [Dk, mul_comm]
  --> ⊢ ∀ b ∈ Finset.univ, b ≠ i → ((∏ j ∈ Finset.univ.erase b, f j (z j)) • fderiv ℝ (f b) (z b) ∘SL ContinuousLinearMap.proj b) (Pi.single i (ek k)) = 0
  · intro l _ hl; /-> l : Fin n;  a✝ : l ∈ Finset.univ;  hl : l ≠ i  ⊢ ((∏ j ∈ Finset.univ.erase l, f j (z j)) • fderiv ℝ (f l) (z l) ∘SL ContinuousLinearMap.proj l) (Pi.single i (ek k)) = 0 -/ simp [hl]
  --> ⊢ i ∉ Finset.univ → ((∏ j ∈ Finset.univ.erase i, f j (z j)) • fderiv ℝ (f i) (z i) ∘SL ContinuousLinearMap.proj i) (Pi.single i (ek k)) = 0
  · simp

lemma nice_one {ρ : Fin n → Space → ℝ} (h : ∀ l, Nice (ρ l)) (i : Fin n) {u : Space → ℝ} (hu : Nice u) :
    Nice fun z : Cf n => u (z i) * ∏ l ∈ Finset.univ.erase i, ρ l (z l) := by
  refine ⟨(hu.b.comp (measurable_pi_apply i)).mul ?_, (hi_one h i (.of hu.i)).i⟩
  --> ⊢ Bd fun z => ∏ l ∈ Finset.univ.erase i, ρ l (z l)
  induction (Finset.univ.erase i) using Finset.induction_on with
  --> ⊢ Bd fun z => ∏ l ∈ ∅, ρ l (z l)
  | empty => simpa using Bd.const 1
  --> a : Fin n;  s : Finset (Fin n);  ha : a ∉ s;  ih : Bd fun z => ∏ l ∈ s, ρ l (z l)
  --> ⊢ Bd fun z => ∏ l ∈ insert a s, ρ l (z l)
  | insert a s ha ih => simp only [Finset.prod_insert ha]; /-> ⊢ Bd fun z => ρ a (z a) * ∏ l ∈ s, ρ l (z l) -/ exact ((h a).b.comp (measurable_pi_apply a)).mul ih

def G0 : GS := ⟨0, 0, 0, 0⟩
lemma G0_ok : G0.ok := by simp [GS.ok, G0]
def HH (E : ℝ) (f g : Space → ℝ) : ℝ := KK f g / 2 - PP (npot ZZ (NN 1) G0) f g + (EN 1 - E) / 11 * ip f g
def WW (E : ℝ) (f f' g g' : Space → ℝ) : ℝ := two (fun x => f x * g x) (fun x => f' x * g' x) / 2 + HH E f g * ip f' g' / 10
def BB {α : Type*} (W : α → α → α → α → ℝ) (S : α → α → ℝ) (f g : Fin n → α) : ℝ :=
  ∑ i, ∑ j, if j ≠ i then W (f i) (f j) (g i) (g j) * ∏ l, (if l = i ∨ l = j then 1 else S (f l) (g l)) else 0

lemma sum_half (F : Fin n → Fin n → ℝ) (h : ∀ i j, F i j = F j i) :
    ∑ i, ∑ j ∈ Finset.univ.erase i, F i j = 2 * ∑ i, ∑ j ∈ Finset.Iio i, F i j := by
  simp only [← Finset.filter_ne', ← Finset.filter_gt_eq_Iio, Finset.sum_filter, two_mul]
  conv_rhs => arg 2; rw [Finset.sum_comm]
  simp only [← Finset.sum_add_distrib]
  refine Finset.sum_congr rfl fun i _ => Finset.sum_congr rfl fun j _ => ?_
  rcases lt_trichotomy i j with a | a | a
  · simp [a, a.ne', a.not_gt, h i j]
  · simp [a]
  · simp [a, a.ne, a.not_gt]

lemma hi_BB (E : ℝ) {f g : Fin 11 → Space → ℝ} (hf : ∀ l, H1 (f l)) (hg : ∀ l, H1 (g l)) :
    HI (fun z => (∑ i, ∑ k, DD i k (PR f) z * DD i k (PR g) z) / 2 + (VV 1 z - E) * (PR f z * PR g z)) (BB (WW E) ip f g) := by
  have N (l) : Nice fun x => f l x * g l x := (hf l).n.mul (hg l).n
  have h1 (i) : HI (fun x => (∑ k, Dk k (f i) x * Dk k (g i) x) / 2 +
      ((EN 1 - E) / 11 - ∑ k ∈ Finset.range 5, ZZ k * ‖x - NN 1 k‖⁻¹) * (f i x * g i x)) (HH E (f i) (g i)) := by
    refine ((((HI.sum Finset.univ fun k _ => HI.of (((hf i).d k).mul ((hg i).d k)).i).cmul (1/2)).add
      ((HI.of (npot_pot ZZ (NN 1) G0_ok _ _ (hf i) (hg i))).cmul (-1))).add ((HI.of (N i).i).cmul ((EN 1 - E) / 11))).congr (fun x => ?_) ?_
    --> x : Space
    --> ⊢ 1 / 2 * ∑ i_1, Dk i_1 (f i) x * Dk i_1 (g i) x + -1 * (npot ZZ (NN 1) G0 x * (f i x * g i x)) + (EN 1 - E) / 11 * (f i x * g i x) = …
    · simp only [npot, GS.f, G0, Finset.sum_range_zero]; /-> ⊢ … + -1 * ((… + 0) * (f i x * g i x)) + (EN 1 - E) / 11 * (f i x * g i x) = (∑ i_1, Dk i_1 (f i) x * Dk i_1 (g i) x) / 2 + ((EN 1 - E) / 11 - ∑ k ∈ Finset.range 5, ZZ k * ‖x - NN 1 k‖⁻¹) * (f i x * g i x) -/ ring
    --> ⊢ ((1 / 2 * ∑ i_1, ∫ (x : Space), Dk i_1 (f i) x * Dk i_1 (g i) x) + -1 * ∫ (x : Space), npot ZZ (NN 1) G0 x * (f i x * g i x)) + (EN 1 - E) / 11 * ∫ (x : Space), f i x * g i x = HH E (f i) (g i)
    · simp only [HH, KK, PP, ip]; /-> ⊢ … = ((∑ k, ∫ (x : Space), Dk k (f i) x * Dk k (g i) x) / 2 - ∫ (x : Space), npot ZZ (NN 1) G0 x * (f i x * g i x)) + (EN 1 - E) / 11 * ∫ (x : Space), f i x * g i x -/ ring
  refine ((HI.sum Finset.univ fun i _ => hi_one N i (h1 i)).add ((HI.sum Finset.univ fun i _ =>
    HI.sum (Finset.univ.erase i) fun j hj => hi_two (n := 9) N (Finset.ne_of_mem_erase hj)).cmul (1/2))).congr (fun z => ?_) ?_
  --> z : Cf 11
  --> ⊢ ∑ i, ((∑ k, Dk k (f i) (z i) * Dk k (g i) (z i)) / 2 + ((EN 1 - E) / 11 - ∑ k ∈ Finset.range 5, ZZ k * ‖z i - NN 1 k‖⁻¹) * (f i (z i) * g i (z i))) * ∏ l ∈ Finset.univ.erase i, f l (z l) * g l (z l) + 1 / 2 * ∑ i, ∑ i_1 ∈ Finset.univ.erase i, 1 / ‖z i - z i_1‖ * ∏ l, f l (z l) * g l (z l) = …
  · have e1 (i) : ((∑ k, Dk k (f i) (z i) * Dk k (g i) (z i)) / 2 +
        ((EN 1 - E) / 11 - ∑ k ∈ Finset.range 5, ZZ k * ‖z i - NN 1 k‖⁻¹) * (f i (z i) * g i (z i))) * ∏ l ∈ Finset.univ.erase i, f l (z l) * g l (z l)
        = (∑ k, DD i k (PR f) z * DD i k (PR g) z) / 2 + ((EN 1 - E) / 11 - ∑ k ∈ Finset.range 5, ZZ k * ‖z i - NN 1 k‖⁻¹) * (PR f z * PR g z) := by
      simp only [PR_DD hf, PR_DD hg, Fin.sum_univ_three]
      simp only [PR, ← Finset.mul_prod_erase Finset.univ _ (Finset.mem_univ i), Finset.prod_mul_distrib]; ring
    have e2 : ∏ l, f l (z l) * g l (z l) = PR f z * PR g z := Finset.prod_mul_distrib
    simp only [e1, e2]
    --> ⊢ ∑ x, ((∑ k, DD x k (PR f) z * DD x k (PR g) z) / 2 + ((EN 1 - E) / 11 - ∑ k ∈ Finset.range 5, ZZ k * ‖z x - NN 1 k‖⁻¹) * (PR f z * PR g z)) + 1 / 2 * ∑ x, ∑ x_1 ∈ Finset.univ.erase x, 1 / ‖z x - z x_1‖ * (PR f z * PR g z) = …
    simp only [VV, Finset.sum_add_distrib, ← Finset.sum_mul, ← Finset.sum_div, Finset.sum_sub_distrib]
    --> ⊢ … + ((∑ x, EN 1 - ∑ x, E) / 11 - ∑ x, ∑ k ∈ Finset.range 5, ZZ k * ‖z x - NN 1 k‖⁻¹) * (PR f z * PR g z) + 1 / 2 * ((∑ i, ∑ i_1 ∈ Finset.univ.erase i, 1 / ‖z i - z i_1‖) * (PR f z * PR g z)) = (∑ i, ∑ k, DD i k (PR f) z * DD i k (PR g) z) / 2 + (∑ x, ∑ j < x, 1 / ‖z x - z j‖ - ∑ x, ∑ k ∈ Finset.range 5, ZZ k * ‖z x - NN 1 k‖⁻¹ + EN 1 - E) * (PR f z * PR g z)
    rw [sum_half (fun i j => 1 / ‖z i - z j‖) fun i j => by rw [norm_sub_rev]]
    --> ⊢ … + 1 / 2 * ((2 * ∑ i, ∑ j < i, 1 / ‖z i - z j‖) * (PR f z * PR g z)) = …
    simp only [Finset.sum_const, Finset.card_univ, Fintype.card_fin, nsmul_eq_mul]; push_cast; /-> ⊢ … + ((11 * EN 1 - 11 * E) / 11 - …) * (PR f z * PR g z) + … = … + (∑ i, ∑ j < i, 1 / ‖z i - z j‖ - … + EN 1 - E) * (PR f z * PR g z) -/ ring
  --> ⊢ ((∑ i, HH E (f i) (g i) * ∏ l ∈ Finset.univ.erase i, ∫ (x : Space), f l x * g l x) + 1 / 2 * ∑ i, ∑ i_1 ∈ Finset.univ.erase i, (two (fun x => f i x * g i x) fun x => f i_1 x * g i_1 x) * ∏ l, if l = i ∨ l = i_1 then 1 else ∫ (x : Space), f l x * g l x) = BB (WW E) ip f g
  · rw [BB, Finset.mul_sum, ← Finset.sum_add_distrib]
    --> ⊢ ∑ x, ((HH E (f x) (g x) * ∏ l ∈ Finset.univ.erase x, ∫ (x : Space), f l x * g l x) + 1 / 2 * ∑ i ∈ Finset.univ.erase x, (two (fun x_1 => f x x_1 * g x x_1) fun x => f i x * g i x) * ∏ l, if l = x ∨ l = i then 1 else ∫ (x : Space), f l x * g l x) = ∑ i, ∑ j, if j ≠ i then WW E (f i) (f j) (g i) (g j) * ∏ l, if l = i ∨ l = j then 1 else ip (f l) (g l) else 0
    refine Finset.sum_congr rfl fun i _ => ?_
    --> i : Fin 11;  x✝ : i ∈ Finset.univ
    --> ⊢ ((HH E (f i) (g i) * ∏ l ∈ Finset.univ.erase i, ∫ (x : Space), f l x * g l x) + 1 / 2 * ∑ i_1 ∈ Finset.univ.erase i, (two (fun x => f i x * g i x) fun x => f i_1 x * g i_1 x) * ∏ l, if l = i ∨ l = i_1 then 1 else ∫ (x : Space), f l x * g l x) = …
    rw [← Finset.sum_filter, Finset.filter_ne']
    --> ⊢ … = ∑ a ∈ Finset.univ.erase i, WW E (f i) (f a) (g i) (g a) * ∏ l, if l = i ∨ l = a then 1 else ip (f l) (g l)
    have e : ∀ x : ℝ, x = ∑ _j ∈ Finset.univ.erase i, x / 10 := fun x => by
      --> x : ℝ  ⊢ x = ∑ _j ∈ Finset.univ.erase i, x / 10
      rw [Finset.sum_const, Finset.card_erase_of_mem (Finset.mem_univ i)]; simp; /-> ⊢ x = 10 * (x / 10) -/ ring
    rw [e (HH _ _ _ * _), Finset.mul_sum, ← Finset.sum_add_distrib]
    --> ⊢ ∑ x ∈ Finset.univ.erase i, (… / 10 + 1 / 2 * ((two (fun x => f i x * g i x) fun x_1 => f x x_1 * g x x_1) * ∏ l, if l = i ∨ l = x then 1 else ∫ (x : Space), f l x * g l x)) = …
    refine Finset.sum_congr rfl fun j hj => ?_
    --> j : Fin 11;  hj : j ∈ Finset.univ.erase i
    --> ⊢ … + 1 / 2 * ((two (fun x => f i x * g i x) fun x => f j x * g j x) * ∏ l, if l = i ∨ l = j then 1 else ∫ (x : Space), f l x * g l x) = WW E (f i) (f j) (g i) (g j) * ∏ l, if l = i ∨ l = j then 1 else ip (f l) (g l)
    have : (∏ l, if l = i ∨ l = j then 1 else ∫ x, f l x * g l x) = ∏ l ∈ (Finset.univ.erase i).erase j, ∫ x, f l x * g l x := by
      rw [Finset.prod_ite, Finset.prod_const_one, one_mul]; congr 1; ext l; /-> l : Fin 11  ⊢ l ∈ {x | ¬(x = i ∨ x = j)} ↔ l ∈ (Finset.univ.erase i).erase j -/ simp [and_comm]
    simp only [WW, ip]
    --> ⊢ … = ((two (fun x => f i x * g i x) fun x => f j x * g j x) / 2 + (HH E (f i) (g i) * ∫ (x : Space), f j x * g j x) / 10) * ∏ l, if l = i ∨ l = j then 1 else ∫ (x : Space), f l x * g l x
    rw [← Finset.mul_prod_erase _ _ hj, ← this]; /-> ⊢ HH E (f i) (g i) * ((∫ (x : Space), f j x * g j x) * …) / 10 + 1 / 2 * (… * …) = ((two (fun x => f i x * g i x) fun x => f j x * g j x) / 2 + (HH E (f i) (g i) * ∫ (x : Space), f j x * g j x) / 10) * ∏ l, if l = i ∨ l = j then 1 else ∫ (x : Space), f l x * g l x -/ ring

theorem ub_sum {E : ℝ} {ι : Type*} (s : Finset ι) (c : ι → ℝ) (f : ι → Fin 11 → Space → ℝ) (h1 : ∀ a i, H1 (f a i))
    (sm : ∀ a i, ContDiff ℝ (⊤ : ℕ∞) (f a i)) (p : Pauli 6 fun z => ∑ a ∈ s, c a * PR (f a) z)
    (h : ∑ a ∈ s, ∑ b ∈ s, c a * c b * BB (WW E) ip (f a) (f b) < 0) : UB E := by
  have df (a) : Differentiable ℝ (PR (f a)) := (PR_cd (sm a)).differentiable (by simp)
  have dd (i k) : DD i k (fun z => ∑ a ∈ s, c a * PR (f a) z) = fun z => ∑ a ∈ s, c a * DD i k (PR (f a)) z := by
    ext z
    --> z : Cf 11  ⊢ DD i k (fun z => ∑ a ∈ s, c a * PR (f a) z) z = ∑ a ∈ s, c a * DD i k (PR (f a)) z
    simp only [← DD_cmul (df _)]
    --> ⊢ DD i k (fun z => ∑ a ∈ s, c a * PR (f a) z) z = ∑ x ∈ s, DD i k (fun z => c x * PR (f x) z) z
    rw [DD, fderiv_fun_sum fun a _ => (df a z).const_mul _, ContinuousLinearMap.sum_apply]; /-> ⊢ ∑ i_1 ∈ s, (fderiv ℝ (fun y => c i_1 * PR (f i_1) y) z) (Pi.single i (ek k)) = … -/ rfl
  refine ub_nice (ContDiff.sum fun a _ => contDiff_const.mul (PR_cd (sm a))) p (Nice.sum _ fun a _ => Nice.cmul ?_ _) (fun i k => ?_) ?_
  --> a : ι;  x✝ : a ∈ s  ⊢ Nice (PR (f a))
  · convert nice_one (fun l => (h1 a l).n) 0 (h1 a 0).n using 2 with z
    --> z : Cf 11  ⊢ PR (f a) z = f a 0 (z 0) * ∏ l ∈ Finset.univ.erase 0, f a l (z l)
    exact (Finset.mul_prod_erase Finset.univ (fun l => f a l (z l)) (Finset.mem_univ 0)).symm
  --> i : Fin 11;  k : Fin 3  ⊢ Nice (DD i k fun x => ∑ i ∈ s, c i * PR (f i) x)
  · simp only [dd, PR_DD (h1 _)]
    --> ⊢ Nice fun z => ∑ x ∈ s, c x * (Dk k (f x i) (z i) * ∏ l ∈ Finset.univ.erase i, f x l (z l))
    exact Nice.sum _ fun a _ => (nice_one (fun l => (h1 a l).n) i ((h1 a i).d k)).cmul _
  --> ⊢ (QE E fun x => ∑ i ∈ s, c i * PR (f i) x) < 0
  · refine lt_of_eq_of_lt ((HI.sum s fun a _ => HI.sum s fun b _ => (hi_BB E (h1 a) (h1 b)).cmul (c a * c b)).congr (fun z => ?_) rfl).e h
    --> z : Cf 11
    --> ⊢ ∑ i ∈ s, ∑ i_1 ∈ s, c i * c i_1 * ((∑ i_2, ∑ k, DD i_2 k (PR (f i)) z * DD i_2 k (PR (f i_1)) z) / 2 + (VV 1 z - E) * (PR (f i) z * PR (f i_1) z)) = kinetic (fun x => 1) (fun x => ∑ i ∈ s, c i * PR (f i) x) z + (VV 1 z - E) * (fun x => ∑ i ∈ s, c i * PR (f i) x) z ^ 2
    have q (u : ι → ℝ) : (∑ a ∈ s, c a * u a) ^ 2 = ∑ w ∈ s ×ˢ s, c w.1 * c w.2 * (u w.1 * u w.2) := by
      rw [sq, Finset.sum_mul_sum, Finset.sum_product]
      --> ⊢ ∑ i ∈ s, ∑ j ∈ s, c i * u i * (c j * u j) = ∑ x ∈ s, ∑ y ∈ s, c (x, y).1 * c (x, y).2 * (u (x, y).1 * u (x, y).2)
      exact Finset.sum_congr rfl fun a _ => Finset.sum_congr rfl fun b _ => by ring
    simp only [kinetic_eq, dd, q]
    --> ⊢ … = ∑ x, (∑ x_1, ∑ w ∈ s ×ˢ s, c w.1 * c w.2 * (DD x x_1 (PR (f w.1)) z * DD x x_1 (PR (f w.2)) z)) / 2 + (VV 1 z - E) * ∑ w ∈ s ×ˢ s, c w.1 * c w.2 * (PR (f w.1) z * PR (f w.2) z)
    rw [← Finset.sum_product']
    --> ⊢ ∑ x ∈ s ×ˢ s, c x.1 * c x.2 * ((∑ i, ∑ k, DD i k (PR (f x.1)) z * DD i k (PR (f x.2)) z) / 2 + (VV 1 z - E) * (PR (f x.1) z * PR (f x.2) z)) = …
    simp only [mul_add, Finset.sum_add_distrib, Finset.sum_div, Finset.mul_sum]
    --> ⊢ ∑ x ∈ s ×ˢ s, ∑ x_1, ∑ i, c x.1 * c x.2 * (DD x_1 i (PR (f x.1)) z * DD x_1 i (PR (f x.2)) z / 2) + ∑ x ∈ s ×ˢ s, c x.1 * c x.2 * ((VV 1 z - E) * (PR (f x.1) z * PR (f x.2) z)) = ∑ x, ∑ x_1, ∑ i ∈ s ×ˢ s, c i.1 * c i.2 * (DD x x_1 (PR (f i.1)) z * DD x x_1 (PR (f i.2)) z) / 2 + ∑ i ∈ s ×ˢ s, (VV 1 z - E) * (c i.1 * c i.2 * (PR (f i.1) z * PR (f i.2) z))
    congr 1
    --> ⊢ ∑ x ∈ s ×ˢ s, ∑ x_1, ∑ i, c x.1 * c x.2 * (DD x_1 i (PR (f x.1)) z * DD x_1 i (PR (f x.2)) z / 2) = ∑ x, ∑ x_1, ∑ i ∈ s ×ˢ s, c i.1 * c i.2 * (DD x x_1 (PR (f i.1)) z * DD x x_1 (PR (f i.2)) z) / 2
    · rw [Finset.sum_comm]; refine Finset.sum_congr rfl fun i _ => ?_
      --> i : Fin 11;  x✝ : i ∈ Finset.univ
      --> ⊢ ∑ x ∈ s ×ˢ s, ∑ i_1, c x.1 * c x.2 * (DD i i_1 (PR (f x.1)) z * DD i i_1 (PR (f x.2)) z / 2) = ∑ x, ∑ i_1 ∈ s ×ˢ s, c i_1.1 * c i_1.2 * (DD i x (PR (f i_1.1)) z * DD i x (PR (f i_1.2)) z) / 2
      rw [Finset.sum_comm]
      --> ⊢ ∑ y, ∑ x ∈ s ×ˢ s, c x.1 * c x.2 * (DD i y (PR (f x.1)) z * DD i y (PR (f x.2)) z / 2) = …
      exact Finset.sum_congr rfl fun a _ => Finset.sum_congr rfl fun b _ => by ring
    --> ⊢ ∑ x ∈ s ×ˢ s, c x.1 * c x.2 * ((VV 1 z - E) * (PR (f x.1) z * PR (f x.2) z)) = ∑ i ∈ s ×ˢ s, (VV 1 z - E) * (c i.1 * c i.2 * (PR (f i.1) z * PR (f i.2) z))
    · exact Finset.sum_congr rfl fun a _ => by ring

end
end

section
noncomputable section
open MeasureTheory Real Finset
variable {n : ℕ}

def chi (k : ℕ) : ℝ := if k % 3 = 1 then 1 else if k % 3 = 2 then -1 else 0
def chiH : ℕ →* ℝ where
  toFun := chi
  map_one' := by simp [chi]
  map_mul' a b := by
    --> ⊢ chi (a * b) = chi a * chi b
    unfold chi
    --> ⊢ (if a * b % 3 = 1 then 1 else if a * b % 3 = 2 then -1 else 0) = (if a % 3 = 1 then 1 else if a % 3 = 2 then -1 else 0) * if b % 3 = 1 then 1 else if b % 3 = 2 then -1 else 0
    rw [Nat.mul_mod]
    --> ⊢ (if a % 3 * (b % 3) % 3 = 1 then 1 else if a % 3 * (b % 3) % 3 = 2 then -1 else 0) = …
    have ha : a % 3 < 3 := Nat.mod_lt _ (by norm_num)
    have hb : b % 3 < 3 := Nat.mod_lt _ (by norm_num)
    generalize a % 3 = x at *
    --> x : ℕ;  ha : x < 3
    --> ⊢ (if x * (b % 3) % 3 = 1 then 1 else if x * (b % 3) % 3 = 2 then -1 else 0) = (if x = 1 then 1 else if x = 2 then -1 else 0) * …
    generalize b % 3 = y at *
    --> y : ℕ;  hb : y < 3
    --> ⊢ (if x * y % 3 = 1 then 1 else if x * y % 3 = 2 then -1 else 0) = … * if y = 1 then 1 else if y = 2 then -1 else 0
    interval_cases x <;> interval_cases y <;> norm_num
lemma chi_prod {ι : Type*} (s : Finset ι) (f : ι → ℕ) : chi (∏ i ∈ s, f i) = ∏ i ∈ s, chi (f i) := map_prod chiH f s
def s3 (n : ℕ) (K : ℕ → ℕ) : ℕ := ∏ b ∈ range n, ∏ a ∈ range b, if K a < K b then 1 else if K a = K b then 0 else 2
def ovl (n : ℕ) (K J : ℕ → ℕ) : ℝ := ∑ τ : Equiv.Perm (Fin n), if ∀ l : Fin n, K l = J (τ l) then sg τ else 0

lemma chi_s3 (K : ℕ → ℕ) : chi (s3 n K) = ∏ b : Fin n, ∏ a ∈ Iio b, if K a < K b then (1:ℝ) else if K a = K b then 0 else -1 := by
  rw [s3, chi_prod, Finset.prod_range]
  --> ⊢ ∏ i, chi (∏ a ∈ range ↑i, if K a < K ↑i then 1 else if K a = K ↑i then 0 else 2) = …
  refine prod_congr rfl fun b _ => ?_
  --> b : Fin n;  x✝ : b ∈ univ
  --> ⊢ chi (∏ a ∈ range ↑b, if K a < K ↑b then 1 else if K a = K ↑b then 0 else 2) = …
  rw [chi_prod, ← Nat.Iio_eq_range, ← Fin.map_valEmbedding_Iio, prod_map]
  --> ⊢ ∏ x < b, chi (if K (Fin.valEmbedding x) < K ↑b then 1 else if K (Fin.valEmbedding x) = K ↑b then 0 else 2) = …
  refine prod_congr rfl fun a _ => ?_
  --> a : Fin n;  x✝ : a ∈ Iio b
  --> ⊢ chi (if K (Fin.valEmbedding a) < K ↑b then 1 else if K (Fin.valEmbedding a) = K ↑b then 0 else 2) = …
  simp only [Fin.valEmbedding_apply]
  --> ⊢ chi (if K ↑a < K ↑b then 1 else if K ↑a = K ↑b then 0 else 2) = …
  by_cases h : K a < K b <;> by_cases h' : K a = K b <;> simp [h, h', chi]

lemma ovl_eq {K J : ℕ → ℕ} (hJ : StrictMono fun a : Fin n => J a) (h : ∀ a : Fin n, ∃ b : Fin n, K a = J b) : ovl n K J = chi (s3 n K) := by
  choose f hf using h
  --> f : Fin n → Fin n;  hf : ∀ (a : Fin n), K ↑a = J ↑(f a)
  rw [chi_s3, ovl]
  --> ⊢ (∑ τ, if ∀ (l : Fin n), K ↑l = J ↑(τ l) then sg τ else 0) = ∏ b, ∏ a < b, if K ↑a < K ↑b then 1 else if K ↑a = K ↑b then 0 else -1
  by_cases hi : Function.Injective f
  --> hi : Function.Injective f
  · let σ : Equiv.Perm (Fin n) := Equiv.ofBijective f hi.bijective_of_finite
    rw [sum_eq_single σ]
    --> ⊢ (if ∀ (l : Fin n), K ↑l = J ↑(σ l) then sg σ else 0) = …
    · rw [if_pos (show ∀ l : Fin n, K l = J (σ l) from hf), sg, Equiv.Perm.sign_eq_prod_prod_Iio]
      --> ⊢ ↑↑(∏ j, ∏ i < j, if σ i < σ j then 1 else -1) = …
      push_cast
      --> ⊢ ∏ x, ∏ i < x, ↑↑(if σ i < σ x then 1 else -1) = …
      refine prod_congr rfl fun b _ => prod_congr rfl fun a ha => ?_
      --> b : Fin n;  x✝ : b ∈ univ;  a : Fin n;  ha : a ∈ Iio b
      --> ⊢ ↑↑(if σ a < σ b then 1 else -1) = if K ↑a < K ↑b then 1 else if K ↑a = K ↑b then 0 else -1
      have h1 : K a < K b ↔ σ a < σ b := by rw [hf, hf]; /-> ⊢ J ↑(f a) < J ↑(f b) ↔ σ a < σ b -/ exact hJ.lt_iff_lt
      have h2 : K a ≠ K b := by
        rw [hf, hf]; intro h; /-> h : J ↑(f a) = J ↑(f b)  ⊢ False -/ exact (mem_Iio.1 ha).ne (hi (hJ.injective h))
      by_cases h3 : σ a < σ b <;> simp [h1, h2, h3]
    --> ⊢ ∀ b ∈ univ, b ≠ σ → (if ∀ (l : Fin n), K ↑l = J ↑(b l) then sg b else 0) = 0
    · intro τ _ hτ
      --> τ : Equiv.Perm (Fin n);  a✝ : τ ∈ univ;  hτ : τ ≠ σ
      --> ⊢ (if ∀ (l : Fin n), K ↑l = J ↑(τ l) then sg τ else 0) = 0
      refine if_neg fun h => hτ (Equiv.ext fun l => hJ.injective ?_)
      --> h : ∀ (l : Fin n), K ↑l = J ↑(τ l);  l : Fin n  ⊢ J ↑(τ l) = J ↑(σ l)
      exact (h l).symm.trans (hf l)
    --> ⊢ σ ∉ univ → (if ∀ (l : Fin n), K ↑l = J ↑(σ l) then sg σ else 0) = 0
    · simp
  --> hi : ¬Function.Injective f
  · obtain ⟨a, b, e, hab⟩ : ∃ a b : Fin n, K a = K b ∧ a < b := by
      obtain ⟨a, b, e, hab⟩ := Function.not_injective_iff.1 hi
      --> a b : Fin n;  e : f a = f b;  hab : a ≠ b
      rcases lt_or_gt_of_ne hab with h | h
      --> h : a < b
      · exact ⟨a, b, by rw [hf, hf, e], h⟩
      --> h : b < a
      · exact ⟨b, a, by rw [hf, hf, e], h⟩
    rw [prod_eq_zero (mem_univ b) (prod_eq_zero (mem_Iio.2 hab) (by simp [e]))]
    --> ⊢ (∑ τ, if ∀ (l : Fin n), K ↑l = J ↑(τ l) then sg τ else 0) = 0
    refine sum_eq_zero fun τ _ => if_neg fun h => hab.ne (τ.injective (hJ.injective ?_))
    --> τ : Equiv.Perm (Fin n);  x✝ : τ ∈ univ;  h : ∀ (l : Fin n), K ↑l = J ↑(τ l)  ⊢ J ↑(τ a) = J ↑(τ b)
    exact (h a).symm.trans (e.trans (h b))

def ms (n : ℕ) (J : ℕ → ℕ) (p : ℕ) : ℕ := ∏ a ∈ range n, if J a = p then 0 else 1
lemma ms_zero {J : ℕ → ℕ} {p : ℕ} : ms n J p = 0 ↔ ∃ b : Fin n, p = J b := by
  rw [ms, Finset.prod_range, prod_eq_zero_iff]; /-> ⊢ (∃ a ∈ univ, (if J ↑a = p then 0 else 1) = 0) ↔ ∃ b, p = J ↑b -/ simp [eq_comm]
def miss (n : ℕ) (I J : ℕ → ℕ) : ℕ := ∑ a ∈ range n, ms n J (I a)
def upd (I : ℕ → ℕ) (i j p q a : ℕ) : ℕ := if a = i then p else if a = j then q else I a
def fre (n : ℕ) (I : ℕ → ℕ) (i j p : ℕ) : ℕ := if p = I i ∨ p = I j then 1 else ms n I p
def mel (n M : ℕ) (W : ℕ → ℕ → ℕ → ℕ → ℝ) (I J : ℕ → ℕ) : ℝ :=
  ∑ i ∈ range n, ∑ j ∈ range n, if j ≠ i ∧ miss n I J = ms n J (I i) + ms n J (I j) then
    ∑ k ∈ range n, if k / 6 = i / 6 ∧ fre n I i j (J k) ≠ 0 then
      ∑ l ∈ range n, if l / 6 = j / 6 ∧ fre n I i j (J l) ≠ 0 then
        chi (s3 n (upd I i j (J k) (J l))) * W (I i % M) (I j % M) (J k % M) (J l % M) else 0 else 0 else 0

lemma miss_iff {I J : ℕ → ℕ} {i j : Fin n} (h : j ≠ i) :
    miss n I J = ms n J (I i) + ms n J (I j) ↔ ∀ a : Fin n, a ≠ j → a ≠ i → ∃ b : Fin n, I a = J b := by
  rw [miss, Finset.sum_range, ← add_sum_erase _ _ (mem_univ i), ← add_sum_erase _ _ (mem_erase.2 ⟨h, mem_univ j⟩)]
  --> ⊢ ms n J (I ↑i) + (ms n J (I ↑j) + ∑ x ∈ (univ.erase i).erase j, ms n J (I ↑x)) = ms n J (I ↑i) + ms n J (I ↑j) ↔ …
  simp [ms_zero]

def ws (σ : Equiv.Perm (Fin n)) : ℝ := if ∀ l, (σ l).val / 6 = l.val / 6 then sg σ else 0
lemma ws_mul (τ : Equiv.Perm (Fin n)) {σ : Equiv.Perm (Fin n)} (h : ∀ l, (σ l).val / 6 = l.val / 6) : ws (τ * σ) = ws τ * sg σ := by
  have : (∀ l, ((τ * σ) l).val / 6 = l.val / 6) ↔ ∀ l, (τ l).val / 6 = l.val / 6 := by
    rw [← σ.forall_congr_right (q := fun l => (τ l).val / 6 = l.val / 6)]; /-> ⊢ (∀ (l : Fin n), ↑((τ * σ) l) / 6 = ↑l / 6) ↔ ∀ (a : Fin n), ↑(τ (σ a)) / 6 = ↑(σ a) / 6 -/ simp [h]
  simp only [ws, this, sg_mul]; /-> ⊢ (if ∀ (l : Fin n), ↑(τ l) / 6 = ↑l / 6 then sg τ * sg σ else 0) = (if ∀ (l : Fin n), ↑(τ l) / 6 = ↑l / 6 then sg τ else 0) * sg σ -/ split_ifs <;> simp

def DT (n M : ℕ) (I : ℕ → ℕ) : Prop := ∀ a < n, I a / M = a / 6 ∧ ∀ b < a, I b < I a
lemma DT.sm {M : ℕ} {I : ℕ → ℕ} (h : DT n M I) : StrictMono fun a : Fin n => I a := fun a b e => (h b b.2).2 a e

lemma slater1 {M : ℕ} {I J : ℕ → ℕ} (hI : DT n M I) (hJ : DT n M J) {i j : Fin n} (h : j ≠ i) (w : ℕ → ℕ → ℝ) :
    ∑ τ : Equiv.Perm (Fin n), ws τ * (w (τ i) (τ j) * ∏ l, (if l = i ∨ l = j then 1 else if I l % M = J (τ l) % M then (1:ℝ) else 0)) =
    ∑ k : Fin n, ∑ l : Fin n, if k.val / 6 = i.val / 6 ∧ l.val / 6 = j.val / 6 then ovl n (upd I i j (J k) (J l)) J * w k l else 0 := by
  have hv : j.val ≠ i.val := Fin.val_ne_of_ne h
  have key : ∀ (τ : Equiv.Perm (Fin n)) (k l : Fin n), ((k.val / 6 = i.val / 6 ∧ l.val / 6 = j.val / 6) ∧ ∀ a : Fin n, upd I i j (J k) (J l) a = J (τ a)) ↔
      (l = τ j ∧ k = τ i ∧ (∀ a, (τ a).val / 6 = a.val / 6) ∧ ∀ a : Fin n, (a = i ∨ a = j) ∨ I a % M = J (τ a) % M) := by
    intro τ k l
    --> τ : Equiv.Perm (Fin n);  k l : Fin n
    constructor
    --> ⊢ ((↑k / 6 = ↑i / 6 ∧ ↑l / 6 = ↑j / 6) ∧ ∀ (a : Fin n), upd I (↑i) (↑j) (J ↑k) (J ↑l) ↑a = J ↑(τ a)) → l = τ j ∧ k = τ i ∧ (∀ (a : Fin n), ↑(τ a) / 6 = ↑a / 6) ∧ ∀ (a : Fin n), (a = i ∨ a = j) ∨ I ↑a % M = J ↑(τ a) % M
    · rintro ⟨⟨a1, a2⟩, a3⟩
      --> a3 : ∀ (a : Fin n), upd I (↑i) (↑j) (J ↑k) (J ↑l) ↑a = J ↑(τ a);  a1 : ↑k / 6 = ↑i / 6
      --> a2 : ↑l / 6 = ↑j / 6
      have b1 : k = τ i := hJ.sm.injective (by simpa [upd] using a3 i)
      have b2 : l = τ j := hJ.sm.injective (by simpa [upd, hv] using a3 j)
      have b3 : ∀ a : Fin n, ¬ (a = i ∨ a = j) → I a = J (τ a) := fun a ha => by
        --> a : Fin n;  ha : ¬(a = i ∨ a = j)  ⊢ I ↑a = J ↑(τ a)
        rw [not_or] at ha
        --> ha : ¬a = i ∧ ¬a = j
        simpa [upd, Fin.val_inj, ha.1, ha.2] using a3 a
      refine ⟨b2, b1, fun a => ?_, fun a => ?_⟩
      --> a : Fin n  ⊢ ↑(τ a) / 6 = ↑a / 6
      · by_cases ha : a = i ∨ a = j
        --> ha : a = i ∨ a = j
        · rcases ha with rfl | rfl
          --> h : j ≠ a;  hv : ↑j ≠ ↑a;  a3 : ∀ (a_1 : Fin n), upd I (↑a) (↑j) (J ↑k) (J ↑l) ↑a_1 = J ↑(τ a_1)
          --> a1 : ↑k / 6 = ↑a / 6;  b1 : k = τ a;  b3 : ∀ (a_1 : Fin n), ¬(a_1 = a ∨ a_1 = j) → I ↑a_1 = J ↑(τ a_1)
          · rw [← b1, a1]
          --> h : a ≠ i;  hv : ↑a ≠ ↑i;  a3 : ∀ (a_1 : Fin n), upd I (↑i) (↑a) (J ↑k) (J ↑l) ↑a_1 = J ↑(τ a_1)
          --> a2 : ↑l / 6 = ↑a / 6;  b2 : l = τ a;  b3 : ∀ (a_1 : Fin n), ¬(a_1 = i ∨ a_1 = a) → I ↑a_1 = J ↑(τ a_1)
          · rw [← b2, a2]
        --> ha : ¬(a = i ∨ a = j)
        · rw [← (hJ _ (τ a).2).1, ← b3 a ha, (hI _ a.2).1]
      --> a : Fin n
      · rw [or_iff_not_imp_left]; intro ha; /-> ha : ¬(a = i ∨ a = j)  ⊢ I ↑a % M = J ↑(τ a) % M -/ rw [b3 a ha]
    --> ⊢ (l = τ j ∧ …) → (↑k / 6 = ↑i / 6 ∧ ↑l / 6 = ↑j / 6) ∧ ∀ (a : Fin n), upd I (↑i) (↑j) (J ↑k) (J ↑l) ↑a = J ↑(τ a)
    · rintro ⟨rfl, rfl, a1, a2⟩
      --> a1 : ∀ (a : Fin n), ↑(τ a) / 6 = ↑a / 6
      --> a2 : ∀ (a : Fin n), (a = i ∨ a = j) ∨ I ↑a % M = J ↑(τ a) % M
      --> ⊢ (↑(τ i) / 6 = ↑i / 6 ∧ ↑(τ j) / 6 = ↑j / 6) ∧ ∀ (a : Fin n), upd I (↑i) (↑j) (J ↑(τ i)) (J ↑(τ j)) ↑a = J ↑(τ a)
      refine ⟨⟨a1 _, a1 _⟩, fun a => ?_⟩
      --> a : Fin n
      simp only [upd, Fin.val_inj]
      --> ⊢ (if a = i then J ↑(τ i) else if a = j then J ↑(τ j) else I ↑a) = J ↑(τ a)
      split_ifs with c1 c2
      --> c1 : a = i  ⊢ J ↑(τ i) = J ↑(τ a)
      · rw [c1]
      --> c1 : ¬a = i;  c2 : a = j  ⊢ J ↑(τ j) = J ↑(τ a)
      · rw [c2]
      --> c1 : ¬a = i;  c2 : ¬a = j  ⊢ I ↑a = J ↑(τ a)
      · have e1 := (a2 a).resolve_left (by tauto)
        --> e1 : I ↑a % M = J ↑(τ a) % M
        rw [← Nat.div_add_mod (I a) M, e1, (hI _ a.2).1, ← a1 a, ← (hJ _ (τ a).2).1, Nat.div_add_mod]
  have e1 : ∀ k l : Fin n, (if k.val / 6 = i.val / 6 ∧ l.val / 6 = j.val / 6 then ovl n (upd I i j (J k) (J l)) J * w k l else 0) =
      ∑ τ : Equiv.Perm (Fin n), if ((k.val / 6 = i.val / 6 ∧ l.val / 6 = j.val / 6) ∧ ∀ a : Fin n, upd I i j (J k) (J l) a = J (τ a)) then sg τ * w k l else 0 := by
    intro k l
    --> k l : Fin n
    by_cases c : k.val / 6 = i.val / 6 ∧ l.val / 6 = j.val / 6
    --> c : ↑k / 6 = ↑i / 6 ∧ ↑l / 6 = ↑j / 6
    · simp [c, ovl, sum_mul]
    --> c : ¬(↑k / 6 = ↑i / 6 ∧ ↑l / 6 = ↑j / 6)
    · simp only [c, false_and, if_false, sum_const_zero]
  simp only [e1, key]
  --> ⊢ … = ∑ x, ∑ x_1, ∑ x_2, if x_1 = x_2 j ∧ x = x_2 i ∧ (∀ (a : Fin n), ↑(x_2 a) / 6 = ↑a / 6) ∧ ∀ (a : Fin n), (a = i ∨ a = j) ∨ I ↑a % M = J ↑(x_2 a) % M then sg x_2 * w ↑x ↑x_1 else 0
  symm
  --> ⊢ (∑ x, …) = ∑ τ, ws τ * (w ↑(τ i) ↑(τ j) * ∏ l, if l = i ∨ l = j then 1 else if I ↑l % M = J ↑(τ l) % M then 1 else 0)
  rw [sum_congr rfl fun k _ => sum_comm, sum_comm]
  --> ⊢ (∑ y, ∑ x, ∑ x_1, if x_1 = y j ∧ x = y i ∧ (∀ (a : Fin n), ↑(y a) / 6 = ↑a / 6) ∧ ∀ (a : Fin n), (a = i ∨ a = j) ∨ I ↑a % M = J ↑(y a) % M then sg y * w ↑x ↑x_1 else 0) = …
  refine sum_congr rfl fun τ _ => ?_
  --> τ : Equiv.Perm (Fin n);  x✝ : τ ∈ univ
  --> ⊢ (∑ x, ∑ x_1, if x_1 = τ j ∧ x = τ i ∧ (∀ (a : Fin n), ↑(τ a) / 6 = ↑a / 6) ∧ ∀ (a : Fin n), (a = i ∨ a = j) ∨ I ↑a % M = J ↑(τ a) % M then sg τ * w ↑x ↑x_1 else 0) = …
  have e2 : ∏ l, (if l = i ∨ l = j then 1 else if I l % M = J (τ l) % M then (1:ℝ) else 0) = if ∀ a : Fin n, (a = i ∨ a = j) ∨ I a % M = J (τ a) % M then 1 else 0 := by
    simp only [← ite_or]
    --> ⊢ (∏ x, if (x = i ∨ x = j) ∨ I ↑x % M = J ↑(τ x) % M then 1 else 0) = …
    rw [Finset.prod_boole]; /-> ⊢ (if ∀ i_1 ∈ univ, (i_1 = i ∨ i_1 = j) ∨ I ↑i_1 % M = J ↑(τ i_1) % M then 1 else 0) = … -/ simp only [mem_univ, true_implies]
  rw [e2, ws]
  --> ⊢ … = (if ∀ (l : Fin n), ↑(τ l) / 6 = ↑l / 6 then sg τ else 0) * (w ↑(τ i) ↑(τ j) * if ∀ (a : Fin n), (a = i ∨ a = j) ∨ I ↑a % M = J ↑(τ a) % M then 1 else 0)
  simp only [ite_and, sum_ite_eq', mem_univ, if_true]
  --> ⊢ (if ∀ (a : Fin n), ↑(τ a) / 6 = ↑a / 6 then if … then sg τ * w ↑(τ i) ↑(τ j) else 0 else 0) = …
  split_ifs <;> simp

lemma slater {M : ℕ} {I J : ℕ → ℕ} (hI : DT n M I) (hJ : DT n M J) (W : ℕ → ℕ → ℕ → ℕ → ℝ) :
    ∑ τ : Equiv.Perm (Fin n), ws τ * BB W (fun p q => if p = q then 1 else 0) (fun l : Fin n => I l % M) (fun l => J (τ l) % M) = mel n M W I J := by
  simp only [BB, mel, mul_sum, Finset.sum_range]
  rw [sum_comm]; refine sum_congr rfl fun i _ => ?_
  --> i : Fin n;  x✝ : i ∈ univ  ⊢ (long)
  rw [sum_comm]; refine sum_congr rfl fun j _ => ?_
  --> j : Fin n;  x✝ : j ∈ univ  ⊢ (long)
  by_cases h : j = i
  --> h : j = i  ⊢ (long)
  · simp [h]
  --> h : ¬j = i  ⊢ (long)
  have hv : j.val ≠ i.val := Fin.val_ne_of_ne h
  simp only [ne_eq, h, hv, not_false_eq_true, if_true, true_and]
  rw [slater1 hI hJ h fun k l => W (I i % M) (I j % M) (J k % M) (J l % M)]
  have u : ∀ p q (a : Fin n), a ≠ j → a ≠ i → upd I i j p q a = I a := fun p q a h1 h2 => by simp [upd, Fin.val_inj, h1, h2]
  have fr : ∀ p q (m : Fin n), m = i ∨ m = j → fre n I i j (upd I i j p q m) = 0 → ovl n (upd I i j p q) J = 0 := by
    intro p q m hm e
    --> p q : ℕ;  m : Fin n;  hm : m = i ∨ m = j;  e : fre n I (↑i) (↑j) (upd I (↑i) (↑j) p q ↑m) = 0
    refine sum_eq_zero fun τ _ => if_neg fun c => ?_
    --> τ : Equiv.Perm (Fin n);  x✝ : τ ∈ univ;  c : ∀ (l : Fin n), upd I (↑i) (↑j) p q ↑l = J ↑(τ l)
    --> ⊢ False
    unfold fre at e
    --> e : (if upd I (↑i) (↑j) p q ↑m = I ↑i ∨ upd I (↑i) (↑j) p q ↑m = I ↑j then 1 else ms n I (upd I (↑i) (↑j) p q ↑m)) = 0
    split_ifs at e with c1
    --> c1 : ¬(upd I (↑i) (↑j) p q ↑m = I ↑i ∨ upd I (↑i) (↑j) p q ↑m = I ↑j)
    --> e : ms n I (upd I (↑i) (↑j) p q ↑m) = 0
    obtain ⟨b, hb⟩ := ms_zero.1 e
    --> b : Fin n;  hb : upd I (↑i) (↑j) p q ↑m = I ↑b
    have b1 : b ≠ i := by rintro rfl; /-> x✝ : b ∈ univ;  h : ¬j = b;  hv : ↑j ≠ ↑b;  u : ∀ (p q : ℕ) (a : Fin n), a ≠ j → a ≠ b → upd I (↑b) (↑j) p q ↑a = I ↑a;  hm : m = b ∨ m = j;  c : ∀ (l : Fin n), upd I (↑b) (↑j) p q ↑l = J ↑(τ l);  c1 : ¬(upd I (↑b) (↑j) p q ↑m = I ↑b ∨ upd I (↑b) (↑j) p q ↑m = I ↑j);  e : ms n I (upd I (↑b) (↑j) p q ↑m) = 0;  hb : upd I (↑b) (↑j) p q ↑m = I ↑b  ⊢ False -/ exact c1 (.inl hb)
    have b2 : b ≠ j := by rintro rfl; /-> x✝ : b ∈ univ;  h : ¬b = i;  hv : ↑b ≠ ↑i;  u : ∀ (p q : ℕ) (a : Fin n), a ≠ b → a ≠ i → upd I (↑i) (↑b) p q ↑a = I ↑a;  hm : m = i ∨ m = b;  c : ∀ (l : Fin n), upd I (↑i) (↑b) p q ↑l = J ↑(τ l);  c1 : ¬(upd I (↑i) (↑b) p q ↑m = I ↑i ∨ upd I (↑i) (↑b) p q ↑m = I ↑b);  e : ms n I (upd I (↑i) (↑b) p q ↑m) = 0;  hb : upd I (↑i) (↑b) p q ↑m = I ↑b  ⊢ False -/ exact c1 (.inr hb)
    rw [← u p q b b2 b1, c, c] at hb
    --> hb : J ↑(τ m) = J ↑(τ b)
    have := τ.injective (hJ.sm.injective hb)
    --> this : m = b
    subst this; /-> hb : J ↑(τ m) = J ↑(τ m);  b1 : m ≠ i;  b2 : m ≠ j -/ tauto
  split_ifs with c
  --> c : miss n I J = ms n J (I ↑i) + ms n J (I ↑j)
  --> ⊢ (∑ k, ∑ l, if ↑k / 6 = ↑i / 6 ∧ ↑l / 6 = ↑j / 6 then ovl n (upd I (↑i) (↑j) (J ↑k) (J ↑l)) J * W (I ↑i % M) (I ↑j % M) (J ↑k % M) (J ↑l % M) else 0) = ∑ x, if ↑x / 6 = ↑i / 6 ∧ ¬fre n I (↑i) (↑j) (J ↑x) = 0 then ∑ x_1, if ↑x_1 / 6 = ↑j / 6 ∧ ¬fre n I (↑i) (↑j) (J ↑x_1) = 0 then chi (s3 n (upd I (↑i) (↑j) (J ↑x) (J ↑x_1))) * W (I ↑i % M) (I ↑j % M) (J ↑x % M) (J ↑x_1 % M) else 0 else 0
  · rw [miss_iff h] at c
    --> c : ∀ (a : Fin n), a ≠ j → a ≠ i → ∃ b, I ↑a = J ↑b
    refine sum_congr rfl fun k _ => ?_
    --> k : Fin n;  x✝ : k ∈ univ
    --> ⊢ (∑ l, …) = if ↑k / 6 = ↑i / 6 ∧ ¬fre n I (↑i) (↑j) (J ↑k) = 0 then ∑ x, if ↑x / 6 = ↑j / 6 ∧ ¬fre n I (↑i) (↑j) (J ↑x) = 0 then chi (s3 n (upd I (↑i) (↑j) (J ↑k) (J ↑x))) * W (I ↑i % M) (I ↑j % M) (J ↑k % M) (J ↑x % M) else 0 else 0
    by_cases k1 : k.val / 6 = i.val / 6
    swap
    --> k1 : ¬↑k / 6 = ↑i / 6
    · simp [k1]
    --> k1 : ↑k / 6 = ↑i / 6
    by_cases k2 : fre n I i j (J k) = 0
    --> k2 : fre n I (↑i) (↑j) (J ↑k) = 0
    · simp [k2, fun q => fr (J k) q i (.inl rfl) (by simpa [upd] using k2)]
    --> k2 : ¬fre n I (↑i) (↑j) (J ↑k) = 0
    rw [if_pos ⟨k1, k2⟩]
    --> ⊢ (∑ l, if ↑k / 6 = ↑i / 6 ∧ ↑l / 6 = ↑j / 6 then ovl n (upd I (↑i) (↑j) (J ↑k) (J ↑l)) J * W (I ↑i % M) (I ↑j % M) (J ↑k % M) (J ↑l % M) else 0) = ∑ x, if ↑x / 6 = ↑j / 6 ∧ ¬fre n I (↑i) (↑j) (J ↑x) = 0 then chi (s3 n (upd I (↑i) (↑j) (J ↑k) (J ↑x))) * W (I ↑i % M) (I ↑j % M) (J ↑k % M) (J ↑x % M) else 0
    refine sum_congr rfl fun l _ => ?_
    --> l : Fin n;  x✝ : l ∈ univ
    --> ⊢ (if ↑k / 6 = ↑i / 6 ∧ ↑l / 6 = ↑j / 6 then … else 0) = if ↑l / 6 = ↑j / 6 ∧ ¬fre n I (↑i) (↑j) (J ↑l) = 0 then chi (s3 n (upd I (↑i) (↑j) (J ↑k) (J ↑l))) * W (I ↑i % M) (I ↑j % M) (J ↑k % M) (J ↑l % M) else 0
    by_cases l2 : fre n I i j (J l) = 0
    --> l2 : fre n I (↑i) (↑j) (J ↑l) = 0
    · simp [l2, fr (J k) (J l) j (.inr rfl) (by simpa [upd, hv] using l2)]
    --> l2 : ¬fre n I (↑i) (↑j) (J ↑l) = 0
    rw [ovl_eq hJ.sm]
    --> ⊢ (if ↑k / 6 = ↑i / 6 ∧ ↑l / 6 = ↑j / 6 then … else 0) = if ↑l / 6 = ↑j / 6 ∧ ¬fre n I (↑i) (↑j) (J ↑l) = 0 then chi (s3 n (upd I (↑i) (↑j) (J ↑k) (J ↑l))) * W (I ↑i % M) (I ↑j % M) (J ↑k % M) (J ↑l % M) else 0
    · simp [k1, l2]
    --> ⊢ ∀ (a : Fin n), ∃ b, upd I (↑i) (↑j) (J ↑k) (J ↑l) ↑a = J ↑b
    intro a
    --> a : Fin n
    simp only [upd, Fin.val_inj]
    --> ⊢ ∃ b, (if a = i then J ↑k else if a = j then J ↑l else I ↑a) = J ↑b
    split_ifs with c1 c2
    --> c1 : a = i  ⊢ ∃ b, J ↑k = J ↑b
    · exact ⟨k, rfl⟩
    --> c1 : ¬a = i;  c2 : a = j  ⊢ ∃ b, J ↑l = J ↑b
    · exact ⟨l, rfl⟩
    --> c1 : ¬a = i;  c2 : ¬a = j  ⊢ ∃ b, I ↑a = J ↑b
    · exact c a c2 c1
  --> c : ¬miss n I J = ms n J (I ↑i) + ms n J (I ↑j)
  --> ⊢ (∑ k, ∑ l, if ↑k / 6 = ↑i / 6 ∧ ↑l / 6 = ↑j / 6 then ovl n (upd I (↑i) (↑j) (J ↑k) (J ↑l)) J * W (I ↑i % M) (I ↑j % M) (J ↑k % M) (J ↑l % M) else 0) = 0
  · rw [miss_iff h] at c
    --> c : ¬∀ (a : Fin n), a ≠ j → a ≠ i → ∃ b, I ↑a = J ↑b
    have : ∀ p q, ovl n (upd I i j p q) J = 0 := fun p q =>
      sum_eq_zero fun τ _ => if_neg fun e => c fun a h1 h2 => ⟨τ a, by rw [← e, u p q a h1 h2]⟩
    simp [this]

lemma mel_zero {M : ℕ} {I J : ℕ → ℕ} (W : ℕ → ℕ → ℕ → ℕ → ℝ) (h : 2 < miss n I J) : mel n M W I J = 0 := by
  have : ∀ p, ms n J p ≤ 1 := fun p => prod_le_one' fun a _ => by split_ifs <;> simp
  refine sum_eq_zero fun i _ => sum_eq_zero fun j _ => if_neg fun c => ?_
  --> i : ℕ;  x✝¹ : i ∈ range n;  j : ℕ;  x✝ : j ∈ range n
  --> c : j ≠ i ∧ miss n I J = ms n J (I i) + ms n J (I j)  ⊢ False
  have a := this (I i); have b := this (I j); /-> a : ms n J (I i) ≤ 1;  b : ms n J (I j) ≤ 1 -/ omega

lemma BB_perm {α : Type*} (W : α → α → α → α → ℝ) (S : α → α → ℝ) (f g : Fin n → α) (σ : Equiv.Perm (Fin n)) :
    BB W S (fun l => f (σ l)) (fun l => g (σ l)) = BB W S f g := by
  refine Fintype.sum_equiv σ _ _ fun i => Fintype.sum_equiv σ _ _ fun j => ?_
  --> i j : Fin n
  --> ⊢ (if j ≠ i then W ((fun l => f (σ l)) i) ((fun l => f (σ l)) j) ((fun l => g (σ l)) i) ((fun l => g (σ l)) j) * ∏ l, if l = i ∨ l = j then 1 else S ((fun l => f (σ l)) l) ((fun l => g (σ l)) l) else 0) = if σ j ≠ σ i then W (f (σ i)) (f (σ j)) (g (σ i)) (g (σ j)) * ∏ l, if l = σ i ∨ l = σ j then 1 else S (f l) (g l) else 0
  simp only [ne_eq, σ.apply_eq_iff_eq]
  --> ⊢ (if ¬j = i then … * ∏ x, if x = i ∨ x = j then 1 else S (f (σ x)) (g (σ x)) else 0) = if ¬j = i then W (f (σ i)) (f (σ j)) (g (σ i)) (g (σ j)) * … else 0
  congr 2
  --> ⊢ (∏ x, if x = i ∨ x = j then 1 else S (f (σ x)) (g (σ x))) = ∏ l, if l = σ i ∨ l = σ j then 1 else S (f l) (g l)
  exact Fintype.prod_equiv σ _ _ fun l => by simp only [σ.apply_eq_iff_eq]

lemma ws_two {α : Type*} (W : α → α → α → α → ℝ) (S : α → α → ℝ) (f g : Fin n → α) (σ : Equiv.Perm (Fin n)) :
    ws σ * ∑ τ : Equiv.Perm (Fin n), ws τ * BB W S (fun l => f (σ l)) (fun l => g (τ l)) =
    ws σ ^ 2 * ∑ τ : Equiv.Perm (Fin n), ws τ * BB W S f (fun l => g (τ l)) := by
  by_cases h : ∀ l, (σ l).val / 6 = l.val / 6
  --> h : ∀ (l : Fin n), ↑(σ l) / 6 = ↑l / 6
  · rw [← Equiv.sum_comp (Equiv.mulRight σ), mul_sum, mul_sum]
    --> ⊢ ∑ i, ws σ * (ws ((Equiv.mulRight σ) i) * BB W S (fun l => f (σ l)) fun l => g (((Equiv.mulRight σ) i) l)) = ∑ i, ws σ ^ 2 * (ws i * BB W S f fun l => g (i l))
    refine sum_congr rfl fun τ _ => ?_
    --> τ : Equiv.Perm (Fin n);  x✝ : τ ∈ univ
    --> ⊢ ws σ * (ws ((Equiv.mulRight σ) τ) * BB W S (fun l => f (σ l)) fun l => g (((Equiv.mulRight σ) τ) l)) = ws σ ^ 2 * (ws τ * BB W S f fun l => g (τ l))
    rw [← BB_perm W S f (fun l => g (τ l)) σ, show ws σ = sg σ from if_pos h]
    --> ⊢ sg σ * … = sg σ ^ 2 * (ws τ * BB W S (fun l => f (σ l)) fun l => g (τ (σ l)))
    simp only [Equiv.coe_mulRight, ws_mul τ h, Equiv.Perm.mul_apply]; /-> ⊢ sg σ * (ws τ * sg σ * …) = sg σ ^ 2 * (ws τ * BB W S (fun l => f (σ l)) fun l => g (τ (σ l))) -/ ring
  --> h : ¬∀ (l : Fin n), ↑(σ l) / 6 = ↑l / 6
  · simp [show ws σ = 0 from if_neg h]

def CIE (n M N : ℕ) (W : ℕ → ℕ → ℕ → ℕ → ℝ) (d : ℕ → ℕ → ℕ) (c : ℕ → ℝ) : ℝ :=
  ∑ I ∈ range N, c I * ∑ J ∈ range N, if 2 < miss n (d I) (d J) then 0 else c J * mel n M W (d I) (d J)

lemma ci_gen (hn : n ≤ 12) {E : ℝ} {M N : ℕ} (hM : 0 < M) (χ : ℕ → Space → ℝ) (hS : ∀ p < M, ∀ q < M, ip (χ p) (χ q) = if p = q then 1 else 0)
    {W : ℕ → ℕ → ℕ → ℕ → ℝ} (hW : ∀ p < M, ∀ p' < M, ∀ q < M, ∀ q' < M, WW E (χ p) (χ p') (χ q) (χ q') = W p p' q q')
    {d : ℕ → ℕ → ℕ} {c : ℕ → ℝ} (hd : ∀ I < N, DT n M (d I)) (h : CIE n M N W d c < 0) :
    ∃ (ι : Type) (s : Finset ι) (c : ι → ℝ) (f : ι → Fin n → ℕ), (Pauli 6 fun z => ∑ a ∈ s, c a * PR (fun l => χ (f a l)) z) ∧
      ∑ a ∈ s, ∑ b ∈ s, c a * c b * BB (WW E) ip (fun l => χ (f a l)) (fun l => χ (f b l)) < 0 := by
  refine ⟨ℕ × Equiv.Perm (Fin n), range N ×ˢ univ, fun a => c a.1 * ws a.2, fun a l => d a.1 (a.2 l) % M, ?_, ?_⟩
  --> ⊢ Pauli 6 fun z => ∑ a ∈ range N ×ˢ univ, (fun a => c a.1 * ws a.2) a * PR (fun l => χ ((fun a l => d a.1 ↑(a.2 l) % M) a l)) z
  · intro i j hij hs z
    --> i j : Fin n;  hij : i ≠ j;  hs : ↑i < 6 ↔ ↑j < 6;  z : Fin n → Space
    --> ⊢ (fun z => …) (z ∘ ⇑(Equiv.swap i j)) = -(fun z => ∑ a ∈ range N ×ˢ univ, (fun a => c a.1 * ws a.2) a * PR (fun l => χ ((fun a l => d a.1 ↑(a.2 l) % M) a l)) z) z
    simp only [sum_product]
    --> ⊢ ∑ x ∈ range N, ∑ x_1, c x * ws x_1 * PR (fun l => χ (d x ↑(x_1 l) % M)) (z ∘ ⇑(Equiv.swap i j)) = -∑ x ∈ range N, ∑ x_1, c x * ws x_1 * PR (fun l => χ (d x ↑(x_1 l) % M)) z
    rw [← sum_neg_distrib]; refine sum_congr rfl fun I _ => ?_
    --> I : ℕ;  x✝ : I ∈ range N
    --> ⊢ ∑ x, c I * ws x * PR (fun l => χ (d I ↑(x l) % M)) (z ∘ ⇑(Equiv.swap i j)) = -∑ x, c I * ws x * PR (fun l => χ (d I ↑(x l) % M)) z
    rw [← sum_neg_distrib, ← Equiv.sum_comp (Equiv.mulRight (Equiv.swap i j))]; refine sum_congr rfl fun σ _ => ?_
    --> σ : Equiv.Perm (Fin n);  x✝ : σ ∈ univ
    --> ⊢ c I * ws ((Equiv.mulRight (Equiv.swap i j)) σ) * PR (fun l => χ (d I ↑(((Equiv.mulRight (Equiv.swap i j)) σ) l) % M)) (z ∘ ⇑(Equiv.swap i j)) = -(c I * ws σ * PR (fun l => χ (d I ↑(σ l) % M)) z)
    have sw : ∀ l, (Equiv.swap i j l).val / 6 = l.val / 6 := fun l => by
      --> l : Fin n  ⊢ ↑((Equiv.swap i j) l) / 6 = ↑l / 6
      have := i.2; have := j.2
      --> this✝ : ↑i < n;  this : ↑j < n
      rw [Equiv.swap_apply_def]; split_ifs with a b
      --> a : l = i  ⊢ ↑j / 6 = ↑l / 6
      · rw [a]; /-> ⊢ ↑j / 6 = ↑i / 6 -/ omega
      --> a : ¬l = i;  b : l = j  ⊢ ↑i / 6 = ↑l / 6
      · rw [b]; /-> ⊢ ↑i / 6 = ↑j / 6 -/ omega
      --> a : ¬l = i;  b : ¬l = j  ⊢ ↑l / 6 = ↑l / 6
      · rfl
    simp only [Equiv.coe_mulRight, ws_mul σ sw, sg_swap hij, PR]
    --> ⊢ c I * (ws σ * -1) * ∏ l, χ (d I ↑((σ * Equiv.swap i j) l) % M) ((z ∘ ⇑(Equiv.swap i j)) l) = -(c I * ws σ * ∏ x, χ (d I ↑(σ x) % M) (z x))
    rw [← Equiv.prod_comp (Equiv.swap i j) fun l => χ (d I (σ l) % M) (z l)]
    --> ⊢ … = -(c I * ws σ * ∏ i_1, χ (d I ↑(σ ((Equiv.swap i j) i_1)) % M) (z ((Equiv.swap i j) i_1)))
    simp
  --> ⊢ (∑ a ∈ range N ×ˢ univ, ∑ b ∈ range N ×ˢ univ, (fun a => c a.1 * ws a.2) a * (fun a => c a.1 * ws a.2) b * BB (WW E) ip (fun l => χ ((fun a l => d a.1 ↑(a.2 l) % M) a l)) fun l => χ ((fun a l => d a.1 ↑(a.2 l) % M) b l)) < 0
  · have e1 : ∀ f g : Fin n → ℕ, BB (WW E) ip (fun l => χ (f l % M)) (fun l => χ (g l % M)) = BB W (fun p q => if p = q then 1 else 0) (fun l => f l % M) (fun l => g l % M) := by
      intro f g
      --> f g : Fin n → ℕ
      have m := fun a => Nat.mod_lt a hM
      --> m : ∀ (a : ℕ), a % M < M
      simp only [BB, hW _ (m _) _ (m _) _ (m _) _ (m _), hS _ (m _) _ (m _)]
    have p : 0 < ∑ σ : Equiv.Perm (Fin n), ws σ ^ 2 := sum_pos' (fun _ _ => sq_nonneg _) ⟨1, mem_univ _, by simp [ws, sg]⟩
    refine lt_of_eq_of_lt ?_ (mul_neg_of_pos_of_neg p h)
    --> ⊢ … = (∑ σ, ws σ ^ 2) * CIE n M N W d c
    simp only [sum_product, e1]
    --> ⊢ (∑ x ∈ range N, ∑ x_1, ∑ x_2 ∈ range N, ∑ x_3, c x * ws x_1 * (c x_2 * ws x_3) * BB W (fun p q => if p = q then 1 else 0) (fun l => d x ↑(x_1 l) % M) fun l => d x_2 ↑(x_3 l) % M) = (∑ σ, ws σ ^ 2) * CIE n M N W d c
    rw [CIE, mul_sum]; refine sum_congr rfl fun I hI => ?_
    --> I : ℕ;  hI : I ∈ range N
    --> ⊢ (∑ x, ∑ x_1 ∈ range N, ∑ x_2, c I * ws x * (c x_1 * ws x_2) * BB W (fun p q => if p = q then 1 else 0) (fun l => d I ↑(x l) % M) fun l => d x_1 ↑(x_2 l) % M) = (∑ σ, ws σ ^ 2) * (c I * ∑ J ∈ range N, if 2 < miss n (d I) (d J) then 0 else c J * mel n M W (d I) (d J))
    rw [sum_mul]; refine sum_congr rfl fun σ _ => ?_
    --> σ : Equiv.Perm (Fin n);  x✝ : σ ∈ univ
    --> ⊢ (∑ x ∈ range N, ∑ x_1, c I * ws σ * (c x * ws x_1) * BB W (fun p q => if p = q then 1 else 0) (fun l => d I ↑(σ l) % M) fun l => d x ↑(x_1 l) % M) = ws σ ^ 2 * …
    rw [mul_sum, mul_sum]; refine sum_congr rfl fun J hJ => ?_
    --> J : ℕ;  hJ : J ∈ range N
    --> ⊢ (∑ x, c I * ws σ * (c J * ws x) * BB W (fun p q => if p = q then 1 else 0) (fun l => d I ↑(σ l) % M) fun l => d J ↑(x l) % M) = ws σ ^ 2 * (c I * …)
    have e2 := ws_two W (fun p q => if p = q then 1 else 0) (fun l : Fin n => d I l % M) (fun l => d J l % M) σ
    --> e2 : (ws σ * ∑ τ, ws τ * BB W (fun p q => if p = q then 1 else 0) (fun l => d I ↑(σ l) % M) fun l => d J ↑(τ l) % M) = ws σ ^ 2 * ∑ τ, ws τ * BB W (fun p q => if p = q then 1 else 0) (fun l => d I ↑l % M) fun l => d J ↑(τ l) % M
    rw [slater (hd I (mem_range.1 hI)) (hd J (mem_range.1 hJ))] at e2
    --> e2 : … = ws σ ^ 2 * mel n M W (d I) (d J)
    trans c I * c J * (ws σ ^ 2 * mel n M W (d I) (d J))
    --> ⊢ … = c I * c J * (ws σ ^ 2 * mel n M W (d I) (d J))
    · rw [← e2, mul_sum, mul_sum]; /-> ⊢ … = ∑ i, c I * c J * (ws σ * (ws i * BB W (fun p q => if p = q then 1 else 0) (fun l => d I ↑(σ l) % M) fun l => d J ↑(i l) % M)) -/ exact sum_congr rfl fun _ _ => by ring
    --> ⊢ c I * c J * (ws σ ^ 2 * mel n M W (d I) (d J)) = …
    · split_ifs with z
      --> z : 2 < miss n (d I) (d J)  ⊢ c I * c J * (ws σ ^ 2 * mel n M W (d I) (d J)) = ws σ ^ 2 * (c I * 0)
      · simp [mel_zero W z]
      --> z : ¬2 < miss n (d I) (d J)
      --> ⊢ c I * c J * (ws σ ^ 2 * mel n M W (d I) (d J)) = ws σ ^ 2 * (c I * (c J * mel n M W (d I) (d J)))
      · ring


def LC {X : Type*} (n : ℕ) (C : ℕ → ℕ → ℝ) (φ : ℕ → X → ℝ) (p : ℕ) (x : X) : ℝ := ∑ a ∈ range n, C p a * φ a x
def T2 (n : ℕ) (C X : ℕ → ℕ → ℝ) (p q : ℕ) : ℝ := ∑ a ∈ range n, C p a * ∑ b ∈ range n, C q b * X a b
variable {φ : ℕ → Space → ℝ}
lemma LC_H1 (h : ∀ a, H1 (φ a)) (n : ℕ) (C : ℕ → ℕ → ℝ) (p : ℕ) : H1 (LC n C φ p) := H1.sum _ fun a _ => (h a).cmul _

structure Bil (B : (Space → ℝ) → (Space → ℝ) → ℝ) : Prop where
  c : ∀ f g, B f g = B g f
  s : ∀ (n : ℕ) (C : ℕ → ℕ → ℝ) (φ : ℕ → Space → ℝ) (p : ℕ) (g : Space → ℝ), (∀ a, H1 (φ a)) → H1 g → B (LC n C φ p) g = ∑ a ∈ range n, C p a * B (φ a) g
lemma Bil.lc {B} (b : Bil B) (h : ∀ a, H1 (φ a)) (n : ℕ) (C : ℕ → ℕ → ℝ) (p q : ℕ) :
    B (LC n C φ p) (LC n C φ q) = T2 n C (fun a b => B (φ a) (φ b)) p q := by
  rw [b.s _ _ _ _ _ h (LC_H1 h _ _ _)]
  --> ⊢ ∑ a ∈ range n, C p a * B (φ a) (LC n C φ q) = T2 n C (fun a b => B (φ a) (φ b)) p q
  refine sum_congr rfl fun a _ => ?_
  --> a : ℕ;  x✝ : a ∈ range n
  --> ⊢ C p a * B (φ a) (LC n C φ q) = C p a * ∑ b ∈ range n, C q b * (fun a b => B (φ a) (φ b)) a b
  rw [b.c, b.s _ _ _ _ _ h (h a)]; /-> ⊢ C p a * ∑ a_1 ∈ range n, C q a_1 * B (φ a_1) (φ a) = … -/ simp only [b.c (φ a)]
lemma bil_ip : Bil ip := ⟨ip_comm, fun _ _ _ _ _ h g => ip_sum _ _ (fun a _ => (h a).n) g.n.b⟩
lemma bil_HH (E : ℝ) : Bil (HH E) := by
  refine ⟨fun f g => by rw [HH, HH, KK_comm, PP_comm, ip_comm], fun n C φ p g h hg => ?_⟩
  --> n : ℕ;  C : ℕ → ℕ → ℝ;  φ : ℕ → Space → ℝ;  p : ℕ;  g : Space → ℝ;  h : ∀ (a : ℕ), H1 (φ a)
  --> hg : H1 g  ⊢ HH E (LC n C φ p) g = ∑ a ∈ range n, C p a * HH E (φ a) g
  unfold HH LC
  --> ⊢ KK (fun x => ∑ a ∈ range n, C p a * φ a x) g / 2 - PP (npot ZZ (NN 1) G0) (fun x => ∑ a ∈ range n, C p a * φ a x) g + (EN 1 - E) / 11 * ip (fun x => ∑ a ∈ range n, C p a * φ a x) g = ∑ a ∈ range n, C p a * (KK (φ a) g / 2 - PP (npot ZZ (NN 1) G0) (φ a) g + (EN 1 - E) / 11 * ip (φ a) g)
  rw [KK_sum _ _ (fun a _ => h a) hg, PP_sum (npot_pot _ _ G0_ok) _ _ (fun a _ => h a) hg, ip_sum _ _ (fun a _ => (h a).n) hg.n.b,
    sum_div, mul_sum, ← sum_sub_distrib, ← sum_add_distrib]
  --> ⊢ ∑ x ∈ range n, (C p x * KK (φ x) g / 2 - C p x * PP (npot ZZ (NN 1) G0) (φ x) g + (EN 1 - E) / 11 * (C p x * ip (φ x) g)) = …
  exact sum_congr rfl fun _ _ => by ring

def gsm (G : ℕ → ℕ → ℕ → ℝ) (k p : ℕ) : ℝ := if k < p then G k p k / G k k k else 0
lemma gram_schmidt (h : ∀ a, H1 (φ a)) {M : ℕ} {G T : ℕ → ℕ → ℕ → ℝ}
    (g0 : ∀ p q, G 0 p q = T2 n (T 0) (fun a b => ip (φ a) (φ b)) p q)
    (g1 : ∀ k p q, G (k+1) p q = G k p q - gsm G k p * G k k q - gsm G k q * G k p k + gsm G k p * gsm G k q * G k k k)
    (t1 : ∀ k p a, T (k+1) p a = T k p a - gsm G k p * T k k a) (hp : ∀ k < M, 0 < G k k k ∧ 0 < G M k k)
    {C : ℕ → ℕ → ℝ} (hC : ∀ p a, C p a = T M p a / √(G M p p)) :
    ∀ p < M, ∀ q < M, ip (LC n C φ p) (LC n C φ q) = if p = q then 1 else 0 := by
  have a1 : ∀ k p q, G k p q = T2 n (T k) (fun a b => ip (φ a) (φ b)) p q := by
    intro k
    --> k : ℕ  ⊢ ∀ (p q : ℕ), G k p q = T2 n (T k) (fun a b => ip (φ a) (φ b)) p q
    induction k with
    --> ⊢ ∀ (p q : ℕ), G 0 p q = T2 n (T 0) (fun a b => ip (φ a) (φ b)) p q
    | zero => exact g0
    | succ k ih =>
      --> ih : ∀ (p q : ℕ), G k p q = T2 n (T k) (fun a b => ip (φ a) (φ b)) p q
      --> ⊢ ∀ (p q : ℕ), G (k + 1) p q = T2 n (T (k + 1)) (fun a b => ip (φ a) (φ b)) p q
      intro p q
      --> p q : ℕ
      rw [g1]; simp only [ih, T2, t1, mul_sum, ← sum_sub_distrib, ← sum_add_distrib]
      --> ⊢ ∑ x ∈ range n, ∑ x_1 ∈ range n, (T k p x * (T k q x_1 * ip (φ x) (φ x_1)) - gsm G k p * (T k k x * (T k q x_1 * ip (φ x) (φ x_1))) - gsm G k q * (T k p x * (T k k x_1 * ip (φ x) (φ x_1))) + gsm G k p * gsm G k q * (T k k x * (T k k x_1 * ip (φ x) (φ x_1)))) = ∑ x ∈ range n, ∑ i ∈ range n, (T k p x - gsm G k p * T k k x) * ((T k q i - gsm G k q * T k k i) * ip (φ x) (φ i))
      exact sum_congr rfl fun _ _ => sum_congr rfl fun _ _ => by ring
  have a2 : ∀ k p q, G k p q = G k q p := fun k p q => by rw [a1, a1, ← bil_ip.lc h, ← bil_ip.lc h, ip_comm]
  have a3 : ∀ k ≤ M, ∀ p < k, ∀ q, p < q → G k p q = 0 := by
    intro k
    --> k : ℕ  ⊢ k ≤ M → ∀ p < k, ∀ (q : ℕ), p < q → G k p q = 0
    induction k with
    --> ⊢ 0 ≤ M → ∀ p < 0, ∀ (q : ℕ), p < q → G 0 p q = 0
    | zero => simp
    | succ k ih =>
      --> ih : k ≤ M → ∀ p < k, ∀ (q : ℕ), p < q → G k p q = 0
      --> ⊢ k + 1 ≤ M → ∀ p < k + 1, ∀ (q : ℕ), p < q → G (k + 1) p q = 0
      intro hk p hpk q hq
      --> hk : k + 1 ≤ M;  p : ℕ;  hpk : p < k + 1;  q : ℕ;  hq : p < q
      rw [g1, show gsm G k p = 0 from if_neg (by omega)]
      --> ⊢ G k p q - 0 * G k k q - gsm G k q * G k p k + 0 * gsm G k q * G k k k = 0
      rcases Nat.lt_succ_iff_lt_or_eq.1 hpk with c | rfl
      --> c : p < k
      · rw [ih (by omega) p c q hq, ih (by omega) p c k c]; /-> ⊢ 0 - 0 * G k k q - gsm G k q * 0 + 0 * gsm G k q * G k k k = 0 -/ ring
      --> ih : p ≤ M → ∀ p_1 < p, ∀ (q : ℕ), p_1 < q → G p p_1 q = 0;  hk : p + 1 ≤ M;  hpk : p < p + 1
      --> ⊢ G p p q - 0 * G p p q - gsm G p q * G p p p + 0 * gsm G p q * G p p p = 0
      · have := (hp p hk).1
        --> this : 0 < G p p p
        rw [gsm, if_pos hq, a2 p q p]; field_simp; /-> ⊢ G p p q * (1 - 0 - 1 + 0) = 0 -/ ring
  intro p hpM q hq
  --> p : ℕ;  hpM : p < M;  q : ℕ;  hq : q < M
  have e : ip (LC n C φ p) (LC n C φ q) = G M p q / (√(G M p p) * √(G M q q)) := by
    rw [bil_ip.lc h, a1 M p q]; simp only [T2, hC, mul_sum, sum_div]
    --> ⊢ ∑ x ∈ range n, ∑ i ∈ range n, T M p x / √(G M p p) * (T M q i / √(G M q q) * ip (φ x) (φ i)) = ∑ x ∈ range n, ∑ i ∈ range n, T M p x * (T M q i * ip (φ x) (φ i)) / (√(G M p p) * √(G M q q))
    exact sum_congr rfl fun _ _ => sum_congr rfl fun _ _ => by ring
  rw [e]
  --> ⊢ G M p q / (√(G M p p) * √(G M q q)) = if p = q then 1 else 0
  rcases lt_trichotomy p q with c | rfl | c
  --> c : p < q
  · simp [a3 M le_rfl p hpM q c, c.ne]
  --> hq : p < M;  e : ip (LC n C φ p) (LC n C φ p) = G M p p / (√(G M p p) * √(G M p p))
  --> ⊢ G M p p / (√(G M p p) * √(G M p p)) = if p = p then 1 else 0
  · rw [Real.mul_self_sqrt (hp p hq).2.le, div_self (hp p hq).2.ne', if_pos rfl]
  --> c : q < p
  · simp [a2 M p q, a3 M le_rfl q hq p c, c.ne']

def PIX (n : ℕ) (ix : ℕ → ℕ → ℕ) (pa pb : ℕ → ℕ) : Prop :=
  ∀ a < n, ∀ b < n, (pa (ix a b) = a ∧ pb (ix a b) = b) ∨ (pa (ix a b) = b ∧ pb (ix a b) = a)
def HT (n : ℕ) (C : ℕ → ℕ → ℝ) (ix : ℕ → ℕ → ℕ) (pa pb : ℕ → ℕ) (X : ℕ → ℝ) (l : ℕ) : ℝ := T2 n C (fun a b => X (ix a b)) (pa l) (pb l)
variable {ix : ℕ → ℕ → ℕ} {pa pb : ℕ → ℕ}
lemma PIX.mul (h : PIX n ix pa pb) (u : ℕ → ℝ) {a b : ℕ} (ha : a < n) (hb : b < n) : u (pa (ix a b)) * u (pb (ix a b)) = u a * u b := by
  rcases h a ha b hb with ⟨e, f⟩ | ⟨e, f⟩ <;> rw [e, f]; /-> e : pa (ix a b) = b;  f : pb (ix a b) = a  ⊢ u b * u a = u a * u b -/ ring
lemma PIX.hi {X : Type*} [MeasureSpace X] (h : PIX n ix pa pb) (C : ℕ → ℕ → ℝ) (u : ℕ → X → ℝ) (F : X → ℝ) {v : ℕ → ℝ}
    (H : ∀ k, HI (fun x => u (pa k) x * u (pb k) x * F x) (v k)) {p q : ℕ} (hp : p < n) (hq : q < n) :
    HI (fun x => LC n C u p x * LC n C u q x * F x) (HT n C ix pa pb v (ix p q)) := by
  refine (HI.sum (range n) fun a _ => (HI.sum (range n) fun b _ => (H (ix a b)).cmul (C (pb (ix p q)) b)).cmul (C (pa (ix p q)) a)).congr (fun x => ?_) rfl
  --> x : X
  --> ⊢ ∑ i ∈ range n, C (pa (ix p q)) i * ∑ i_1 ∈ range n, C (pb (ix p q)) i_1 * (u (pa (ix i i_1)) x * u (pb (ix i i_1)) x * F x) = LC n C u p x * LC n C u q x * F x
  rw [← h.mul (fun p => LC n C u p x) hp hq]
  --> ⊢ … = LC n C u (pa (ix p q)) x * LC n C u (pb (ix p q)) x * F x
  simp only [LC]
  --> ⊢ … = ((∑ a ∈ range n, C (pa (ix p q)) a * u a x) * ∑ a ∈ range n, C (pb (ix p q)) a * u a x) * F x
  rw [sum_mul, sum_mul]; refine sum_congr rfl fun a ha => ?_
  --> a : ℕ;  ha : a ∈ range n
  --> ⊢ C (pa (ix p q)) a * ∑ i ∈ range n, C (pb (ix p q)) i * (u (pa (ix a i)) x * u (pb (ix a i)) x * F x) = (C (pa (ix p q)) a * u a x * …) * F x
  rw [mul_sum, mul_sum, sum_mul]; refine sum_congr rfl fun b hb => ?_
  --> b : ℕ;  hb : b ∈ range n
  --> ⊢ C (pa (ix p q)) a * (C (pb (ix p q)) b * (u (pa (ix a b)) x * u (pb (ix a b)) x * F x)) = C (pa (ix p q)) a * u a x * (C (pb (ix p q)) b * u b x) * F x
  rw [h.mul (fun p => u p x) (mem_range.1 ha) (mem_range.1 hb)]; /-> ⊢ C (pa (ix p q)) a * (C (pb (ix p q)) b * (u a x * u b x * F x)) = … -/ ring
lemma PIX.eri (h : PIX n ix pa pb) (C : ℕ → ℕ → ℝ) (R : Space × Space → ℝ) {e : ℕ → ℕ → ℝ}
    (H : ∀ k l, HI (fun z => R z * (φ (pa k) z.1 * φ (pb k) z.1 * (φ (pa l) z.2 * φ (pb l) z.2))) (e k l))
    {p q r s : ℕ} (hp : p < n) (hq : q < n) (hr : r < n) (hs : s < n) :
    HI (fun z => R z * (LC n C φ p z.1 * LC n C φ q z.1 * (LC n C φ r z.2 * LC n C φ s z.2)))
      (HT n C ix pa pb (fun k => HT n C ix pa pb (e k) (ix r s)) (ix p q)) := by
  refine (h.hi C (fun a (z : Space × Space) => φ a z.1) (fun z => R z * (LC n C φ r z.2 * LC n C φ s z.2)) (fun k => ?_) hp hq).congr (fun z => by simp only [LC]; ring) rfl
  --> k : ℕ
  --> ⊢ HI (fun x => φ (pa k) x.1 * φ (pb k) x.1 * (R x * (LC n C φ r x.2 * LC n C φ s x.2))) (HT n C ix pa pb (e k) (ix r s))
  refine (h.hi C (fun a (z : Space × Space) => φ a z.2) (fun z => R z * (φ (pa k) z.1 * φ (pb k) z.1)) (fun l => ?_) hr hs).congr (fun z => by simp only [LC]; ring) rfl
  --> l : ℕ  ⊢ HI (fun x => φ (pa l) x.2 * φ (pb l) x.2 * (R x * (φ (pa k) x.1 * φ (pb k) x.1))) (e k l)
  exact (H k l).congr (fun z => by ring) rfl

theorem ub_num {E : ℝ} {M N : ℕ} (hM : 0 < M) (hn : M ≤ n) {al : ℕ → ℝ} {A : ℕ → Space} (ha : ∀ a, 0 < al a) (hφ : ∀ a, φ a = ga (al a) (A a))
    {C : ℕ → ℕ → ℝ} (hS : ∀ p < M, ∀ q < M, ip (LC n C φ p) (LC n C φ q) = if p = q then 1 else 0)
    (hx : PIX n ix pa pb) {pk pe : ℕ → ℝ} {PC : ℕ → Space} (hpe : ∀ k, 0 < pe k) (hρ : ∀ k x, φ (pa k) x * φ (pb k) x = pk k * ga (pe k) (PC k) x)
    {e : ℕ → ℕ → ℝ} (he : ∀ k l, e k l = pk k * pk l * (4 * π * cou (pe k) (pe l) (‖PC k - PC l‖ ^ 2)))
    {h1 : ℕ → ℕ → ℝ} (hh : ∀ a b, HH E (φ a) (φ b) = h1 a b) {W : ℕ → ℕ → ℕ → ℕ → ℝ}
    (hW : ∀ p r q s, W p r q s = HT n C ix pa pb (fun k => HT n C ix pa pb (e k) (ix r s)) (ix p q) / 2 + if r = s then T2 n C h1 p q / 10 else 0)
    {d : ℕ → ℕ → ℕ} {c : ℕ → ℝ} (hd : ∀ I < N, DT 11 M (d I)) (h : CIE 11 M N W d c < 0) : UB E := by
  have p1 : ∀ a, H1 (φ a) := fun a => hφ a ▸ ga_H1 (ha a) _
  have w : ∀ p < M, ∀ r < M, ∀ q < M, ∀ s < M, WW E (LC n C φ p) (LC n C φ r) (LC n C φ q) (LC n C φ s) = W p r q s := by
    intro p hp r hr q hq s hs
    --> p : ℕ;  hp : p < M;  r : ℕ;  hr : r < M;  q : ℕ;  hq : q < M;  s : ℕ;  hs : s < M
    have := (hx.eri (φ := φ) C (fun z => 1 / ‖z.2 - z.1‖) (e := e) (fun k l => by
      --> k l : ℕ
      --> ⊢ HI (fun z => 1 / ‖z.2 - z.1‖ * (φ (pa k) z.1 * φ (pb k) z.1 * (φ (pa l) z.2 * φ (pb l) z.2))) (e k l)
      have g := ga_eri (hpe k) (hpe l) (PC k) (PC l)
      --> g : Integrable (fun p => ga (pe k) (PC k) p.1 * (ga (pe l) (PC l) p.2 / ‖p.2 - p.1‖)) volume ∧ ∫ (p : Space × Space), ga (pe k) (PC k) p.1 * (ga (pe l) (PC l) p.2 / ‖p.2 - p.1‖) = 4 * π * cou (pe k) (pe l) (‖PC k - PC l‖ ^ 2)
      exact ((HI.mk g.1 g.2).cmul (pk k * pk l)).congr (fun z => by rw [hρ, hρ]; ring) (he k l).symm)
      (hp.trans_le hn) (hq.trans_le hn) (hr.trans_le hn) (hs.trans_le hn)).e
    --> this : ∫ (x : Space × Space), 1 / ‖x.2 - x.1‖ * (LC n C φ p x.1 * LC n C φ q x.1 * (LC n C φ r x.2 * LC n C φ s x.2)) = HT n C ix pa pb (fun k => HT n C ix pa pb (e k) (ix r s)) (ix p q)
    rw [hW, WW, ← this, hS r hr s hs, (bil_HH E).lc p1, two]
    --> ⊢ (∫ (p_1 : Space × Space), LC n C φ p p_1.1 * LC n C φ q p_1.1 * (LC n C φ r p_1.2 * LC n C φ s p_1.2 / ‖p_1.2 - p_1.1‖)) / 2 + (T2 n C (fun a b => HH E (φ a) (φ b)) p q * if r = s then 1 else 0) / 10 = (∫ (x : Space × Space), 1 / ‖x.2 - x.1‖ * (LC n C φ p x.1 * LC n C φ q x.1 * (LC n C φ r x.2 * LC n C φ s x.2))) / 2 + if r = s then T2 n C h1 p q / 10 else 0
    simp only [hh]
    --> ⊢ … + (T2 n C (fun a b => h1 a b) p q * if r = s then 1 else 0) / 10 = …
    congr 1
    --> ⊢ (∫ (p_1 : Space × Space), LC n C φ p p_1.1 * LC n C φ q p_1.1 * (LC n C φ r p_1.2 * LC n C φ s p_1.2 / ‖p_1.2 - p_1.1‖)) / 2 = (∫ (x : Space × Space), 1 / ‖x.2 - x.1‖ * (LC n C φ p x.1 * LC n C φ q x.1 * (LC n C φ r x.2 * LC n C φ s x.2))) / 2
    · congr 2; funext z; /-> z : Space × Space  ⊢ LC n C φ p z.1 * LC n C φ q z.1 * (LC n C φ r z.2 * LC n C φ s z.2 / ‖z.2 - z.1‖) = 1 / ‖z.2 - z.1‖ * (LC n C φ p z.1 * LC n C φ q z.1 * (LC n C φ r z.2 * LC n C φ s z.2)) -/ ring
    --> ⊢ (T2 n C (fun a b => h1 a b) p q * if r = s then 1 else 0) / 10 = if r = s then T2 n C h1 p q / 10 else 0
    · split_ifs <;> simp
  obtain ⟨ι, s, c, f, a, b⟩ := ci_gen (by norm_num) hM _ hS w hd h
  --> h : CIE 11 M N W d c✝ < 0;  ι : Type;  s : Finset ι;  c : ι → ℝ;  f : ι → Fin 11 → ℕ
  --> a : Pauli 6 fun z => ∑ a ∈ s, c a * PR (fun l => LC n C φ (f a l)) z
  --> b : (∑ a ∈ s, ∑ b ∈ s, c a * c b * BB (WW E) ip (fun l => LC n C φ (f a l)) fun l => LC n C φ (f b l)) < 0
  refine ub_sum s c _ (fun _ _ => LC_H1 p1 _ _ _) (fun _ _ => ?_) a b
  --> x✝¹ : ι;  x✝ : Fin 11  ⊢ ContDiff ℝ (↑⊤) (LC n C φ (f x✝¹ x✝))
  exact ContDiff.sum fun a _ => contDiff_const.mul (hφ a ▸ ga_cd _ _)

def P3 (x y z : ℝ) : Space := !₂[x, y, z]
def dq (x y z x' y' z' : ℝ) : ℝ := (x - x') ^ 2 + (y - y') ^ 2 + (z - z') ^ 2
lemma P3_d (x y z x' y' z' : ℝ) : ‖P3 x y z - P3 x' y' z'‖ ^ 2 = dq x y z x' y' z' := by
  rw [EuclideanSpace.norm_sq_eq]; simp [Fin.sum_univ_three, P3, dq]
lemma P3_mid (a b x y z x' y' z' : ℝ) : mid a b (P3 x y z) (P3 x' y' z') = P3 ((a * x + b * x') / (a + b)) ((a * y + b * y') / (a + b)) ((a * z + b * z') / (a + b)) := by
  ext i; /-> i : Fin 3  ⊢ (mid a b (P3 x y z) (P3 x' y' z')).ofLp i = (P3 ((a * x + b * x') / (a + b)) ((a * y + b * y') / (a + b)) ((a * z + b * z') / (a + b))).ofLp i -/ fin_cases i <;> simp [mid, P3] <;> ring
lemma P3_NN (t : ℝ) (k : ℕ) : NN t k = P3 (t * NX k) 0 (t * NZ k) := by
  ext i; /-> i : Fin 3  ⊢ (NN t k).ofLp i = (P3 (t * NX k) 0 (t * NZ k)).ofLp i -/ fin_cases i <;> simp [NN, P3]
end

end

section
noncomputable section
open MeasureTheory Real Finset
lemma QF_congr {ι : Type*} {s : Finset ι} {K L : ι → ι → ℝ} {x y : ι → ℝ} (h : ∀ i ∈ s, ∀ j ∈ s, x i * K i j * x j = y i * L i j * y j) : QF s K x = QF s L y :=
  sum_congr rfl fun i hi => sum_congr rfl fun j hj => h i hi j hj
lemma TR_fac {ι κ : Type*} (s : Finset ι) (t : Finset κ) (L : κ → ι → ℝ) (K : ι → ι → ℝ) : TR s (fun i j => ∑ l ∈ t, L l i * L l j) K = ∑ l ∈ t, QF s K (L l) := by
  unfold TR QF
  --> ⊢ ∑ i ∈ s, ∑ j ∈ s, (fun i j => ∑ l ∈ t, L l i * L l j) i j * K i j = ∑ l ∈ t, ∑ i ∈ s, ∑ j ∈ s, L l i * K i j * L l j
  rw [sum_comm (s := t)]
  --> ⊢ … = ∑ y ∈ s, ∑ x ∈ t, ∑ j ∈ s, L x y * K y j * L x j
  refine sum_congr rfl fun i _ => ?_
  --> i : ι;  x✝ : i ∈ s
  --> ⊢ ∑ j ∈ s, (fun i j => ∑ l ∈ t, L l i * L l j) i j * K i j = ∑ x ∈ t, ∑ j ∈ s, L x i * K i j * L x j
  rw [sum_comm (s := t)]
  --> ⊢ ∑ j ∈ s, (fun i j => ∑ l ∈ t, L l i * L l j) i j * K i j = ∑ y ∈ s, ∑ x ∈ t, L x i * K i y * L x y
  refine sum_congr rfl fun j _ => ?_
  --> j : ι;  x✝ : j ∈ s
  --> ⊢ (fun i j => ∑ l ∈ t, L l i * L l j) i j * K i j = ∑ x ∈ t, L x i * K i j * L x j
  rw [sum_mul]
  --> ⊢ ∑ i_1 ∈ t, L i_1 i * L i_1 j * K i j = ∑ x ∈ t, L x i * K i j * L x j
  exact sum_congr rfl fun l _ => by ring
lemma TR_psd {M : ℕ} {N K : ℕ → ℕ → ℝ} (hN : Numerics.psd M N) (hK : Gram K) (sy : ∀ p q, K p q = K q p) : 0 ≤ TR (range M) N K := by
  have h : (Matrix.of fun i j : Fin M => K i j).PosSemidef := by
    refine Matrix.PosSemidef.of_dotProduct_mulVec_nonneg ?_ fun x => ?_
    --> ⊢ (Matrix.of fun i j => K ↑i ↑j).IsHermitian
    · ext i j; /-> i j : Fin M  ⊢ (Matrix.of fun i j => K ↑i ↑j).conjTranspose i j = Matrix.of (fun i j => K ↑i ↑j) i j -/ simp [sy j i]
    --> x : Fin M → ℝ  ⊢ 0 ≤ star x ⬝ᵥ (Matrix.of fun i j => K ↑i ↑j).mulVec x
    · have := hK (range M) fun i => if h : i < M then x ⟨i, h⟩ else 0
      --> this : 0 ≤ QF (range M) K fun i => if h : i < M then x ⟨i, h⟩ else 0
      simpa [QF, sum_range, dotProduct, Matrix.mulVec, mul_sum, mul_assoc] using this
  obtain ⟨m, v, hv⟩ := Matrix.posSemidef_iff_eq_sum_vecMulVec.1 h
  --> m : ℕ;  v : Fin m → Fin M → ℝ
  --> hv : (Matrix.of fun i j => K ↑i ↑j) = ∑ i, Matrix.vecMulVec (v i) (star (v i))
  have e : ∀ i j : Fin M, K i j = ∑ l, v l i * v l j := fun i j => by
    --> i j : Fin M  ⊢ K ↑i ↑j = ∑ l, v l i * v l j
    simpa [Matrix.sum_apply, Matrix.vecMulVec_apply] using congrFun (congrFun hv i) j
  have := TR_fac (range M) univ (fun l i => if h : i < M then v l ⟨i, h⟩ else 0) N
  --> this : TR (range M) (fun i j => ∑ l, (if h : i < M then v l ⟨i, h⟩ else 0) * if h : j < M then v l ⟨j, h⟩ else 0) N = ∑ l, QF (range M) N fun i => if h : i < M then v l ⟨i, h⟩ else 0
  refine le_of_le_of_eq (le_of_le_of_eq (sum_nonneg fun l _ => hN _) this.symm) ?_
  --> ⊢ TR (range M) (fun i j => ∑ l, (if h : i < M then v l ⟨i, h⟩ else 0) * if h : j < M then v l ⟨j, h⟩ else 0) N = TR (range M) N K
  simp only [TR, sum_range, Fin.is_lt, dite_true, e]
  --> ⊢ ∑ x, ∑ x_1, (∑ x_2, v x_2 ⟨↑x, ⋯⟩ * v x_2 ⟨↑x_1, ⋯⟩) * N ↑x ↑x_1 = ∑ x, ∑ x_1, N ↑x ↑x_1 * ∑ l, v l x * v l x_1
  exact sum_congr rfl fun i _ => sum_congr rfl fun j _ => mul_comm _ _
def Fac (Z : ℕ → ℕ → ℝ) : Prop := ∃ (t : Finset (ℕ × ℕ)) (L : ℕ × ℕ → ℕ → ℝ), ∀ i j, Z i j = ∑ l ∈ t, L l i * L l j
def Su4 (M : ℕ) (f : ℕ → ℕ → ℕ → ℕ → ℝ) : ℝ := ∑ a ∈ range M, ∑ b ∈ range M, ∑ c ∈ range M, ∑ d ∈ range M, f a b c d
lemma Su4_1 (M f) : Su4 M f = Su4 M fun a b c d => f b a c d := sum_comm
lemma Su4_2 (M f) : Su4 M f = Su4 M fun a b c d => f a c b d := sum_congr rfl fun _ _ => sum_comm
lemma Su4_3 (M f) : Su4 M f = Su4 M fun a b c d => f a b d c := sum_congr rfl fun _ _ => sum_congr rfl fun _ _ => sum_comm
lemma Su4_a (M f) : Su4 M f = Su4 M fun a b c d => f c a b d := by rw [Su4_1, Su4_2]
lemma Su4_b (M f) : Su4 M f = Su4 M fun a b c d => f d a b c := by rw [Su4_1, Su4_2, Su4_3]
lemma Su4_add (M) (f g : ℕ → ℕ → ℕ → ℕ → ℝ) : Su4 M (fun a b c d => f a b c d + g a b c d) = Su4 M f + Su4 M g := by simp only [Su4, sum_add_distrib]
lemma Su4_sub (M) (f g : ℕ → ℕ → ℕ → ℕ → ℝ) : Su4 M (fun a b c d => f a b c d - g a b c d) = Su4 M f - Su4 M g := by simp only [Su4, sum_sub_distrib]
lemma Su4_mul (M) (x : ℝ) (f : ℕ → ℕ → ℕ → ℕ → ℝ) : Su4 M (fun a b c d => x * f a b c d) = x * Su4 M f := by simp only [Su4, mul_sum]
lemma Su4_TR (M) (A K : ℕ × ℕ → ℕ × ℕ → ℝ) : TR (range M ×ˢ range M) A K = Su4 M fun a b c d => A (a, b) (c, d) * K (a, b) (c, d) := by simp only [Su4, TR, sum_product]
lemma Su4_S {M} {S : ℕ → ℕ → ℝ} (hS : ∀ p < M, ∀ q < M, S p q = if p = q then 1 else 0) (Z : ℕ → ℕ → ℕ → ℕ → ℝ) (g : ℕ → ℕ → ℝ) :
    Su4 M (fun a b c d => Z a b c d * (S a c * g b d)) = TR (range M) (fun q s => ∑ p ∈ range M, Z p q p s) g := by
  rw [Su4_1, Su4_3, Su4_2]
  --> ⊢ (Su4 M fun a b c d => Z c a d b * (S c d * g a b)) = TR (range M) (fun q s => ∑ p ∈ range M, Z p q p s) g
  refine sum_congr rfl fun q _ => sum_congr rfl fun s _ => ?_
  --> q : ℕ;  x✝¹ : q ∈ range M;  s : ℕ;  x✝ : s ∈ range M
  --> ⊢ ∑ c ∈ range M, ∑ d ∈ range M, (fun a b c d => Z c a d b * (S c d * g a b)) q s c d = … q s * g q s
  rw [sum_mul]
  --> ⊢ … = ∑ i ∈ range M, Z i q i s * g q s
  refine sum_congr rfl fun p hp => ?_
  --> p : ℕ;  hp : p ∈ range M
  --> ⊢ ∑ d ∈ range M, (fun a b c d => Z c a d b * (S c d * g a b)) q s p d = Z p q p s * g q s
  rw [sum_eq_single_of_mem p hp]
  --> ⊢ (fun a b c d => Z c a d b * (S c d * g a b)) q s p p = Z p q p s * g q s
  · simp [hS p (mem_range.1 hp) p (mem_range.1 hp)]
  --> ⊢ ∀ b ∈ range M, b ≠ p → (fun a b c d => Z c a d b * (S c d * g a b)) q s p b = 0
  · intro r hr h; /-> r : ℕ;  hr : r ∈ range M;  h : r ≠ p  ⊢ (fun a b c d => Z c a d b * (S c d * g a b)) q s p r = 0 -/ simp [hS p (mem_range.1 hp) r (mem_range.1 hr), h.symm]
lemma sos_main {M : ℕ} {S A Z N H : ℕ → ℕ → ℝ} (x y : ℕ → ℕ → ℕ) {Yr : ℕ → ℕ → ℕ → ℕ → ℝ} (hS : ∀ p < M, ∀ q < M, S p q = if p = q then 1 else 0) (sS : ∀ p q, S p q = S q p)
    (hZ : Fac Z) (hN : Numerics.psd M N) (hH : Numerics.psd M H)
    (hB : Numerics.psd M fun q s => A q s - ∑ p ∈ range M, (Z (x p q) (x p s) + 3 * Z (y p q) (y p s)) - 2 * Z 0 (x q s) - 10 * N q s + H q s)
    (hY : ∀ a b c d, Yr a b c d = Z (x c a) (x b d) - 2 * Z (y d a) (y b c) - Z (y c a) (y b d) - if b = d then N a c else 0) :
    SOS 10 M S A (fun I J => Yr I.1 I.2 J.1 J.2 + Yr I.2 I.1 J.2 J.1) (-Z 0 0 - 2 * ∑ p ∈ range M, H p p) := by
  intro g Γ r hn
  --> g : ℕ → ℕ → ℝ;  Γ : ℕ → ℕ → ℕ → ℕ → ℝ;  r : RDM S g Γ
  --> hn : Gram fun p r => 10 * g p r - ∑ q ∈ range M, Γ p q r q
  --> ⊢ -Z 0 0 - 2 * ∑ p ∈ range M, H p p ≤ TR (range M) A g + (TR (range M ×ˢ range M) … fun I J => Γ I.1 I.2 J.1 J.2) / 2
  obtain ⟨t, L, hL⟩ := hZ
  --> t : Finset (ℕ × ℕ);  L : ℕ × ℕ → ℕ → ℝ;  hL : ∀ (i j : ℕ), Z i j = ∑ l ∈ t, L l i * L l j
  have h1 : 0 ≤ Z 0 0 + 2 * TR (range M) (fun q s => Z 0 (x q s)) g + TR (range M ×ˢ range M) (fun I J => Z (x I.1 I.2) (x J.1 J.2)) fun I J => S I.1 J.1 * g I.2 J.2 + Γ I.2 J.1 I.1 J.2 := by
    have e : TR (range M) (fun q s => Z 0 (x q s)) g = ∑ l ∈ t, L l 0 * ∑ I ∈ range M ×ˢ range M, L l (x I.1 I.2) * g I.1 I.2 := by
      simp only [mul_sum]
      --> ⊢ … = ∑ x_1 ∈ t, ∑ i ∈ range M ×ˢ range M, L x_1 0 * (L x_1 (x i.1 i.2) * g i.1 i.2)
      rw [sum_comm, sum_product]
      --> ⊢ … = ∑ x_1 ∈ range M, ∑ y ∈ range M, ∑ x_2 ∈ t, L x_2 0 * (L x_2 (x (x_1, y).1 (x_1, y).2) * g (x_1, y).1 (x_1, y).2)
      simp only [TR, hL, sum_mul, mul_assoc]
    rw [e]
    --> ⊢ 0 ≤ Z 0 0 + 2 * ∑ l ∈ t, L l 0 * ∑ I ∈ range M ×ˢ range M, L l (x I.1 I.2) * g I.1 I.2 + …
    simp only [hL]
    --> ⊢ 0 ≤ ∑ l ∈ t, L l 0 * L l 0 + … + TR (range M ×ˢ range M) (fun I J => ∑ l ∈ t, L l (x I.1 I.2) * L l (x J.1 J.2)) …
    rw [TR_fac (L := fun l (I : ℕ × ℕ) => L l (x I.1 I.2)), mul_sum, ← sum_add_distrib, ← sum_add_distrib]
    --> ⊢ 0 ≤ ∑ x_1 ∈ t, (L x_1 0 * L x_1 0 + 2 * (L x_1 0 * ∑ I ∈ range M ×ˢ range M, L x_1 (x I.1 I.2) * g I.1 I.2) + QF (range M ×ˢ range M) (fun I J => …) fun I => L x_1 (x I.1 I.2))
    refine sum_nonneg fun l _ => ?_
    --> l : ℕ × ℕ;  x✝ : l ∈ t
    --> ⊢ 0 ≤ L l 0 * L l 0 + 2 * (L l 0 * ∑ I ∈ range M ×ˢ range M, L l (x I.1 I.2) * g I.1 I.2) + QF (range M ×ˢ range M) … fun I => L l (x I.1 I.2)
    have a := r.gs (range M ×ˢ range M) fun I => L l (x I.1 I.2)
    --> a : 0 ≤ QF (range M ×ˢ range M) (fun I J => S I.1 J.1 * g I.2 J.2 + Γ I.2 J.1 I.1 J.2 - g I.1 I.2 * g J.1 J.2) fun I => L l (x I.1 I.2)
    have b : QF (range M ×ˢ range M) (fun I J => S I.1 J.1 * g I.2 J.2 + Γ I.2 J.1 I.1 J.2) (fun I => L l (x I.1 I.2)) = QF (range M ×ˢ range M) (fun I J => S I.1 J.1 * g I.2 J.2 + Γ I.2 J.1 I.1 J.2 - g I.1 I.2 * g J.1 J.2) (fun I => L l (x I.1 I.2)) + (∑ I ∈ range M ×ˢ range M, L l (x I.1 I.2) * g I.1 I.2) ^ 2 := by
      rw [sq, sum_mul_sum]
      --> ⊢ … = … + ∑ i ∈ range M ×ˢ range M, ∑ j ∈ range M ×ˢ range M, L l (x i.1 i.2) * g i.1 i.2 * (L l (x j.1 j.2) * g j.1 j.2)
      simp only [QF, ← sum_add_distrib]
      exact sum_congr rfl fun i _ => sum_congr rfl fun j _ => by ring
    rw [b]
    --> ⊢ 0 ≤ … + ((QF (range M ×ˢ range M) (fun I J => … - g I.1 I.2 * g J.1 J.2) fun I => L l (x I.1 I.2)) + (∑ I ∈ range M ×ˢ range M, L l (x I.1 I.2) * g I.1 I.2) ^ 2)
    nlinarith [sq_nonneg (L l 0 + ∑ I ∈ range M ×ˢ range M, L l (x I.1 I.2) * g I.1 I.2)]
  have h2 : 0 ≤ TR (range M ×ˢ range M) (fun I J => Z (y I.1 I.2) (y J.1 J.2)) fun I J => 3 * (S I.1 J.1 * g I.2 J.2) - 2 * Γ I.2 J.1 J.2 I.1 - Γ I.2 J.1 I.1 J.2 := by
    simp only [hL]
    --> ⊢ 0 ≤ TR (range M ×ˢ range M) (fun I J => ∑ l ∈ t, L l (y I.1 I.2) * L l (y J.1 J.2)) …
    rw [TR_fac (L := fun l (I : ℕ × ℕ) => L l (y I.1 I.2))]
    --> ⊢ 0 ≤ ∑ l ∈ t, QF (range M ×ˢ range M) (fun I J => …) fun I => L l (y I.1 I.2)
    exact sum_nonneg fun l _ => r.gt _ _
  have h3 := TR_psd hN hn fun p q => by simp only [r.g1 p q, r.s1 p _ q]
  --> h3 : 0 ≤ TR (range M) N fun p r => 10 * g p r - ∑ q ∈ range M, Γ p q r q
  have h4 := TR_psd hH r.h fun p q => by simp only [r.g1 p q, sS p q]
  --> h4 : 0 ≤ TR (range M) H fun p q => 2 * S p q - g p q
  have h5 := TR_psd hB r.d r.g1
  --> h5 : 0 ≤ TR (range M) (fun q s => A q s - ∑ p ∈ range M, (Z (x p q) (x p s) + 3 * Z (y p q) (y p s)) - 2 * Z 0 (x q s) - 10 * N q s + H q s) g
  simp only [Su4_TR, mul_add, Su4_add] at h1
  --> h1 : 0 ≤ … + ((Su4 M fun a b c d => Z (x a b) (x c d) * (S a c * g b d)) + Su4 M fun a b c d => Z (x a b) (x c d) * Γ b c a d)
  rw [Su4_S hS, Su4_a] at h1
  --> h1 : 0 ≤ … + (TR (range M) (fun q s => ∑ p ∈ range M, Z (x p q) (x p s)) g + Su4 M fun a b c d => Z (x c a) (x b d) * Γ a b c d)
  simp only [Su4_TR, mul_sub, Su4_sub, mul_left_comm _ (3 : ℝ), mul_left_comm _ (2 : ℝ), Su4_mul] at h2
  --> h2 : 0 ≤ ((3 * Su4 M fun a b c d => Z (y a b) (y c d) * (S a c * g b d)) - 2 * Su4 M fun a b c d => Z (y a b) (y c d) * Γ b c d a) - Su4 M fun a b c d => Z (y a b) (y c d) * Γ b c a d
  rw [Su4_S hS, Su4_b M fun a b c d => Z (y a b) (y c d) * Γ b c d a, Su4_a M fun a b c d => Z (y a b) (y c d) * Γ b c a d] at h2
  --> h2 : 0 ≤ (3 * TR (range M) (fun q s => ∑ p ∈ range M, Z (y p q) (y p s)) g - 2 * Su4 M fun a b c d => Z (y d a) (y b c) * Γ a b c d) - Su4 M fun a b c d => Z (y c a) (y b d) * Γ a b c d
  have e3 : TR (range M) N (fun p r => 10 * g p r - ∑ q ∈ range M, Γ p q r q) = 10 * TR (range M) N g - Su4 M fun a b c d => (if b = d then N a c else 0) * Γ a b c d := by
    rw [Su4_2]
    --> ⊢ … = 10 * TR (range M) N g - Su4 M fun a b c d => (if c = d then N a b else 0) * Γ a c b d
    unfold TR Su4
    --> ⊢ ∑ i ∈ range M, ∑ j ∈ range M, N i j * (fun p r => …) i j = 10 * ∑ i ∈ range M, ∑ j ∈ range M, N i j * g i j - ∑ a ∈ range M, ∑ b ∈ range M, ∑ c ∈ range M, ∑ d ∈ range M, (fun a b c d => …) a b c d
    rw [mul_sum, ← sum_sub_distrib]
    --> ⊢ … = ∑ x ∈ range M, (10 * ∑ j ∈ range M, N x j * g x j - ∑ b ∈ range M, ∑ c ∈ range M, ∑ d ∈ range M, … x b c d)
    refine sum_congr rfl fun a _ => ?_
    --> a : ℕ;  x✝ : a ∈ range M
    --> ⊢ ∑ j ∈ range M, N a j * … a j = 10 * ∑ j ∈ range M, N a j * g a j - ∑ b ∈ range M, ∑ c ∈ range M, ∑ d ∈ range M, … a b c d
    rw [mul_sum, ← sum_sub_distrib]
    --> ⊢ … = ∑ x ∈ range M, (10 * (N a x * g a x) - ∑ c ∈ range M, ∑ d ∈ range M, … a x c d)
    refine sum_congr rfl fun c _ => ?_
    --> c : ℕ;  x✝ : c ∈ range M
    --> ⊢ N a c * … a c = 10 * (N a c * g a c) - ∑ c_1 ∈ range M, ∑ d ∈ range M, … a c c_1 d
    rw [mul_sub, mul_left_comm, mul_sum]
    --> ⊢ 10 * (N a c * g a c) - ∑ i ∈ range M, N a c * Γ a i c i = …
    congr 1
    --> ⊢ ∑ i ∈ range M, N a c * Γ a i c i = …
    refine sum_congr rfl fun b hb => ?_
    --> b : ℕ;  hb : b ∈ range M
    --> ⊢ N a c * Γ a b c b = ∑ d ∈ range M, (fun a b c d => (if c = d then N a b else 0) * Γ a c b d) a c b d
    simp [mem_range.1 hb]
  have e4 : TR (range M) H (fun p q => 2 * S p q - g p q) = 2 * ∑ p ∈ range M, H p p - TR (range M) H g := by
    simp only [TR, mul_sub, sum_sub_distrib, mul_sum]
    --> ⊢ ∑ x ∈ range M, ∑ x_1 ∈ range M, H x x_1 * (2 * S x x_1) - ∑ x ∈ range M, ∑ x_1 ∈ range M, H x x_1 * g x x_1 = ∑ i ∈ range M, 2 * H i i - ∑ i ∈ range M, ∑ j ∈ range M, H i j * g i j
    congr 1
    --> ⊢ ∑ x ∈ range M, ∑ x_1 ∈ range M, H x x_1 * (2 * S x x_1) = ∑ i ∈ range M, 2 * H i i
    refine sum_congr rfl fun p hp => ?_
    --> p : ℕ;  hp : p ∈ range M  ⊢ ∑ x ∈ range M, H p x * (2 * S p x) = 2 * H p p
    rw [sum_eq_single_of_mem p hp]
    --> ⊢ H p p * (2 * S p p) = 2 * H p p
    · simp [hS p (mem_range.1 hp) p (mem_range.1 hp), mul_comm]
    --> ⊢ ∀ b ∈ range M, b ≠ p → H p b * (2 * S p b) = 0
    · intro r hr h; /-> r : ℕ;  hr : r ∈ range M;  h : r ≠ p  ⊢ H p r * (2 * S p r) = 0 -/ simp [hS p (mem_range.1 hp) r (mem_range.1 hr), h.symm]
  have e5 : TR (range M) (fun q s => A q s - ∑ p ∈ range M, (Z (x p q) (x p s) + 3 * Z (y p q) (y p s)) - 2 * Z 0 (x q s) - 10 * N q s + H q s) g = TR (range M) A g - (TR (range M) (fun q s => ∑ p ∈ range M, Z (x p q) (x p s)) g + 3 * TR (range M) (fun q s => ∑ p ∈ range M, Z (y p q) (y p s)) g) - 2 * TR (range M) (fun q s => Z 0 (x q s)) g - 10 * TR (range M) N g + TR (range M) H g := by
    simp only [TR, sum_add_distrib, ← mul_sum, add_mul, sub_mul, sum_sub_distrib, mul_assoc]
  have e6 : Su4 M (fun a b c d => Yr b a d c * Γ a b c d) = Su4 M fun a b c d => Yr a b c d * Γ a b c d := by
    rw [Su4_1, Su4_3]
    --> ⊢ (Su4 M fun a b c d => Yr a b c d * Γ b a d c) = Su4 M fun a b c d => Yr a b c d * Γ a b c d
    congr 1; ext a b c d; /-> a b c d : ℕ  ⊢ Yr a b c d * Γ b a d c = Yr a b c d * Γ a b c d -/ rw [r.s2]
  simp only [Su4_TR, add_mul, Su4_add]
  --> ⊢ -Z 0 0 - 2 * ∑ p ∈ range M, H p p ≤ TR (range M) A g + ((Su4 M fun a b c d => Yr a b c d * Γ a b c d) + Su4 M fun a b c d => Yr b a d c * Γ a b c d) / 2
  rw [e6]
  --> ⊢ -Z 0 0 - 2 * ∑ p ∈ range M, H p p ≤ TR (range M) A g + (… + Su4 M fun a b c d => Yr a b c d * Γ a b c d) / 2
  simp only [hY, sub_mul, Su4_sub, mul_assoc, Su4_mul]
  linarith
lemma QF_lin {ι κ : Type*} (s : Finset ι) (t : Finset κ) (K : ι → ι → ℝ) (F : κ → ι → ℝ) (x : κ → ℝ) :
    QF s K (fun I => ∑ α ∈ t, x α * F α I) = QF t (fun α β => ∑ I ∈ s, F α I * ∑ J ∈ s, F β J * K I J) x := by
  simp only [QF, sum_mul, mul_sum]
  simp only [sum_comm (s := s) (t := t)]
  first
  | exact sum_congr rfl fun _ _ => sum_congr rfl fun _ _ => sum_congr rfl fun _ _ => sum_congr rfl fun _ _ => by ring1
  | (rw [sum_comm]; exact sum_congr rfl fun _ _ => sum_congr rfl fun _ _ => sum_congr rfl fun _ _ => sum_congr rfl fun _ _ => by ring1)
lemma INV_frame {ι κ : Type*} {s : Finset ι} {t : Finset κ} (F : κ → ι → ℝ) (w : κ → ℝ) {R Y : ι → ι → ℝ} {R' Y' : κ → κ → ℝ} (h : INV t R' Y')
    (hc : ∀ c : ι → ℝ, ∀ I ∈ s, c I = ∑ α ∈ t, (w α * ∑ J ∈ s, F α J * c J) * F α I)
    (hR : ∀ α ∈ t, ∀ β ∈ t, R' α β = ∑ I ∈ s, F α I * ∑ J ∈ s, F β J * R I J)
    (hY : ∀ α ∈ t, ∀ β ∈ t, Y' α β = w α * w β * ∑ I ∈ s, F α I * ∑ J ∈ s, F β J * Y I J) : INV s R Y := by
  intro c
  --> c : ι → ℝ  ⊢ ∃ y, QF s Y c ≤ 2 * ∑ i ∈ s, y i * c i - QF s R y
  obtain ⟨y, hy⟩ := h fun α => ∑ J ∈ s, F α J * c J
  --> y : κ → ℝ
  --> hy : (QF t Y' fun α => ∑ J ∈ s, F α J * c J) ≤ 2 * ∑ i ∈ t, y i * ∑ J ∈ s, F i J * c J - QF t R' y
  refine ⟨fun I => ∑ α ∈ t, y α * F α I, le_of_eq_of_le ?_ (hy.trans_eq ?_)⟩
  --> ⊢ QF s Y c = QF t Y' fun α => ∑ J ∈ s, F α J * c J
  · rw [QF_congr (L := Y) (y := fun I => ∑ α ∈ t, (w α * ∑ J ∈ s, F α J * c J) * F α I) fun i hi j hj => by rw [← hc c i hi, ← hc c j hj], QF_lin]
    --> ⊢ (QF t (fun α β => ∑ I ∈ s, F α I * ∑ J ∈ s, F β J * Y I J) fun α => w α * ∑ J ∈ s, F α J * c J) = …
    exact QF_congr fun i hi j hj => by rw [hY i hi j hj]; /-> i : κ;  hi : i ∈ t;  j : κ;  hj : j ∈ t  ⊢ ((w i * ∑ J ∈ s, F i J * c J) * ∑ I ∈ s, F i I * ∑ J ∈ s, F j J * Y I J) * (w j * ∑ J ∈ s, F j J * c J) = (∑ J ∈ s, F i J * c J) * (w i * w j * ∑ I ∈ s, F i I * ∑ J ∈ s, F j J * Y I J) * ∑ J ∈ s, F j J * c J -/ ring
  --> ⊢ 2 * ∑ i ∈ t, y i * ∑ J ∈ s, F i J * c J - QF t R' y = 2 * ∑ i ∈ s, (fun I => ∑ α ∈ t, y α * F α I) i * c i - QF s R fun I => ∑ α ∈ t, y α * F α I
  · rw [QF_lin]
    --> ⊢ … = … - QF t (fun α β => ∑ I ∈ s, F α I * ∑ J ∈ s, F β J * R I J) y
    congr 1
    --> ⊢ 2 * ∑ i ∈ t, y i * ∑ J ∈ s, F i J * c J = 2 * ∑ i ∈ s, (fun I => ∑ α ∈ t, y α * F α I) i * c i
    · congr 1
      --> ⊢ ∑ i ∈ t, y i * ∑ J ∈ s, F i J * c J = ∑ i ∈ s, (fun I => ∑ α ∈ t, y α * F α I) i * c i
      simp only [sum_mul, mul_sum, mul_assoc]
      --> ⊢ ∑ x ∈ t, ∑ i ∈ s, y x * (F x i * c i) = ∑ x ∈ s, ∑ x_1 ∈ t, y x_1 * (F x_1 x * c x)
      exact sum_comm
    --> ⊢ QF t R' y = QF t (fun α β => ∑ I ∈ s, F α I * ∑ J ∈ s, F β J * R I J) y
    · exact QF_congr fun i hi j hj => by rw [hR i hi j hj]
lemma off_le {m : ℕ → ℕ} (hm : ∀ b < 8, m b ≤ 1000) (K : ℕ → ℕ → ℕ → ℕ → ℝ) (hK : ∀ b < 8, ∀ i < m b, ∀ c < 8, ∀ j < m c, b ≠ c → |K b i c j| ≤ 0.000000000001) (x : (Σ _ : ℕ, ℕ) → ℝ) :
    QF ((range 8).sigma fun b => range (m b)) (fun α β => K α.1 α.2 β.1 β.2) x ≤ ∑ b ∈ range 8, qf (m b) (fun i j => K b i b j + if i = j then 0.00000001 else 0) fun i => x ⟨b, i⟩ := by
  set t := (range 8).sigma fun b => range (m b) with ht
  --> ⊢ QF t (fun α β => K α.fst α.snd β.fst β.snd) x ≤ ∑ b ∈ range 8, qf (m b) (fun i j => K b i b j + if i = j then 1e-8 else 0) fun i => x ⟨b, i⟩
  have c : (t.card : ℝ) ≤ 8000 := by
    have : t.card ≤ ∑ b ∈ range 8, 1000 := by rw [ht, card_sigma]; /-> ⊢ ∑ a ∈ range 8, #(range (m a)) ≤ ∑ b ∈ range 8, 1000 -/ exact sum_le_sum fun b hb => by simpa using hm b (mem_range.1 hb)
    exact_mod_cast this.trans (by simp)
  have a : QF t (fun α β => K α.1 α.2 β.1 β.2) x ≤ ∑ α ∈ t, ∑ β ∈ t, ((if α.1 = β.1 then x α * K α.1 α.2 β.1 β.2 * x β else 0) + 0.0000000000005 * (x α ^ 2 + x β ^ 2)) := by
    refine sum_le_sum fun α hα => sum_le_sum fun β hβ => ?_
    --> α : (_ : ℕ) × ℕ;  hα : α ∈ t;  β : (_ : ℕ) × ℕ;  hβ : β ∈ t
    --> ⊢ x α * … α β * x β ≤ … + 5e-13 * (x α ^ 2 + x β ^ 2)
    simp only [ht, mem_sigma, mem_range] at hα hβ
    --> hα : α.fst < 8 ∧ α.snd < m α.fst;  hβ : β.fst < 8 ∧ β.snd < m β.fst
    split_ifs with h
    --> h : α.fst = β.fst  ⊢ … ≤ … + 5e-13 * (x α ^ 2 + x β ^ 2)
    · exact le_add_of_nonneg_right (by positivity)
    --> h : ¬α.fst = β.fst
    --> ⊢ x α * (fun α β => K α.fst α.snd β.fst β.snd) α β * x β ≤ 0 + 5e-13 * (x α ^ 2 + x β ^ 2)
    · have := abs_le.1 (hK _ hα.1 _ hα.2 _ hβ.1 _ hβ.2 h)
      --> this : -1e-12 ≤ K α.fst α.snd β.fst β.snd ∧ K α.fst α.snd β.fst β.snd ≤ 1e-12
      nlinarith [mul_nonneg (sub_nonneg.2 this.1) (sq_nonneg (x α - x β)), mul_nonneg (sub_nonneg.2 this.2) (sq_nonneg (x α + x β))]
  have b : ∑ α ∈ t, ∑ β ∈ t, (if α.1 = β.1 then x α * K α.1 α.2 β.1 β.2 * x β else 0) = ∑ b ∈ range 8, qf (m b) (fun i j => K b i b j) fun i => x ⟨b, i⟩ := by
    simp only [ht, sum_sigma, qf]
    --> ⊢ (∑ x_1 ∈ range 8, ∑ x_2 ∈ range (m x_1), ∑ x_3 ∈ range 8, ∑ x_4 ∈ range (m x_3), if x_1 = x_3 then x ⟨x_1, x_2⟩ * K x_1 x_2 x_3 x_4 * x ⟨x_3, x_4⟩ else 0) = ∑ b ∈ range 8, ∑ x_1 ∈ range (m b), ∑ x_2 ∈ range (m b), x ⟨b, x_1⟩ * K b x_1 b x_2 * x ⟨b, x_2⟩
    refine sum_congr rfl fun b hb => sum_congr rfl fun i _ => ?_
    --> b : ℕ;  hb : b ∈ range 8;  i : ℕ;  x✝ : i ∈ range (m b)
    --> ⊢ (∑ x_1 ∈ range 8, ∑ x_2 ∈ range (m x_1), if b = x_1 then x ⟨b, i⟩ * K b i x_1 x_2 * x ⟨x_1, x_2⟩ else 0) = ∑ x_1 ∈ range (m b), x ⟨b, i⟩ * K b i b x_1 * x ⟨b, x_1⟩
    rw [sum_eq_single_of_mem b hb]
    --> ⊢ (∑ x_1 ∈ range (m b), if b = b then x ⟨b, i⟩ * K b i b x_1 * x ⟨b, x_1⟩ else 0) = …
    · simp
    --> ⊢ ∀ b_1 ∈ range 8, b_1 ≠ b → (∑ x_1 ∈ range (m b_1), if b = b_1 then x ⟨b, i⟩ * K b i b_1 x_1 * x ⟨b_1, x_1⟩ else 0) = 0
    · intro c _ h; /-> c : ℕ;  a✝ : c ∈ range 8;  h : c ≠ b  ⊢ (∑ x_1 ∈ range (m c), if b = c then x ⟨b, i⟩ * K b i c x_1 * x ⟨c, x_1⟩ else 0) = 0 -/ simp [h.symm]
  have d : ∑ b ∈ range 8, ∑ i ∈ range (m b), x ⟨b, i⟩ ^ 2 = ∑ α ∈ t, x α ^ 2 := by simp only [ht, sum_sigma]
  simp only [sum_add_distrib, ← mul_sum, sum_const, nsmul_eq_mul] at a
  --> a : … ≤ (∑ x_1 ∈ t, ∑ x_2 ∈ t, if x_1.fst = x_2.fst then x x_1 * K x_1.fst x_1.snd x_2.fst x_2.snd * x x_2 else 0) + 5e-13 * (↑(#t) * ∑ x_1 ∈ t, x x_1 ^ 2 + ↑(#t) * ∑ x_1 ∈ t, x x_1 ^ 2)
  simp only [qf_add, qf_diag, sum_add_distrib, ← mul_sum]
  --> ⊢ … ≤ (∑ x_1 ∈ range 8, qf (m x_1) (fun i => K x_1 i x_1) fun i => x ⟨x_1, i⟩) + 1e-8 * ∑ i ∈ range 8, ∑ i_1 ∈ range (m i), x ⟨i, i_1⟩ ^ 2
  rw [d, ← b]
  --> ⊢ … ≤ (∑ α ∈ t, ∑ β ∈ t, if α.fst = β.fst then x α * K α.fst α.snd β.fst β.snd * x β else 0) + 1e-8 * ∑ α ∈ t, x α ^ 2
  have : 0 ≤ ∑ α ∈ t, x α ^ 2 := by positivity
  nlinarith
lemma blk_inv {n : ℕ} {R Y : ℕ → ℕ → ℝ} {ε : ℝ} (hε : 0 < ε) (h : Numerics.psd n fun i j => R i j - (∑ k ∈ range n, R k i * ∑ l ∈ range n, R l j * Y k l) - if i = j then ε else 0) (c : ℕ → ℝ) :
    ∃ y : ℕ → ℝ, qf n Y c ≤ 2 * ∑ i ∈ range n, y i * c i - qf n R y := by
  have key : ∀ y c : ℕ → ℝ, (∀ i < n, ∑ j ∈ range n, y j * R i j = c i) → qf n R y = ∑ i ∈ range n, y i * c i ∧ qf n Y c + ∑ i ∈ range n, ε * y i ^ 2 ≤ qf n R y := fun y c e => by
    --> y : ℕ → ℝ;  e : ∀ i < n, ∑ j ∈ range n, y j * R i j = c i
    --> ⊢ qf n R y = ∑ i ∈ range n, y i * c i ∧ qf n Y c + ∑ i ∈ range n, ε * y i ^ 2 ≤ qf n R y
    constructor
    --> ⊢ qf n R y = ∑ i ∈ range n, y i * c i
    · refine sum_congr rfl fun i hi => ?_
      --> i : ℕ;  hi : i ∈ range n  ⊢ ∑ j ∈ range n, y i * R i j * y j = y i * c i
      rw [← e i (mem_range.1 hi), mul_sum]
      --> ⊢ ∑ j ∈ range n, y i * R i j * y j = ∑ i_1 ∈ range n, y i * (y i_1 * R i i_1)
      exact sum_congr rfl fun _ _ => by ring
    --> ⊢ qf n Y c + ∑ i ∈ range n, ε * y i ^ 2 ≤ qf n R y
    · have a := psd_qf h y
      --> a : 0 ≤ qf n (fun i j => R i j - ∑ k ∈ range n, R k i * ∑ l ∈ range n, R l j * Y k l - if i = j then ε else 0) y
      rw [qf_sub, qf_sub, qf_diag] at a
      --> a : 0 ≤ qf n R y - qf n (fun i j => …) y - ∑ i ∈ range n, ε * y i ^ 2
      have b : qf n Y c = qf n (fun i j => ∑ k ∈ range n, R k i * ∑ l ∈ range n, R l j * Y k l) y :=
        (QF_congr fun i hi j hj => by rw [e i (mem_range.1 hi), e j (mem_range.1 hj)]).trans (QF_lin (range n) (range n) Y (fun i k => R k i) y)
      linarith
  let T := (Matrix.of fun i j : Fin n => R i j).mulVecLin
  have hT : ∀ (v : Fin n → ℝ) (i) (hi : i < n), ∑ j ∈ range n, (if h : j < n then v ⟨j, h⟩ else 0) * R i j = T v ⟨i, hi⟩ := fun v i hi => by
    --> v : Fin n → ℝ;  i : ℕ;  hi : i < n
    --> ⊢ ∑ j ∈ range n, (if h : j < n then v ⟨j, h⟩ else 0) * R i j = T v ⟨i, hi⟩
    simp [T, sum_range, Matrix.mulVec, dotProduct, mul_comm]
  have inj : Function.Injective T := by
    refine (injective_iff_map_eq_zero T).2 fun v hv => ?_
    --> v : Fin n → ℝ;  hv : T v = 0  ⊢ v = 0
    obtain ⟨a, b⟩ := key (fun j => if h : j < n then v ⟨j, h⟩ else 0) (fun _ => 0) fun i hi => by rw [hT v i hi, hv]; /-> i : ℕ;  hi : i < n  ⊢ 0 ⟨i, hi⟩ = 0 -/ rfl
    --> a : (qf n R fun j => if h : j < n then v ⟨j, h⟩ else 0) = ∑ i ∈ range n, (if h : i < n then v ⟨i, h⟩ else 0) * 0
    --> b : (qf n Y fun x => 0) + ∑ i ∈ range n, ε * (if h : i < n then v ⟨i, h⟩ else 0) ^ 2 ≤ qf n R fun j => if h : j < n then v ⟨j, h⟩ else 0
    rw [a] at b
    --> b : … ≤ ∑ i ∈ range n, (if h : i < n then v ⟨i, h⟩ else 0) * 0
    simp only [qf, mul_zero, sum_const_zero, zero_add] at b
    --> b : ∑ i ∈ range n, ε * (if h : i < n then v ⟨i, h⟩ else 0) ^ 2 ≤ 0
    ext i
    --> i : Fin n  ⊢ v i = 0 i
    have := (sum_eq_zero_iff_of_nonneg fun i _ => by positivity).1 (le_antisymm b (by positivity)) i (mem_range.2 i.2)
    --> this : ε * (if h : ↑i < n then v ⟨↑i, h⟩ else 0) ^ 2 = 0
    simpa [hε.ne'] using this
  obtain ⟨v, hv⟩ := LinearMap.surjective_of_injective inj fun i => c i
  --> v : Fin n → ℝ;  hv : T v = fun i => c ↑i
  obtain ⟨a, b⟩ := key (fun j => if h : j < n then v ⟨j, h⟩ else 0) c fun i hi => by rw [hT v i hi, hv]
  --> a : (qf n R fun j => if h : j < n then v ⟨j, h⟩ else 0) = ∑ i ∈ range n, (if h : i < n then v ⟨i, h⟩ else 0) * c i
  --> b : qf n Y c + ∑ i ∈ range n, ε * (if h : i < n then v ⟨i, h⟩ else 0) ^ 2 ≤ qf n R fun j => if h : j < n then v ⟨j, h⟩ else 0
  refine ⟨fun j => if h : j < n then v ⟨j, h⟩ else 0, ?_⟩
  --> ⊢ qf n Y c ≤ 2 * ∑ i ∈ range n, (fun j => if h : j < n then v ⟨j, h⟩ else 0) i * c i - qf n R fun j => if h : j < n then v ⟨j, h⟩ else 0
  have : 0 ≤ ∑ i ∈ range n, ε * (if h : i < n then v ⟨i, h⟩ else 0) ^ 2 := by positivity
  linarith
def Fv (P Q : ℕ) (σ : ℝ) (I : ℕ × ℕ) : ℝ := (if (P, Q) = I then 1 else 0) + σ * if (Q, P) = I then 1 else 0
lemma Fv_sum {M P Q : ℕ} (h : P < M ∧ Q < M) (σ : ℝ) (f : ℕ × ℕ → ℝ) : ∑ I ∈ range M ×ˢ range M, Fv P Q σ I * f I = f (P, Q) + σ * f (Q, P) := by
  simp [Fv, add_mul, sum_add_distrib, h.1, h.2]
lemma inv_main {M : ℕ} {R Y : ℕ × ℕ → ℕ × ℕ → ℝ} (m : ℕ → ℕ) (P Q : ℕ → ℕ → ℕ) (σ : ℕ → ℝ) (w : ℕ → ℕ → ℝ) (R' Y' : ℕ → ℕ → ℕ → ℕ → ℝ) (W : ℕ → ℕ → ℕ → ℝ)
    (hm : ∀ b < 8, m b ≤ 1000 ∧ ∀ i < m b, P b i < M ∧ Q b i < M)
    (hW : ∀ z p q, W z p q = ∑ b ∈ range 8, ∑ i ∈ range (m b), if P b i = p ∧ Q b i = q then w b i * σ b ^ z else 0)
    (hC : ∀ p < M, ∀ q < M, W 0 p q + W 2 q p + (W 1 p q + W 1 q p) = 1 ∧ (p = q ∨ W 1 p q + W 1 q p = 0))
    (hR : ∀ b i c j, P b i < M ∧ Q b i < M → P c j < M ∧ Q c j < M → R' b i c j = R (P b i, Q b i) (P c j, Q c j) + σ c * R (P b i, Q b i) (Q c j, P c j) + σ b * (R (Q b i, P b i) (P c j, Q c j) + σ c * R (Q b i, P b i) (Q c j, P c j)))
    (hY : ∀ b < 8, ∀ i, ∀ c < 8, ∀ j, Y' b i c j = w b i * w c j * (Y (P b i, Q b i) (P c j, Q c j) + σ c * Y (P b i, Q b i) (Q c j, P c j) + σ b * (Y (Q b i, P b i) (P c j, Q c j) + σ c * Y (Q b i, P b i) (Q c j, P c j))))
    (hO : ∀ b < 8, ∀ i < m b, ∀ c < 8, ∀ j < m c, b ≠ c → |R' b i c j| ≤ 0.000000000001 ∧ |Y' b i c j| ≤ 0.000000000001)
    (hK : ∀ b < 8, ∃ A B : ℕ → ℕ → ℝ, (∀ j i, A j i = R' b i b j + if i = j then 0.00000001 else 0) ∧ (∀ i j, B i j = (Y' b i b j + Y' b j b i) / 2 + if i = j then 0.00000001 else 0) ∧
      Numerics.psd (m b) fun i j => A j i - (∑ k ∈ range (m b), A (max i j) k * ∑ l ∈ range (m b), B k l * A (min i j) l) - if i = j then 0.00000001 else 0) :
    INV (range M ×ˢ range M) R Y := by
  have mem : ∀ α ∈ (range 8).sigma fun b => range (m b), α.1 < 8 ∧ P α.1 α.2 < M ∧ Q α.1 α.2 < M := fun α h => by
    --> α : (_ : ℕ) × ℕ;  h : α ∈ (range 8).sigma fun b => range (m b)
    --> ⊢ α.fst < 8 ∧ P α.fst α.snd < M ∧ Q α.fst α.snd < M
    simp only [mem_sigma, mem_range] at h
    --> h : α.fst < 8 ∧ α.snd < m α.fst
    exact ⟨h.1, (hm _ h.1).2 _ h.2⟩
  refine INV_frame (t := (range 8).sigma fun b => range (m b)) (fun α => Fv (P α.1 α.2) (Q α.1 α.2) (σ α.1)) (fun α => w α.1 α.2) (R' := fun α β => R' α.1 α.2 β.1 β.2) (Y' := fun α β => Y' α.1 α.2 β.1 β.2) ?_ ?_ ?_ ?_
  --> ⊢ INV ((range 8).sigma fun b => range (m b)) (fun α β => R' α.fst α.snd β.fst β.snd) fun α β => Y' α.fst α.snd β.fst β.snd
  · intro c
    --> c : (_ : ℕ) × ℕ → ℝ
    --> ⊢ ∃ y, QF … (fun α β => Y' α.fst α.snd β.fst β.snd) c ≤ 2 * ∑ i ∈ (range 8).sigma fun b => range (m b), y i * c i - QF ((range 8).sigma fun b => range (m b)) … y
    have : ∀ b < 8, ∃ y : ℕ → ℝ, qf (m b) (fun i j => Y' b i b j + if i = j then 0.00000001 else 0) (fun i => c ⟨b, i⟩) ≤ 2 * ∑ i ∈ range (m b), y i * c ⟨b, i⟩ - qf (m b) (fun i j => R' b i b j + if i = j then 0.00000001 else 0) y := fun b hb => by
      --> b : ℕ;  hb : b < 8
      --> ⊢ ∃ y, (qf (m b) (fun i j => Y' b i b j + if i = j then 1e-8 else 0) fun i => c ⟨b, i⟩) ≤ 2 * ∑ i ∈ range (m b), y i * c ⟨b, i⟩ - qf (m b) (fun i j => R' b i b j + if i = j then 1e-8 else 0) y
      obtain ⟨A, B, hA, hB, h⟩ := hK b hb
      --> A B : ℕ → ℕ → ℝ;  hA : ∀ (j i : ℕ), A j i = R' b i b j + if i = j then 1e-8 else 0
      --> hB : ∀ (i j : ℕ), B i j = (Y' b i b j + Y' b j b i) / 2 + if i = j then 1e-8 else 0
      --> h : Numerics.psd (m b) fun i j => A j i - ∑ k ∈ range (m b), A (max i j) k * ∑ l ∈ range (m b), B k l * A (min i j) l - if i = j then 1e-8 else 0
      have sy : ∀ i j, B i j = B j i := fun i j => by simp only [hB, eq_comm (a := i), add_comm (Y' b i b j)]
      obtain ⟨y, hy⟩ := blk_inv (n := m b) (R := fun i j => A j i) (Y := B) (ε := 0.00000001) (by norm_num) (psd_congr h fun i _ j _ => by
        --> i : ℕ;  x✝¹ : i < m b;  j : ℕ;  x✝ : j < m b
        --> ⊢ (A j i - ∑ k ∈ range (m b), A (max i j) k * ∑ l ∈ range (m b), B k l * A (min i j) l - if i = j then 1e-8 else 0) = A j i - ∑ k ∈ range (m b), A i k * ∑ l ∈ range (m b), A j l * B k l - if i = j then 1e-8 else 0
        congr 2
        --> ⊢ ∑ k ∈ range (m b), A (max i j) k * ∑ l ∈ range (m b), B k l * A (min i j) l = ∑ k ∈ range (m b), A i k * ∑ l ∈ range (m b), A j l * B k l
        simp only [mul_sum]
        --> ⊢ ∑ x ∈ range (m b), ∑ i_1 ∈ range (m b), A (max i j) x * (B x i_1 * A (min i j) i_1) = ∑ x ∈ range (m b), ∑ i_1 ∈ range (m b), A i x * (A j i_1 * B x i_1)
        rcases le_total i j with h | h
        --> h : i ≤ j
        · rw [max_eq_right h, min_eq_left h, sum_comm]
          --> ⊢ ∑ y ∈ range (m b), ∑ x ∈ range (m b), A j x * (B x y * A i y) = …
          exact sum_congr rfl fun k _ => sum_congr rfl fun l _ => by rw [sy]; /-> k : ℕ;  x✝¹ : k ∈ range (m b);  l : ℕ;  x✝ : l ∈ range (m b)  ⊢ A j l * (B k l * A i k) = A i k * (A j l * B k l) -/ ring
        --> h : j ≤ i
        · rw [max_eq_left h, min_eq_right h]
          --> ⊢ ∑ x ∈ range (m b), ∑ i_1 ∈ range (m b), A i x * (B x i_1 * A j i_1) = …
          exact sum_congr rfl fun k _ => sum_congr rfl fun l _ => by ring) fun i => c ⟨b, i⟩
      --> y : ℕ → ℝ
      --> hy : (qf (m b) B fun i => c ⟨b, i⟩) ≤ 2 * ∑ i ∈ range (m b), y i * c ⟨b, i⟩ - qf (m b) (fun i j => A j i) y
      simp only [hA] at hy
      --> hy : (qf (m b) B fun i => c ⟨b, i⟩) ≤ … - qf (m b) (fun i j => R' b i b j + if i = j then 1e-8 else 0) y
      refine ⟨y, le_of_eq_of_le ?_ hy⟩
      --> ⊢ … = qf (m b) B fun i => c ⟨b, i⟩
      have tr : qf (m b) (fun i j => Y' b j b i) (fun i => c ⟨b, i⟩) = qf (m b) (fun i j => Y' b i b j) fun i => c ⟨b, i⟩ :=
        sum_comm.trans (sum_congr rfl fun _ _ => sum_congr rfl fun _ _ => by ring)
      rw [qf_congr (M := B) fun i _ j _ => hB i j]
      --> ⊢ … = qf (m b) (fun i j => (Y' b i b j + Y' b j b i) / 2 + if i = j then 1e-8 else 0) fun i => c ⟨b, i⟩
      simp only [qf_add, qf_div]
      --> ⊢ ((qf (m b) (fun i => Y' b i b) fun i => c ⟨b, i⟩) + qf (m b) (fun i j => if i = j then 1e-8 else 0) fun i => c ⟨b, i⟩) = ((qf (m b) (fun i => Y' b i b) fun i => c ⟨b, i⟩) + qf (m b) (fun i j => Y' b j b i) fun i => c ⟨b, i⟩) / 2 + qf (m b) (fun i j => if i = j then 1e-8 else 0) fun i => c ⟨b, i⟩
      rw [tr]; /-> ⊢ … = (… + qf (m b) (fun i j => Y' b i b j) fun i => c ⟨b, i⟩) / 2 + … -/ ring
    choose! y hy using this
    --> y : ℕ → ℕ → ℝ
    --> hy : ∀ b < 8, (qf (m b) (fun i j => Y' b i b j + if i = j then 1e-8 else 0) fun i => c ⟨b, i⟩) ≤ 2 * ∑ i ∈ range (m b), y b i * c ⟨b, i⟩ - qf (m b) (fun i j => R' b i b j + if i = j then 1e-8 else 0) (y b)
    refine ⟨fun α => y α.1 α.2, ?_⟩
    --> ⊢ … ≤ 2 * ∑ i ∈ …, (fun α => y α.fst α.snd) i * c i - QF … … fun α => y α.fst α.snd
    have a := off_le (fun b hb => (hm b hb).1) Y' (fun b hb i hi c hc j hj h => (hO b hb i hi c hc j hj h).2) c
    --> a : QF ((range 8).sigma fun b => range (m b)) (fun α β => Y' α.fst α.snd β.fst β.snd) c ≤ ∑ b ∈ range 8, qf (m b) (fun i j => Y' b i b j + if i = j then 1e-8 else 0) fun i => c ⟨b, i⟩
    have b := off_le (fun b hb => (hm b hb).1) R' (fun b hb i hi c hc j hj h => (hO b hb i hi c hc j hj h).1) fun α => y α.1 α.2
    --> b : (QF ((range 8).sigma fun b => range (m b)) (fun α β => R' α.fst α.snd β.fst β.snd) fun α => y α.fst α.snd) ≤ ∑ b ∈ range 8, qf (m b) (fun i j => R' b i b j + if i = j then 1e-8 else 0) fun i => y ⟨b, i⟩.fst ⟨b, i⟩.snd
    have d := sum_le_sum fun b hb => hy b (mem_range.1 hb)
    --> d : (∑ i ∈ range 8, qf (m i) (fun i_1 j => Y' i i_1 i j + if i_1 = j then 1e-8 else 0) fun i_1 => c ⟨i, i_1⟩) ≤ ∑ i ∈ range 8, (2 * ∑ i_1 ∈ range (m i), y i i_1 * c ⟨i, i_1⟩ - qf (m i) (fun i_1 j => R' i i_1 i j + if i_1 = j then 1e-8 else 0) (y i))
    rw [sum_sub_distrib, ← mul_sum] at d
    --> d : … ≤ 2 * ∑ i ∈ range 8, … - ∑ x ∈ range 8, qf (m x) (fun i j => R' x i x j + if i = j then 1e-8 else 0) (y x)
    rw [sum_sigma]
    --> ⊢ … ≤ 2 * ∑ a ∈ range 8, ∑ s ∈ range (m a), (fun α => y α.fst α.snd) ⟨a, s⟩ * c ⟨a, s⟩ - …
    dsimp only at *
    --> b : … ≤ ∑ b ∈ range 8, qf (m b) … fun i => y b i
    --> ⊢ … ≤ 2 * ∑ a ∈ range 8, ∑ s ∈ range (m a), y a s * c ⟨a, s⟩ - …
    linarith
  --> ⊢ ∀ (c : ℕ × ℕ → ℝ), ∀ I ∈ range M ×ˢ range M, c I = ∑ α ∈ (range 8).sigma fun b => range (m b), (w α.fst α.snd * ∑ J ∈ range M ×ˢ range M, Fv (P α.fst α.snd) (Q α.fst α.snd) (σ α.fst) J * c J) * Fv (P α.fst α.snd) (Q α.fst α.snd) (σ α.fst) I
  · rintro c ⟨p, q⟩ h
    --> c : ℕ × ℕ → ℝ;  p q : ℕ;  h : (p, q) ∈ range M ×ˢ range M
    --> ⊢ c (p, q) = ∑ α ∈ …, … * Fv (P α.fst α.snd) (Q α.fst α.snd) (σ α.fst) (p, q)
    simp only [mem_product, mem_range] at h
    --> h : p < M ∧ q < M
    obtain ⟨a, b⟩ := hC p h.1 q h.2
    --> a : W 0 p q + W 2 q p + (W 1 p q + W 1 q p) = 1;  b : p = q ∨ W 1 p q + W 1 q p = 0
    have e : c (p, q) = c (p, q) * (W 0 p q + W 2 q p) + c (q, p) * (W 1 p q + W 1 q p) := by
      rcases b with rfl | b
      --> h : p < M ∧ p < M;  a : W 0 p p + W 2 p p + (W 1 p p + W 1 p p) = 1
      --> ⊢ c (p, p) = c (p, p) * (W 0 p p + W 2 p p) + c (p, p) * (W 1 p p + W 1 p p)
      · rw [← mul_add, a, mul_one]
      --> b : W 1 p q + W 1 q p = 0
      · rw [b, add_zero] at a; rw [a, b]; /-> a : W 0 p q + W 2 q p = 1  ⊢ c (p, q) = c (p, q) * 1 + c (q, p) * 0 -/ ring
    refine e.trans ?_
    --> ⊢ c (p, q) * (W 0 p q + W 2 q p) + c (q, p) * (W 1 p q + W 1 q p) = …
    rw [sum_congr rfl fun α hα => by rw [Fv_sum (mem α hα).2]]
    --> ⊢ … = ∑ α ∈ …, w α.fst α.snd * (c (P α.fst α.snd, Q α.fst α.snd) + σ α.fst * c (Q α.fst α.snd, P α.fst α.snd)) * …
    simp only [hW, sum_sigma, ← sum_add_distrib, mul_sum]
    refine sum_congr rfl fun b _ => sum_congr rfl fun i _ => ?_
    --> b : ℕ;  x✝¹ : b ∈ range 8;  i : ℕ;  x✝ : i ∈ range (m b)
    --> ⊢ c (p, q) * ((if P b i = p ∧ Q b i = q then w b i * σ b ^ 0 else 0) + if P b i = q ∧ Q b i = p then w b i * σ b ^ 2 else 0) + c (q, p) * ((if P b i = p ∧ Q b i = q then w b i * σ b ^ 1 else 0) + if P b i = q ∧ Q b i = p then w b i * σ b ^ 1 else 0) = w b i * (c (P b i, Q b i) + σ b * c (Q b i, P b i)) * Fv (P b i) (Q b i) (σ b) (p, q)
    simp only [Fv, Prod.mk.injEq, and_comm (a := Q b i = p)]
    --> ⊢ … = … * ((if P b i = p ∧ Q b i = q then 1 else 0) + σ b * if P b i = q ∧ Q b i = p then 1 else 0)
    generalize P b i = u
    --> u : ℕ
    --> ⊢ c (p, q) * ((if u = p ∧ Q b i = q then w b i * σ b ^ 0 else 0) + if u = q ∧ Q b i = p then w b i * σ b ^ 2 else 0) + c (q, p) * ((if u = p ∧ Q b i = q then w b i * σ b ^ 1 else 0) + if u = q ∧ Q b i = p then w b i * σ b ^ 1 else 0) = w b i * (c (u, Q b i) + σ b * c (Q b i, u)) * ((if u = p ∧ Q b i = q then 1 else 0) + σ b * if u = q ∧ Q b i = p then 1 else 0)
    generalize Q b i = v
    --> v : ℕ
    --> ⊢ c (p, q) * ((if u = p ∧ v = q then w b i * σ b ^ 0 else 0) + if u = q ∧ v = p then w b i * σ b ^ 2 else 0) + c (q, p) * ((if u = p ∧ v = q then w b i * σ b ^ 1 else 0) + if u = q ∧ v = p then w b i * σ b ^ 1 else 0) = w b i * (c (u, v) + σ b * c (v, u)) * ((if u = p ∧ v = q then 1 else 0) + σ b * if u = q ∧ v = p then 1 else 0)
    split_ifs with h1 h2 h2
    --> h1 : u = p ∧ v = q;  h2 : u = q ∧ v = p
    --> ⊢ c (p, q) * (w b i * σ b ^ 0 + w b i * σ b ^ 2) + c (q, p) * (w b i * σ b ^ 1 + w b i * σ b ^ 1) = w b i * (c (u, v) + σ b * c (v, u)) * (1 + σ b * 1)
    · obtain ⟨rfl, rfl⟩ := h1; obtain ⟨rfl, _⟩ := h2; /-> x✝¹ : b✝ ∈ range 8;  x✝ : i ∈ range (m b✝);  h : u < M ∧ u < M;  a : W 0 u u + W 2 u u + (W 1 u u + W 1 u u) = 1;  b : u = u ∨ W 1 u u + W 1 u u = 0;  e : c (u, u) = c (u, u) * (W 0 u u + W 2 u u) + c (u, u) * (W 1 u u + W 1 u u);  right✝ : u = u  ⊢ c (u, u) * (w b✝ i * σ b✝ ^ 0 + w b✝ i * σ b✝ ^ 2) + c (u, u) * (w b✝ i * σ b✝ ^ 1 + w b✝ i * σ b✝ ^ 1) = w b✝ i * (c (u, u) + σ b✝ * c (u, u)) * (1 + σ b✝ * 1) -/ ring
    --> h1 : u = p ∧ v = q;  h2 : ¬(u = q ∧ v = p)
    --> ⊢ c (p, q) * (w b i * σ b ^ 0 + 0) + c (q, p) * (w b i * σ b ^ 1 + 0) = w b i * (c (u, v) + σ b * c (v, u)) * (1 + σ b * 0)
    · obtain ⟨rfl, rfl⟩ := h1; /-> x✝¹ : b✝ ∈ range 8;  x✝ : i ∈ range (m b✝);  h : u < M ∧ v < M;  a : W 0 u v + W 2 v u + (W 1 u v + W 1 v u) = 1;  b : u = v ∨ W 1 u v + W 1 v u = 0;  e : c (u, v) = c (u, v) * (W 0 u v + W 2 v u) + c (v, u) * (W 1 u v + W 1 v u);  h2 : ¬(u = v ∧ v = u)  ⊢ c (u, v) * (w b✝ i * σ b✝ ^ 0 + 0) + c (v, u) * (w b✝ i * σ b✝ ^ 1 + 0) = w b✝ i * (c (u, v) + σ b✝ * c (v, u)) * (1 + σ b✝ * 0) -/ ring
    --> h1 : ¬(u = p ∧ v = q);  h2 : u = q ∧ v = p
    --> ⊢ c (p, q) * (0 + w b i * σ b ^ 2) + c (q, p) * (0 + w b i * σ b ^ 1) = w b i * (c (u, v) + σ b * c (v, u)) * (0 + σ b * 1)
    · obtain ⟨rfl, rfl⟩ := h2; /-> x✝¹ : b✝ ∈ range 8;  x✝ : i ∈ range (m b✝);  h : v < M ∧ u < M;  a : W 0 v u + W 2 u v + (W 1 v u + W 1 u v) = 1;  b : v = u ∨ W 1 v u + W 1 u v = 0;  e : c (v, u) = c (v, u) * (W 0 v u + W 2 u v) + c (u, v) * (W 1 v u + W 1 u v);  h1 : ¬(u = v ∧ v = u)  ⊢ c (v, u) * (0 + w b✝ i * σ b✝ ^ 2) + c (u, v) * (0 + w b✝ i * σ b✝ ^ 1) = w b✝ i * (c (u, v) + σ b✝ * c (v, u)) * (0 + σ b✝ * 1) -/ ring
    --> h1 : ¬(u = p ∧ v = q);  h2 : ¬(u = q ∧ v = p)
    --> ⊢ c (p, q) * (0 + 0) + c (q, p) * (0 + 0) = w b i * (c (u, v) + σ b * c (v, u)) * (0 + σ b * 0)
    · ring
  --> ⊢ ∀ α ∈ (range 8).sigma fun b => range (m b), ∀ β ∈ (range 8).sigma fun b => range (m b), R' α.fst α.snd β.fst β.snd = ∑ I ∈ range M ×ˢ range M, Fv (P α.fst α.snd) (Q α.fst α.snd) (σ α.fst) I * ∑ J ∈ range M ×ˢ range M, Fv (P β.fst β.snd) (Q β.fst β.snd) (σ β.fst) J * R I J
  · intro α hα β hβ
    --> α : (_ : ℕ) × ℕ;  hα : α ∈ (range 8).sigma fun b => range (m b);  β : (_ : ℕ) × ℕ
    --> hβ : β ∈ (range 8).sigma fun b => range (m b)
    simp only [Fv_sum (mem α hα).2, Fv_sum (mem β hβ).2]
    --> ⊢ R' α.fst α.snd β.fst β.snd = R (P α.fst α.snd, Q α.fst α.snd) (P β.fst β.snd, Q β.fst β.snd) + σ β.fst * R (P α.fst α.snd, Q α.fst α.snd) (Q β.fst β.snd, P β.fst β.snd) + σ α.fst * (R (Q α.fst α.snd, P α.fst α.snd) (P β.fst β.snd, Q β.fst β.snd) + σ β.fst * R (Q α.fst α.snd, P α.fst α.snd) (Q β.fst β.snd, P β.fst β.snd))
    exact hR _ _ _ _ (mem α hα).2 (mem β hβ).2
  --> ⊢ ∀ α ∈ (range 8).sigma fun b => range (m b), ∀ β ∈ (range 8).sigma fun b => range (m b), Y' α.fst α.snd β.fst β.snd = w α.fst α.snd * w β.fst β.snd * ∑ I ∈ range M ×ˢ range M, Fv (P α.fst α.snd) (Q α.fst α.snd) (σ α.fst) I * ∑ J ∈ range M ×ˢ range M, Fv (P β.fst β.snd) (Q β.fst β.snd) (σ β.fst) J * Y I J
  · intro α hα β hβ
    --> α : (_ : ℕ) × ℕ;  hα : α ∈ (range 8).sigma fun b => range (m b);  β : (_ : ℕ) × ℕ
    --> hβ : β ∈ (range 8).sigma fun b => range (m b)
    simp only [Fv_sum (mem α hα).2, Fv_sum (mem β hβ).2]
    --> ⊢ Y' α.fst α.snd β.fst β.snd = w α.fst α.snd * w β.fst β.snd * (Y (P α.fst α.snd, Q α.fst α.snd) (P β.fst β.snd, Q β.fst β.snd) + σ β.fst * Y (P α.fst α.snd, Q α.fst α.snd) (Q β.fst β.snd, P β.fst β.snd) + σ α.fst * (Y (Q α.fst α.snd, P α.fst α.snd) (P β.fst β.snd, Q β.fst β.snd) + σ β.fst * Y (Q α.fst α.snd, P α.fst α.snd) (Q β.fst β.snd, P β.fst β.snd)))
    exact hY _ (mem α hα).1 _ _ (mem β hβ).1 _

end
end

section
noncomputable section
open MeasureTheory Real Finset
def gker (a u x : ℝ) : ℝ := 1 / (1 + a * u) * √(1 / (1 + a * u)) * exp (-(a * (1 / (1 + a * u)) * x))
lemma cu_sq {a : ℝ} (h : 0 < a) : cu a = √(π / a) ^ 3 := by
  rw [cu, pow_succ, sq_sqrt (by positivity)]
lemma gker_eq {a p q : ℝ} (ha : 0 < a) (hp : 0 < p) (hq : 0 < q) (x : ℝ) :
    cu (q + a) * ov p (q * a / (q + a)) x = cu p * cu q * gker a (1 / p + 1 / q) x := by
  have w : 0 < 1 / (1 + a * (1 / p + 1 / q)) := by positivity
  have e1 : p * (q * a / (q + a)) / (p + q * a / (q + a)) = a * (1 / (1 + a * (1 / p + 1 / q))) := by
    field_simp; /-> ⊢ p * q + a * (q + p) = p * (q + a) + q * a -/ ring
  have e2 : π / (q + a) * (π / (p + q * a / (q + a))) = π / p * (π / q) * (1 / (1 + a * (1 / p + 1 / q))) := by
    field_simp; /-> ⊢ q * p + a * (q + p) = (q + a) * p + q * a -/ ring
  rw [ov, gker, e1, neg_mul]
  --> ⊢ cu (q + a) * (rexp (-(a * (1 / (1 + a * (1 / p + 1 / q))) * x)) * cu (p + q * a / (q + a))) = cu p * cu q * (1 / (1 + a * (1 / p + 1 / q)) * √(1 / (1 + a * (1 / p + 1 / q))) * rexp (-(a * (1 / (1 + a * (1 / p + 1 / q))) * x)))
  generalize 1 / (1 + a * (1 / p + 1 / q)) = v at *
  --> v : ℝ;  w : 0 < v;  e1 : p * (q * a / (q + a)) / (p + q * a / (q + a)) = a * v
  --> e2 : π / (q + a) * (π / (p + q * a / (q + a))) = π / p * (π / q) * v
  --> ⊢ cu (q + a) * (rexp (-(a * v * x)) * cu (p + q * a / (q + a))) = cu p * cu q * (v * √v * rexp (-(a * v * x)))
  have e3 : cu (q + a) * cu (p + q * a / (q + a)) = cu p * cu q * (v * √v) := by
    have : v * √v = √v ^ 3 := by rw [pow_succ, sq_sqrt w.le]
    rw [this, cu_sq hp, cu_sq hq, cu_sq (by positivity), cu_sq (by positivity), ← mul_pow, ← mul_pow, ← mul_pow,
      ← sqrt_mul (by positivity), ← sqrt_mul (by positivity), ← sqrt_mul (by positivity), e2]
  linear_combination exp (-(a * v * x)) * e3
lemma bd_ga2 {a : ℝ} (ha : 0 < a) : Bd fun z : Space × Space => ga a z.1 z.2 := by
  refine ⟨by unfold ga; fun_prop, 1, fun z => ?_⟩
  --> z : Space × Space  ⊢ |ga a z.1 z.2| ≤ 1
  rw [abs_of_pos (ga_pos _ _ _), ga, exp_le_one_iff, neg_mul, neg_nonpos]; /-> ⊢ 0 ≤ a * ‖z.2 - z.1‖ ^ 2 -/ positivity
lemma ga_gker {a p q : ℝ} (ha : 0 < a) (hp : 0 < p) (hq : 0 < q) (P Q : Space) :
    HI (fun z : Space × Space => ga a z.1 z.2 * (ga p P z.1 * ga q Q z.2)) (cu p * cu q * gker a (1 / p + 1 / q) (‖P - Q‖ ^ 2)) := by
  have h : Integrable fun z : Space × Space => ga a z.1 z.2 * (ga p P z.1 * ga q Q z.2) :=
    (bd_ga2 ha).muli ((ga_nice hp P).tens (ga_nice hq Q)).i
  refine ⟨h, (integral_prod _ h).trans ?_⟩
  --> ⊢ ∫ (x : Space) (y : Space), ga a (x, y).1 (x, y).2 * (ga p P (x, y).1 * ga q Q (x, y).2) = cu p * cu q * …
  have e x y : ga a x y * (ga p P x * ga q Q y) = ga p P x * (ga q Q y * ga a x y) := by ring
  have e2 x : ga p P x * (cu (q + a) * ga (q * a / (q + a)) Q x) = cu (q + a) * (ga p P x * ga (q * a / (q + a)) Q x) := by ring
  have e3 x : ∫ y, ga a x y * (ga p P x * ga q Q y) = cu (q + a) * (ga p P x * ga (q * a / (q + a)) Q x) := by
    simp only [e x]
    --> ⊢ ∫ (y : Space), ga p P x * (ga q Q y * ga a x y) = cu (q + a) * (ga p P x * ga (q * a / (q + a)) Q x)
    rw [integral_const_mul, ga_conv (add_pos hq ha), e2]
  simp only [e3]
  --> ⊢ ∫ (x : Space), cu (q + a) * (ga p P x * ga (q * a / (q + a)) Q x) = …
  rw [integral_const_mul, ga_ov (by positivity), gker_eq ha hp hq]
lemma ga_tot {p : ℝ} (hp : 0 < p) (P : Space) : ∫ x, ga p P x = cu p := by
  have := ga_ov (a := p) (b := 0) (by linarith) P P
  simpa [ov, ga] using this
def RK (c : ℝ) (n : ℕ) (rc ra : ℕ → ℝ) (z : Space × Space) : ℝ := c + ∑ k ∈ range n, rc k * ga (ra k) z.1 z.2
lemma RK_sym (c n rc ra) (x y : Space) : RK c n rc ra (x, y) = RK c n rc ra (y, x) := by
  simp only [RK, ga, norm_sub_rev x y]
lemma RK_HI (c : ℝ) {n : ℕ} (rc : ℕ → ℝ) {ra : ℕ → ℝ} (h : ∀ k ∈ range n, 0 < ra k) {p q : ℝ} (hp : 0 < p) (hq : 0 < q) (P Q : Space) :
    HI (fun z => RK c n rc ra z * (ga p P z.1 * ga q Q z.2))
      (cu p * cu q * (c + ∑ k ∈ range n, rc k * gker (ra k) (1 / p + 1 / q) (‖P - Q‖ ^ 2))) := by
  have a : HI (fun z : Space × Space => ga p P z.1 * ga q Q z.2) (cu p * cu q) :=
    ⟨((ga_nice hp P).tens (ga_nice hq Q)).i, (integral_prod_mul _ _).trans (by rw [ga_tot hp, ga_tot hq])⟩
  refine ((a.cmul c).add (HI.sum (range n) fun k hk => (ga_gker (h k hk) hp hq P Q).cmul (rc k))).congr (fun z => ?_) ?_
  --> z : Space × Space
  --> ⊢ c * (ga p P z.1 * ga q Q z.2) + ∑ i ∈ range n, rc i * (ga (ra i) z.1 z.2 * (ga p P z.1 * ga q Q z.2)) = …
  · simp only [RK, add_mul, sum_mul, mul_assoc]
  --> ⊢ c * (cu p * cu q) + ∑ i ∈ range n, rc i * (cu p * cu q * gker (ra i) (1 / p + 1 / q) (‖P - Q‖ ^ 2)) = cu p * cu q * …
  · rw [mul_add, mul_sum, mul_comm c]; congr 1; /-> ⊢ … = ∑ i ∈ range n, cu p * cu q * (rc i * gker (ra i) (1 / p + 1 / q) (‖P - Q‖ ^ 2)) -/ exact sum_congr rfl fun _ _ => by ring
lemma RK_bd (c : ℝ) {n : ℕ} (rc : ℕ → ℝ) {ra : ℕ → ℝ} (h : ∀ k ∈ range n, 0 < ra k) : Bd (RK c n rc ra) :=
  (Bd.const c).add (Bd.sum _ fun k hk => (Bd.const _).mul (bd_ga2 (h k hk)))
lemma screen1 {a : ℝ} (ha : 0 < a) (c b : ℕ → ℝ) (N : ℕ → Space) (hb : ∀ k ∈ range 5, 0 < b k) (x : Cf 11) :
    ∑ i, ∑ k ∈ range 5, c k * cu (a + b k) * ga (a * b k / (a + b k)) (N k) (x i) - 11 * (cu (a + a) / 2)
      - (∑ k ∈ range 5, ∑ l ∈ range 5, c k * c l * ov (b l) (b k) (‖N l - N k‖ ^ 2)) / 2
      ≤ ∑ i, ∑ j ∈ Iio i, cu (a + a) * exp (-(a * a / (a + a)) * ‖x i - x j‖ ^ 2) := by
  let G : GS := ⟨5, c, b, N⟩
  have ok : G.ok := hb
  have h := screen_le (u := fun i => ga a (x i)) (fun i => ga_nice ha _) ok.nice
  --> h : ∑ i, (ip (ga a (x i)) G.f - ip (ga a (x i)) (ga a (x i)) / 2) - ip G.f G.f / 2 ≤ ∑ i, ∑ j < i, ip (ga a (x i)) (ga a (x j))
  have e1 (A B : Space) : ip (ga a A) (ga a B) = cu (a + a) * exp (-(a * a / (a + a)) * ‖A - B‖ ^ 2) := by
    rw [ip, ga_ov (add_pos ha ha), ov, mul_comm]
  have e2 (A : Space) : ip (ga a A) G.f = ∑ k ∈ range 5, c k * cu (a + b k) * ga (a * b k / (a + b k)) (N k) A := by
    rw [ip_comm, ok.ip_ga ha]
    --> ⊢ ∑ i ∈ range G.n, G.c i * ov (G.a i) a (‖G.A i - A‖ ^ 2) = …
    refine sum_congr rfl fun k _ => ?_
    --> k : ℕ;  x✝ : k ∈ range 5
    --> ⊢ G.c k * ov (G.a k) a (‖G.A k - A‖ ^ 2) = c k * cu (a + b k) * ga (a * b k / (a + b k)) (N k) A
    simp only [G, ov, ga, add_comm (b k) a, mul_comm (b k) a, norm_sub_rev (N k) A]; /-> ⊢ c k * (rexp (-(a * b k / (a + b k)) * ‖A - N k‖ ^ 2) * cu (a + b k)) = c k * cu (a + b k) * rexp (-(a * b k / (a + b k)) * ‖A - N k‖ ^ 2) -/ ring
  have e3 : ip G.f G.f = ∑ k ∈ range 5, ∑ l ∈ range 5, c k * c l * ov (b l) (b k) (‖N l - N k‖ ^ 2) := by
    refine ((HI.sum (range 5) fun k hk => (HI.mk (ok.nice.mul (ga_nice (hb k hk) (N k))).i (ok.ip_ga (hb k hk) (N k))).cmul (c k)).congr
      (fun y => ?_) ?_).e
    --> y : Space  ⊢ ∑ i ∈ range 5, c i * (G.f y * ga (b i) (N i) y) = G.f y * G.f y
    · conv_rhs => rw [mul_comm]; rhs; rw [GS.f]
      --> ⊢ ∑ i ∈ range 5, c i * (G.f y * ga (b i) (N i) y) = G.f y * ∑ i ∈ range G.n, G.c i * ga (G.a i) (G.A i) y
      rw [mul_sum]; /-> ⊢ ∑ i ∈ range 5, c i * (G.f y * ga (b i) (N i) y) = ∑ i ∈ range G.n, G.f y * (G.c i * ga (G.a i) (G.A i) y) -/ exact sum_congr rfl fun _ _ => by simp only [G]; /-> x✝¹ : ℕ;  x✝ : x✝¹ ∈ range G.n  ⊢ c x✝¹ * ({ n := 5, c := c, a := b, A := N }.f y * ga (b x✝¹) (N x✝¹) y) = { n := 5, c := c, a := b, A := N }.f y * (c x✝¹ * ga (b x✝¹) (N x✝¹) y) -/ ring
    --> ⊢ ∑ i ∈ range 5, c i * ∑ i_1 ∈ range G.n, G.c i_1 * ov (G.a i_1) (b i) (‖G.A i_1 - N i‖ ^ 2) = …
    · simp only [G, mul_sum, mul_assoc]
  simp only [e1, e2, e3, sum_sub_distrib] at h
  --> h : ∑ x_1, ∑ k ∈ range 5, c k * cu (a + b k) * ga (a * b k / (a + b k)) (N k) (x x_1) - ∑ x_1, cu (a + a) * rexp (-(a * a / (a + a)) * ‖x x_1 - x x_1‖ ^ 2) / 2 - (∑ k ∈ range 5, ∑ l ∈ range 5, c k * c l * ov (b l) (b k) (‖N l - N k‖ ^ 2)) / 2 ≤ ∑ x_1, ∑ x_2 < x_1, cu (a + a) * rexp (-(a * a / (a + a)) * ‖x x_1 - x x_2‖ ^ 2)
  refine le_trans (le_of_eq ?_) h
  --> ⊢ … = ∑ x_1, ∑ k ∈ range 5, c k * cu (a + b k) * ga (a * b k / (a + b k)) (N k) (x x_1) - ∑ x_1, cu (a + a) * rexp (-(a * a / (a + a)) * ‖x x_1 - x x_1‖ ^ 2) / 2 - (∑ k ∈ range 5, ∑ l ∈ range 5, c k * c l * ov (b l) (b k) (‖N l - N k‖ ^ 2)) / 2
  simp
def SC (wn wa hc hb : ℕ → ℝ) (d : ℕ → ℕ → ℝ) : ℝ := ∑ m ∈ range 8, wn m * (11 * (cu (wa m + wa m) / 2) +
  (∑ k ∈ range 5, ∑ l ∈ range 5, hc (5 * m + k) * hc (5 * m + l) * ov (hb (5 * m + l)) (hb (5 * m + k)) (d l k)) / 2)
lemma sum_40 (f : ℕ → ℝ) : ∑ j ∈ range 40, f j = ∑ m ∈ range 8, ∑ k ∈ range 5, f (5 * m + k) := by
  simp [sum_range_succ]; ring
lemma screen8 {wn wa hb : ℕ → ℝ} (hc : ℕ → ℝ) (N : ℕ → Space) (h : ∀ j < 40, 0 < wa j ∧ 0 < wn j ∧ 0 < hb j) (x : Cf 11) :
    ∑ i, ∑ j ∈ range 40, wn (j / 5) * hc j * cu (wa (j / 5) + hb j) * ga (wa (j / 5) * hb j / (wa (j / 5) + hb j)) (N (j % 5)) (x i)
      - SC wn wa hc hb (fun l k => ‖N l - N k‖ ^ 2)
      ≤ ∑ i, ∑ j ∈ Iio i, ∑ m ∈ range 8, wn m * (cu (wa m + wa m) * exp (-(wa m * wa m / (wa m + wa m)) * ‖x i - x j‖ ^ 2)) := by
  simp only [sum_40, sum_comm (s := Iio _) (t := range 8)]
  --> ⊢ (∑ x_1, ∑ m ∈ range 8, ∑ k ∈ range 5, wn ((5 * m + k) / 5) * hc (5 * m + k) * cu (wa ((5 * m + k) / 5) + hb (5 * m + k)) * ga (wa ((5 * m + k) / 5) * hb (5 * m + k) / (wa ((5 * m + k) / 5) + hb (5 * m + k))) (N ((5 * m + k) % 5)) (x x_1) - …) ≤ ∑ x_1, ∑ y ∈ range 8, ∑ x_2 < x_1, wn y * (cu (wa y + wa y) * rexp (-(wa y * wa y / (wa y + wa y)) * ‖x x_1 - x x_2‖ ^ 2))
  rw [sum_comm (s := univ) (t := range 8), sum_comm (s := univ) (t := range 8), SC, ← sum_sub_distrib]
  refine sum_le_sum fun m hm => ?_
  --> m : ℕ;  hm : m ∈ range 8
  --> ⊢ ∑ x_1, … - wn m * (11 * (cu (wa m + wa m) / 2) + (∑ k ∈ range 5, ∑ l ∈ range 5, hc (5 * m + k) * hc (5 * m + l) * ov (hb (5 * m + l)) (hb (5 * m + k)) (‖N l - N k‖ ^ 2)) / 2) ≤ ∑ x_1, ∑ x_2 < x_1, wn m * (cu (wa m + wa m) * rexp (-(wa m * wa m / (wa m + wa m)) * ‖x x_1 - x x_2‖ ^ 2))
  rw [mem_range] at hm
  --> hm : m < 8
  obtain ⟨a, b, -⟩ := h m (by omega)
  --> a : 0 < wa m;  b : 0 < wn m
  have := mul_le_mul_of_nonneg_left (screen1 a (fun k => hc (5 * m + k)) (fun k => hb (5 * m + k)) N
    (fun k hk => (h _ (by rw [mem_range] at hk; omega)).2.2) x) b.le
  --> this : wn m * (∑ i, ∑ k ∈ range 5, hc (5 * m + k) * cu (wa m + hb (5 * m + k)) * ga (wa m * hb (5 * m + k) / (wa m + hb (5 * m + k))) (N k) (x i) - 11 * (cu (wa m + wa m) / 2) - (∑ k ∈ range 5, ∑ l ∈ range 5, hc (5 * m + k) * hc (5 * m + l) * ov (hb (5 * m + l)) (hb (5 * m + k)) (‖N l - N k‖ ^ 2)) / 2) ≤ wn m * ∑ i, ∑ j < i, cu (wa m + wa m) * rexp (-(wa m * wa m / (wa m + wa m)) * ‖x i - x j‖ ^ 2)
  refine le_trans (le_of_eq ?_) (this.trans (le_of_eq ?_))
  --> ⊢ … = wn m * (∑ i, ∑ k ∈ range 5, hc (5 * m + k) * cu (wa m + hb (5 * m + k)) * ga (wa m * hb (5 * m + k) / (wa m + hb (5 * m + k))) (N k) (x i) - 11 * (cu (wa m + wa m) / 2) - (∑ k ∈ range 5, ∑ l ∈ range 5, hc (5 * m + k) * hc (5 * m + l) * ov (hb (5 * m + l)) (hb (5 * m + k)) (‖N l - N k‖ ^ 2)) / 2)
  · rw [sub_sub, mul_sub]; congr 1
    --> ⊢ ∑ x_1, ∑ k ∈ range 5, wn ((5 * m + k) / 5) * hc (5 * m + k) * cu (wa ((5 * m + k) / 5) + hb (5 * m + k)) * ga (wa ((5 * m + k) / 5) * hb (5 * m + k) / (wa ((5 * m + k) / 5) + hb (5 * m + k))) (N ((5 * m + k) % 5)) (x x_1) = wn m * ∑ i, ∑ k ∈ range 5, hc (5 * m + k) * cu (wa m + hb (5 * m + k)) * ga (wa m * hb (5 * m + k) / (wa m + hb (5 * m + k))) (N k) (x i)
    simp only [mul_sum]
    --> ⊢ … = ∑ x_1, ∑ i ∈ range 5, wn m * (hc (5 * m + i) * cu (wa m + hb (5 * m + i)) * ga (wa m * hb (5 * m + i) / (wa m + hb (5 * m + i))) (N i) (x x_1))
    refine sum_congr rfl fun i _ => sum_congr rfl fun k hk => ?_
    --> i : Fin 11;  x✝ : i ∈ univ;  k : ℕ;  hk : k ∈ range 5
    --> ⊢ … * ga … (N ((5 * m + k) % 5)) (x i) = wn m * (hc (5 * m + k) * cu (wa m + hb (5 * m + k)) * ga (wa m * hb (5 * m + k) / (wa m + hb (5 * m + k))) (N k) (x i))
    rw [mem_range] at hk
    --> hk : k < 5
    rw [show (5 * m + k) / 5 = m by omega, show (5 * m + k) % 5 = k by omega]; /-> ⊢ wn m * hc (5 * m + k) * cu (wa m + hb (5 * m + k)) * … = wn m * (hc (5 * m + k) * cu (wa m + hb (5 * m + k)) * ga (wa m * hb (5 * m + k) / (wa m + hb (5 * m + k))) (N k) (x i)) -/ ring
  --> ⊢ wn m * ∑ i, ∑ j < i, cu (wa m + wa m) * rexp (-(wa m * wa m / (wa m + wa m)) * ‖x i - x j‖ ^ 2) = …
  · simp only [mul_sum]
lemma lower_gen {t : ℝ} {φ : ℕ → Space → ℝ} (hφ : ∀ p, Nice (φ p)) {M A U κ} (hU : Pot U) {G : GS} (ok : G.ok)
    (eU : ∀ x, U x = ∑ k ∈ range 5, ZZ k * ‖x - NN t k‖⁻¹ - G.f x) (ob : OB φ M A U κ)
    (hS : ∀ p < M, ∀ q < M, ip (φ p) (φ q) = if p = q then 1 else 0)
    {R : Space × Space → ℝ} (hR : Bd R) (Rs : ∀ x y, R (x, y) = R (y, x)) {δ : ℝ} (hδ : 0 < δ) (Rp : ∀ z, δ ≤ R z) {Y e}
    (hY : INV (range M ×ˢ range M) (RM R φ) Y) (so : SOS 10 M (fun p q => ip (φ p) (φ q)) A Y e)
    {w : Space → Space → ℝ} {c s : ℝ} (k : ∀ x y, x ≠ y → 1 / R (x, y) ≤ 1 / ‖x - y‖ + c - w x y)
    (sc : ∀ x : Cf 11, ∑ i, G.f (x i) - s ≤ ∑ i, ∑ j ∈ Iio i, w (x i) (x j)) {L : ℝ} (hL : L ≤ e + (EN t - 11 * κ - 55 * c - s)) : LB t L := by
  intro ψ h
  --> ψ : Cf 11 → ℝ;  h : St ψ  ⊢ L ≤ En t ψ
  let H : GS := ⟨G.n, fun i => -G.c i, G.a, G.A⟩
  have ok2 : H.ok := ok
  have eH : U = npot ZZ (NN t) H := by
    ext x; /-> x : Space  ⊢ U x = npot ZZ (NN t) H x -/ simp only [eU, npot, GS.f, H, neg_mul, sum_neg_distrib, sub_eq_add_neg]
  refine hL.trans (many_body (n := 9) h.cs h.2.2.1 h.2.2.2 hφ hU (fun i => by rw [eH]; exact (sg_npot _ _ ok2 i).cs h.cs) ob (fun y => ?_) hR Rs hδ Rp hY
    (by rw [show ((9 : ℕ) : ℝ) + 1 = 10 by norm_num]; exact so) ((sg_VV t).cs h.cs) ?_)
  --> y : ℕ → ℝ  ⊢ QF (range M) (fun p q => ip (φ p) (φ q)) y ≤ ∑ p ∈ range M, y p * y p
  · refine le_of_eq (sum_congr rfl fun p hp => ?_)
    --> p : ℕ;  hp : p ∈ range M  ⊢ ∑ j ∈ range M, y p * (fun p q => ip (φ p) (φ q)) p j * y j = y p * y p
    rw [sum_eq_single_of_mem p hp]
    --> ⊢ y p * (fun p q => ip (φ p) (φ q)) p p * y p = y p * y p
    · simp [hS p (mem_range.1 hp) p (mem_range.1 hp)]
    --> ⊢ ∀ b ∈ range M, b ≠ p → y p * (fun p q => ip (φ p) (φ q)) p b * y b = 0
    · intro q hq n; /-> q : ℕ;  hq : q ∈ range M;  n : q ≠ p  ⊢ y p * (fun p q => ip (φ p) (φ q)) p q * y q = 0 -/ simp [hS p (mem_range.1 hp) q (mem_range.1 hq), n.symm]
  --> ⊢ ∀ᵐ (x : Cf (9 + 2)), ∑ i, (κ - U (x i) + ∑ j < i, 1 / R (x i, x j)) + (EN t - 11 * κ - 55 * c - s) ≤ VV t x
  · filter_upwards [ae_pair (n := 11)] with x hx
    --> x : Cf (9 + 2);  hx : ∀ (i j : Fin 11), i ≠ j → x i ≠ x j
    have a : ∑ i : Fin 11, ∑ j ∈ Iio i, 1 / R (x i, x j) ≤ ∑ i : Fin 11, ∑ j ∈ Iio i, (1 / ‖x i - x j‖ + c - w (x i) (x j)) :=
      sum_le_sum fun i _ => sum_le_sum fun j hj => k _ _ (hx i j (mem_Iio.1 hj).ne')
    have e : ∑ i : Fin 11, ∑ j ∈ Iio i, c = 55 * c := by simp [Fin.sum_univ_succ]; /-> ⊢ c + ((1 + 1) * c + ((1 + 1 + 1) * c + ((1 + 1 + 1 + 1) * c + ((1 + 1 + 1 + 1 + 1) * c + ((1 + 1 + 1 + 1 + 1 + 1) * c + ((1 + 1 + 1 + 1 + 1 + 1 + 1) * c + ((1 + 1 + 1 + 1 + 1 + 1 + 1 + 1) * c + ((1 + 1 + 1 + 1 + 1 + 1 + 1 + 1 + 1) * c + (1 + 1 + 1 + 1 + 1 + 1 + 1 + 1 + 1 + 1) * c)))))))) = 55 * c -/ ring
    have e2 : ∑ i : Fin 11, κ = 11 * κ := by simp
    have := sc x
    --> this : ∑ i, G.f (x i) - s ≤ ∑ i, ∑ j < i, w (x i) (x j)
    change ∑ i : Fin 11, (κ - U (x i) + ∑ j ∈ Iio i, 1 / R (x i, x j)) + _ ≤ VV (n := 11) t x
    simp only [VV, eU, sum_add_distrib, sum_sub_distrib, e, e2] at a ⊢
    --> a : ∑ i, ∑ j < i, 1 / R (x i, x j) ≤ ∑ x_1, ∑ x_2 < x_1, 1 / ‖x x_1 - x x_2‖ + 55 * c - ∑ x_1, ∑ x_2 < x_1, w (x x_1) (x x_2)
    --> ⊢ 11 * κ - (∑ x_1, ∑ k ∈ range 5, ZZ k * ‖x x_1 - NN t k‖⁻¹ - ∑ x_1, G.f (x x_1)) + ∑ x_1, ∑ j < x_1, 1 / R (x x_1, x j) + (EN t - 11 * κ - 55 * c - s) ≤ ∑ x_1, ∑ j < x_1, 1 / ‖x x_1 - x j‖ - ∑ x_1, ∑ k ∈ range 5, ZZ k * ‖x x_1 - NN t k‖⁻¹ + EN t
    linarith
end

end

section
noncomputable section
open MeasureTheory Real Finset

def Qd (a b c : ℝ) : Prop := ∀ u v : ℝ, 0 ≤ a * u ^ 2 + b * v ^ 2 + 2 * c * (u * v)
lemma ok_qd {a b c : ℝ} (h : 0 ≤ Numerics.ok a b c) : Qd a b c := by
  simp only [Numerics.ok, le_min_iff] at h
  --> h : (0 ≤ a ∧ 0 ≤ b) ∧ 0 ≤ a * b - c ^ 2
  obtain ⟨⟨h1, h2⟩, h3⟩ := h
  --> h3 : 0 ≤ a * b - c ^ 2;  h1 : 0 ≤ a;  h2 : 0 ≤ b
  intro u v
  --> u v : ℝ  ⊢ 0 ≤ a * u ^ 2 + b * v ^ 2 + 2 * c * (u * v)
  have : (2 * c * (u * v)) ^ 2 ≤ (a * u ^ 2 + b * v ^ 2) ^ 2 := by
    nlinarith [sq_nonneg (a * u ^ 2 - b * v ^ 2), mul_nonneg h3 (sq_nonneg (u * v))]
  linarith [(abs_le_of_sq_le_sq' this (by positivity)).1]
lemma mul_ge_of_abs {c e : ℝ} (h : |c| ≤ e) (w : ℝ) : -(e * |w|) ≤ c * w := by
  have := neg_abs_le (c * w)
  --> this : -|c * w| ≤ c * w
  rw [abs_mul] at this
  --> this : -(|c| * |w|) ≤ c * w
  linarith [mul_le_mul_of_nonneg_right h (abs_nonneg w)]
lemma ok_abs {a b c e : ℝ} (h : 0 ≤ Numerics.ok a b (|c| + e)) (u v : ℝ) : 0 ≤ a * u ^ 2 + b * v ^ 2 + 2 * c * (u * v) - 2 * e * |u * v| := by
  have := ok_qd h |u| (-|v|)
  --> this : 0 ≤ a * |u| ^ 2 + b * (-|v|) ^ 2 + 2 * (|c| + e) * (|u| * -|v|)
  rw [neg_sq, sq_abs, sq_abs, mul_neg, ← abs_mul] at this
  --> this : 0 ≤ a * u ^ 2 + b * v ^ 2 + 2 * (|c| + e) * -|u * v|
  linarith [mul_ge_of_abs (le_refl |c|) (u * v)]
lemma ok_pert {a b c x y z a' b' c' : ℝ} (h : 0 ≤ Numerics.ok (a - x) (b - y) (|c| + z)) (h1 : |a' - a| ≤ x) (h2 : |b' - b| ≤ y) (h3 : |c' - c| ≤ z) : Qd a' b' c' := by
  intro u v
  --> u v : ℝ  ⊢ 0 ≤ a' * u ^ 2 + b' * v ^ 2 + 2 * c' * (u * v)
  linarith [ok_abs h u v, mul_ge_of_abs h3 (u * v), mul_le_mul_of_nonneg_right (abs_le.1 h1).1 (sq_nonneg u), mul_le_mul_of_nonneg_right (abs_le.1 h2).1 (sq_nonneg v)]
lemma exp_neg_quad {y : ℝ} (h : 0 ≤ y) : exp (-y) ≤ 1 - y + y ^ 2 / 2 := by
  have h1 := quadratic_le_exp_of_nonneg h
  rw [exp_neg, inv_le_iff_one_le_mul₀ (exp_pos y)]
  have : 0 ≤ 1 - y + y ^ 2 / 2 := by nlinarith [sq_nonneg (y - 1)]
  nlinarith [mul_le_mul_of_nonneg_left h1 this, sq_nonneg (y ^ 2)]
def GM (T : ℕ → ℝ → ℝ) : Prop := ∀ s S, s ≤ S → |T 0 S - T 0 s - T 1 s * (S - s)| ≤ T 2 s * (S - s) ^ 2 ∧ |T 0 S| ≤ T 3 s ∧ 0 ≤ T 2 s
lemma GM.zero : GM fun _ _ => 0 := by intro s S h; /-> s S : ℝ;  h : s ≤ S  ⊢ |(fun x x_1 => 0) 0 S - (fun x x_1 => 0) 0 s - (fun x x_1 => 0) 1 s * (S - s)| ≤ (fun x x_1 => 0) 2 s * (S - s) ^ 2 ∧ |(fun x x_1 => 0) 0 S| ≤ (fun x x_1 => 0) 3 s ∧ 0 ≤ (fun x x_1 => 0) 2 s -/ simp
lemma GM.add {T U : ℕ → ℝ → ℝ} (h : GM T) (k : GM U) : GM fun p s => T p s + U p s := by
  intro s S l
  --> s S : ℝ;  l : s ≤ S
  --> ⊢ |(fun p s => T p s + U p s) 0 S - (fun p s => T p s + U p s) 0 s - (fun p s => T p s + U p s) 1 s * (S - s)| ≤ (fun p s => T p s + U p s) 2 s * (S - s) ^ 2 ∧ |(fun p s => T p s + U p s) 0 S| ≤ (fun p s => T p s + U p s) 3 s ∧ 0 ≤ (fun p s => T p s + U p s) 2 s
  obtain ⟨a, b, c⟩ := h s S l
  --> a : |T 0 S - T 0 s - T 1 s * (S - s)| ≤ T 2 s * (S - s) ^ 2;  b : |T 0 S| ≤ T 3 s;  c : 0 ≤ T 2 s
  obtain ⟨a', b', c'⟩ := k s S l
  --> a' : |U 0 S - U 0 s - U 1 s * (S - s)| ≤ U 2 s * (S - s) ^ 2;  b' : |U 0 S| ≤ U 3 s;  c' : 0 ≤ U 2 s
  simp only [abs_le] at *
  --> a : -(T 2 s * (S - s) ^ 2) ≤ T 0 S - T 0 s - T 1 s * (S - s) ∧ T 0 S - T 0 s - T 1 s * (S - s) ≤ T 2 s * (S - s) ^ 2
  --> b : -T 3 s ≤ T 0 S ∧ T 0 S ≤ T 3 s
  --> a' : -(U 2 s * (S - s) ^ 2) ≤ U 0 S - U 0 s - U 1 s * (S - s) ∧ U 0 S - U 0 s - U 1 s * (S - s) ≤ U 2 s * (S - s) ^ 2
  --> b' : -U 3 s ≤ U 0 S ∧ U 0 S ≤ U 3 s
  --> ⊢ (-((T 2 s + U 2 s) * (S - s) ^ 2) ≤ T 0 S + U 0 S - (T 0 s + U 0 s) - (T 1 s + U 1 s) * (S - s) ∧ T 0 S + U 0 S - (T 0 s + U 0 s) - (T 1 s + U 1 s) * (S - s) ≤ (T 2 s + U 2 s) * (S - s) ^ 2) ∧ (-(T 3 s + U 3 s) ≤ T 0 S + U 0 S ∧ T 0 S + U 0 S ≤ T 3 s + U 3 s) ∧ 0 ≤ T 2 s + U 2 s
  refine ⟨⟨?_, ?_⟩, ⟨?_, ?_⟩, ?_⟩ <;> linarith [a.1, a.2, b.1, b.2, a'.1, a'.2, b'.1, b'.2]
lemma GM.sum {T : ℕ → ℕ → ℝ → ℝ} (n : ℕ) (h : ∀ j < n, GM (T j)) : GM fun p s => ∑ j ∈ range n, T j p s := by
  induction n with
  --> h : ∀ j < 0, GM (T j)  ⊢ GM fun p s => ∑ j ∈ range 0, T j p s
  | zero => simpa using GM.zero
  --> ih : (∀ j < n, GM (T j)) → GM fun p s => ∑ j ∈ range n, T j p s;  h : ∀ j < n + 1, GM (T j)
  --> ⊢ GM fun p s => ∑ j ∈ range (n + 1), T j p s
  | succ n ih => simp only [sum_range_succ]; /-> ⊢ GM fun p s => ∑ j ∈ range n, T j p s + T n p s -/ exact (ih fun j l => h j (by omega)).add (h n (by omega))
lemma GM.one (c : ℝ) {a : ℝ} (h : 0 < a) : GM fun p s => Numerics.mo p c a * exp (-a * s) := by
  intro s S l
  --> s S : ℝ;  l : s ≤ S
  --> ⊢ |(fun p s => Numerics.mo p c a * rexp (-a * s)) 0 S - (fun p s => Numerics.mo p c a * rexp (-a * s)) 0 s - (fun p s => Numerics.mo p c a * rexp (-a * s)) 1 s * (S - s)| ≤ (fun p s => Numerics.mo p c a * rexp (-a * s)) 2 s * (S - s) ^ 2 ∧ |(fun p s => Numerics.mo p c a * rexp (-a * s)) 0 S| ≤ (fun p s => Numerics.mo p c a * rexp (-a * s)) 3 s ∧ 0 ≤ (fun p s => Numerics.mo p c a * rexp (-a * s)) 2 s
  have y : 0 ≤ a * (S - s) := mul_nonneg h.le (by linarith)
  refine ⟨?_, ?_, ?_⟩
  --> ⊢ |(fun p s => Numerics.mo p c a * rexp (-a * s)) 0 S - (fun p s => Numerics.mo p c a * rexp (-a * s)) 0 s - (fun p s => Numerics.mo p c a * rexp (-a * s)) 1 s * (S - s)| ≤ (fun p s => Numerics.mo p c a * rexp (-a * s)) 2 s * (S - s) ^ 2
  · show |c * exp (-a * S) - c * exp (-a * s) - -c * a * exp (-a * s) * (S - s)| ≤ |c| * a ^ 2 / 2 * exp (-a * s) * (S - s) ^ 2
    have e : c * exp (-a * S) - c * exp (-a * s) - -c * a * exp (-a * s) * (S - s) = c * (exp (-a * s) * (exp (-(a * (S - s))) - 1 + a * (S - s))) := by
      rw [show -a * S = -a * s + -(a * (S - s)) by ring, exp_add]; /-> ⊢ c * (rexp (-a * s) * rexp (-(a * (S - s)))) - c * rexp (-a * s) - -c * a * rexp (-a * s) * (S - s) = … -/ ring
    rw [e, abs_mul, abs_of_nonneg (mul_nonneg (exp_pos _).le (by linarith [add_one_le_exp (-(a * (S - s)))]))]
    --> ⊢ |c| * (rexp (-a * s) * (rexp (-(a * (S - s))) - 1 + a * (S - s))) ≤ …
    linarith [mul_le_mul_of_nonneg_left (exp_neg_quad y) (mul_nonneg (abs_nonneg c) (exp_pos (-a * s)).le)]
  --> ⊢ |(fun p s => Numerics.mo p c a * rexp (-a * s)) 0 S| ≤ (fun p s => Numerics.mo p c a * rexp (-a * s)) 3 s
  · show |c * exp (-a * S)| ≤ |c| * exp (-a * s)
    rw [abs_mul, abs_exp]
    --> ⊢ |c| * rexp (-a * S) ≤ |c| * rexp (-a * s)
    exact mul_le_mul_of_nonneg_left (exp_le_exp.2 (by linarith)) (abs_nonneg c)
  --> ⊢ 0 ≤ (fun p s => Numerics.mo p c a * rexp (-a * s)) 2 s
  · show 0 ≤ |c| * a ^ 2 / 2 * exp (-a * s)
    positivity
def TM (T : ℝ → ℕ → ℝ) (g : ℝ) : Prop := ∀ r R, 0 < r → r ≤ R → |T R 0 - T r 0 - T r 1 * (R ^ 2 - r ^ 2)| ≤ T r 2 * (R ^ 2 - r ^ 2) ^ 2 ∧ |T R 0 - g| ≤ T r 3 ∧ 0 ≤ T r 2
lemma abs_twoo {a b x y X Y : ℝ} (h1 : 0 ≤ x) (h2 : 0 ≤ y) (h3 : x ≤ X) (h4 : y ≤ Y) : |a * x + b * y| ≤ |a| * X + |b| * Y := by
  refine (abs_add_le _ _).trans ?_
  --> ⊢ |a * x| + |b * y| ≤ |a| * X + |b| * Y
  rw [abs_mul, abs_mul, abs_of_nonneg h1, abs_of_nonneg h2]
  --> ⊢ |a| * x + |b| * y ≤ |a| * X + |b| * Y
  gcongr
lemma TM.sg (a b c : ℝ) : TM (fun r p => Numerics.sgm p a b c (1 / r)) c := by
  intro r R h l
  --> r R : ℝ;  h : 0 < r;  l : r ≤ R
  --> ⊢ |… R 0 - (fun r p => Numerics.sgm p a b c (1 / r)) r 0 - (fun r p => Numerics.sgm p a b c (1 / r)) r 1 * (R ^ 2 - r ^ 2)| ≤ (fun r p => Numerics.sgm p a b c (1 / r)) r 2 * (R ^ 2 - r ^ 2) ^ 2 ∧ |(fun r p => Numerics.sgm p a b c (1 / r)) R 0 - c| ≤ (fun r p => Numerics.sgm p a b c (1 / r)) r 3 ∧ 0 ≤ (fun r p => Numerics.sgm p a b c (1 / r)) r 2
  have H : 0 < R := by linarith
  refine ⟨?_, ?_, ?_⟩
  --> ⊢ |(fun r p => Numerics.sgm p a b c (1 / r)) R 0 - (fun r p => Numerics.sgm p a b c (1 / r)) r 0 - (fun r p => Numerics.sgm p a b c (1 / r)) r 1 * (R ^ 2 - r ^ 2)| ≤ (fun r p => Numerics.sgm p a b c (1 / r)) r 2 * (R ^ 2 - r ^ 2) ^ 2
  · show |a * (1 / R) ^ 2 + b * (1 / R) + c - (a * (1 / r) ^ 2 + b * (1 / r) + c) - -(a * (1 / r) ^ 4 + b * (1 / r) ^ 3 / 2) * _| ≤ (|a| * (1 / r) ^ 6 + |b| * (1 / r) ^ 5 * 3 / 8) * _
    --> ⊢ |a * (1 / R) ^ 2 + b * (1 / R) + c - (a * (1 / r) ^ 2 + b * (1 / r) + c) - -(a * (1 / r) ^ 4 + b * (1 / r) ^ 3 / 2) * (R ^ 2 - r ^ 2)| ≤ (|a| * (1 / r) ^ 6 + |b| * (1 / r) ^ 5 * 3 / 8) * (R ^ 2 - r ^ 2) ^ 2
    have k : (R + 2 * r) / (2 * r ^ 3 * R) ≤ 3 * (R + r) ^ 2 / (8 * r ^ 5) := by
      calc _ ≤ (R + 2 * R) / (2 * r ^ 3 * R) := by gcongr
        _ = 3 * (r + r) ^ 2 / (8 * r ^ 5) := by field_simp; /-> ⊢ (1 + 2) * 8 = 2 * 3 * (1 + 1) ^ 2 -/ ring
        _ ≤ _ := by gcongr
    have := abs_twoo (a := a) (b := b) (x := (R ^ 2 - r ^ 2) ^ 2 / (r ^ 4 * R ^ 2)) (X := (R ^ 2 - r ^ 2) ^ 2 / (r ^ 4 * r ^ 2)) (by positivity) (by positivity) (by gcongr) (mul_le_mul_of_nonneg_left k (sq_nonneg (R - r)))
    --> this : |a * ((R ^ 2 - r ^ 2) ^ 2 / (r ^ 4 * R ^ 2)) + b * ((R - r) ^ 2 * ((R + 2 * r) / (2 * r ^ 3 * R)))| ≤ |a| * ((R ^ 2 - r ^ 2) ^ 2 / (r ^ 4 * r ^ 2)) + |b| * ((R - r) ^ 2 * (3 * (R + r) ^ 2 / (8 * r ^ 5)))
    refine le_trans (le_of_eq (congrArg _ ?_)) (this.trans (le_of_eq ?_)) <;> field_simp <;> ring
  --> ⊢ |(fun r p => Numerics.sgm p a b c (1 / r)) R 0 - c| ≤ (fun r p => Numerics.sgm p a b c (1 / r)) r 3
  · show |a * (1 / R) ^ 2 + b * (1 / R) + c - c| ≤ |a| * (1 / r) ^ 2 + |b| * (1 / r)
    rw [add_sub_cancel_right]
    --> ⊢ |a * (1 / R) ^ 2 + b * (1 / R)| ≤ |a| * (1 / r) ^ 2 + |b| * (1 / r)
    exact abs_twoo (by positivity) (by positivity) (by gcongr) (by gcongr)
  --> ⊢ 0 ≤ (fun r p => Numerics.sgm p a b c (1 / r)) r 2
  · show 0 ≤ |a| * (1 / r) ^ 6 + |b| * (1 / r) ^ 5 * 3 / 8
    positivity
lemma TM.add {T : ℝ → ℕ → ℝ} {g : ℝ} {U : ℕ → ℝ → ℝ} (h : TM T g) (k : GM U) : TM (fun r p => T r p + U p (r ^ 2)) g := by
  intro s S p l
  --> s S : ℝ;  p : 0 < s;  l : s ≤ S
  --> ⊢ |(fun r p => T r p + U p (r ^ 2)) S 0 - (fun r p => T r p + U p (r ^ 2)) s 0 - (fun r p => T r p + U p (r ^ 2)) s 1 * (S ^ 2 - s ^ 2)| ≤ (fun r p => T r p + U p (r ^ 2)) s 2 * (S ^ 2 - s ^ 2) ^ 2 ∧ |(fun r p => T r p + U p (r ^ 2)) S 0 - g| ≤ (fun r p => T r p + U p (r ^ 2)) s 3 ∧ 0 ≤ (fun r p => T r p + U p (r ^ 2)) s 2
  obtain ⟨a, b, c⟩ := h s S p l
  --> a : |T S 0 - T s 0 - T s 1 * (S ^ 2 - s ^ 2)| ≤ T s 2 * (S ^ 2 - s ^ 2) ^ 2;  b : |T S 0 - g| ≤ T s 3
  --> c : 0 ≤ T s 2
  obtain ⟨a', b', c'⟩ := k (s ^ 2) (S ^ 2) (by gcongr)
  --> a' : |U 0 (S ^ 2) - U 0 (s ^ 2) - U 1 (s ^ 2) * (S ^ 2 - s ^ 2)| ≤ U 2 (s ^ 2) * (S ^ 2 - s ^ 2) ^ 2
  --> b' : |U 0 (S ^ 2)| ≤ U 3 (s ^ 2);  c' : 0 ≤ U 2 (s ^ 2)
  simp only [abs_le] at *
  --> a : -(T s 2 * (S ^ 2 - s ^ 2) ^ 2) ≤ … ∧ T S 0 - T s 0 - T s 1 * (S ^ 2 - s ^ 2) ≤ T s 2 * (S ^ 2 - s ^ 2) ^ 2
  --> b : -T s 3 ≤ T S 0 - g ∧ T S 0 - g ≤ T s 3
  --> a' : -(U 2 (s ^ 2) * (S ^ 2 - s ^ 2) ^ 2) ≤ … ∧ U 0 (S ^ 2) - U 0 (s ^ 2) - U 1 (s ^ 2) * (S ^ 2 - s ^ 2) ≤ U 2 (s ^ 2) * (S ^ 2 - s ^ 2) ^ 2
  --> b' : -U 3 (s ^ 2) ≤ U 0 (S ^ 2) ∧ U 0 (S ^ 2) ≤ U 3 (s ^ 2)
  --> ⊢ (-((T s 2 + U 2 (s ^ 2)) * (S ^ 2 - s ^ 2) ^ 2) ≤ T S 0 + U 0 (S ^ 2) - (T s 0 + U 0 (s ^ 2)) - (T s 1 + U 1 (s ^ 2)) * (S ^ 2 - s ^ 2) ∧ T S 0 + U 0 (S ^ 2) - (T s 0 + U 0 (s ^ 2)) - (T s 1 + U 1 (s ^ 2)) * (S ^ 2 - s ^ 2) ≤ (T s 2 + U 2 (s ^ 2)) * (S ^ 2 - s ^ 2) ^ 2) ∧ (-(T s 3 + U 3 (s ^ 2)) ≤ T S 0 + U 0 (S ^ 2) - g ∧ T S 0 + U 0 (S ^ 2) - g ≤ T s 3 + U 3 (s ^ 2)) ∧ 0 ≤ T s 2 + U 2 (s ^ 2)
  refine ⟨⟨?_, ?_⟩, ⟨?_, ?_⟩, ?_⟩ <;> linarith [a.1, a.2, b.1, b.2, a'.1, a'.2, b'.1, b'.2]
lemma conc_ends {A B C d D : ℝ} (h0 : 0 ≤ d) (h1 : d ≤ D) (hC : 0 ≤ C) (a : 0 ≤ A) (b : 0 ≤ A + B * D - C * D ^ 2) : 0 ≤ A + B * d - C * d ^ 2 := by
  have := mul_nonneg (mul_nonneg hC h0) (sub_nonneg.2 h1)
  --> this : 0 ≤ C * d * (D - d)
  rcases le_total 0 (B - C * D) with h | h
  --> h : 0 ≤ B - C * D
  · linarith [mul_nonneg h h0]
  --> h : B - C * D ≤ 0
  · linarith [mul_nonneg (neg_nonneg.2 h) (sub_nonneg.2 h1)]
lemma TM.cell {A B C : ℝ → ℕ → ℝ} {a b c r R x : ℝ} (ha : TM A a) (hb : TM B b) (hc : TM C c) (p : 0 < r) (l : r ≤ x) (m : x ≤ R)
    (h : 0 ≤ min (Numerics.ok (A r 0) (B r 0) (C r 0)) (Numerics.ok (A r 0 + A r 1 * (R ^ 2 - r ^ 2) - A r 2 * (R ^ 2 - r ^ 2) ^ 2) (B r 0 + B r 1 * (R ^ 2 - r ^ 2) - B r 2 * (R ^ 2 - r ^ 2) ^ 2) (|C r 0 + C r 1 * (R ^ 2 - r ^ 2)| + C r 2 * (R ^ 2 - r ^ 2) ^ 2))) : Qd (A x 0) (B x 0) (C x 0) := by
  intro u v
  --> u v : ℝ  ⊢ 0 ≤ A x 0 * u ^ 2 + B x 0 * v ^ 2 + 2 * C x 0 * (u * v)
  obtain ⟨a1, -, a2⟩ := ha r x p l
  --> a1 : |A x 0 - A r 0 - A r 1 * (x ^ 2 - r ^ 2)| ≤ A r 2 * (x ^ 2 - r ^ 2) ^ 2;  a2 : 0 ≤ A r 2
  obtain ⟨b1, -, b2⟩ := hb r x p l
  --> b1 : |B x 0 - B r 0 - B r 1 * (x ^ 2 - r ^ 2)| ≤ B r 2 * (x ^ 2 - r ^ 2) ^ 2;  b2 : 0 ≤ B r 2
  obtain ⟨c1, -, c2⟩ := hc r x p l
  --> c1 : |C x 0 - C r 0 - C r 1 * (x ^ 2 - r ^ 2)| ≤ C r 2 * (x ^ 2 - r ^ 2) ^ 2;  c2 : 0 ≤ C r 2
  rw [le_min_iff] at h
  --> h : 0 ≤ Numerics.ok (A r 0) (B r 0) (C r 0) ∧ 0 ≤ Numerics.ok … … …
  have := conc_ends (d := x ^ 2 - r ^ 2) (D := R ^ 2 - r ^ 2) (B := A r 1 * u ^ 2 + B r 1 * v ^ 2 + 2 * C r 1 * (u * v)) (C := A r 2 * u ^ 2 + B r 2 * v ^ 2 + 2 * C r 2 * |u * v|) (sub_nonneg.2 (by gcongr)) (by gcongr; linarith) (by positivity) (ok_qd h.1 u v) (by linarith [ok_abs h.2 u v])
  --> this : 0 ≤ A r 0 * u ^ 2 + B r 0 * v ^ 2 + 2 * C r 0 * (u * v) + (A r 1 * u ^ 2 + B r 1 * v ^ 2 + 2 * C r 1 * (u * v)) * (x ^ 2 - r ^ 2) - (A r 2 * u ^ 2 + B r 2 * v ^ 2 + 2 * C r 2 * |u * v|) * (x ^ 2 - r ^ 2) ^ 2
  linarith [mul_ge_of_abs c1 (u * v), mul_le_mul_of_nonneg_right (abs_le.1 a1).1 (sq_nonneg u), mul_le_mul_of_nonneg_right (abs_le.1 b1).1 (sq_nonneg v)]
lemma GM.near {T : ℕ → ℝ → ℝ} (h : GM T) {s S : ℝ} (p : 0 ≤ s) (l : s ≤ S) (c : ℝ) : |c + T 0 s - (c + T 0 0)| ≤ |T 1 0| * S + |T 2 0| * S ^ 2 := by
  have a := (h 0 s p).1
  --> a : |T 0 s - T 0 0 - T 1 0 * (s - 0)| ≤ T 2 0 * (s - 0) ^ 2
  rw [sub_zero] at a
  --> a : |T 0 s - T 0 0 - T 1 0 * s| ≤ T 2 0 * s ^ 2
  rw [show c + T 0 s - (c + T 0 0) = T 1 0 * s + (T 0 s - T 0 0 - T 1 0 * s) by ring]
  --> ⊢ |T 1 0 * s + (T 0 s - T 0 0 - T 1 0 * s)| ≤ |T 1 0| * S + |T 2 0| * S ^ 2
  refine (abs_add_le _ _).trans (add_le_add ?_ (a.trans ?_))
  --> ⊢ |T 1 0 * s| ≤ |T 1 0| * S
  · rw [abs_mul, abs_of_nonneg p]; /-> ⊢ |T 1 0| * s ≤ |T 1 0| * S -/ gcongr
  --> ⊢ T 2 0 * s ^ 2 ≤ |T 2 0| * S ^ 2
  · gcongr; /-> ⊢ T 2 0 ≤ |T 2 0| -/ exact le_abs_self _
lemma chain_cell {f : ℕ → ℝ} {x : ℝ} (N : ℕ) (a : f 0 ≤ x) (b : x < f N) : ∃ n < N, f n ≤ x ∧ x ≤ f (n + 1) := by
  induction N with
  | zero => linarith
  | succ N ih =>
    rcases lt_or_ge x (f N) with h | h
    · obtain ⟨n, l, k⟩ := ih h
      exact ⟨n, by omega, k⟩
    · exact ⟨N, by omega, h, b.le⟩
lemma exp_sub_le {y b : ℝ} (h : |y| ≤ b) : exp y - y ≤ exp b - b := by
  obtain ⟨h1, h2⟩ := abs_le.1 h
  rcases le_total 0 y with p | p
  · have := mul_le_mul_of_nonneg_left (add_one_le_exp (b - y)) (exp_pos y).le
    rw [← exp_add, add_sub_cancel] at this
    nlinarith [one_le_exp p]
  · have := exp_neg_quad (neg_nonneg.2 p)
    rw [neg_neg] at this
    nlinarith [quadratic_le_exp_of_nonneg ((abs_nonneg y).trans h)]
lemma near_lb (c X Y Z : ℝ) {a x y z p q r hx hy hz : ℝ} (ha : 0 < a) (h1 : |2 * (p - x)| ≤ hx) (h2 : |2 * (q - y)| ≤ hy) (h3 : |2 * (r - z)| ≤ hz) :
    c * exp (-a * Numerics.dq x y z X Y Z) * ((if 0 ≤ c then 1 - a * ((hx ^ 2 + hy ^ 2 + hz ^ 2) / 4) else exp (a * (hx * |x - X| + hy * |y - Y| + hz * |z - Z|)) - a * (hx * |x - X| + hy * |y - Y| + hz * |z - Z|)) - a * (2 * (p - x) * (x - X) + 2 * (q - y) * (y - Y) + 2 * (r - z) * (z - Z))) ≤ c * exp (-a * Numerics.dq p q r X Y Z) := by
  have b : |2 * (p - x) * (x - X) + 2 * (q - y) * (y - Y) + 2 * (r - z) * (z - Z)| ≤ hx * |x - X| + hy * |y - Y| + hz * |z - Z| := by
    refine (abs_add_three _ _ _).trans ?_
    --> ⊢ |2 * (p - x) * (x - X)| + |2 * (q - y) * (y - Y)| + |2 * (r - z) * (z - Z)| ≤ …
    rw [abs_mul _ (x - X), abs_mul _ (y - Y), abs_mul _ (z - Z)]
    --> ⊢ |2 * (p - x)| * |x - X| + |2 * (q - y)| * |y - Y| + |2 * (r - z)| * |z - Z| ≤ …
    gcongr
  have e : -a * Numerics.dq p q r X Y Z = -a * Numerics.dq x y z X Y Z + (-(a * (2 * (p - x) * (x - X) + 2 * (q - y) * (y - Y) + 2 * (r - z) * (z - Z))) - a * ((p - x) ^ 2 + (q - y) ^ 2 + (r - z) ^ 2)) := by
    unfold Numerics.dq; /-> ⊢ -a * ((p - X) ^ 2 + (q - Y) ^ 2 + (r - Z) ^ 2) = -a * ((x - X) ^ 2 + (y - Y) ^ 2 + (z - Z) ^ 2) + … -/ ring
  rw [e, exp_add, ← mul_assoc]
  --> ⊢ … ≤ c * rexp (-a * Numerics.dq x y z X Y Z) * rexp (-(a * (2 * (p - x) * (x - X) + 2 * (q - y) * (y - Y) + 2 * (r - z) * (z - Z))) - a * ((p - x) ^ 2 + (q - y) ^ 2 + (r - z) ^ 2))
  generalize 2 * (p - x) * (x - X) + 2 * (q - y) * (y - Y) + 2 * (r - z) * (z - Z) = w at *
  --> w : ℝ;  b : |w| ≤ hx * |x - X| + hy * |y - Y| + hz * |z - Z|
  --> e : -a * Numerics.dq p q r X Y Z = -a * Numerics.dq x y z X Y Z + (-(a * w) - …)
  --> ⊢ … * (… - a * w) ≤ … * rexp (-(a * w) - …)
  split_ifs with h
  --> h : 0 ≤ c  ⊢ … * (… - a * w) ≤ …
  · refine mul_le_mul_of_nonneg_left (le_trans ?_ (add_one_le_exp _)) (by positivity)
    --> ⊢ … - a * w ≤ -(a * w) - … + 1
    have s {u v : ℝ} (h : |u| ≤ v) : a * u ^ 2 ≤ a * v ^ 2 := mul_le_mul_of_nonneg_left (sq_le_sq' (abs_le.1 h).1 (abs_le.1 h).2) ha.le
    linarith [s h1, s h2, s h3]
  --> h : ¬0 ≤ c  ⊢ … * (… - a * w) ≤ …
  · refine mul_le_mul_of_nonpos_left ?_ (mul_nonpos_of_nonpos_of_nonneg (by linarith) (exp_pos _).le)
    --> ⊢ … ≤ rexp (a * (hx * |x - X| + hy * |y - Y| + hz * |z - Z|)) - a * (hx * |x - X| + hy * |y - Y| + hz * |z - Z|) - a * w
    refine (exp_le_exp.2 (sub_le_self _ (by positivity))).trans ?_
    --> ⊢ rexp (-(a * w)) ≤ …
    have := exp_sub_le (y := -(a * w)) (b := a * (hx * |x - X| + hy * |y - Y| + hz * |z - Z|)) (by rw [abs_neg, abs_mul, abs_of_pos ha]; /-> ⊢ a * |w| ≤ a * (hx * |x - X| + hy * |y - Y| + hz * |z - Z|) -/ gcongr)
    --> this : rexp (-(a * w)) - -(a * w) ≤ rexp (a * (hx * |x - X| + hy * |y - Y| + hz * |z - Z|)) - a * (hx * |x - X| + hy * |y - Y| + hz * |z - Z|)
    linarith
lemma far_lb (c : ℝ) {a s S : ℝ} (ha : 0 < a) (h : s ≤ S) : min c 0 * exp (-a * s) ≤ c * exp (-a * S) :=
  (mul_le_mul_of_nonpos_left (exp_le_exp.2 (by nlinarith)) (min_le_right c 0)).trans (mul_le_mul_of_nonneg_right (min_le_left c 0) (exp_pos _).le)
lemma gap_le {a b : ℕ} (X : ℕ) {x : ℝ} (h : a ≤ x) (k : x ≤ b) : (Numerics.gap a b X : ℝ) ≤ (x - X) ^ 2 := by
  have ab : a ≤ b := by exact_mod_cast h.trans k
  have : ((a - X + (X - b) : ℕ) : ℝ) ≤ |x - X| := by
    rcases le_total X a with l | l
    --> l : X ≤ a
    · rw [show X - b = 0 by omega, add_zero, Nat.cast_sub l]; /-> ⊢ ↑a - ↑X ≤ |x - ↑X| -/ linarith [le_abs_self (x - X)]
    --> l : a ≤ X
    rcases le_total X b with m | m
    --> m : X ≤ b
    · rw [show a - X + (X - b) = 0 by omega]; /-> ⊢ ↑0 ≤ |x - ↑X| -/ simp
    --> m : b ≤ X
    · rw [show a - X = 0 by omega, zero_add, Nat.cast_sub m]; /-> ⊢ ↑X - ↑b ≤ |x - ↑X| -/ linarith [neg_abs_le (x - X)]
  rw [Numerics.gap, Nat.cast_mul, ← sq, ← sq_abs (x - X)]
  --> ⊢ ↑(a - X + (X - b)) ^ 2 ≤ |x - ↑X| ^ 2
  gcongr
lemma sum_invol {n : ℕ} {p : ℕ → ℕ} {f g : ℕ → ℝ} (h : ∀ j < n, p j < n ∧ p (p j) = j ∧ f j = g (p j)) : ∑ j ∈ range n, f j = ∑ j ∈ range n, g j := by
  refine sum_nbij' p p ?_ ?_ ?_ ?_ ?_ <;> intro j l <;> have := h j (by simpa using l) <;> simp [this]
lemma P3_eta (x : Space) : x = P3 (x 0) (x 1) (x 2) := by
  ext i; /-> i : Fin 3  ⊢ x.ofLp i = (P3 (x.ofLp 0) (x.ofLp 1) (x.ofLp 2)).ofLp i -/ fin_cases i <;> rfl

end
end

section
noncomputable section
open MeasureTheory Real Finset
lemma nb0 (x : ℝ) : Numerics.b0 x = Numerics.boys 0 x := by
  unfold Numerics.b0
  --> ⊢ (have s := √(max x 1e-10); if x < 1e-9 then Numerics.boys 0 x else Numerics.hsp * Numerics.erf s / s) = Numerics.boys 0 x
  dsimp only
  --> ⊢ (if x < 1e-9 then Numerics.boys 0 x else Numerics.hsp * Numerics.erf √(max x 1e-10) / √(max x 1e-10)) = Numerics.boys 0 x
  split_ifs with h
  --> h : x < 1e-9  ⊢ Numerics.boys 0 x = Numerics.boys 0 x
  · rfl
  --> h : ¬x < 1e-9  ⊢ Numerics.hsp * Numerics.erf √(max x 1e-10) / √(max x 1e-10) = Numerics.boys 0 x
  have hx : 0 < x := by linarith
  have hs := sqrt_pos.2 hx
  --> hs : 0 < √x
  have hp := sqrt_pos.2 pi_pos
  --> hp : 0 < √π
  rw [max_eq_left (by linarith)]
  --> ⊢ Numerics.hsp * Numerics.erf √x / √x = Numerics.boys 0 x
  have := intervalIntegral.integral_comp_mul_left (a := 0) (b := 1) (fun t => exp (-t ^ 2)) hs.ne'
  --> this : ∫ (x_1 : ℝ) in 0..1, rexp (-(√x * x_1) ^ 2) = (√x)⁻¹ • ∫ (x : ℝ) in √x * 0..√x * 1, rexp (-x ^ 2)
  simp only [mul_pow, sq_sqrt hx.le, mul_zero, mul_one, smul_eq_mul] at this
  --> this : ∫ (x_1 : ℝ) in 0..1, rexp (-(x * x_1 ^ 2)) = (√x)⁻¹ * ∫ (x : ℝ) in 0..√x, rexp (-x ^ 2)
  simp only [Numerics.boys, Numerics.erf, Numerics.hsp, mul_zero, pow_zero, one_mul, neg_mul, this]
  field_simp
lemma ncu : Numerics.cu = cu := rfl
lemma ndq : Numerics.dq = dq := rfl
lemma nov : Numerics.ov = ov := rfl
lemma nkin : Numerics.kin = kin := rfl
lemma ncou : Numerics.cou = cou := by
  ext a b R
  --> a b R : ℝ  ⊢ Numerics.cou a b R = cou a b R
  simp only [Numerics.cou, cou, nb0]
lemma natt : Numerics.att = att := by
  ext a R
  --> a R : ℝ  ⊢ Numerics.att a R = att a R
  simp only [Numerics.att, att, nb0]
lemma nZZ : Numerics.ZZ = ZZ := by
  ext k
  --> k : ℕ  ⊢ Numerics.ZZ k = ZZ k
  unfold Numerics.ZZ ZZ
  --> ⊢ ↑(if k = 0 then 5 else if k = 1 then 3 else 1) = if k = 0 then 5 else if k = 1 then 3 else 1
  split_ifs <;> simp
lemma nNX : Numerics.NX = NX := by
  ext k
  --> k : ℕ  ⊢ Numerics.NX k = NX k
  unfold Numerics.NX Numerics.NXi NX
  --> ⊢ (if k = 2 then 2042 else if k = 3 then -2042 else 0) / 1000 = if k = 2 then 2.042 else if k = 3 then -2.042 else 0
  split_ifs <;> norm_num
lemma nNZ : Numerics.NZ = NZ := by
  ext k
  --> k : ℕ  ⊢ Numerics.NZ k = NZ k
  unfold Numerics.NZ Numerics.NZi NZ
  --> ⊢ (if k = 0 then 1830 else if k = 1 then -2907 else if k = 4 then -6022 else 2796) / 1000 = if k = 0 then 1.83 else if k = 1 then -2.907 else if k = 4 then -6.022 else 2.796
  split_ifs <;> norm_num
lemma nEN : Numerics.EN = EN := by
  ext t
  --> t : ℝ  ⊢ Numerics.EN t = EN t
  simp only [Numerics.EN, EN, nZZ, nNX, nNZ, ndq, ← P3_d, ← P3_NN, sqrt_sq (norm_nonneg _)]
lemma dq_comm (x y z x' y' z' : ℝ) : dq x y z x' y' z' = dq x' y' z' x y z := by
  unfold dq
  --> ⊢ (x - x') ^ 2 + (y - y') ^ 2 + (z - z') ^ 2 = (x' - x) ^ 2 + (y' - y) ^ 2 + (z' - z) ^ 2
  ring
lemma cou_sym (a b R : ℝ) : cou a b R = cou b a R := by
  unfold cou
  --> ⊢ π * √(π / (a + b)) / (2 * a * b) * Numerics.boys 0 (a * b / (a + b) * R) = π * √(π / (b + a)) / (2 * b * a) * Numerics.boys 0 (b * a / (b + a) * R)
  rw [add_comm a b, mul_comm a b, mul_right_comm 2 a b]
lemma HI.sym2 {R : Space × Space → ℝ} (hR : ∀ x y, R (x, y) = R (y, x)) {f g : Space → ℝ} {e : ℝ}
    (h : HI (fun z => R z * (f z.1 * g z.2)) e) : HI (fun z => R z * (g z.1 * f z.2)) e := by
  have : (fun z : Space × Space => R z * (g z.1 * f z.2)) = (fun z : Space × Space => R z * (f z.1 * g z.2)) ∘ Prod.swap := by
    ext ⟨x, y⟩
    --> x y : Space
    --> ⊢ R (x, y) * (g (x, y).1 * f (x, y).2) = ((fun z => R z * (f z.1 * g z.2)) ∘ Prod.swap) (x, y)
    simp [hR x y, mul_comm]
  rw [this]
  --> ⊢ HI ((fun z => R z * (f z.1 * g z.2)) ∘ Prod.swap) e
  exact ⟨h.1.swap, (integral_prod_swap _).trans h.2⟩

end
end

section
noncomputable section
open MeasureTheory Real Finset
def GA_u (a : ℕ) : Space := P3 (Numerics.gx_u a) (Numerics.gy_u a) (Numerics.gz_u a)
def ph_u (a : ℕ) : Space → ℝ := ga (Numerics.ge_u a) (GA_u a)
def PC_u (a b : ℕ) : Space := P3 (Numerics.pX_u a b) (Numerics.pY_u a b) (Numerics.pZ_u a b)
def orb_u : ℕ → Space → ℝ := LC Numerics.gn_u Numerics.gC_u ph_u
lemma ge_pos_u (a : ℕ) : 0 < Numerics.ge_u a := lt_max_of_lt_right (by norm_num)
lemma pE_pos_u (a b : ℕ) : 0 < Numerics.pE_u a b := add_pos (ge_pos_u a) (ge_pos_u b)
lemma ph_H1_u (a : ℕ) : H1 (ph_u a) := ga_H1 (ge_pos_u a) _
lemma gd_eq_u (a b : ℕ) : ‖GA_u a - GA_u b‖ ^ 2 = Numerics.gd_u a b := P3_d ..
lemma PC_eq_u (a b : ℕ) : mid (Numerics.ge_u a) (Numerics.ge_u b) (GA_u a) (GA_u b) = PC_u a b := P3_mid ..
lemma pD_eq_u (a b c d : ℕ) : ‖PC_u a b - PC_u c d‖ ^ 2 = Numerics.pD_u a b c d := P3_d ..
lemma pN_eq_u (a b : ℕ) (t : ℝ) (k : ℕ) : ‖PC_u a b - NN t k‖ ^ 2 = Numerics.pN_u a b t k := by
  rw [Numerics.pN_u, nNX, nNZ, P3_NN]
  --> ⊢ ‖PC_u a b - P3 (t * NX k) 0 (t * NZ k)‖ ^ 2 = Numerics.dq (Numerics.pX_u a b) (Numerics.pY_u a b) (Numerics.pZ_u a b) (t * NX k) 0 (t * NZ k)
  exact P3_d ..
lemma ph_mul_u (a b : ℕ) (x : Space) : ph_u a x * ph_u b x = Numerics.pK_u a b * ga (Numerics.pE_u a b) (PC_u a b) x := by
  rw [ph_u, ph_u, ga_mul (pE_pos_u a b), gd_eq_u, PC_eq_u]
  --> ⊢ rexp (-(Numerics.ge_u a * Numerics.ge_u b / (Numerics.ge_u a + Numerics.ge_u b)) * Numerics.gd_u a b) * ga (Numerics.ge_u a + Numerics.ge_u b) (PC_u a b) x = …
  rfl
lemma ph_ip_u (a b : ℕ) : ip (ph_u a) (ph_u b) = Numerics.gS_u a b := by
  rw [Numerics.gS_u, ← gd_eq_u]
  --> ⊢ ip (ph_u a) (ph_u b) = Numerics.ov (Numerics.ge_u a) (Numerics.ge_u b) (‖GA_u a - GA_u b‖ ^ 2)
  exact ga_ov (pE_pos_u a b) _ _
lemma ph_KK_u (a b : ℕ) : KK (ph_u a) (ph_u b) = Numerics.kin (Numerics.ge_u a) (Numerics.ge_u b) (Numerics.gd_u a b) := by
  rw [← gd_eq_u]
  --> ⊢ KK (ph_u a) (ph_u b) = Numerics.kin (Numerics.ge_u a) (Numerics.ge_u b) (‖GA_u a - GA_u b‖ ^ 2)
  exact ga_kin (ge_pos_u a) (ge_pos_u b) _ _
lemma ph_npot_u (Z : ℕ → ℝ) (t : ℝ) {G : GS} (h : G.ok) (a b : ℕ) : PP (npot Z (NN t) G) (ph_u a) (ph_u b) =
    Numerics.pK_u a b * (∑ k ∈ range 5, Z k * Numerics.att (Numerics.pE_u a b) (Numerics.pN_u a b t k) + ∑ i ∈ range G.n, G.c i * Numerics.ov (G.a i) (Numerics.pE_u a b) (‖PC_u a b - G.A i‖ ^ 2)) := by
  rw [ph_u, ph_u, npot_ga Z _ h (ge_pos_u a) (ge_pos_u b)]
  --> ⊢ rexp (-(Numerics.ge_u a * Numerics.ge_u b / (Numerics.ge_u a + Numerics.ge_u b)) * ‖GA_u a - GA_u b‖ ^ 2) * (∑ k ∈ range 5, Z k * att (Numerics.ge_u a + Numerics.ge_u b) (‖mid (Numerics.ge_u a) (Numerics.ge_u b) (GA_u a) (GA_u b) - NN t k‖ ^ 2) + ∑ i ∈ range G.n, G.c i * ov (G.a i) (Numerics.ge_u a + Numerics.ge_u b) (‖G.A i - mid (Numerics.ge_u a) (Numerics.ge_u b) (GA_u a) (GA_u b)‖ ^ 2)) = …
  simp only [gd_eq_u, PC_eq_u, pN_eq_u, natt, norm_sub_rev (G.A _)]
  --> ⊢ rexp (… * Numerics.gd_u a b) * (∑ x ∈ range 5, Z x * att (Numerics.ge_u a + Numerics.ge_u b) (Numerics.pN_u a b t x) + ∑ x ∈ range G.n, G.c x * ov (G.a x) (Numerics.ge_u a + Numerics.ge_u b) (‖PC_u a b - G.A x‖ ^ 2)) = Numerics.pK_u a b * (∑ x ∈ range 5, Z x * att (Numerics.pE_u a b) (Numerics.pN_u a b t x) + …)
  rfl
lemma gM_ok_u (hF : Facts) : 0 < Numerics.gM_u ∧ Numerics.gM_u ≤ Numerics.gn_u := (hF.1)
lemma pix_u (hF : Facts) : PIX Numerics.gn_u Numerics.ix Numerics.pa_u Numerics.pb_u := (hF.2.2.1)
lemma orb_on_u (hF : Facts) : ∀ p < Numerics.gM_u, ∀ q < Numerics.gM_u, ip (orb_u p) (orb_u q) = if p = q then 1 else 0 := by
  have t0 p a : Numerics.gT_u 0 p a = Numerics.g0_u p a := by
    rw [Numerics.gT_u]
    --> ⊢ (if 0 = 0 then Numerics.g0_u p a else Numerics.gT_u (0 - 1) p a - (if 0 - 1 < p then Numerics.gG_u (0 - 1) p (0 - 1) / Numerics.gG_u (0 - 1) (0 - 1) (0 - 1) else 0) * Numerics.gT_u (0 - 1) (0 - 1) a) = Numerics.g0_u p a
    simp
  refine gram_schmidt ph_H1_u (G := Numerics.gG_u) (T := Numerics.gT_u) (fun p q => ?_) (fun k p q => ?_) (fun k p a => ?_) (hF.2.1) (fun _ _ => rfl)
  --> p q : ℕ
  --> ⊢ Numerics.gG_u 0 p q = T2 Numerics.gn_u (Numerics.gT_u 0) (fun a b => ip (ph_u a) (ph_u b)) p q
  · rw [Numerics.gG_u]
    simp [T2, t0, ph_ip_u, Numerics.gS1_u]
  --> k p q : ℕ
  --> ⊢ Numerics.gG_u (k + 1) p q = Numerics.gG_u k p q - gsm Numerics.gG_u k p * Numerics.gG_u k k q - gsm Numerics.gG_u k q * Numerics.gG_u k p k + gsm Numerics.gG_u k p * gsm Numerics.gG_u k q * Numerics.gG_u k k k
  · conv_lhs => rw [Numerics.gG_u]
    simp only [gsm, Nat.add_sub_cancel, Nat.succ_ne_zero, if_false, dite_false]
  --> k p a : ℕ
  --> ⊢ Numerics.gT_u (k + 1) p a = Numerics.gT_u k p a - gsm Numerics.gG_u k p * Numerics.gT_u k k a
  · conv_lhs => rw [Numerics.gT_u]
    --> ⊢ (if k + 1 = 0 then Numerics.g0_u p a else Numerics.gT_u (k + 1 - 1) p a - (if k + 1 - 1 < p then Numerics.gG_u (k + 1 - 1) p (k + 1 - 1) / Numerics.gG_u (k + 1 - 1) (k + 1 - 1) (k + 1 - 1) else 0) * Numerics.gT_u (k + 1 - 1) (k + 1 - 1) a) = …
    simp only [gsm, Nat.add_sub_cancel, Nat.succ_ne_zero, if_false, dite_false]

end
end

section
noncomputable section
open MeasureTheory Real Finset
lemma t4_eq_u (l k : ℕ) : Numerics.t4_u l k = HT Numerics.gn_u Numerics.gC_u Numerics.ix Numerics.pa_u Numerics.pb_u (fun k => HT Numerics.gn_u Numerics.gC_u Numerics.ix Numerics.pa_u Numerics.pb_u (fun j => Numerics.e0_u (max k j) (min k j)) l) k := rfl
lemma e0_eq_u (k l : ℕ) : Numerics.e0_u (max k l) (min k l) = Numerics.er_u (Numerics.pa_u k) (Numerics.pb_u k) (Numerics.pa_u l) (Numerics.pb_u l) ∨ Numerics.e0_u (max k l) (min k l) = Numerics.er_u (Numerics.pa_u l) (Numerics.pb_u l) (Numerics.pa_u k) (Numerics.pb_u k) := by
  rcases le_total l k with h | h
  --> h : l ≤ k
  · left
    --> ⊢ Numerics.e0_u (max k l) (min k l) = Numerics.er_u (Numerics.pa_u k) (Numerics.pb_u k) (Numerics.pa_u l) (Numerics.pb_u l)
    rw [max_eq_left h, min_eq_right h, Numerics.e0_u, if_pos h]
  --> h : k ≤ l
  · right
    --> ⊢ Numerics.e0_u (max k l) (min k l) = Numerics.er_u (Numerics.pa_u l) (Numerics.pb_u l) (Numerics.pa_u k) (Numerics.pb_u k)
    rw [max_eq_right h, min_eq_left h, Numerics.e0_u, if_pos h]
lemma t4_HI_u (hF : Facts) {R : Space × Space → ℝ} (hR : ∀ x y, R (x, y) = R (y, x))
    (H : ∀ a b c d, HI (fun z => R z * (ph_u a z.1 * ph_u b z.1 * (ph_u c z.2 * ph_u d z.2))) (Numerics.er_u a b c d))
    {p q r s : ℕ} (hp : p < Numerics.gM_u) (hq : q < Numerics.gM_u) (hr : r < Numerics.gM_u) (hs : s < Numerics.gM_u) :
    HI (fun z => R z * (orb_u p z.1 * orb_u q z.1 * (orb_u r z.2 * orb_u s z.2))) (Numerics.t4_u (Numerics.ix r s) (Numerics.ix p q)) := by
  have := (gM_ok_u hF).2
  --> this : Numerics.gM_u ≤ Numerics.gn_u
  rw [t4_eq_u]
  --> ⊢ HI … (HT Numerics.gn_u Numerics.gC_u Numerics.ix Numerics.pa_u Numerics.pb_u (fun k => HT Numerics.gn_u Numerics.gC_u Numerics.ix Numerics.pa_u Numerics.pb_u (fun j => Numerics.e0_u (max k j) (min k j)) (Numerics.ix r s)) (Numerics.ix p q))
  refine (pix_u hF).eri Numerics.gC_u R (e := fun k j => Numerics.e0_u (max k j) (min k j)) (fun k l => ?_) (by omega) (by omega) (by omega) (by omega)
  --> k l : ℕ
  --> ⊢ HI (fun z => R z * (ph_u (Numerics.pa_u k) z.1 * ph_u (Numerics.pb_u k) z.1 * (ph_u (Numerics.pa_u l) z.2 * ph_u (Numerics.pb_u l) z.2))) (Numerics.e0_u (max k l) (min k l))
  rcases e0_eq_u k l with h | h <;> rw [h]
  --> h : Numerics.e0_u (max k l) (min k l) = Numerics.er_u (Numerics.pa_u k) (Numerics.pb_u k) (Numerics.pa_u l) (Numerics.pb_u l)
  --> ⊢ HI … (Numerics.er_u (Numerics.pa_u k) (Numerics.pb_u k) (Numerics.pa_u l) (Numerics.pb_u l))
  · exact H ..
  --> h : Numerics.e0_u (max k l) (min k l) = Numerics.er_u (Numerics.pa_u l) (Numerics.pb_u l) (Numerics.pa_u k) (Numerics.pb_u k)
  --> ⊢ HI … (Numerics.er_u (Numerics.pa_u l) (Numerics.pb_u l) (Numerics.pa_u k) (Numerics.pb_u k))
  · exact HI.sym2 hR (f := fun x => ph_u (Numerics.pa_u l) x * ph_u (Numerics.pb_u l) x) (g := fun x => ph_u (Numerics.pa_u k) x * ph_u (Numerics.pb_u k) x) (H ..)

end
end

section
noncomputable section
open MeasureTheory Real Finset
theorem upper (hF : Facts) : UB Numerics.uE_u := by
  refine ub_num (φ := ph_u) (N := Numerics.uN_u) (gM_ok_u hF).1 (gM_ok_u hF).2 ge_pos_u (A := GA_u) (fun _ => rfl) (orb_on_u hF) (pix_u hF)
    (fun k => pE_pos_u (Numerics.pa_u k) (Numerics.pb_u k)) (fun k x => ph_mul_u _ _ x) (e := fun k j => Numerics.e0_u (max k j) (min k j)) (fun k l => ?_)
    (h1 := Numerics.h1_u) (fun a b => ?_) (W := Numerics.uW_u) (fun p r q s => ?_) (d := Numerics.ud_u) (c := Numerics.uw_u) (hF.2.2.2.1) ?_
  --> k l : ℕ
  --> ⊢ Numerics.e0_u (max k l) (min k l) = Numerics.pK_u (Numerics.pa_u k) (Numerics.pb_u k) * Numerics.pK_u (Numerics.pa_u l) (Numerics.pb_u l) * (4 * π * cou (Numerics.pE_u (Numerics.pa_u k) (Numerics.pb_u k)) (Numerics.pE_u (Numerics.pa_u l) (Numerics.pb_u l)) (‖PC_u (Numerics.pa_u k) (Numerics.pb_u k) - PC_u (Numerics.pa_u l) (Numerics.pb_u l)‖ ^ 2))
  · rcases e0_eq_u k l with h | h <;> rw [h, Numerics.er_u, ncou]
    --> h : Numerics.e0_u (max k l) (min k l) = Numerics.er_u (Numerics.pa_u k) (Numerics.pb_u k) (Numerics.pa_u l) (Numerics.pb_u l)
    --> ⊢ … * (4 * π * cou … … (Numerics.pD_u (Numerics.pa_u k) (Numerics.pb_u k) (Numerics.pa_u l) (Numerics.pb_u l))) = Numerics.pK_u (Numerics.pa_u k) (Numerics.pb_u k) * Numerics.pK_u (Numerics.pa_u l) (Numerics.pb_u l) * (4 * π * cou (Numerics.pE_u (Numerics.pa_u k) (Numerics.pb_u k)) (Numerics.pE_u (Numerics.pa_u l) (Numerics.pb_u l)) …)
    · rw [pD_eq_u]
    --> h : Numerics.e0_u (max k l) (min k l) = Numerics.er_u (Numerics.pa_u l) (Numerics.pb_u l) (Numerics.pa_u k) (Numerics.pb_u k)
    --> ⊢ (long)
    · rw [norm_sub_rev, pD_eq_u, cou_sym, mul_comm (Numerics.pK_u _ _)]
  --> a b : ℕ  ⊢ HH Numerics.uE_u (ph_u a) (ph_u b) = Numerics.h1_u a b
  · rw [HH, ph_KK_u, ph_ip_u, ph_npot_u _ _ (by simp [GS.ok, G0]), Numerics.h1_u, nEN, nZZ]
    simp [G0]
  --> p r q s : ℕ
  --> ⊢ Numerics.uW_u p r q s = HT Numerics.gn_u Numerics.gC_u Numerics.ix Numerics.pa_u Numerics.pb_u (fun k => HT Numerics.gn_u Numerics.gC_u Numerics.ix Numerics.pa_u Numerics.pb_u (fun j => Numerics.e0_u (max k j) (min k j)) (Numerics.ix r s)) (Numerics.ix p q) / 2 + if r = s then T2 Numerics.gn_u Numerics.gC_u Numerics.h1_u p q / 10 else 0
  · rw [Numerics.uW_u, t4_eq_u]
    --> ⊢ (… + if r = s then Numerics.h2_u p q else 0) = HT Numerics.gn_u Numerics.gC_u Numerics.ix Numerics.pa_u Numerics.pb_u (fun k => HT Numerics.gn_u Numerics.gC_u Numerics.ix Numerics.pa_u Numerics.pb_u (fun j => Numerics.e0_u (max k j) (min k j)) (Numerics.ix r s)) (Numerics.ix p q) / 2 + …
    rfl
  --> ⊢ CIE 11 Numerics.gM_u Numerics.uN_u Numerics.uW_u Numerics.ud_u Numerics.uw_u < 0
  · exact (hF.2.2.2.2.1)

end
end

section
noncomputable section
open MeasureTheory Real Finset
def GA_a (a : ℕ) : Space := P3 (Numerics.gx_a a) (Numerics.gy_a a) (Numerics.gz_a a)
def ph_a (a : ℕ) : Space → ℝ := ga (Numerics.ge_a a) (GA_a a)
def PC_a (a b : ℕ) : Space := P3 (Numerics.pX_a a b) (Numerics.pY_a a b) (Numerics.pZ_a a b)
def orb_a : ℕ → Space → ℝ := LC Numerics.gn_a Numerics.gC_a ph_a
lemma ge_pos_a (a : ℕ) : 0 < Numerics.ge_a a := lt_max_of_lt_right (by norm_num)
lemma pE_pos_a (a b : ℕ) : 0 < Numerics.pE_a a b := add_pos (ge_pos_a a) (ge_pos_a b)
lemma ph_H1_a (a : ℕ) : H1 (ph_a a) := ga_H1 (ge_pos_a a) _
lemma gd_eq_a (a b : ℕ) : ‖GA_a a - GA_a b‖ ^ 2 = Numerics.gd_a a b := P3_d ..
lemma PC_eq_a (a b : ℕ) : mid (Numerics.ge_a a) (Numerics.ge_a b) (GA_a a) (GA_a b) = PC_a a b := P3_mid ..
lemma pD_eq_a (a b c d : ℕ) : ‖PC_a a b - PC_a c d‖ ^ 2 = Numerics.pD_a a b c d := P3_d ..
lemma pN_eq_a (a b : ℕ) (t : ℝ) (k : ℕ) : ‖PC_a a b - NN t k‖ ^ 2 = Numerics.pN_a a b t k := by
  rw [Numerics.pN_a, nNX, nNZ, P3_NN]
  --> ⊢ ‖PC_a a b - P3 (t * NX k) 0 (t * NZ k)‖ ^ 2 = Numerics.dq (Numerics.pX_a a b) (Numerics.pY_a a b) (Numerics.pZ_a a b) (t * NX k) 0 (t * NZ k)
  exact P3_d ..
lemma ph_mul_a (a b : ℕ) (x : Space) : ph_a a x * ph_a b x = Numerics.pK_a a b * ga (Numerics.pE_a a b) (PC_a a b) x := by
  rw [ph_a, ph_a, ga_mul (pE_pos_a a b), gd_eq_a, PC_eq_a]
  --> ⊢ rexp (-(Numerics.ge_a a * Numerics.ge_a b / (Numerics.ge_a a + Numerics.ge_a b)) * Numerics.gd_a a b) * ga (Numerics.ge_a a + Numerics.ge_a b) (PC_a a b) x = …
  rfl
lemma ph_ip_a (a b : ℕ) : ip (ph_a a) (ph_a b) = Numerics.gS_a a b := by
  rw [Numerics.gS_a, ← gd_eq_a]
  --> ⊢ ip (ph_a a) (ph_a b) = Numerics.ov (Numerics.ge_a a) (Numerics.ge_a b) (‖GA_a a - GA_a b‖ ^ 2)
  exact ga_ov (pE_pos_a a b) _ _
lemma ph_KK_a (a b : ℕ) : KK (ph_a a) (ph_a b) = Numerics.kin (Numerics.ge_a a) (Numerics.ge_a b) (Numerics.gd_a a b) := by
  rw [← gd_eq_a]
  --> ⊢ KK (ph_a a) (ph_a b) = Numerics.kin (Numerics.ge_a a) (Numerics.ge_a b) (‖GA_a a - GA_a b‖ ^ 2)
  exact ga_kin (ge_pos_a a) (ge_pos_a b) _ _
lemma ph_npot_a (Z : ℕ → ℝ) (t : ℝ) {G : GS} (h : G.ok) (a b : ℕ) : PP (npot Z (NN t) G) (ph_a a) (ph_a b) =
    Numerics.pK_a a b * (∑ k ∈ range 5, Z k * Numerics.att (Numerics.pE_a a b) (Numerics.pN_a a b t k) + ∑ i ∈ range G.n, G.c i * Numerics.ov (G.a i) (Numerics.pE_a a b) (‖PC_a a b - G.A i‖ ^ 2)) := by
  rw [ph_a, ph_a, npot_ga Z _ h (ge_pos_a a) (ge_pos_a b)]
  --> ⊢ rexp (-(Numerics.ge_a a * Numerics.ge_a b / (Numerics.ge_a a + Numerics.ge_a b)) * ‖GA_a a - GA_a b‖ ^ 2) * (∑ k ∈ range 5, Z k * att (Numerics.ge_a a + Numerics.ge_a b) (‖mid (Numerics.ge_a a) (Numerics.ge_a b) (GA_a a) (GA_a b) - NN t k‖ ^ 2) + ∑ i ∈ range G.n, G.c i * ov (G.a i) (Numerics.ge_a a + Numerics.ge_a b) (‖G.A i - mid (Numerics.ge_a a) (Numerics.ge_a b) (GA_a a) (GA_a b)‖ ^ 2)) = …
  simp only [gd_eq_a, PC_eq_a, pN_eq_a, natt, norm_sub_rev (G.A _)]
  --> ⊢ rexp (… * Numerics.gd_a a b) * (∑ x ∈ range 5, Z x * att (Numerics.ge_a a + Numerics.ge_a b) (Numerics.pN_a a b t x) + ∑ x ∈ range G.n, G.c x * ov (G.a x) (Numerics.ge_a a + Numerics.ge_a b) (‖PC_a a b - G.A x‖ ^ 2)) = Numerics.pK_a a b * (∑ x ∈ range 5, Z x * att (Numerics.pE_a a b) (Numerics.pN_a a b t x) + …)
  rfl
lemma gM_ok_a (hF : Facts) : 0 < Numerics.gM_a ∧ Numerics.gM_a ≤ Numerics.gn_a := (hF.2.2.2.2.2.2.2.2.2.2.2.2.2.1)
lemma pix_a (hF : Facts) : PIX Numerics.gn_a Numerics.ix Numerics.pa_a Numerics.pb_a := (hF.2.2.2.2.2.2.2.2.2.2.2.2.2.2.2.1)
lemma orb_on_a (hF : Facts) : ∀ p < Numerics.gM_a, ∀ q < Numerics.gM_a, ip (orb_a p) (orb_a q) = if p = q then 1 else 0 := by
  have t0 p a : Numerics.gT_a 0 p a = Numerics.g0_a p a := by
    rw [Numerics.gT_a]
    --> ⊢ (if 0 = 0 then Numerics.g0_a p a else Numerics.gT_a (0 - 1) p a - (if 0 - 1 < p then Numerics.gG_a (0 - 1) p (0 - 1) / Numerics.gG_a (0 - 1) (0 - 1) (0 - 1) else 0) * Numerics.gT_a (0 - 1) (0 - 1) a) = Numerics.g0_a p a
    simp
  refine gram_schmidt ph_H1_a (G := Numerics.gG_a) (T := Numerics.gT_a) (fun p q => ?_) (fun k p q => ?_) (fun k p a => ?_) (hF.2.2.2.2.2.2.2.2.2.2.2.2.2.2.1) (fun _ _ => rfl)
  --> p q : ℕ
  --> ⊢ Numerics.gG_a 0 p q = T2 Numerics.gn_a (Numerics.gT_a 0) (fun a b => ip (ph_a a) (ph_a b)) p q
  · rw [Numerics.gG_a]
    simp [T2, t0, ph_ip_a, Numerics.gS1_a]
  --> k p q : ℕ
  --> ⊢ Numerics.gG_a (k + 1) p q = Numerics.gG_a k p q - gsm Numerics.gG_a k p * Numerics.gG_a k k q - gsm Numerics.gG_a k q * Numerics.gG_a k p k + gsm Numerics.gG_a k p * gsm Numerics.gG_a k q * Numerics.gG_a k k k
  · conv_lhs => rw [Numerics.gG_a]
    simp only [gsm, Nat.add_sub_cancel, Nat.succ_ne_zero, if_false, dite_false]
  --> k p a : ℕ
  --> ⊢ Numerics.gT_a (k + 1) p a = Numerics.gT_a k p a - gsm Numerics.gG_a k p * Numerics.gT_a k k a
  · conv_lhs => rw [Numerics.gT_a]
    --> ⊢ (if k + 1 = 0 then Numerics.g0_a p a else Numerics.gT_a (k + 1 - 1) p a - (if k + 1 - 1 < p then Numerics.gG_a (k + 1 - 1) p (k + 1 - 1) / Numerics.gG_a (k + 1 - 1) (k + 1 - 1) (k + 1 - 1) else 0) * Numerics.gT_a (k + 1 - 1) (k + 1 - 1) a) = …
    simp only [gsm, Nat.add_sub_cancel, Nat.succ_ne_zero, if_false, dite_false]

end
end

section
noncomputable section
open MeasureTheory Real Finset
lemma t4_eq_a (l k : ℕ) : Numerics.t4_a l k = HT Numerics.gn_a Numerics.gC_a Numerics.ix Numerics.pa_a Numerics.pb_a (fun k => HT Numerics.gn_a Numerics.gC_a Numerics.ix Numerics.pa_a Numerics.pb_a (fun j => Numerics.e0_a (max k j) (min k j)) l) k := rfl
lemma e0_eq_a (k l : ℕ) : Numerics.e0_a (max k l) (min k l) = Numerics.er_a (Numerics.pa_a k) (Numerics.pb_a k) (Numerics.pa_a l) (Numerics.pb_a l) ∨ Numerics.e0_a (max k l) (min k l) = Numerics.er_a (Numerics.pa_a l) (Numerics.pb_a l) (Numerics.pa_a k) (Numerics.pb_a k) := by
  rcases le_total l k with h | h
  --> h : l ≤ k
  · left
    --> ⊢ Numerics.e0_a (max k l) (min k l) = Numerics.er_a (Numerics.pa_a k) (Numerics.pb_a k) (Numerics.pa_a l) (Numerics.pb_a l)
    rw [max_eq_left h, min_eq_right h, Numerics.e0_a, if_pos h]
  --> h : k ≤ l
  · right
    --> ⊢ Numerics.e0_a (max k l) (min k l) = Numerics.er_a (Numerics.pa_a l) (Numerics.pb_a l) (Numerics.pa_a k) (Numerics.pb_a k)
    rw [max_eq_right h, min_eq_left h, Numerics.e0_a, if_pos h]
lemma t4_HI_a (hF : Facts) {R : Space × Space → ℝ} (hR : ∀ x y, R (x, y) = R (y, x))
    (H : ∀ a b c d, HI (fun z => R z * (ph_a a z.1 * ph_a b z.1 * (ph_a c z.2 * ph_a d z.2))) (Numerics.er_a a b c d))
    {p q r s : ℕ} (hp : p < Numerics.gM_a) (hq : q < Numerics.gM_a) (hr : r < Numerics.gM_a) (hs : s < Numerics.gM_a) :
    HI (fun z => R z * (orb_a p z.1 * orb_a q z.1 * (orb_a r z.2 * orb_a s z.2))) (Numerics.t4_a (Numerics.ix r s) (Numerics.ix p q)) := by
  have := (gM_ok_a hF).2
  --> this : Numerics.gM_a ≤ Numerics.gn_a
  rw [t4_eq_a]
  --> ⊢ HI … (HT Numerics.gn_a Numerics.gC_a Numerics.ix Numerics.pa_a Numerics.pb_a (fun k => HT Numerics.gn_a Numerics.gC_a Numerics.ix Numerics.pa_a Numerics.pb_a (fun j => Numerics.e0_a (max k j) (min k j)) (Numerics.ix r s)) (Numerics.ix p q))
  refine (pix_a hF).eri Numerics.gC_a R (e := fun k j => Numerics.e0_a (max k j) (min k j)) (fun k l => ?_) (by omega) (by omega) (by omega) (by omega)
  --> k l : ℕ
  --> ⊢ HI (fun z => R z * (ph_a (Numerics.pa_a k) z.1 * ph_a (Numerics.pb_a k) z.1 * (ph_a (Numerics.pa_a l) z.2 * ph_a (Numerics.pb_a l) z.2))) (Numerics.e0_a (max k l) (min k l))
  rcases e0_eq_a k l with h | h <;> rw [h]
  --> h : Numerics.e0_a (max k l) (min k l) = Numerics.er_a (Numerics.pa_a k) (Numerics.pb_a k) (Numerics.pa_a l) (Numerics.pb_a l)
  --> ⊢ HI … (Numerics.er_a (Numerics.pa_a k) (Numerics.pb_a k) (Numerics.pa_a l) (Numerics.pb_a l))
  · exact H ..
  --> h : Numerics.e0_a (max k l) (min k l) = Numerics.er_a (Numerics.pa_a l) (Numerics.pb_a l) (Numerics.pa_a k) (Numerics.pb_a k)
  --> ⊢ HI … (Numerics.er_a (Numerics.pa_a l) (Numerics.pb_a l) (Numerics.pa_a k) (Numerics.pb_a k))
  · exact HI.sym2 hR (f := fun x => ph_a (Numerics.pa_a l) x * ph_a (Numerics.pb_a l) x) (g := fun x => ph_a (Numerics.pa_a k) x * ph_a (Numerics.pb_a k) x) (H ..)

end
end

section
noncomputable section
open MeasureTheory Real Finset
def tt_a : ℝ := (Numerics.tN_a : ℝ) / 1000
def RG_a (l : ℕ) : GS := ⟨Numerics.rn_a l, Numerics.rc_a l, Numerics.ra_a l, fun j => NN tt_a (Numerics.rk_a l j)⟩
def VA_a (j : ℕ) : Space := P3 (((Numerics.vX_a j : ℝ) - 1073741824) / 1000000) (((Numerics.vY_a j : ℝ) - 1073741824) / 1000000) (((Numerics.vZ_a j : ℝ) - 1073741824) / 1000000)
def CV_a : GS := ⟨Numerics.vm_a, Numerics.vc_a, Numerics.va_a, VA_a⟩
lemma RG_ok_a (hF : Facts) {l : ℕ} (h : l < 7) : (RG_a l).ok := fun j hj => (hF.2.2.2.2.2.1) l h j (mem_range.1 hj)
lemma rm_GM_a (hF : Facts) {l : ℕ} (h : l < 7) (k : ℕ) : GM (Numerics.rm_a l k) := by
  refine GM.sum (T := fun j p s => if Numerics.rk_a l j = k then Numerics.mo p (Numerics.rc_a l j) (Numerics.ra_a l j) * exp (-Numerics.ra_a l j * s) else 0) (Numerics.rn_a l) fun j hj => ?_
  --> j : ℕ;  hj : j < Numerics.rn_a l
  --> ⊢ GM fun p s => if Numerics.rk_a l j = k then Numerics.mo p (Numerics.rc_a l j) (Numerics.ra_a l j) * rexp (-Numerics.ra_a l j * s) else 0
  by_cases e : Numerics.rk_a l j = k
  --> e : Numerics.rk_a l j = k
  · simp only [e, if_true]; /-> ⊢ GM fun p s => Numerics.mo p (Numerics.rc_a l j) (Numerics.ra_a l j) * rexp (-Numerics.ra_a l j * s) -/ exact GM.one _ ((hF.2.2.2.2.2.1) l h j hj)
  --> e : ¬Numerics.rk_a l j = k
  · simp only [e, if_false]; /-> ⊢ GM fun p s => 0 -/ exact GM.zero
lemma rg_GM_a (hF : Facts) (i f : ℕ) (h : f < 3) : GM (Numerics.rg_a i f) := by
  unfold Numerics.rg_a
  --> ⊢ GM fun p s => Numerics.rm_a (if i < 5 then f + 1 else f + 4) i p s + Numerics.rm_a (if i < 5 ∧ 0 < f then 0 else 6) i p s
  exact (rm_GM_a hF (by split_ifs <;> omega) i).add (rm_GM_a hF (by split_ifs <;> omega) i)
lemma rt_TM_a (hF : Facts) (i f : ℕ) (h : f < 3) : TM (fun r p => Numerics.rt_a i r f p) (Numerics.rga_a i f) :=
  (TM.sg (Numerics.ral_a i f) (Numerics.rbe_a i f) (Numerics.rga_a i f)).add (rg_GM_a hF i f h)
lemma rad_a (hF : Facts) {i : ℕ} (hi : i < 6) {x : ℝ} (hx : 0 < x) : Qd (Numerics.rt_a i x 0 0) (Numerics.rt_a i x 1 0) (Numerics.rt_a i x 2 0) := by
  obtain ⟨p, e, c⟩ := (hF.2.2.2.2.2.2.2.1) i hi
  --> p : ∀ n < Numerics.rN_a i + 1, 0 < Numerics.rr_a i n
  --> e : 0 ≤ Numerics.rend_a i (Numerics.rr_a i 0) (Numerics.rr_a i (Numerics.rN_a i))
  --> c : ∀ n < Numerics.rN_a i, 0 ≤ Numerics.rcell_a i (Numerics.rr_a i n) (Numerics.rr_a i (n + 1))
  have t0 := rt_TM_a hF i 0 (by omega)
  --> t0 : TM (fun r p => Numerics.rt_a i r 0 p) (Numerics.rga_a i 0)
  have t1 := rt_TM_a hF i 1 (by omega)
  --> t1 : TM (fun r p => Numerics.rt_a i r 1 p) (Numerics.rga_a i 1)
  have t2 := rt_TM_a hF i 2 (by omega)
  --> t2 : TM (fun r p => Numerics.rt_a i r 2 p) (Numerics.rga_a i 2)
  simp only [Numerics.rend_a, le_min_iff] at e
  obtain ⟨⟨e1, e2⟩, e3, e4⟩ := e
  --> e2 : 0 ≤ Numerics.ok (2 * Numerics.ral_a i 0 / Numerics.rr_a i 0 + Numerics.rbe_a i 0) (2 * Numerics.ral_a i 1 / Numerics.rr_a i 0 + Numerics.rbe_a i 1) (2 * Numerics.ral_a i 2 / Numerics.rr_a i 0 + Numerics.rbe_a i 2)
  --> e3 : 0 ≤ Numerics.ok (Numerics.ral_a i 0) (Numerics.ral_a i 1) (Numerics.ral_a i 2)
  --> e4 : 0 ≤ Numerics.ok (Numerics.rga_a i 0 - Numerics.rt_a i (Numerics.rr_a i (Numerics.rN_a i)) 0 3) (Numerics.rga_a i 1 - Numerics.rt_a i (Numerics.rr_a i (Numerics.rN_a i)) 1 3) (|Numerics.rga_a i 2| + Numerics.rt_a i (Numerics.rr_a i (Numerics.rN_a i)) 2 3)
  rcases le_or_gt x (Numerics.rr_a i 0) with a | a
  --> a : x ≤ Numerics.rr_a i 0
  · have r0 := p 0 (by omega)
    --> r0 : 0 < Numerics.rr_a i 0
    generalize Numerics.rr_a i 0 = r at *
    --> r : ℝ
    --> e2 : 0 ≤ Numerics.ok (2 * Numerics.ral_a i 0 / r + Numerics.rbe_a i 0) (2 * Numerics.ral_a i 1 / r + Numerics.rbe_a i 1) (2 * Numerics.ral_a i 2 / r + Numerics.rbe_a i 2)
    --> a : x ≤ r;  r0 : 0 < r
    have s : x ^ 2 ≤ r ^ 2 := by gcongr
    have n := fun f h => (rg_GM_a hF i f h).near (sq_nonneg x) s (Numerics.sgm 0 (Numerics.ral_a i f) (Numerics.rbe_a i f) (Numerics.rga_a i f) (1 / r))
    --> n : ∀ f < 3, |Numerics.sgm 0 (Numerics.ral_a i f) (Numerics.rbe_a i f) (Numerics.rga_a i f) (1 / r) + Numerics.rg_a i f 0 (x ^ 2) - (Numerics.sgm 0 (Numerics.ral_a i f) (Numerics.rbe_a i f) (Numerics.rga_a i f) (1 / r) + Numerics.rg_a i f 0 0)| ≤ |Numerics.rg_a i f 1 0| * r ^ 2 + |Numerics.rg_a i f 2 0| * (r ^ 2) ^ 2
    have q := ok_pert e1 (n 0 (by omega)) (n 1 (by omega)) (n 2 (by omega))
    --> q : Qd (Numerics.sgm 0 (Numerics.ral_a i 0) (Numerics.rbe_a i 0) (Numerics.rga_a i 0) (1 / r) + Numerics.rg_a i 0 0 (x ^ 2)) (Numerics.sgm 0 (Numerics.ral_a i 1) (Numerics.rbe_a i 1) (Numerics.rga_a i 1) (1 / r) + Numerics.rg_a i 1 0 (x ^ 2)) (Numerics.sgm 0 (Numerics.ral_a i 2) (Numerics.rbe_a i 2) (Numerics.rga_a i 2) (1 / r) + Numerics.rg_a i 2 0 (x ^ 2))
    have y : 0 ≤ 1 / x - 1 / r := sub_nonneg.2 (one_div_le_one_div_of_le hx a)
    intro u v
    --> u v : ℝ
    --> ⊢ 0 ≤ Numerics.rt_a i x 0 0 * u ^ 2 + Numerics.rt_a i x 1 0 * v ^ 2 + 2 * Numerics.rt_a i x 2 0 * (u * v)
    refine (add_nonneg (add_nonneg (q u v) (mul_nonneg y (ok_qd e2 u v))) (mul_nonneg (sq_nonneg (1 / x - 1 / r)) (ok_qd e3 u v))).trans_eq ?_
    simp only [Numerics.rt_a, Numerics.sgm, if_true]
    ring
  --> a : Numerics.rr_a i 0 < x
  rcases lt_or_ge x (Numerics.rr_a i (Numerics.rN_a i)) with b | b
  --> b : x < Numerics.rr_a i (Numerics.rN_a i)
  · obtain ⟨n, hn, l, m⟩ := chain_cell (f := Numerics.rr_a i) _ a.le b
    --> n : ℕ;  hn : n < Numerics.rN_a i;  l : Numerics.rr_a i n ≤ x;  m : x ≤ Numerics.rr_a i (n + 1)
    exact t0.cell t1 t2 (p n (by omega)) l m (c n hn)
  --> b : Numerics.rr_a i (Numerics.rN_a i) ≤ x
  · have r0 := p (Numerics.rN_a i) (by omega)
    --> r0 : 0 < Numerics.rr_a i (Numerics.rN_a i)
    exact ok_pert e4 (t0 _ _ r0 b).2.1 (t1 _ _ r0 b).2.1 (t2 _ _ r0 b).2.1
lemma rm_six_a (k p : ℕ) (s : ℝ) : Numerics.rm_a 6 k p s = 0 := by simp [Numerics.rm_a, Numerics.rn_a]
lemma kern_a (hF : Facts) {x : ℝ} (hx : 0 < x) : 0 < Numerics.ka_a 5 + Numerics.rm_a 5 5 0 (x ^ 2) ∧ 1 / (Numerics.ka_a 5 + Numerics.rm_a 5 5 0 (x ^ 2)) ≤ 1 / x + Numerics.gam_a 5 + Numerics.rm_a 4 5 0 (x ^ 2) := by
  have h := rad_a hF (i := 5) (by omega) hx
  --> h : Qd (Numerics.rt_a 5 x 0 0) (Numerics.rt_a 5 x 1 0) (Numerics.rt_a 5 x 2 0)
  have e0 : Numerics.rt_a 5 x 0 0 = 1 / x + Numerics.gam_a 5 + Numerics.rm_a 4 5 0 (x ^ 2) := by simp [Numerics.rt_a, Numerics.sgm, Numerics.ral_a, Numerics.rbe_a, Numerics.rga_a, Numerics.rg_a, rm_six_a]
  have e1 : Numerics.rt_a 5 x 1 0 = Numerics.ka_a 5 + Numerics.rm_a 5 5 0 (x ^ 2) := by simp [Numerics.rt_a, Numerics.sgm, Numerics.ral_a, Numerics.rbe_a, Numerics.rga_a, Numerics.rg_a, rm_six_a]
  have e2 : Numerics.rt_a 5 x 2 0 = 1 := by simp [Numerics.rt_a, Numerics.sgm, Numerics.ral_a, Numerics.rbe_a, Numerics.rga_a, Numerics.rg_a, rm_six_a]
  rw [e2] at h
  --> h : Qd (Numerics.rt_a 5 x 0 0) (Numerics.rt_a 5 x 1 0) 1
  rw [← e0, ← e1]
  --> ⊢ 0 < Numerics.rt_a 5 x 1 0 ∧ 1 / Numerics.rt_a 5 x 1 0 ≤ Numerics.rt_a 5 x 0 0
  generalize Numerics.rt_a 5 x 0 0 = a at h
  --> a : ℝ;  h : Qd a (Numerics.rt_a 5 x 1 0) 1
  --> ⊢ 0 < Numerics.rt_a 5 x 1 0 ∧ 1 / Numerics.rt_a 5 x 1 0 ≤ a
  generalize Numerics.rt_a 5 x 1 0 = b at h
  --> b : ℝ;  h : Qd a b 1  ⊢ 0 < b ∧ 1 / b ≤ a
  have a0 : 0 ≤ a := by simpa using h 1 0
  have b0 : 0 < b := by
    by_contra k
    --> k : ¬0 < b  ⊢ False
    nlinarith [h 1 (-a - 1), mul_nonneg (neg_nonneg.2 (not_lt.1 k)) (sq_nonneg (-a - 1))]
  refine ⟨b0, sub_nonneg.1 ((h 1 (-1 / b)).trans_eq ?_)⟩
  --> ⊢ a * 1 ^ 2 + b * (-1 / b) ^ 2 + 2 * 1 * (1 * (-1 / b)) = a - 1 / b
  field_simp; /-> ⊢ a * b + 1 + -2 = a * b - 1 -/ ring
lemma RG_f_a {l : ℕ} (h : l < 4) (x : Space) : (RG_a l).f x = ∑ k ∈ range 5, Numerics.rm_a l k 0 (‖x - NN tt_a k‖ ^ 2) := by
  simp only [GS.f, RG_a, Numerics.rm_a]
  --> ⊢ ∑ i ∈ range (Numerics.rn_a l), Numerics.rc_a l i * ga (Numerics.ra_a l i) (NN tt_a (Numerics.rk_a l i)) x = ∑ k ∈ range 5, ∑ j ∈ range (Numerics.rn_a l), if Numerics.rk_a l j = k then Numerics.mo 0 (Numerics.rc_a l j) (Numerics.ra_a l j) * rexp (-Numerics.ra_a l j * ‖x - NN tt_a k‖ ^ 2) else 0
  rw [sum_comm]
  --> ⊢ … = ∑ y ∈ range (Numerics.rn_a l), ∑ x_1 ∈ range 5, if Numerics.rk_a l y = x_1 then Numerics.mo 0 (Numerics.rc_a l y) (Numerics.ra_a l y) * rexp (-Numerics.ra_a l y * ‖x - NN tt_a x_1‖ ^ 2) else 0
  refine sum_congr rfl fun j _ => ?_
  --> j : ℕ;  x✝ : j ∈ range (Numerics.rn_a l)
  --> ⊢ Numerics.rc_a l j * ga (Numerics.ra_a l j) (NN tt_a (Numerics.rk_a l j)) x = ∑ x_1 ∈ range 5, if Numerics.rk_a l j = x_1 then Numerics.mo 0 (Numerics.rc_a l j) (Numerics.ra_a l j) * rexp (-Numerics.ra_a l j * ‖x - NN tt_a x_1‖ ^ 2) else 0
  have : Numerics.rk_a l j < 5 := by rw [Numerics.rk_a, if_pos h]; /-> ⊢ (if l = 0 then j else Numerics.rk0_a l j) % 5 < 5 -/ omega
  rw [sum_ite_eq, if_pos (mem_range.2 this)]
  --> ⊢ … = … * rexp (-Numerics.ra_a l j * ‖x - NN tt_a (Numerics.rk_a l j)‖ ^ 2)
  simp [Numerics.mo, ga]
def uF_a (q : ℕ) (x y z : ℝ) : ℝ := (if q = 0 then Numerics.kap_a - ∑ i ∈ range 5, Numerics.ka_a i else Numerics.eta_a) + ∑ j ∈ range Numerics.vn_a, Numerics.uc_a q j * exp (-Numerics.ua_a j * Numerics.dq x y z (Numerics.vX_a j) (Numerics.vY_a j) (Numerics.vZ_a j))
lemma ua_pos_a (hF : Facts) {j : ℕ} (h : j ∈ range Numerics.vn_a) : 0 < Numerics.ua_a j := div_pos ((hF.2.2.2.2.2.2.2.2.1).2 j (mem_range.1 h)).1 (by norm_num)
lemma ucell_a (hF : Facts) (q : ℕ) {x0 x1 y0 y1 z0 z1 : ℕ} {a b c : ℝ} (a0 : x0 ≤ a) (a1 : a ≤ x1) (b0 : y0 ≤ b) (b1 : b ≤ y1) (c0 : z0 ≤ c) (c1 : c ≤ z1) : Numerics.uk_a q + Numerics.ulb_a q x0 x1 y0 y1 z0 z1 ≤ uF_a q a b c := by
  unfold Numerics.ulb_a
  extract_lets x y z hx hy hz hh N W K
  --> x y z hx hy hz hh : ℝ;  N : ℕ → ℕ;  W : ℕ → ℝ;  K : ℝ → ℝ  ⊢ (long)
  have h1 : |2 * (a - x)| ≤ hx := by simp only [x, hx, abs_le]; /-> ⊢ -(↑x1 - ↑x0) ≤ 2 * (a - (↑x0 + ↑x1) / 2) ∧ 2 * (a - (↑x0 + ↑x1) / 2) ≤ ↑x1 - ↑x0 -/ constructor <;> linarith
  have h2 : |2 * (b - y)| ≤ hy := by simp only [y, hy, abs_le]; /-> ⊢ -(↑y1 - ↑y0) ≤ 2 * (b - (↑y0 + ↑y1) / 2) ∧ 2 * (b - (↑y0 + ↑y1) / 2) ≤ ↑y1 - ↑y0 -/ constructor <;> linarith
  have h3 : |2 * (c - z)| ≤ hz := by simp only [z, hz, abs_le]; /-> ⊢ -(↑z1 - ↑z0) ≤ 2 * (c - (↑z0 + ↑z1) / 2) ∧ 2 * (c - (↑z0 + ↑z1) / 2) ≤ ↑z1 - ↑z0 -/ constructor <;> linarith
  have k : ∀ j ∈ range Numerics.vn_a, min (Numerics.uc_a q j) 0 * exp (-Numerics.ua_a j * (Numerics.vr_a q j : ℝ) ^ 2) + (if N j = 0 then 0 else W j * (if 0 ≤ Numerics.uc_a q j then 1 - Numerics.ua_a j * hh else K (Numerics.ua_a j * (hx * |x - Numerics.vX_a j| + hy * |y - Numerics.vY_a j| + hz * |z - Numerics.vZ_a j|)))) - (2 * (a - x)) * (if N j = 0 then 0 else W j * Numerics.ua_a j * (x - Numerics.vX_a j)) - (2 * (b - y)) * (if N j = 0 then 0 else W j * Numerics.ua_a j * (y - Numerics.vY_a j)) - (2 * (c - z)) * (if N j = 0 then 0 else W j * Numerics.ua_a j * (z - Numerics.vZ_a j)) ≤ Numerics.uc_a q j * exp (-Numerics.ua_a j * Numerics.dq a b c (Numerics.vX_a j) (Numerics.vY_a j) (Numerics.vZ_a j)) := by
    intro j hj
    --> j : ℕ;  hj : j ∈ range Numerics.vn_a
    by_cases e : N j = 0
    --> e : N j = 0
    · simp only [e, if_true, mul_zero, sub_zero, add_zero]
      --> ⊢ min (Numerics.uc_a q j) 0 * rexp (-Numerics.ua_a j * ↑(Numerics.vr_a q j) ^ 2) ≤ Numerics.uc_a q j * rexp (-Numerics.ua_a j * Numerics.dq a b c ↑(Numerics.vX_a j) ↑(Numerics.vY_a j) ↑(Numerics.vZ_a j))
      refine far_lb _ (ua_pos_a hF hj) ?_
      --> ⊢ ↑(Numerics.vr_a q j) ^ 2 ≤ Numerics.dq a b c ↑(Numerics.vX_a j) ↑(Numerics.vY_a j) ↑(Numerics.vZ_a j)
      have := (Nat.cast_le (α := ℝ)).2 (Nat.le_of_sub_eq_zero e)
      --> this : ↑(Numerics.vr_a q j * Numerics.vr_a q j) ≤ ↑(Numerics.gap x0 x1 (Numerics.vX_a j) + Numerics.gap y0 y1 (Numerics.vY_a j) + Numerics.gap z0 z1 (Numerics.vZ_a j))
      push_cast at this
      --> this : ↑(Numerics.vr_a q j) * ↑(Numerics.vr_a q j) ≤ ↑(Numerics.gap x0 x1 (Numerics.vX_a j)) + ↑(Numerics.gap y0 y1 (Numerics.vY_a j)) + ↑(Numerics.gap z0 z1 (Numerics.vZ_a j))
      unfold Numerics.dq
      --> ⊢ ↑(Numerics.vr_a q j) ^ 2 ≤ (a - ↑(Numerics.vX_a j)) ^ 2 + (b - ↑(Numerics.vY_a j)) ^ 2 + (c - ↑(Numerics.vZ_a j)) ^ 2
      linarith [gap_le (Numerics.vX_a j) a0 a1, gap_le (Numerics.vY_a j) b0 b1, gap_le (Numerics.vZ_a j) c0 c1]
    --> e : ¬N j = 0
    · have := near_lb (Numerics.uc_a q j) (Numerics.vX_a j) (Numerics.vY_a j) (Numerics.vZ_a j) (ua_pos_a hF hj) h1 h2 h3
      have m := mul_nonpos_of_nonpos_of_nonneg (min_le_right (Numerics.uc_a q j) 0) (exp_pos (-Numerics.ua_a j * (Numerics.vr_a q j : ℝ) ^ 2)).le
      --> m : min (Numerics.uc_a q j) 0 * rexp (-Numerics.ua_a j * ↑(Numerics.vr_a q j) ^ 2) ≤ 0
      simp only [W, K, hh, e, if_false]
      linarith
  have s := sum_le_sum k
  simp only [sum_sub_distrib, sum_add_distrib, ← mul_sum] at s
  have g : ∀ {c e : ℝ}, |c| ≤ e → ∀ w, c * w ≤ e * |w| := fun h w => by have := mul_ge_of_abs h (-w); rw [abs_neg] at this; /-> h : |c✝| ≤ e✝;  w : ℝ;  this : -(e✝ * |w|) ≤ c✝ * -w  ⊢ c✝ * w ≤ e✝ * |w| -/ linarith
  unfold Numerics.uk_a uF_a
  linarith [g h1 (∑ j ∈ range Numerics.vn_a, if N j = 0 then 0 else W j * Numerics.ua_a j * (x - Numerics.vX_a j)), g h2 (∑ j ∈ range Numerics.vn_a, if N j = 0 then 0 else W j * Numerics.ua_a j * (y - Numerics.vY_a j)), g h3 (∑ j ∈ range Numerics.vn_a, if N j = 0 then 0 else W j * Numerics.ua_a j * (z - Numerics.vZ_a j))]
lemma uck_ok_a (hF : Facts) (q : ℕ) {a b c : ℝ} (d : ℕ) : ∀ {x0 x1 y0 y1 z0 z1 : ℕ}, Numerics.uck_a q d x0 x1 y0 y1 z0 z1 = 0 → x0 ≤ a → a ≤ x1 → y0 ≤ b → b ≤ y1 → z0 ≤ c → c ≤ z1 → 0 ≤ uF_a q a b c := by
  induction d with
  --> ⊢ ∀ {x0 x1 y0 y1 z0 z1 : ℕ}, Numerics.uck_a q 0 x0 x1 y0 y1 z0 z1 = 0 → …
  | zero => intro _ _ _ _ _ _ h; rw [Numerics.uck_a] at h; /-> ⊢ ↑x0✝ ≤ a → a ≤ ↑x1✝ → ↑y0✝ ≤ b → b ≤ ↑y1✝ → ↑z0✝ ≤ c → c ≤ ↑z1✝ → 0 ≤ uF_a q a b c -/ simp at h
  | succ d ih =>
    --> ih : ∀ {x0 x1 y0 y1 z0 z1 : ℕ}, Numerics.uck_a q d x0 x1 y0 y1 z0 z1 = 0 → ↑x0 ≤ a → a ≤ ↑x1 → ↑y0 ≤ b → b ≤ ↑y1 → ↑z0 ≤ c → c ≤ ↑z1 → 0 ≤ uF_a q a b c
    --> ⊢ ∀ {x0 x1 y0 y1 z0 z1 : ℕ}, Numerics.uck_a q (d + 1) x0 x1 y0 y1 z0 z1 = 0 → …
    intro x0 x1 y0 y1 z0 z1 h a0 a1 b0 b1 c0 c1
    --> x0 x1 y0 y1 z0 z1 : ℕ;  h : Numerics.uck_a q (d + 1) x0 x1 y0 y1 z0 z1 = 0;  a0 : ↑x0 ≤ a
    --> a1 : a ≤ ↑x1;  b0 : ↑y0 ≤ b;  b1 : b ≤ ↑y1;  c0 : ↑z0 ≤ c;  c1 : c ≤ ↑z1
    rw [Numerics.uck_a, if_neg (by omega), Nat.add_sub_cancel] at h
    split_ifs at h with k
    --> k : 0 ≤ Numerics.uk_a q + Numerics.ulb_a q x0 x1 y0 y1 z0 z1;  h : 0 = 0
    · exact k.trans (ucell_a hF q a0 a1 b0 b1 c0 c1)
    --> k : ¬0 ≤ Numerics.uk_a q + Numerics.ulb_a q x0 x1 y0 y1 z0 z1
    --> h✝ : y1 - y0 ≤ x1 - x0 ∧ z1 - z0 ≤ x1 - x0
    --> h : Numerics.uck_a q d x0 ((x0 + x1) / 2) y0 y1 z0 z1 + Numerics.uck_a q d ((x0 + x1) / 2) x1 y0 y1 z0 z1 = 0
    all_goals obtain ⟨l, r⟩ := Nat.add_eq_zero_iff.1 h
    --> l : Numerics.uck_a q d x0 ((x0 + x1) / 2) y0 y1 z0 z1 = 0
    --> r : Numerics.uck_a q d ((x0 + x1) / 2) x1 y0 y1 z0 z1 = 0
    · exact (le_total _ _).elim (fun m => ih l a0 m b0 b1 c0 c1) fun m => ih r m a1 b0 b1 c0 c1
    --> h✝¹ : ¬(y1 - y0 ≤ x1 - x0 ∧ z1 - z0 ≤ x1 - x0);  h✝ : z1 - z0 ≤ y1 - y0
    --> h : Numerics.uck_a q d x0 x1 y0 ((y0 + y1) / 2) z0 z1 + Numerics.uck_a q d x0 x1 ((y0 + y1) / 2) y1 z0 z1 = 0
    --> l : Numerics.uck_a q d x0 x1 y0 ((y0 + y1) / 2) z0 z1 = 0
    --> r : Numerics.uck_a q d x0 x1 ((y0 + y1) / 2) y1 z0 z1 = 0
    · exact (le_total _ _).elim (fun m => ih l a0 a1 b0 m c0 c1) fun m => ih r a0 a1 m b1 c0 c1
    --> h✝¹ : ¬(y1 - y0 ≤ x1 - x0 ∧ z1 - z0 ≤ x1 - x0);  h✝ : ¬z1 - z0 ≤ y1 - y0
    --> h : Numerics.uck_a q d x0 x1 y0 y1 z0 ((z0 + z1) / 2) + Numerics.uck_a q d x0 x1 y0 y1 ((z0 + z1) / 2) z1 = 0
    --> l : Numerics.uck_a q d x0 x1 y0 y1 z0 ((z0 + z1) / 2) = 0
    --> r : Numerics.uck_a q d x0 x1 y0 y1 ((z0 + z1) / 2) z1 = 0
    · exact (le_total _ _).elim (fun m => ih l a0 a1 b0 b1 c0 m) fun m => ih r a0 a1 b0 b1 m c1
lemma uF_nn_a (hF : Facts) {q : ℕ} (hq : q < 2) (a b c : ℝ) : 0 ≤ uF_a q a b c := by
  wlog a0 : 1073741824 ≤ a generalizing a
  --> this : ∀ (a : ℝ), 1073741824 ≤ a → 0 ≤ uF_a q a b c;  a0 : ¬1073741824 ≤ a
  · refine (this (2147483648 - a) (by linarith)).trans_eq (congrArg (_ + ·) (sum_invol (p := Numerics.px_a) fun j hj => ?_))
    --> j : ℕ;  hj : j < Numerics.vn_a
    --> ⊢ Numerics.px_a j < Numerics.vn_a ∧ Numerics.px_a (Numerics.px_a j) = j ∧ Numerics.uc_a q j * rexp (-Numerics.ua_a j * Numerics.dq (2147483648 - a) b c ↑(Numerics.vX_a j) ↑(Numerics.vY_a j) ↑(Numerics.vZ_a j)) = Numerics.uc_a q (Numerics.px_a j) * rexp (-Numerics.ua_a (Numerics.px_a j) * Numerics.dq a b c ↑(Numerics.vX_a (Numerics.px_a j)) ↑(Numerics.vY_a (Numerics.px_a j)) ↑(Numerics.vZ_a (Numerics.px_a j)))
    obtain ⟨h1, h2, h3, h4, h5, h6, h7, h8⟩ := (hF.2.2.2.2.2.2.2.2.2.1) j hj
    --> h1 : Numerics.px_a j < Numerics.vn_a;  h2 : Numerics.px_a (Numerics.px_a j) = j
    --> h3 : Numerics.px_a j / Numerics.vm_a = j / Numerics.vm_a
    --> h4 : Numerics.vc_a (Numerics.px_a j) = Numerics.vc_a j
    --> h5 : Numerics.va_a (Numerics.px_a j) = Numerics.va_a j
    --> h6 : Numerics.vX_a (Numerics.px_a j) + Numerics.vX_a j = 2147483648
    --> h7 : Numerics.vY_a (Numerics.px_a j) = Numerics.vY_a j
    --> h8 : Numerics.vZ_a (Numerics.px_a j) = Numerics.vZ_a j
    refine ⟨h1, h2, ?_⟩
    --> ⊢ Numerics.uc_a q j * rexp (-Numerics.ua_a j * Numerics.dq (2147483648 - a) b c ↑(Numerics.vX_a j) ↑(Numerics.vY_a j) ↑(Numerics.vZ_a j)) = Numerics.uc_a q (Numerics.px_a j) * rexp (-Numerics.ua_a (Numerics.px_a j) * Numerics.dq a b c ↑(Numerics.vX_a (Numerics.px_a j)) ↑(Numerics.vY_a (Numerics.px_a j)) ↑(Numerics.vZ_a (Numerics.px_a j)))
    have : (Numerics.vX_a (Numerics.px_a j) : ℝ) = 2147483648 - Numerics.vX_a j := eq_sub_of_add_eq (by exact_mod_cast h6)
    simp only [Numerics.uc_a, Numerics.ua_a, h3, h4, h5, h7, h8, this, Numerics.dq]
    congr 3; /-> ⊢ (2147483648 - a - ↑(Numerics.vX_a j)) ^ 2 + (b - ↑(Numerics.vY_a j)) ^ 2 + (c - ↑(Numerics.vZ_a j)) ^ 2 = (a - (2147483648 - ↑(Numerics.vX_a j))) ^ 2 + (b - ↑(Numerics.vY_a j)) ^ 2 + (c - ↑(Numerics.vZ_a j)) ^ 2 -/ ring
  --> a0 : 1073741824 ≤ a
  wlog b0 : 1073741824 ≤ b generalizing b
  --> this : ∀ (b : ℝ), 1073741824 ≤ b → 0 ≤ uF_a q a b c;  b0 : ¬1073741824 ≤ b
  · refine (this (2147483648 - b) (by linarith)).trans_eq (congrArg (_ + ·) (sum_invol (p := Numerics.py_a) fun j hj => ?_))
    --> j : ℕ;  hj : j < Numerics.vn_a
    --> ⊢ Numerics.py_a j < Numerics.vn_a ∧ Numerics.py_a (Numerics.py_a j) = j ∧ Numerics.uc_a q j * rexp (-Numerics.ua_a j * Numerics.dq a (2147483648 - b) c ↑(Numerics.vX_a j) ↑(Numerics.vY_a j) ↑(Numerics.vZ_a j)) = Numerics.uc_a q (Numerics.py_a j) * rexp (-Numerics.ua_a (Numerics.py_a j) * Numerics.dq a b c ↑(Numerics.vX_a (Numerics.py_a j)) ↑(Numerics.vY_a (Numerics.py_a j)) ↑(Numerics.vZ_a (Numerics.py_a j)))
    obtain ⟨h1, h2, h3, h4, h5, h6, h7, h8⟩ := (hF.2.2.2.2.2.2.2.2.2.2.1) j hj
    --> h1 : Numerics.py_a j < Numerics.vn_a;  h2 : Numerics.py_a (Numerics.py_a j) = j
    --> h3 : Numerics.py_a j / Numerics.vm_a = j / Numerics.vm_a
    --> h4 : Numerics.vc_a (Numerics.py_a j) = Numerics.vc_a j
    --> h5 : Numerics.va_a (Numerics.py_a j) = Numerics.va_a j
    --> h6 : Numerics.vY_a (Numerics.py_a j) + Numerics.vY_a j = 2147483648
    --> h7 : Numerics.vX_a (Numerics.py_a j) = Numerics.vX_a j
    --> h8 : Numerics.vZ_a (Numerics.py_a j) = Numerics.vZ_a j
    refine ⟨h1, h2, ?_⟩
    --> ⊢ Numerics.uc_a q j * rexp (-Numerics.ua_a j * Numerics.dq a (2147483648 - b) c ↑(Numerics.vX_a j) ↑(Numerics.vY_a j) ↑(Numerics.vZ_a j)) = Numerics.uc_a q (Numerics.py_a j) * rexp (-Numerics.ua_a (Numerics.py_a j) * Numerics.dq a b c ↑(Numerics.vX_a (Numerics.py_a j)) ↑(Numerics.vY_a (Numerics.py_a j)) ↑(Numerics.vZ_a (Numerics.py_a j)))
    have : (Numerics.vY_a (Numerics.py_a j) : ℝ) = 2147483648 - Numerics.vY_a j := eq_sub_of_add_eq (by exact_mod_cast h6)
    simp only [Numerics.uc_a, Numerics.ua_a, h3, h4, h5, h7, h8, this, Numerics.dq]
    congr 3; /-> ⊢ (a - ↑(Numerics.vX_a j)) ^ 2 + (2147483648 - b - ↑(Numerics.vY_a j)) ^ 2 + (c - ↑(Numerics.vZ_a j)) ^ 2 = (a - ↑(Numerics.vX_a j)) ^ 2 + (b - (2147483648 - ↑(Numerics.vY_a j))) ^ 2 + (c - ↑(Numerics.vZ_a j)) ^ 2 -/ ring
  --> b0 : 1073741824 ≤ b
  obtain ⟨k, o, u⟩ := (hF.2.2.2.2.2.2.2.2.2.2.2.2.1) q hq
  --> k : 0 ≤ Numerics.uk_a q
  --> o : ∀ j < Numerics.vn_a, Numerics.vX_a j + Numerics.vr_a q j ≤ 2147483648 ∧ Numerics.vY_a j + Numerics.vr_a q j ≤ 2147483648 ∧ Numerics.vZ_a j + Numerics.vr_a q j ≤ Numerics.zg_a q 12 ∧ Numerics.zg_a q 0 + Numerics.vr_a q j ≤ Numerics.vZ_a j
  --> u : ∀ i < 12, Numerics.uck_a q 100 1073741824 2147483648 1073741824 2147483648 (Numerics.zg_a q i) (Numerics.zg_a q (i + 1)) = 0
  by_cases h : a ≤ 2147483648 ∧ b ≤ 2147483648 ∧ (Numerics.zg_a q 0 : ℝ) ≤ c ∧ c < Numerics.zg_a q 12
  --> h : a ≤ 2147483648 ∧ b ≤ 2147483648 ∧ ↑(Numerics.zg_a q 0) ≤ c ∧ c < ↑(Numerics.zg_a q 12)
  · obtain ⟨n, hn, l, m⟩ := chain_cell (f := fun i => (Numerics.zg_a q i : ℝ)) 12 h.2.2.1 h.2.2.2
    --> n : ℕ;  hn : n < 12;  l : ↑(Numerics.zg_a q n) ≤ c;  m : c ≤ ↑(Numerics.zg_a q (n + 1))
    exact uck_ok_a hF q _ (u n hn) (by exact_mod_cast a0) (by exact_mod_cast h.1) (by exact_mod_cast b0) (by exact_mod_cast h.2.1) l m
  --> h : ¬(a ≤ 2147483648 ∧ b ≤ 2147483648 ∧ ↑(Numerics.zg_a q 0) ≤ c ∧ c < ↑(Numerics.zg_a q 12))
  · refine k.trans (add_le_add le_rfl (sum_le_sum fun j hj => far_lb _ (ua_pos_a hF hj) ?_))
    --> j : ℕ;  hj : j ∈ range Numerics.vn_a
    --> ⊢ ↑(Numerics.vr_a q j) ^ 2 ≤ Numerics.dq a b c ↑(Numerics.vX_a j) ↑(Numerics.vY_a j) ↑(Numerics.vZ_a j)
    have o := o j (mem_range.1 hj)
    --> o : Numerics.vX_a j + Numerics.vr_a q j ≤ 2147483648 ∧ Numerics.vY_a j + Numerics.vr_a q j ≤ 2147483648 ∧ Numerics.vZ_a j + Numerics.vr_a q j ≤ Numerics.zg_a q 12 ∧ Numerics.zg_a q 0 + Numerics.vr_a q j ≤ Numerics.vZ_a j
    simp only [← Nat.cast_le (α := ℝ)] at o
    --> o : ↑(Numerics.vX_a j + Numerics.vr_a q j) ≤ ↑2147483648 ∧ ↑(Numerics.vY_a j + Numerics.vr_a q j) ≤ ↑2147483648 ∧ ↑(Numerics.vZ_a j + Numerics.vr_a q j) ≤ ↑(Numerics.zg_a q 12) ∧ ↑(Numerics.zg_a q 0 + Numerics.vr_a q j) ≤ ↑(Numerics.vZ_a j)
    push_cast at o
    --> o : ↑(Numerics.vX_a j) + ↑(Numerics.vr_a q j) ≤ 2147483648 ∧ ↑(Numerics.vY_a j) + ↑(Numerics.vr_a q j) ≤ 2147483648 ∧ ↑(Numerics.vZ_a j) + ↑(Numerics.vr_a q j) ≤ ↑(Numerics.zg_a q 12) ∧ ↑(Numerics.zg_a q 0) + ↑(Numerics.vr_a q j) ≤ ↑(Numerics.vZ_a j)
    obtain ⟨o1, o2, o3, o4⟩ := o
    --> o : ∀ j < Numerics.vn_a, Numerics.vX_a j + Numerics.vr_a q j ≤ 2147483648 ∧ Numerics.vY_a j + Numerics.vr_a q j ≤ 2147483648 ∧ Numerics.vZ_a j + Numerics.vr_a q j ≤ Numerics.zg_a q 12 ∧ Numerics.zg_a q 0 + Numerics.vr_a q j ≤ Numerics.vZ_a j
    --> o1 : ↑(Numerics.vX_a j) + ↑(Numerics.vr_a q j) ≤ 2147483648
    --> o2 : ↑(Numerics.vY_a j) + ↑(Numerics.vr_a q j) ≤ 2147483648
    --> o3 : ↑(Numerics.vZ_a j) + ↑(Numerics.vr_a q j) ≤ ↑(Numerics.zg_a q 12)
    --> o4 : ↑(Numerics.zg_a q 0) + ↑(Numerics.vr_a q j) ≤ ↑(Numerics.vZ_a j)
    have g : ∀ w : ℝ, Numerics.vr_a q j ≤ w → (Numerics.vr_a q j : ℝ) ^ 2 ≤ w ^ 2 := fun w h => by gcongr
    simp only [not_and_or, not_le, not_lt] at h
    --> h : 2147483648 < a ∨ 2147483648 < b ∨ c < ↑(Numerics.zg_a q 0) ∨ ↑(Numerics.zg_a q 12) ≤ c
    have s1 := sq_nonneg (a - Numerics.vX_a j)
    --> s1 : 0 ≤ (a - ↑(Numerics.vX_a j)) ^ 2
    have s2 := sq_nonneg (b - Numerics.vY_a j)
    --> s2 : 0 ≤ (b - ↑(Numerics.vY_a j)) ^ 2
    have s3 := sq_nonneg (c - Numerics.vZ_a j)
    --> s3 : 0 ≤ (c - ↑(Numerics.vZ_a j)) ^ 2
    unfold Numerics.dq
    --> ⊢ ↑(Numerics.vr_a q j) ^ 2 ≤ (a - ↑(Numerics.vX_a j)) ^ 2 + (b - ↑(Numerics.vY_a j)) ^ 2 + (c - ↑(Numerics.vZ_a j)) ^ 2
    rcases h with h | h | h | h
    --> h : 2147483648 < a
    · linarith [g (a - Numerics.vX_a j) (by linarith)]
    --> h : 2147483648 < b
    · linarith [g (b - Numerics.vY_a j) (by linarith)]
    --> h : c < ↑(Numerics.zg_a q 0)
    · linarith [g (Numerics.vZ_a j - c) (by linarith)]
    --> h : ↑(Numerics.zg_a q 12) ≤ c
    · linarith [g (c - Numerics.vZ_a j) (by linarith)]
lemma uF_sp_a (hF : Facts) {q : ℕ} (hq : q < 2) (x : Space) : 0 ≤ (if q = 0 then Numerics.kap_a - ∑ i ∈ range 5, Numerics.ka_a i else Numerics.eta_a) + ∑ j ∈ range (Numerics.vm_a + Numerics.rn_a 2), Numerics.uc_a q j * ga (Numerics.va_a j) (VA_a j) x := by
  refine (uF_nn_a hF hq (1073741824 + 1000000 * x 0) (1073741824 + 1000000 * x 1) (1073741824 + 1000000 * x 2)).trans_eq (congrArg (_ + ·) (sum_congr rfl fun j _ => ?_))
  --> j : ℕ;  x✝ : j ∈ range Numerics.vn_a
  --> ⊢ Numerics.uc_a q j * rexp (-Numerics.ua_a j * Numerics.dq (1073741824 + 1000000 * x.ofLp 0) (1073741824 + 1000000 * x.ofLp 1) (1073741824 + 1000000 * x.ofLp 2) ↑(Numerics.vX_a j) ↑(Numerics.vY_a j) ↑(Numerics.vZ_a j)) = …
  conv_rhs => rw [P3_eta x]
  --> ⊢ … = Numerics.uc_a q j * ga (Numerics.va_a j) (VA_a j) (P3 (x.ofLp 0) (x.ofLp 1) (x.ofLp 2))
  simp only [ga, VA_a, P3_d, dq, Numerics.dq, Numerics.ua_a]
  congr 2; ring
lemma CV_pos_a (hF : Facts) {j : ℕ} (h : j < Numerics.vm_a) : 0 < Numerics.va_a j ∧ 0 < Numerics.vc_a j := by
  have := (hF.2.2.2.2.2.2.2.2.1).2 j (by unfold Numerics.vn_a; /-> ⊢ j < Numerics.vm_a + Numerics.rn_a 2 -/ omega)
  --> this : 0 < Numerics.va_a j ∧ (Numerics.vm_a ≤ j ∨ 0 < Numerics.vc_a j)
  exact ⟨this.1, this.2.resolve_left (by omega)⟩
lemma CV_eta_a (hF : Facts) (x : Space) : ∑ j ∈ range Numerics.vm_a, Numerics.vc_a j * (5 / (8 * Numerics.va_a j)) * ga (Numerics.va_a j) (VA_a j) x ≤ Numerics.eta_a := by
  have h := uF_sp_a hF (q := 1) (by omega) x
  --> h : 0 ≤ (if 1 = 0 then Numerics.kap_a - ∑ i ∈ range 5, Numerics.ka_a i else Numerics.eta_a) + ∑ j ∈ range (Numerics.vm_a + Numerics.rn_a 2), Numerics.uc_a 1 j * ga (Numerics.va_a j) (VA_a j) x
  have m := (hF.2.2.2.2.2.2.2.2.1).1
  --> m : 0 < Numerics.vm_a
  rw [if_neg (by omega), sum_range_add, sum_eq_zero (s := range (Numerics.rn_a 2)), sum_congr rfl (g := fun j => -(Numerics.vc_a j * (5 / (8 * Numerics.va_a j)) * ga (Numerics.va_a j) (VA_a j) x)), sum_neg_distrib] at h
  --> h : 0 ≤ Numerics.eta_a + (-∑ x_1 ∈ range Numerics.vm_a, Numerics.vc_a x_1 * (5 / (8 * Numerics.va_a x_1)) * ga (Numerics.va_a x_1) (VA_a x_1) x + 0)
  · linarith
  --> h : 0 ≤ Numerics.eta_a + (∑ x_1 ∈ range Numerics.vm_a, Numerics.uc_a 1 x_1 * ga (Numerics.va_a x_1) (VA_a x_1) x + 0)
  --> ⊢ ∀ x_1 ∈ range Numerics.vm_a, Numerics.uc_a 1 x_1 * ga (Numerics.va_a x_1) (VA_a x_1) x = -(Numerics.vc_a x_1 * (5 / (8 * Numerics.va_a x_1)) * ga (Numerics.va_a x_1) (VA_a x_1) x)
  · intro j hj; rw [Numerics.uc_a, if_neg (by omega), if_pos (Nat.div_eq_of_lt (mem_range.1 hj))]; /-> j : ℕ;  hj : j ∈ range Numerics.vm_a  ⊢ -Numerics.vc_a j * (5 / (8 * Numerics.va_a j)) * ga (Numerics.va_a j) (VA_a j) x = -(Numerics.vc_a j * (5 / (8 * Numerics.va_a j)) * ga (Numerics.va_a j) (VA_a j) x) -/ ring
  --> h : 0 ≤ Numerics.eta_a + (∑ x_1 ∈ range Numerics.vm_a, Numerics.uc_a 1 x_1 * ga (Numerics.va_a x_1) (VA_a x_1) x + ∑ x_1 ∈ range (Numerics.rn_a 2), Numerics.uc_a 1 (Numerics.vm_a + x_1) * ga (Numerics.va_a (Numerics.vm_a + x_1)) (VA_a (Numerics.vm_a + x_1)) x)
  --> ⊢ ∀ x_1 ∈ range (Numerics.rn_a 2), Numerics.uc_a 1 (Numerics.vm_a + x_1) * ga (Numerics.va_a (Numerics.vm_a + x_1)) (VA_a (Numerics.vm_a + x_1)) x = 0
  · intro j hj; /-> j : ℕ;  hj : j ∈ range (Numerics.rn_a 2)  ⊢ Numerics.uc_a 1 (Numerics.vm_a + j) * ga (Numerics.va_a (Numerics.vm_a + j)) (VA_a (Numerics.vm_a + j)) x = 0 -/ rw [Numerics.uc_a, if_neg (by omega), if_neg (by rw [Nat.div_eq_zero_iff]; omega), zero_mul]
lemma NN_eq_a (k : ℕ) : NN tt_a k = P3 ((Numerics.tN_a : ℝ) * Numerics.NXi k / 1000000) 0 ((Numerics.tN_a : ℝ) * Numerics.NZi k / 1000000) := by
  rw [P3_NN]
  --> ⊢ P3 (tt_a * NX k) 0 (tt_a * NZ k) = …
  congr 1 <;> simp only [tt_a, NX, NZ, Numerics.NXi, Numerics.NZi] <;> split_ifs <;> ring
lemma CV_cov_a (hF : Facts) (x : Space) : ∑ i ∈ range 5, Numerics.ka_a i + (RG_a 2).f x ≤ Numerics.kap_a + CV_a.f x := by
  have h := uF_sp_a hF (q := 0) (by omega) x
  --> h : 0 ≤ (if 0 = 0 then Numerics.kap_a - ∑ i ∈ range 5, Numerics.ka_a i else Numerics.eta_a) + ∑ j ∈ range (Numerics.vm_a + Numerics.rn_a 2), Numerics.uc_a 0 j * ga (Numerics.va_a j) (VA_a j) x
  simp only [Numerics.uc_a, if_true] at h
  --> h : 0 ≤ … + ∑ x_1 ∈ …, Numerics.vc_a x_1 * ga (Numerics.va_a x_1) (VA_a x_1) x
  rw [sum_range_add, sum_congr (s₁ := range (Numerics.rn_a 2)) rfl (g := fun j => -(Numerics.rc_a 2 j * ga (Numerics.ra_a 2 j) (NN tt_a (Numerics.rk_a 2 j)) x)), sum_neg_distrib] at h
  --> h : 0 ≤ … + (∑ x_1 ∈ range Numerics.vm_a, … + -∑ x_1 ∈ range (Numerics.rn_a 2), Numerics.rc_a 2 x_1 * ga (Numerics.ra_a 2 x_1) (NN tt_a (Numerics.rk_a 2 x_1)) x)
  · simp only [GS.f, RG_a, CV_a]; /-> ⊢ ∑ i ∈ range 5, Numerics.ka_a i + ∑ i ∈ range (Numerics.rn_a 2), Numerics.rc_a 2 i * ga (Numerics.ra_a 2 i) (NN tt_a (Numerics.rk_a 2 i)) x ≤ Numerics.kap_a + ∑ i ∈ range Numerics.vm_a, Numerics.vc_a i * ga (Numerics.va_a i) (VA_a i) x -/ linarith
  --> h : 0 ≤ … + (∑ x_1 ∈ range Numerics.vm_a, … + ∑ x_1 ∈ range (Numerics.rn_a 2), Numerics.vc_a (Numerics.vm_a + x_1) * ga (Numerics.va_a (Numerics.vm_a + x_1)) (VA_a (Numerics.vm_a + x_1)) x)
  --> ⊢ ∀ x_1 ∈ range (Numerics.rn_a 2), Numerics.vc_a (Numerics.vm_a + x_1) * ga (Numerics.va_a (Numerics.vm_a + x_1)) (VA_a (Numerics.vm_a + x_1)) x = -(Numerics.rc_a 2 x_1 * ga (Numerics.ra_a 2 x_1) (NN tt_a (Numerics.rk_a 2 x_1)) x)
  · intro j hj
    --> j : ℕ;  hj : j ∈ range (Numerics.rn_a 2)
    --> ⊢ Numerics.vc_a (Numerics.vm_a + j) * ga (Numerics.va_a (Numerics.vm_a + j)) (VA_a (Numerics.vm_a + j)) x = -(Numerics.rc_a 2 j * ga (Numerics.ra_a 2 j) (NN tt_a (Numerics.rk_a 2 j)) x)
    obtain ⟨h1, h2, h3, h4, h5⟩ := (hF.2.2.2.2.2.2.2.2.2.2.2.1) j (mem_range.1 hj)
    --> h1 : Numerics.vc_a (Numerics.vm_a + j) = -Numerics.rc_a 2 j
    --> h2 : Numerics.va_a (Numerics.vm_a + j) = Numerics.ra_a 2 j
    --> h3 : ↑(Numerics.vX_a (Numerics.vm_a + j)) = 1073741824 + ↑Numerics.tN_a * Numerics.NXi (Numerics.rk_a 2 j)
    --> h4 : Numerics.vY_a (Numerics.vm_a + j) = 1073741824
    --> h5 : ↑(Numerics.vZ_a (Numerics.vm_a + j)) = 1073741824 + ↑Numerics.tN_a * Numerics.NZi (Numerics.rk_a 2 j)
    simp [h1, h2, VA_a, h3, h4, h5, NN_eq_a]
def UU_a (x : Space) : ℝ := ∑ k ∈ range 5, ZZ k * ‖x - NN tt_a k‖⁻¹ - (RG_a 0).f x
lemma hpt_a (hF : Facts) : ∀ᵐ x, ∀ u r : ℝ, UU_a x * (u + r) ^ 2 ≤ (UU_a x + (npot Numerics.e1_a (NN tt_a) (RG_a 1) x + ∑ k ∈ range 5, Numerics.gam_a k)) * u ^ 2 + 2 * (RG_a 3).f x * u * r + (Numerics.kap_a + cpot Numerics.eps_a (NN tt_a) CV_a x) * r ^ 2 := by
  filter_upwards [ae_all_iff.2 fun k : ℕ => ae_ne (NN tt_a k)] with x hx u r
  --> x : Space;  hx : ∀ (i : ℕ), 0 < ‖x - NN tt_a i‖;  u r : ℝ
  have c := mul_le_mul_of_nonneg_right (CV_cov_a hF x) (sq_nonneg r)
  --> c : (∑ i ∈ range 5, Numerics.ka_a i + (RG_a 2).f x) * r ^ 2 ≤ (Numerics.kap_a + CV_a.f x) * r ^ 2
  have h : ∀ k ∈ range 5, 0 ≤ (Numerics.e1_a k * ‖x - NN tt_a k‖⁻¹ + Numerics.gam_a k + Numerics.rm_a 1 k 0 (‖x - NN tt_a k‖ ^ 2)) * u ^ 2 + (Numerics.eps_a k * (‖x - NN tt_a k‖ ^ 2)⁻¹ - ZZ k * ‖x - NN tt_a k‖⁻¹ + Numerics.ka_a k + Numerics.rm_a 2 k 0 (‖x - NN tt_a k‖ ^ 2) + Numerics.rm_a 0 k 0 (‖x - NN tt_a k‖ ^ 2)) * r ^ 2 + (Numerics.rm_a 3 k 0 (‖x - NN tt_a k‖ ^ 2) + Numerics.rm_a 0 k 0 (‖x - NN tt_a k‖ ^ 2) - ZZ k * ‖x - NN tt_a k‖⁻¹) * (2 * u * r) := by
    intro k hk
    --> k : ℕ;  hk : k ∈ range 5
    rw [mem_range] at hk
    --> hk : k < 5
    refine (rad_a hF (i := k) (by omega) (hx k) u r).trans_eq ?_
    --> ⊢ Numerics.rt_a k ‖x - NN tt_a k‖ 0 0 * u ^ 2 + Numerics.rt_a k ‖x - NN tt_a k‖ 1 0 * r ^ 2 + 2 * Numerics.rt_a k ‖x - NN tt_a k‖ 2 0 * (u * r) = …
    have : Numerics.ZZ k = ZZ k := by unfold Numerics.ZZ ZZ; /-> ⊢ ↑(if k = 0 then 5 else if k = 1 then 3 else 1) = if k = 0 then 5 else if k = 1 then 3 else 1 -/ split_ifs <;> simp
    simp [Numerics.rt_a, Numerics.sgm, Numerics.ral_a, Numerics.rbe_a, Numerics.rga_a, Numerics.rg_a, rm_six_a, hk, this]
    ring
  have s := sum_nonneg h
  simp only [sum_add_distrib, sum_sub_distrib, ← sum_mul] at s
  simp (disch := omega) only [UU_a, npot, cpot, RG_f_a] at c ⊢
  --> c : (∑ i ∈ range 5, Numerics.ka_a i + ∑ k ∈ range 5, Numerics.rm_a 2 k 0 (‖x - NN tt_a k‖ ^ 2)) * r ^ 2 ≤ (Numerics.kap_a + CV_a.f x) * r ^ 2
  --> ⊢ (long)
  linarith

end
end

section
noncomputable section
open MeasureTheory Real Finset
def zL_a (b i k : ℕ) : ℝ := if k < Numerics.zl_a b i then (Numerics.zu_a (Numerics.zo_a b i + k) : ℝ) - 8388736 else 0
lemma zT_eq_a (b : ℕ) {i j : ℕ} (h : j ≤ i) : Numerics.zT_a b i j = ∑ k ∈ range 1800, zL_a b i k * zL_a b j k := by
  obtain ⟨n, hn⟩ : ∃ n, n = min (min (Numerics.zl_a b i) (Numerics.zl_a b j)) 1800 := ⟨_, rfl⟩
  have h1 : n ≤ Numerics.zl_a b i := by omega
  have h2 : n ≤ Numerics.zl_a b j := by omega
  have h3 : n ≤ 1800 := by omega
  rw [← sum_subset (range_mono h3) (fun k hk hk' => by
    --> k : ℕ;  hk : k ∈ range 1800;  hk' : k ∉ range n  ⊢ zL_a b i k * zL_a b j k = 0
    rw [mem_range] at hk hk'
    --> hk : k < 1800;  hk' : ¬k < n
    unfold zL_a
    --> ⊢ ((if k < Numerics.zl_a b i then ↑(Numerics.zu_a (Numerics.zo_a b i + k)) - 8388736 else 0) * if k < Numerics.zl_a b j then ↑(Numerics.zu_a (Numerics.zo_a b j + k)) - 8388736 else 0) = 0
    split_ifs <;> first | omega | simp)]
  --> ⊢ Numerics.zT_a b i j = ∑ x ∈ range n, zL_a b i x * zL_a b j x
  simp only [Numerics.zT_a, Numerics.zA_a, Numerics.zB_a, ← hn, if_pos h, if_pos h1, if_pos h2]
  --> ⊢ ↑(∑ x ∈ range n, Numerics.zu_a (Numerics.zo_a b i + x) * Numerics.zu_a (Numerics.zo_a b j + x) + n * 8388736 * 8388736) - ↑(8388736 * (∑ x ∈ range n, Numerics.zu_a (Numerics.zo_a b i + x) + ∑ x ∈ range n, Numerics.zu_a (Numerics.zo_a b j + x))) = …
  have : ∀ k ∈ range n, zL_a b i k * zL_a b j k = (Numerics.zu_a (Numerics.zo_a b i + k) : ℝ) * Numerics.zu_a (Numerics.zo_a b j + k) + 8388736 * 8388736
      - 8388736 * ((Numerics.zu_a (Numerics.zo_a b i + k) : ℝ) + Numerics.zu_a (Numerics.zo_a b j + k)) := fun k hk => by
    --> k : ℕ;  hk : k ∈ range n
    --> ⊢ zL_a b i k * zL_a b j k = ↑(Numerics.zu_a (Numerics.zo_a b i + k)) * ↑(Numerics.zu_a (Numerics.zo_a b j + k)) + 8388736 * 8388736 - 8388736 * (↑(Numerics.zu_a (Numerics.zo_a b i + k)) + ↑(Numerics.zu_a (Numerics.zo_a b j + k)))
    rw [mem_range] at hk
    --> hk : k < n
    rw [zL_a, zL_a, if_pos (by omega), if_pos (by omega)]; /-> ⊢ (… - 8388736) * (… - 8388736) = … * … + 8388736 * 8388736 - 8388736 * (↑(Numerics.zu_a (Numerics.zo_a b i + k)) + ↑(Numerics.zu_a (Numerics.zo_a b j + k))) -/ ring
  rw [sum_congr rfl this, sum_sub_distrib, sum_add_distrib, ← mul_sum (a := 8388736) (f := fun k => (Numerics.zu_a (Numerics.zo_a b i + k) : ℝ) + Numerics.zu_a (Numerics.zo_a b j + k)),
    sum_add_distrib, sum_const, card_range, nsmul_eq_mul]
  --> ⊢ … = ∑ x ∈ range n, ↑(Numerics.zu_a (Numerics.zo_a b i + x)) * ↑(Numerics.zu_a (Numerics.zo_a b j + x)) + ↑n * (8388736 * 8388736) - 8388736 * (∑ x ∈ range n, ↑(Numerics.zu_a (Numerics.zo_a b i + x)) + ∑ x ∈ range n, ↑(Numerics.zu_a (Numerics.zo_a b j + x)))
  push_cast; /-> ⊢ … + ↑n * 8388736 * 8388736 - … = ∑ x ∈ range n, ↑(Numerics.zu_a (Numerics.zo_a b i + x)) * ↑(Numerics.zu_a (Numerics.zo_a b j + x)) + ↑n * (8388736 * 8388736) - 8388736 * (∑ x ∈ range n, ↑(Numerics.zu_a (Numerics.zo_a b i + x)) + ∑ x ∈ range n, ↑(Numerics.zu_a (Numerics.zo_a b j + x))) -/ ring
lemma zZ_fac_a : Fac Numerics.zZ_a := by
  refine ⟨range 8 ×ˢ range 1800, fun l i => if Numerics.zi_a i % 8 = l.1 then Numerics.zs_a i * zL_a l.1 (Numerics.zp_a i) l.2 else 0, fun i j => ?_⟩
  --> i j : ℕ
  --> ⊢ Numerics.zZ_a i j = ∑ l ∈ range 8 ×ˢ range 1800, (fun l i => if Numerics.zi_a i % 8 = l.1 then Numerics.zs_a i * zL_a l.1 (Numerics.zp_a i) l.2 else 0) l i * (fun l i => if Numerics.zi_a i % 8 = l.1 then Numerics.zs_a i * zL_a l.1 (Numerics.zp_a i) l.2 else 0) l j
  rw [sum_product, sum_eq_single_of_mem (Numerics.zi_a i % 8) (mem_range.2 (Nat.mod_lt _ (by norm_num)))
    (fun b _ hb => sum_eq_zero fun k _ => by simp only [if_neg hb.symm, zero_mul]), Numerics.zZ_a]
  --> ⊢ (if Numerics.zi_a i % 8 = Numerics.zi_a j % 8 then Numerics.zs_a i * Numerics.zs_a j * Numerics.zT_a (Numerics.zi_a i % 8) (max (Numerics.zp_a i) (Numerics.zp_a j)) (min (Numerics.zp_a i) (Numerics.zp_a j)) else 0) = ∑ x ∈ range 1800, … (Numerics.zi_a i % 8, x) i * … (Numerics.zi_a i % 8, x) j
  by_cases h : Numerics.zi_a i % 8 = Numerics.zi_a j % 8
  --> h : Numerics.zi_a i % 8 = Numerics.zi_a j % 8
  · simp only [← h, if_true]
    --> ⊢ … = ∑ x ∈ range 1800, Numerics.zs_a i * zL_a (Numerics.zi_a i % 8) (Numerics.zp_a i) x * (Numerics.zs_a j * zL_a (Numerics.zi_a i % 8) (Numerics.zp_a j) x)
    rw [zT_eq_a _ min_le_max, mul_sum]
    --> ⊢ ∑ i_1 ∈ range 1800, Numerics.zs_a i * Numerics.zs_a j * (zL_a (Numerics.zi_a i % 8) … i_1 * zL_a (Numerics.zi_a i % 8) … i_1) = …
    refine sum_congr rfl fun k _ => ?_
    --> k : ℕ;  x✝ : k ∈ range 1800
    --> ⊢ Numerics.zs_a i * Numerics.zs_a j * (zL_a (Numerics.zi_a i % 8) … k * zL_a (Numerics.zi_a i % 8) … k) = Numerics.zs_a i * zL_a (Numerics.zi_a i % 8) (Numerics.zp_a i) k * (Numerics.zs_a j * zL_a (Numerics.zi_a i % 8) (Numerics.zp_a j) k)
    rcases le_total (Numerics.zp_a i) (Numerics.zp_a j) with l | l
    --> l : Numerics.zp_a i ≤ Numerics.zp_a j
    · rw [max_eq_right l, min_eq_left l]; /-> ⊢ Numerics.zs_a i * Numerics.zs_a j * (… * zL_a (Numerics.zi_a i % 8) (Numerics.zp_a i) k) = Numerics.zs_a i * zL_a (Numerics.zi_a i % 8) (Numerics.zp_a i) k * (Numerics.zs_a j * zL_a (Numerics.zi_a i % 8) (Numerics.zp_a j) k) -/ ring
    --> l : Numerics.zp_a j ≤ Numerics.zp_a i
    · rw [max_eq_left l, min_eq_right l]; /-> ⊢ Numerics.zs_a i * Numerics.zs_a j * (… * …) = Numerics.zs_a i * zL_a (Numerics.zi_a i % 8) (Numerics.zp_a i) k * (Numerics.zs_a j * zL_a (Numerics.zi_a i % 8) (Numerics.zp_a j) k) -/ ring
  --> h : ¬Numerics.zi_a i % 8 = Numerics.zi_a j % 8
  · rw [if_neg h]
    --> ⊢ 0 = ∑ x ∈ range 1800, (fun l i => if Numerics.zi_a i % 8 = l.1 then Numerics.zs_a i * zL_a l.1 (Numerics.zp_a i) l.2 else 0) (Numerics.zi_a i % 8, x) i * (fun l i => if Numerics.zi_a i % 8 = l.1 then Numerics.zs_a i * zL_a l.1 (Numerics.zp_a i) l.2 else 0) (Numerics.zi_a i % 8, x) j
    exact (sum_eq_zero fun k _ => by simp only [if_neg (Ne.symm h), mul_zero]).symm
def YY_a (I J : ℕ × ℕ) : ℝ := Numerics.zR_a I.1 I.2 J.1 J.2 + Numerics.zR_a I.2 I.1 J.2 J.1
lemma sos_a (hF : Facts) {S : ℕ → ℕ → ℝ} (hS : ∀ p < Numerics.gM_a, ∀ q < Numerics.gM_a, S p q = if p = q then 1 else 0) (sS : ∀ p q, S p q = S q p) :
    SOS 10 Numerics.gM_a S Numerics.oA_a YY_a Numerics.zE_a :=
  sos_main (Z := Numerics.zZ_a) (N := Numerics.zN_a) (H := Numerics.zH_a) (A := Numerics.oA_a) (Yr := Numerics.zR_a) Numerics.zx_a Numerics.zy_a hS sS zZ_fac_a (hF.2.2.2.2.2.2.2.2.2.2.2.2.2.2.2.2.2.2.2.2.2.2.2.2.1) (hF.2.2.2.2.2.2.2.2.2.2.2.2.2.2.2.2.2.2.2.2.2.2.2.2.2.1) (hF.2.2.2.2.2.2.2.2.2.2.2.2.2.2.2.2.2.2.2.2.2.2.2.2.2.2.1) fun _ _ _ _ => rfl
lemma inv_a (hF : Facts) {R : ℕ × ℕ → ℕ × ℕ → ℝ} (hR : ∀ a b c d, a < Numerics.gM_a → b < Numerics.gM_a → c < Numerics.gM_a → d < Numerics.gM_a → R (a, b) (c, d) = Numerics.zK_a a b c d) :
    INV (range Numerics.gM_a ×ˢ range Numerics.gM_a) R YY_a := by
  refine inv_main Numerics.bm_a Numerics.bP_a Numerics.bQ_a Numerics.bsg Numerics.bw_a Numerics.bR_a Numerics.bY_a Numerics.bW_a (hF.2.2.2.2.2.2.2.2.2.2.2.2.2.2.2.2.2.2.2.2.2.2.2.2.2.2.2.1) (fun _ _ _ => rfl) (hF.2.2.2.2.2.2.2.2.2.2.2.2.2.2.2.2.2.2.2.2.2.2.2.2.2.2.2.2.1) ?_ ?_ ?_ ?_
  · rintro b i c j ⟨h1, h2⟩ ⟨h3, h4⟩
    --> b i c j : ℕ;  h1 : Numerics.bP_a b i < Numerics.gM_a;  h2 : Numerics.bQ_a b i < Numerics.gM_a
    --> h3 : Numerics.bP_a c j < Numerics.gM_a;  h4 : Numerics.bQ_a c j < Numerics.gM_a
    --> ⊢ Numerics.bR_a b i c j = R (Numerics.bP_a b i, Numerics.bQ_a b i) (Numerics.bP_a c j, Numerics.bQ_a c j) + Numerics.bsg c * R (Numerics.bP_a b i, Numerics.bQ_a b i) (Numerics.bQ_a c j, Numerics.bP_a c j) + Numerics.bsg b * (R (Numerics.bQ_a b i, Numerics.bP_a b i) (Numerics.bP_a c j, Numerics.bQ_a c j) + Numerics.bsg c * R (Numerics.bQ_a b i, Numerics.bP_a b i) (Numerics.bQ_a c j, Numerics.bP_a c j))
    rw [hR _ _ _ _ h1 h2 h3 h4, hR _ _ _ _ h1 h2 h4 h3, hR _ _ _ _ h2 h1 h3 h4, hR _ _ _ _ h2 h1 h4 h3]; rfl
  · intro b hb i c hc j
    --> b : ℕ;  hb : b < 8;  i c : ℕ;  hc : c < 8;  j : ℕ  ⊢ (long)
    simp only [Numerics.bY_a, Numerics.zY_a, YY_a, Numerics.bsg]
    split_ifs <;> first | omega | ring
  --> ⊢ ∀ b < 8, ∀ i < Numerics.bm_a b, ∀ c < 8, ∀ j < Numerics.bm_a c, b ≠ c → |Numerics.bR_a b i c j| ≤ 1e-12 ∧ |Numerics.bY_a b i c j| ≤ 1e-12
  · intro b hb i hi c hc j hj h
    --> b : ℕ;  hb : b < 8;  i : ℕ;  hi : i < Numerics.bm_a b;  c : ℕ;  hc : c < 8;  j : ℕ
    --> hj : j < Numerics.bm_a c;  h : b ≠ c
    have h1 := ((hF.2.2.2.2.2.2.2.2.2.2.2.2.2.2.2.2.2.2.2.2.2.2.2.2.2.2.2.1) b hb).1
    --> h1 : Numerics.bm_a b ≤ 1000
    exact ((((hF.2.2.2.2.2.2.2.2.2.2.2.2.2.2.2.2.2.2.2.2.2.2.2.2.2.2.2.2.2.1) i (by omega) b hb).resolve_left (by omega)) c hc).resolve_left h j hj
  --> ⊢ ∀ b < 8, ∃ A B, (∀ (j i : ℕ), A j i = Numerics.bR_a b i b j + if i = j then 1e-8 else 0) ∧ (∀ (i j : ℕ), B i j = (Numerics.bY_a b i b j + Numerics.bY_a b j b i) / 2 + if i = j then 1e-8 else 0) ∧ Numerics.psd (Numerics.bm_a b) fun i j => A j i - ∑ k ∈ range (Numerics.bm_a b), A (max i j) k * ∑ l ∈ range (Numerics.bm_a b), B k l * A (min i j) l - if i = j then 1e-8 else 0
  · intro b hb
    --> b : ℕ;  hb : b < 8
    refine ⟨_, _, fun _ _ => rfl, fun _ _ => rfl, fun x => ((hF.2.2.2.2.2.2.2.2.2.2.2.2.2.2.2.2.2.2.2.2.2.2.2.2.2.2.2.2.2.2.1) b hb x).trans_eq ?_⟩
    --> x : ℕ → ℝ  ⊢ (long)
    refine sum_congr rfl fun i hi => sum_congr rfl fun j hj => ?_
    --> i : ℕ;  hi : i ∈ range (Numerics.bm_a b);  j : ℕ;  hj : j ∈ range (Numerics.bm_a b)  ⊢ (long)
    rw [mem_range] at hi hj
    --> hi : i < Numerics.bm_a b;  hj : j < Numerics.bm_a b  ⊢ (long)
    have a : ∀ j i, j < Numerics.bm_a b → i < Numerics.bm_a b → Numerics.bA_a j b i = Numerics.bR_a b i b j + if i = j then 0.00000001 else 0 := fun j i hj hi => by
      --> hi✝ : i✝ < Numerics.bm_a b;  hj✝ : j✝ < Numerics.bm_a b
      --> ⊢ Numerics.bA_a j b i = Numerics.bR_a b i b j + if i = j then 1e-8 else 0
      rw [Numerics.bA_a, if_pos ⟨hi, hj⟩]; try norm_num
    have a' : ∀ i j, i < Numerics.bm_a b → j < Numerics.bm_a b → Numerics.bB_a i b j = (Numerics.bY_a b i b j + Numerics.bY_a b j b i) / 2 + if i = j then 0.00000001 else 0 := fun i j hi hj => by
      --> hi✝ : i✝ < Numerics.bm_a b;  hj✝ : j✝ < Numerics.bm_a b
      --> ⊢ Numerics.bB_a i b j = (Numerics.bY_a b i b j + Numerics.bY_a b j b i) / 2 + if i = j then 1e-8 else 0
      rw [Numerics.bB_a, if_pos ⟨hi, hj⟩]; try norm_num
    have h1 : max i j < Numerics.bm_a b := by omega
    have h2 : min i j < Numerics.bm_a b := by omega
    beta_reduce
    rw [a j i hj hi, Numerics.bU_a, if_pos (And.intro h1 (min_le_max (a := i) (b := j)))]
    refine congrArg₂ _ (congrArg₂ _ rfl ?_) rfl
    refine congrArg₂ (fun a b : ℝ => a - b) (congrArg₂ (fun a b : ℝ => a - b) rfl ?_) rfl
    --> ⊢ ∑ k ∈ range (Numerics.bm_a b), Numerics.bA_a (max i j) b k * Numerics.bT_a (min i j) b k = ∑ k ∈ range (Numerics.bm_a b), (Numerics.bR_a b k b (max i j) + if k = max i j then 1e-8 else 0) * ∑ l ∈ range (Numerics.bm_a b), ((Numerics.bY_a b k b l + Numerics.bY_a b l b k) / 2 + if k = l then 1e-8 else 0) * (Numerics.bR_a b l b (min i j) + if l = min i j then 1e-8 else 0)
    refine sum_congr rfl fun k hk => ?_
    --> k : ℕ;  hk : k ∈ range (Numerics.bm_a b)
    --> ⊢ Numerics.bA_a (max i j) b k * Numerics.bT_a (min i j) b k = (Numerics.bR_a b k b (max i j) + if k = max i j then 1e-8 else 0) * ∑ l ∈ range (Numerics.bm_a b), ((Numerics.bY_a b k b l + Numerics.bY_a b l b k) / 2 + if k = l then 1e-8 else 0) * (Numerics.bR_a b l b (min i j) + if l = min i j then 1e-8 else 0)
    rw [mem_range] at hk
    --> hk : k < Numerics.bm_a b
    rw [a _ _ h1 hk, Numerics.bT_a, if_pos (And.intro hk h2)]
    --> ⊢ … * ∑ k_1 ∈ range (Numerics.bm_a b), Numerics.bB_a k b k_1 * Numerics.bA_a (min i j) b k_1 = (Numerics.bR_a b k b (max i j) + if k = max i j then 1e-8 else 0) * …
    congr 1
    --> ⊢ ∑ k_1 ∈ range (Numerics.bm_a b), Numerics.bB_a k b k_1 * Numerics.bA_a (min i j) b k_1 = ∑ l ∈ range (Numerics.bm_a b), ((Numerics.bY_a b k b l + Numerics.bY_a b l b k) / 2 + if k = l then 1e-8 else 0) * (Numerics.bR_a b l b (min i j) + if l = min i j then 1e-8 else 0)
    refine sum_congr rfl fun l hl => ?_
    --> l : ℕ;  hl : l ∈ range (Numerics.bm_a b)  ⊢ Numerics.bB_a k b l * Numerics.bA_a (min i j) b l = …
    rw [mem_range] at hl
    --> hl : l < Numerics.bm_a b
    rw [a _ _ h2 hl, a' _ _ hk hl]

end
end

section
noncomputable section
open MeasureTheory Real Finset
lemma dq_sy_a (g : ℕ) (x y z X Y Z : ℝ) : Numerics.dq (Numerics.osx_a g * x) (Numerics.osy_a g * y) z (Numerics.osx_a g * X) (Numerics.osy_a g * Y) Z = Numerics.dq x y z X Y Z := by
  unfold Numerics.dq Numerics.osx_a Numerics.osy_a
  split_ifs <;> ring
lemma g_sy_a (hF : Facts) {g i : ℕ} (hg : g < 4) (hi : i < Numerics.gA_a) : Numerics.om_a g i < Numerics.gA_a ∧ Numerics.ge_a (Numerics.om_a g i) = Numerics.ge_a i ∧ Numerics.gx_a (Numerics.om_a g i) = Numerics.osx_a g * Numerics.gx_a i ∧ Numerics.gy_a (Numerics.om_a g i) = Numerics.osy_a g * Numerics.gy_a i ∧ Numerics.gz_a (Numerics.om_a g i) = Numerics.gz_a i := by
  obtain ⟨a, b, c⟩ := ((hF.2.2.2.2.2.2.2.2.2.2.2.2.2.2.2.2.2.2.2.2.1)) g hg i hi
  --> a : Numerics.om_a g i < Numerics.gA_a;  b : Numerics.gl_a (Numerics.om_a g i) = Numerics.gl_a i
  --> c : Numerics.gx_a (Numerics.om_a g i) = Numerics.osx_a g * Numerics.gx_a i ∧ Numerics.gy_a (Numerics.om_a g i) = Numerics.osy_a g * Numerics.gy_a i ∧ Numerics.gz_a (Numerics.om_a g i) = Numerics.gz_a i
  refine ⟨a, ?_, c⟩
  --> ⊢ Numerics.ge_a (Numerics.om_a g i) = Numerics.ge_a i
  unfold Numerics.ge_a
  --> ⊢ max (Numerics.gl_a (Numerics.om_a g i)) 1e-9 = max (Numerics.gl_a i) 1e-9
  rw [b]
lemma m_sy_a (hF : Facts) {g i k : ℕ} (hg : g < 4) (hi : i < Numerics.gA_a) (hk : k < Numerics.rn_a 3 + 1) : Numerics.ot_a g k < Numerics.rn_a 3 + 1 ∧ Numerics.ot_a g (Numerics.ot_a g k) = k ∧
    Numerics.mc_a (Numerics.om_a g i) (Numerics.ot_a g k) = Numerics.mc_a i k ∧ Numerics.ma_a (Numerics.om_a g i) (Numerics.ot_a g k) = Numerics.ma_a i k ∧ Numerics.mx_a (Numerics.om_a g i) (Numerics.ot_a g k) = Numerics.osx_a g * Numerics.mx_a i k ∧
    Numerics.my_a (Numerics.om_a g i) (Numerics.ot_a g k) = Numerics.osy_a g * Numerics.my_a i k ∧ Numerics.mz_a (Numerics.om_a g i) (Numerics.ot_a g k) = Numerics.mz_a i k := by
  obtain ⟨-, e, x, y, z⟩ := g_sy_a hF hg hi
  --> e : Numerics.ge_a (Numerics.om_a g i) = Numerics.ge_a i
  --> x : Numerics.gx_a (Numerics.om_a g i) = Numerics.osx_a g * Numerics.gx_a i
  --> y : Numerics.gy_a (Numerics.om_a g i) = Numerics.osy_a g * Numerics.gy_a i
  --> z : Numerics.gz_a (Numerics.om_a g i) = Numerics.gz_a i
  obtain ⟨a, b, c, d, X, Z⟩ := ((hF.2.2.2.2.2.2.2.2.2.2.2.2.2.2.2.2.2.2.2.2.2.2.1)) g hg k hk
  --> a : Numerics.ot_a g k < Numerics.rn_a 3 + 1;  b : Numerics.ot_a g (Numerics.ot_a g k) = k
  --> c : Numerics.ta_a (Numerics.ot_a g k) = Numerics.ta_a k
  --> d : Numerics.otc_a (Numerics.ot_a g k) = Numerics.otc_a k
  --> X : Numerics.NXi (Numerics.rk_a 3 (Numerics.ot_a g k)) = Numerics.osx_a g * Numerics.NXi (Numerics.rk_a 3 k)
  --> Z : Numerics.NZi (Numerics.rk_a 3 (Numerics.ot_a g k)) = Numerics.NZi (Numerics.rk_a 3 k)
  have X' : Numerics.NX (Numerics.rk_a 3 (Numerics.ot_a g k)) = Numerics.osx_a g * Numerics.NX (Numerics.rk_a 3 k) := by
    unfold Numerics.NX
    --> ⊢ Numerics.NXi … / 1000 = Numerics.osx_a g * (Numerics.NXi (Numerics.rk_a 3 k) / 1000)
    rw [X]
    --> ⊢ Numerics.osx_a g * Numerics.NXi (Numerics.rk_a 3 k) / 1000 = …
    ring
  have Z' : Numerics.NZ (Numerics.rk_a 3 (Numerics.ot_a g k)) = Numerics.NZ (Numerics.rk_a 3 k) := by
    unfold Numerics.NZ
    --> ⊢ Numerics.NZi (Numerics.rk_a 3 (Numerics.ot_a g k)) / 1000 = Numerics.NZi (Numerics.rk_a 3 k) / 1000
    rw [Z]
  refine ⟨a, b, ?_, ?_, ?_, ?_, ?_⟩
  --> ⊢ Numerics.mc_a (Numerics.om_a g i) (Numerics.ot_a g k) = Numerics.mc_a i k
  · unfold Numerics.otc_a at d
    --> d : (if Numerics.ot_a g k < Numerics.rn_a 3 then Numerics.rc_a 3 (Numerics.ot_a g k) else -Numerics.kap_a) = if k < Numerics.rn_a 3 then Numerics.rc_a 3 k else -Numerics.kap_a
    unfold Numerics.mc_a
    rw [d, c, e, x, y, z, X', Z', ← dq_sy_a g (Numerics.tv_a * Numerics.NX (Numerics.rk_a 3 k)) 0, mul_zero, mul_left_comm Numerics.tv_a]
  --> ⊢ Numerics.ma_a (Numerics.om_a g i) (Numerics.ot_a g k) = Numerics.ma_a i k
  · unfold Numerics.ma_a
    --> ⊢ Numerics.ta_a (Numerics.ot_a g k) + Numerics.ge_a (Numerics.om_a g i) = Numerics.ta_a k + Numerics.ge_a i
    rw [c, e]
  --> ⊢ Numerics.mx_a (Numerics.om_a g i) (Numerics.ot_a g k) = Numerics.osx_a g * Numerics.mx_a i k
  · unfold Numerics.mx_a
    --> ⊢ (Numerics.ta_a (Numerics.ot_a g k) * (Numerics.tv_a * Numerics.NX (Numerics.rk_a 3 (Numerics.ot_a g k))) + Numerics.ge_a (Numerics.om_a g i) * Numerics.gx_a (Numerics.om_a g i)) / (Numerics.ta_a (Numerics.ot_a g k) + Numerics.ge_a (Numerics.om_a g i)) = Numerics.osx_a g * ((Numerics.ta_a k * (Numerics.tv_a * Numerics.NX (Numerics.rk_a 3 k)) + Numerics.ge_a i * Numerics.gx_a i) / (Numerics.ta_a k + Numerics.ge_a i))
    rw [c, e, x, X']
    --> ⊢ (Numerics.ta_a k * (Numerics.tv_a * (Numerics.osx_a g * Numerics.NX (Numerics.rk_a 3 k))) + Numerics.ge_a i * (Numerics.osx_a g * Numerics.gx_a i)) / (Numerics.ta_a k + Numerics.ge_a i) = …
    ring
  --> ⊢ Numerics.my_a (Numerics.om_a g i) (Numerics.ot_a g k) = Numerics.osy_a g * Numerics.my_a i k
  · unfold Numerics.my_a
    --> ⊢ (Numerics.ta_a (Numerics.ot_a g k) * 0 + Numerics.ge_a (Numerics.om_a g i) * Numerics.gy_a (Numerics.om_a g i)) / (Numerics.ta_a (Numerics.ot_a g k) + Numerics.ge_a (Numerics.om_a g i)) = Numerics.osy_a g * ((Numerics.ta_a k * 0 + Numerics.ge_a i * Numerics.gy_a i) / (Numerics.ta_a k + Numerics.ge_a i))
    rw [c, e, y]
    --> ⊢ (Numerics.ta_a k * 0 + Numerics.ge_a i * (Numerics.osy_a g * Numerics.gy_a i)) / (Numerics.ta_a k + Numerics.ge_a i) = …
    ring
  --> ⊢ Numerics.mz_a (Numerics.om_a g i) (Numerics.ot_a g k) = Numerics.mz_a i k
  · unfold Numerics.mz_a
    --> ⊢ (Numerics.ta_a (Numerics.ot_a g k) * (Numerics.tv_a * Numerics.NZ (Numerics.rk_a 3 (Numerics.ot_a g k))) + Numerics.ge_a (Numerics.om_a g i) * Numerics.gz_a (Numerics.om_a g i)) / (Numerics.ta_a (Numerics.ot_a g k) + Numerics.ge_a (Numerics.om_a g i)) = (Numerics.ta_a k * (Numerics.tv_a * Numerics.NZ (Numerics.rk_a 3 k)) + Numerics.ge_a i * Numerics.gz_a i) / (Numerics.ta_a k + Numerics.ge_a i)
    rw [c, e, z, Z']
lemma oF_sy_a (hF : Facts) {g i : ℕ} (hg : g < 4) (hi : i < Numerics.gA_a) (a x y z : ℝ) : Numerics.oF_a (Numerics.om_a g i) a (Numerics.osx_a g * x) (Numerics.osy_a g * y) z = Numerics.oF_a i a x y z := by
  obtain ⟨-, e, X, Y, Z⟩ := g_sy_a hF hg hi
  --> e : Numerics.ge_a (Numerics.om_a g i) = Numerics.ge_a i
  --> X : Numerics.gx_a (Numerics.om_a g i) = Numerics.osx_a g * Numerics.gx_a i
  --> Y : Numerics.gy_a (Numerics.om_a g i) = Numerics.osy_a g * Numerics.gy_a i
  --> Z : Numerics.gz_a (Numerics.om_a g i) = Numerics.gz_a i
  unfold Numerics.oF_a
  rw [e, X, Y, Z, dq_sy_a]
  refine congrArg₂ _ (sum_invol (p := Numerics.ot_a g) fun k hk => ?_).symm rfl
  --> k : ℕ;  hk : k < Numerics.rn_a 3 + 1  ⊢ (long)
  obtain ⟨a, b, c, d, x, y, z⟩ := m_sy_a hF hg hi hk
  --> a : Numerics.ot_a g k < Numerics.rn_a 3 + 1;  b : Numerics.ot_a g (Numerics.ot_a g k) = k
  --> c : Numerics.mc_a (Numerics.om_a g i) (Numerics.ot_a g k) = Numerics.mc_a i k
  --> d : Numerics.ma_a (Numerics.om_a g i) (Numerics.ot_a g k) = Numerics.ma_a i k
  --> x : Numerics.mx_a (Numerics.om_a g i) (Numerics.ot_a g k) = Numerics.osx_a g * Numerics.mx_a i k
  --> y : Numerics.my_a (Numerics.om_a g i) (Numerics.ot_a g k) = Numerics.osy_a g * Numerics.my_a i k
  --> z : Numerics.mz_a (Numerics.om_a g i) (Numerics.ot_a g k) = Numerics.mz_a i k  ⊢ (long)
  refine ⟨a, b, ?_⟩
  rw [c, d, x, y, z, dq_sy_a]
lemma oVf_sy_a (hF : Facts) {g i j : ℕ} (hg : g < 4) (hi : i < Numerics.gA_a) (hj : j < Numerics.gA_a) : Numerics.oVf_a (Numerics.om_a g i) (Numerics.om_a g j) = Numerics.oVf_a i j := by
  unfold Numerics.oVf_a
  --> ⊢ ∑ k ∈ range (Numerics.rn_a 3 + 1), Numerics.mc_a (Numerics.om_a g j) k * Numerics.oF_a (Numerics.om_a g i) (Numerics.ma_a (Numerics.om_a g j) k) (Numerics.mx_a (Numerics.om_a g j) k) (Numerics.my_a (Numerics.om_a g j) k) (Numerics.mz_a (Numerics.om_a g j) k) = ∑ k ∈ range (Numerics.rn_a 3 + 1), Numerics.mc_a j k * Numerics.oF_a i (Numerics.ma_a j k) (Numerics.mx_a j k) (Numerics.my_a j k) (Numerics.mz_a j k)
  refine (sum_invol (p := Numerics.ot_a g) fun k hk => ?_).symm
  --> k : ℕ;  hk : k < Numerics.rn_a 3 + 1
  --> ⊢ Numerics.ot_a g k < Numerics.rn_a 3 + 1 ∧ Numerics.ot_a g (Numerics.ot_a g k) = k ∧ … = Numerics.mc_a (Numerics.om_a g j) (Numerics.ot_a g k) * Numerics.oF_a (Numerics.om_a g i) (Numerics.ma_a (Numerics.om_a g j) (Numerics.ot_a g k)) (Numerics.mx_a (Numerics.om_a g j) (Numerics.ot_a g k)) (Numerics.my_a (Numerics.om_a g j) (Numerics.ot_a g k)) (Numerics.mz_a (Numerics.om_a g j) (Numerics.ot_a g k))
  obtain ⟨a, b, c, d, x, y, z⟩ := m_sy_a hF hg hj hk
  --> a : Numerics.ot_a g k < Numerics.rn_a 3 + 1;  b : Numerics.ot_a g (Numerics.ot_a g k) = k
  --> c : Numerics.mc_a (Numerics.om_a g j) (Numerics.ot_a g k) = Numerics.mc_a j k
  --> d : Numerics.ma_a (Numerics.om_a g j) (Numerics.ot_a g k) = Numerics.ma_a j k
  --> x : Numerics.mx_a (Numerics.om_a g j) (Numerics.ot_a g k) = Numerics.osx_a g * Numerics.mx_a j k
  --> y : Numerics.my_a (Numerics.om_a g j) (Numerics.ot_a g k) = Numerics.osy_a g * Numerics.my_a j k
  --> z : Numerics.mz_a (Numerics.om_a g j) (Numerics.ot_a g k) = Numerics.mz_a j k
  refine ⟨a, b, ?_⟩
  rw [c, d, x, y, z, oF_sy_a hF hg hi]
lemma oV2_eq_a (hF : Facts) (i j : ℕ) : Numerics.oV2_a i j = Numerics.oVf_a i j := by
  unfold Numerics.oV2_a
  --> ⊢ (if Numerics.og_a i j < 4 ∧ i < Numerics.gA_a ∧ j < Numerics.gA_a ∧ Numerics.og_a (Numerics.om_a (Numerics.og_a i j) i) (Numerics.om_a (Numerics.og_a i j) j) = 0 ∧ Numerics.om_a (Numerics.og_a i j) j ≤ Numerics.om_a (Numerics.og_a i j) i then Numerics.oV1_a (Numerics.om_a (Numerics.og_a i j) i) (Numerics.om_a (Numerics.og_a i j) j) else Numerics.oVf_a i j) = Numerics.oVf_a i j
  split_ifs with h
  --> h : Numerics.og_a i j < 4 ∧ i < Numerics.gA_a ∧ j < Numerics.gA_a ∧ Numerics.og_a (Numerics.om_a (Numerics.og_a i j) i) (Numerics.om_a (Numerics.og_a i j) j) = 0 ∧ Numerics.om_a (Numerics.og_a i j) j ≤ Numerics.om_a (Numerics.og_a i j) i
  --> ⊢ … = Numerics.oVf_a i j
  · rw [Numerics.oV1_a, if_pos h.2.2.2, oVf_sy_a hF h.1 h.2.1 h.2.2.1]
  --> h : ¬(Numerics.og_a i j < 4 ∧ i < Numerics.gA_a ∧ j < Numerics.gA_a ∧ Numerics.og_a (Numerics.om_a (Numerics.og_a i j) i) (Numerics.om_a (Numerics.og_a i j) j) = 0 ∧ Numerics.om_a (Numerics.og_a i j) j ≤ Numerics.om_a (Numerics.og_a i j) i)
  --> ⊢ Numerics.oVf_a i j = Numerics.oVf_a i j
  · rfl
lemma o_sy_a (hF : Facts) {g k : ℕ} (hg : g < 4) (hk : k < Numerics.oN_a) : Numerics.oa_a (Numerics.om_a g k) = Numerics.oa_a k ∧ Numerics.ox_a (Numerics.om_a g k) = Numerics.osx_a g * Numerics.ox_a k ∧ Numerics.oy_a (Numerics.om_a g k) = Numerics.osy_a g * Numerics.oy_a k ∧ Numerics.oz_a (Numerics.om_a g k) = Numerics.oz_a k := by
  unfold Numerics.oa_a Numerics.ox_a Numerics.oy_a Numerics.oz_a
  by_cases h : k < Numerics.gA_a
  --> h : k < Numerics.gA_a  ⊢ (long)
  · obtain ⟨a, b⟩ := g_sy_a hF hg h
    --> a : Numerics.om_a g k < Numerics.gA_a
    --> b : Numerics.ge_a (Numerics.om_a g k) = Numerics.ge_a k ∧ Numerics.gx_a (Numerics.om_a g k) = Numerics.osx_a g * Numerics.gx_a k ∧ Numerics.gy_a (Numerics.om_a g k) = Numerics.osy_a g * Numerics.gy_a k ∧ Numerics.gz_a (Numerics.om_a g k) = Numerics.gz_a k
    --> ⊢ (long)
    simp only [if_pos a, if_pos h]
    --> ⊢ Numerics.ge_a (Numerics.om_a g k) = Numerics.ge_a k ∧ Numerics.gx_a (Numerics.om_a g k) = Numerics.osx_a g * Numerics.gx_a k ∧ Numerics.gy_a (Numerics.om_a g k) = Numerics.osy_a g * Numerics.gy_a k ∧ Numerics.gz_a (Numerics.om_a g k) = Numerics.gz_a k
    exact b
  --> h : ¬k < Numerics.gA_a  ⊢ (long)
  · obtain ⟨a, b, x, y, z⟩ := (((hF.2.2.2.2.2.2.2.2.2.2.2.2.2.2.2.2.2.2.2.2.2.1)) g hg k hk).resolve_left h
    --> a : Numerics.gA_a ≤ Numerics.om_a g k
    --> b : Numerics.va_a (Numerics.om_a g k - Numerics.gA_a) = Numerics.va_a (k - Numerics.gA_a)
    --> x : ↑(Numerics.vX_a (Numerics.om_a g k - Numerics.gA_a)) - 1073741824 = Numerics.osx_a g * (↑(Numerics.vX_a (k - Numerics.gA_a)) - 1073741824)
    --> y : ↑(Numerics.vY_a (Numerics.om_a g k - Numerics.gA_a)) - 1073741824 = Numerics.osy_a g * (↑(Numerics.vY_a (k - Numerics.gA_a)) - 1073741824)
    --> z : Numerics.vZ_a (Numerics.om_a g k - Numerics.gA_a) = Numerics.vZ_a (k - Numerics.gA_a)  ⊢ (long)
    simp only [if_neg (not_lt.2 a), if_neg h]
    rw [x, y, z]
    exact ⟨b, mul_div_assoc _ _ _, mul_div_assoc _ _ _, rfl⟩
lemma oEV_eq_a (hF : Facts) (k i : ℕ) : Numerics.oEV_a k i = Numerics.oF_a i (Numerics.oa_a k) (Numerics.ox_a k) (Numerics.oy_a k) (Numerics.oz_a k) := by
  unfold Numerics.oEV_a
  --> ⊢ (if Numerics.og_a k i < 4 ∧ k < Numerics.oN_a ∧ i < Numerics.gA_a ∧ Numerics.og_a (Numerics.om_a (Numerics.og_a k i) k) (Numerics.om_a (Numerics.og_a k i) i) = 0 then Numerics.oE1_a (Numerics.om_a (Numerics.og_a k i) k) (Numerics.om_a (Numerics.og_a k i) i) else …) = Numerics.oF_a i (Numerics.oa_a k) (Numerics.ox_a k) (Numerics.oy_a k) (Numerics.oz_a k)
  split_ifs with h
  --> h : Numerics.og_a k i < 4 ∧ k < Numerics.oN_a ∧ i < Numerics.gA_a ∧ Numerics.og_a (Numerics.om_a (Numerics.og_a k i) k) (Numerics.om_a (Numerics.og_a k i) i) = 0
  --> ⊢ Numerics.oE1_a (Numerics.om_a (Numerics.og_a k i) k) (Numerics.om_a (Numerics.og_a k i) i) = Numerics.oF_a i (Numerics.oa_a k) (Numerics.ox_a k) (Numerics.oy_a k) (Numerics.oz_a k)
  · obtain ⟨a, x, y, z⟩ := o_sy_a hF h.1 h.2.1
    --> a : Numerics.oa_a (Numerics.om_a (Numerics.og_a k i) k) = Numerics.oa_a k
    --> x : Numerics.ox_a (Numerics.om_a (Numerics.og_a k i) k) = Numerics.osx_a (Numerics.og_a k i) * Numerics.ox_a k
    --> y : Numerics.oy_a (Numerics.om_a (Numerics.og_a k i) k) = Numerics.osy_a (Numerics.og_a k i) * Numerics.oy_a k
    --> z : Numerics.oz_a (Numerics.om_a (Numerics.og_a k i) k) = Numerics.oz_a k
    rw [Numerics.oE1_a, if_pos h.2.2.2, a, x, y, z, oF_sy_a hF h.1 h.2.2.1]
  --> h : ¬(Numerics.og_a k i < 4 ∧ k < Numerics.oN_a ∧ i < Numerics.gA_a ∧ Numerics.og_a (Numerics.om_a (Numerics.og_a k i) k) (Numerics.om_a (Numerics.og_a k i) i) = 0)
  --> ⊢ Numerics.oF_a i (Numerics.oa_a k) (Numerics.ox_a k) (Numerics.oy_a k) (Numerics.oz_a k) = Numerics.oF_a i (Numerics.oa_a k) (Numerics.ox_a k) (Numerics.oy_a k) (Numerics.oz_a k)
  · rfl

end
end

section
noncomputable section
open MeasureTheory Real Finset
def MG_a (i : ℕ) : GS := ⟨Numerics.rn_a 3 + 1, Numerics.mc_a i, Numerics.ma_a i, fun k => P3 (Numerics.mx_a i k) (Numerics.my_a i k) (Numerics.mz_a i k)⟩
def OE_a (k : ℕ) : Hs := EF (Numerics.oa_a k) (P3 (Numerics.ox_a k) (Numerics.oy_a k) (Numerics.oz_a k))
def OV_a (i : ℕ) : Hs := (MG_a i).E - (1 / 2 : ℝ) • GR (ph_a i)
def Oe_a (l : ℕ) : Hs := ∑ k ∈ range Numerics.gA_a, (Numerics.oP_a l k • OV_a k + Numerics.oR_a l k • OE_a k)
def OX_a (i : ℕ) : Hs := if i < Numerics.gA_a then OV_a i else OE_a i
lemma tv_eq_a : Numerics.tv_a = tt_a := rfl
lemma ma_pos_a (hF : Facts) (i k : ℕ) : 0 < Numerics.ta_a k + Numerics.ge_a i := by
  have := ge_pos_a i
  --> this : 0 < Numerics.ge_a i
  unfold Numerics.ta_a
  --> ⊢ 0 < (if k < Numerics.rn_a 3 then Numerics.ra_a 3 k else 0) + Numerics.ge_a i
  split_ifs with h
  --> h : k < Numerics.rn_a 3  ⊢ 0 < Numerics.ra_a 3 k + Numerics.ge_a i
  · have : 0 < Numerics.ra_a 3 k := RG_ok_a hF (l := 3) (by norm_num) k (mem_range.2 h)
    linarith
  --> h : ¬k < Numerics.rn_a 3  ⊢ 0 < 0 + Numerics.ge_a i
  · linarith
lemma MG_ok_a (hF : Facts) (i : ℕ) : (MG_a i).ok := fun k _ => ma_pos_a hF i k
lemma MG_f_a (hF : Facts) (i : ℕ) (x : Space) : (MG_a i).f x = ((RG_a 3).f x - Numerics.kap_a) * ph_a i x := by
  have h k : Numerics.mc_a i k * ga (Numerics.ma_a i k) (P3 (Numerics.mx_a i k) (Numerics.my_a i k) (Numerics.mz_a i k)) x = (if k < Numerics.rn_a 3 then Numerics.rc_a 3 k else -Numerics.kap_a) * ga (Numerics.ta_a k) (NN tt_a (Numerics.rk_a 3 k)) x * ph_a i x := by
    rw [mul_assoc, ph_a, ga_mul (ma_pos_a hF i k), P3_NN, GA_a, P3_d, P3_mid, ← mul_assoc, ← nNX, ← nNZ]
    rfl
  simp only [GS.f, MG_a, h, RG_a]
  --> ⊢ ∑ i_1 ∈ range (Numerics.rn_a 3 + 1), (if i_1 < Numerics.rn_a 3 then Numerics.rc_a 3 i_1 else -Numerics.kap_a) * ga (Numerics.ta_a i_1) (NN tt_a (Numerics.rk_a 3 i_1)) x * ph_a i x = (∑ i ∈ range (Numerics.rn_a 3), Numerics.rc_a 3 i * ga (Numerics.ra_a 3 i) (NN tt_a (Numerics.rk_a 3 i)) x - Numerics.kap_a) * ph_a i x
  rw [← sum_mul, sum_range_succ, sub_eq_add_neg]
  --> ⊢ (∑ x_1 ∈ range (Numerics.rn_a 3), (if x_1 < Numerics.rn_a 3 then Numerics.rc_a 3 x_1 else -Numerics.kap_a) * ga (Numerics.ta_a x_1) (NN tt_a (Numerics.rk_a 3 x_1)) x + (if Numerics.rn_a 3 < Numerics.rn_a 3 then Numerics.rc_a 3 (Numerics.rn_a 3) else -Numerics.kap_a) * ga (Numerics.ta_a (Numerics.rn_a 3)) (NN tt_a (Numerics.rk_a 3 (Numerics.rn_a 3))) x) * ph_a i x = (… + -Numerics.kap_a) * ph_a i x
  congr 2
  --> ⊢ ∑ x_1 ∈ range (Numerics.rn_a 3), (if x_1 < Numerics.rn_a 3 then Numerics.rc_a 3 x_1 else -Numerics.kap_a) * ga (Numerics.ta_a x_1) (NN tt_a (Numerics.rk_a 3 x_1)) x = ∑ i ∈ range (Numerics.rn_a 3), Numerics.rc_a 3 i * ga (Numerics.ra_a 3 i) (NN tt_a (Numerics.rk_a 3 i)) x
  · exact sum_congr rfl fun k hk => by simp [Numerics.ta_a, mem_range.1 hk]
  --> ⊢ … = -Numerics.kap_a
  · simp [Numerics.ta_a, ga]
lemma PP_const_a (c : ℝ) (f g : Space → ℝ) : PP (fun _ => c) f g = c * ip f g := integral_const_mul ..
lemma pot_const_a (c : ℝ) : Pot fun _ => c := (Bd.const c).pot
lemma RG_pot_a (hF : Facts) {l : ℕ} (h : l < 7) : Pot (RG_a l).f := (RG_ok_a hF h).nice.1.pot
lemma OV_GR_a (hF : Facts) (i : ℕ) {r : Space → ℝ} (hr : H1 r) : inner ℝ (OV_a i) (GR r) = PP (RG_a 3).f (ph_a i) r - Numerics.kap_a * ip (ph_a i) r - KK (ph_a i) r / 2 := by
  have : ip (MG_a i).f r = PP (fun x => (RG_a 3).f x + -Numerics.kap_a) (ph_a i) r := by
    simp only [ip, PP, MG_f_a hF, mul_assoc, sub_eq_add_neg]
  rw [OV_a, inner_sub_left, real_inner_smul_left, (MG_ok_a hF i).E_GR hr, GR_GR (ph_H1_a i) hr, this, PP_addU (RG_pot_a hF (by norm_num)) (pot_const_a _) (ph_H1_a i) hr, PP_const_a]
  --> ⊢ PP (RG_a 3).f (ph_a i) r + -Numerics.kap_a * ip (ph_a i) r - 1 / 2 * KK (ph_a i) r = …
  ring
lemma OV_EF_a (hF : Facts) (i : ℕ) {a : ℝ} (ha : 0 < a) (x y z : ℝ) : inner ℝ (OV_a i) (EF a (P3 x y z)) = Numerics.oF_a i a x y z := by
  rw [OV_a, inner_sub_left, real_inner_smul_left, (MG_ok_a hF i).E_EF ha, real_inner_comm, EF_GR ha _ (ph_H1_a i), ph_a, ga_ov (add_pos ha (ge_pos_a i)), Numerics.oF_a, ncou, nov, ndq]
  --> ⊢ ∑ i_1 ∈ range (MG_a i).n, (MG_a i).c i_1 * cou ((MG_a i).a i_1) a (‖(MG_a i).A i_1 - P3 x y z‖ ^ 2) - 1 / 2 * ov a (Numerics.ge_a i) (‖P3 x y z - GA_a i‖ ^ 2) = ∑ k ∈ range (Numerics.rn_a 3 + 1), Numerics.mc_a i k * cou (Numerics.ma_a i k) a (dq (Numerics.mx_a i k) (Numerics.my_a i k) (Numerics.mz_a i k) x y z) - ov a (Numerics.ge_a i) (dq x y z (Numerics.gx_a i) (Numerics.gy_a i) (Numerics.gz_a i)) / 2
  simp only [MG_a, GA_a, P3_d]
  ring
lemma oG_np_a (hF : Facts) {l : ℕ} (h : l < 7) (Z : ℕ → ℝ) (a b : ℕ) : PP (npot Z (NN tt_a) (RG_a l)) (ph_a a) (ph_a b) = Numerics.pK_a a b * (∑ k ∈ range 5, Z k * Numerics.att (Numerics.pE_a a b) (Numerics.pN_a a b Numerics.tv_a k) + Numerics.oG_a l a b) := by
  rw [ph_npot_a Z _ (RG_ok_a hF h)]
  --> ⊢ Numerics.pK_a a b * (∑ k ∈ range 5, Z k * Numerics.att (Numerics.pE_a a b) (Numerics.pN_a a b tt_a k) + ∑ i ∈ range (RG_a l).n, (RG_a l).c i * Numerics.ov ((RG_a l).a i) (Numerics.pE_a a b) (‖PC_a a b - (RG_a l).A i‖ ^ 2)) = …
  simp only [RG_a, pN_eq_a]
  --> ⊢ Numerics.pK_a a b * (… + ∑ i ∈ range (Numerics.rn_a l), Numerics.rc_a l i * Numerics.ov (Numerics.ra_a l i) (Numerics.pE_a a b) (Numerics.pN_a a b tt_a (Numerics.rk_a l i))) = …
  rfl
lemma oG_eq_a (hF : Facts) {l : ℕ} (h : l < 7) (a b : ℕ) : PP (RG_a l).f (ph_a a) (ph_a b) = Numerics.pK_a a b * Numerics.oG_a l a b := by
  simpa [PP, npot] using oG_np_a hF h 0 a b
lemma OV_OV_a (hF : Facts) (i j : ℕ) : inner ℝ (OV_a i) (OV_a j) = Numerics.oVV_a (max i j) (min i j) := by
  wlog h : j ≤ i
  --> this : Facts → ∀ (i j : ℕ), j ≤ i → inner ℝ (OV_a i) (OV_a j) = Numerics.oVV_a (max i j) (min i j)
  --> h : ¬j ≤ i
  · rw [real_inner_comm, this hF j i (by omega), max_comm, min_comm]
  --> h : j ≤ i
  rw [max_eq_left h, min_eq_right h, Numerics.oVV_a, if_pos h, oV2_eq_a hF, Numerics.oVf_a]
  --> ⊢ inner ℝ (OV_a i) (OV_a j) = ∑ k ∈ range (Numerics.rn_a 3 + 1), Numerics.mc_a j k * Numerics.oF_a i (Numerics.ma_a j k) (Numerics.mx_a j k) (Numerics.my_a j k) (Numerics.mz_a j k) - (Numerics.pK_a i j * Numerics.oG_a 3 i j - Numerics.kap_a * Numerics.gS_a i j - Numerics.kin (Numerics.ge_a i) (Numerics.ge_a j) (Numerics.gd_a i j) / 2) / 2
  conv_lhs => arg 3; rw [OV_a]
  --> ⊢ inner ℝ (OV_a i) ((MG_a j).E - (1 / 2) • GR (ph_a j)) = …
  rw [inner_sub_right, real_inner_smul_right, OV_GR_a hF i (ph_H1_a j), oG_eq_a hF (by norm_num), ph_ip_a, ph_KK_a, GS.E, inner_sum, one_div_mul_eq_div]
  --> ⊢ ∑ i_1 ∈ range (MG_a j).n, inner ℝ (OV_a i) ((MG_a j).c i_1 • EF ((MG_a j).a i_1) ((MG_a j).A i_1)) - … = ∑ k ∈ range (Numerics.rn_a 3 + 1), Numerics.mc_a j k * Numerics.oF_a i (Numerics.ma_a j k) (Numerics.mx_a j k) (Numerics.my_a j k) (Numerics.mz_a j k) - (Numerics.pK_a i j * Numerics.oG_a 3 i j - Numerics.kap_a * Numerics.gS_a i j - Numerics.kin (Numerics.ge_a i) (Numerics.ge_a j) (Numerics.gd_a i j) / 2) / 2
  congr 1
  --> ⊢ ∑ i_1 ∈ range (MG_a j).n, inner ℝ (OV_a i) ((MG_a j).c i_1 • EF ((MG_a j).a i_1) ((MG_a j).A i_1)) = ∑ k ∈ range (Numerics.rn_a 3 + 1), Numerics.mc_a j k * Numerics.oF_a i (Numerics.ma_a j k) (Numerics.mx_a j k) (Numerics.my_a j k) (Numerics.mz_a j k)
  refine sum_congr rfl fun k _ => ?_
  --> k : ℕ;  x✝ : k ∈ range (Numerics.rn_a 3 + 1)
  --> ⊢ inner ℝ (OV_a i) ((MG_a j).c k • EF ((MG_a j).a k) ((MG_a j).A k)) = …
  rw [real_inner_smul_right]
  --> ⊢ (MG_a j).c k * inner ℝ (OV_a i) (EF ((MG_a j).a k) ((MG_a j).A k)) = …
  exact congrArg _ (OV_EF_a hF i (ma_pos_a hF j k) _ _ _)
lemma oa_pos_a (hF : Facts) {k : ℕ} (h : k < Numerics.oN_a) : 0 < Numerics.oa_a k := by
  unfold Numerics.oa_a
  --> ⊢ 0 < if k < Numerics.gA_a then Numerics.ge_a k else Numerics.va_a (k - Numerics.gA_a)
  unfold Numerics.oN_a at h
  --> h : k < Numerics.gA_a + Numerics.vm_a
  split_ifs
  --> h✝ : k < Numerics.gA_a  ⊢ 0 < Numerics.ge_a k
  · exact ge_pos_a k
  --> h✝ : ¬k < Numerics.gA_a  ⊢ 0 < Numerics.va_a (k - Numerics.gA_a)
  · exact (CV_pos_a hF (by omega)).1
lemma OV_OE_a (hF : Facts) (i : ℕ) {k : ℕ} (h : k < Numerics.oN_a) : inner ℝ (OV_a i) (OE_a k) = Numerics.oEV_a k i := (OV_EF_a hF i (oa_pos_a hF h) _ _ _).trans (oEV_eq_a hF k i).symm
lemma OE_OV_a (hF : Facts) (i : ℕ) {k : ℕ} (h : k < Numerics.oN_a) : inner ℝ (OE_a k) (OV_a i) = Numerics.oEV_a k i := by
  rw [real_inner_comm, OV_OE_a hF i h]
lemma OE_OE_a (hF : Facts) {i j : ℕ} (hi : i < Numerics.oN_a) (hj : j < Numerics.oN_a) : inner ℝ (OE_a i) (OE_a j) = Numerics.oEE_a (max i j) (min i j) := by
  wlog h : j ≤ i
  --> this : Facts → ∀ {i j : ℕ}, i < Numerics.oN_a → j < Numerics.oN_a → j ≤ i → inner ℝ (OE_a i) (OE_a j) = Numerics.oEE_a (max i j) (min i j)
  --> h : ¬j ≤ i
  · rw [real_inner_comm, this hF hj hi (by omega), max_comm, min_comm]
  --> h : j ≤ i
  rw [max_eq_left h, min_eq_right h, Numerics.oEE_a, if_pos h, OE_a, OE_a, EF_EF (oa_pos_a hF hi) (oa_pos_a hF hj), P3_d, ncou, ndq]
lemma lt_oN_a {k : ℕ} (h : k ∈ range Numerics.gA_a) : k < Numerics.oN_a := (mem_range.1 h).trans_le (Nat.le_add_right _ _)
lemma OV_Oe_a (hF : Facts) (i l : ℕ) : inner ℝ (OV_a i) (Oe_a l) = Numerics.oVe_a i l := by
  rw [Oe_a, inner_sum]
  --> ⊢ ∑ i_1 ∈ range Numerics.gA_a, inner ℝ (OV_a i) (Numerics.oP_a l i_1 • OV_a i_1 + Numerics.oR_a l i_1 • OE_a i_1) = Numerics.oVe_a i l
  refine sum_congr rfl fun k hk => ?_
  --> k : ℕ;  hk : k ∈ range Numerics.gA_a
  --> ⊢ inner ℝ (OV_a i) (Numerics.oP_a l k • OV_a k + Numerics.oR_a l k • OE_a k) = Numerics.oP_a l k * Numerics.oVV_a (max i k) (min i k) + Numerics.oR_a l k * Numerics.oEV_a k i
  rw [inner_add_right, real_inner_smul_right, real_inner_smul_right, OV_OV_a hF, OV_OE_a hF i (lt_oN_a hk)]
lemma OE_Oe_a (hF : Facts) {i : ℕ} (h : i < Numerics.oN_a) (l : ℕ) : inner ℝ (OE_a i) (Oe_a l) = Numerics.oEe_a i l := by
  rw [Oe_a, inner_sum]
  --> ⊢ ∑ i_1 ∈ range Numerics.gA_a, inner ℝ (OE_a i) (Numerics.oP_a l i_1 • OV_a i_1 + Numerics.oR_a l i_1 • OE_a i_1) = Numerics.oEe_a i l
  refine sum_congr rfl fun k hk => ?_
  --> k : ℕ;  hk : k ∈ range Numerics.gA_a
  --> ⊢ inner ℝ (OE_a i) (Numerics.oP_a l k • OV_a k + Numerics.oR_a l k • OE_a k) = Numerics.oP_a l k * Numerics.oEV_a i k + Numerics.oR_a l k * Numerics.oEE_a (max i k) (min i k)
  rw [inner_add_right, real_inner_smul_right, real_inner_smul_right, OE_OV_a hF k h, OE_OE_a hF h (lt_oN_a hk)]
lemma OX_Oe_a (hF : Facts) {i : ℕ} (h : i < Numerics.oN_a) (l : ℕ) : inner ℝ (OX_a i) (Oe_a l) = Numerics.oXe_a i l := by
  unfold OX_a Numerics.oXe_a
  --> ⊢ inner ℝ (if i < Numerics.gA_a then OV_a i else OE_a i) (Oe_a l) = if i < Numerics.gA_a then Numerics.oVe_a i l else Numerics.oEe_a i l
  split_ifs
  --> h✝ : i < Numerics.gA_a  ⊢ inner ℝ (OV_a i) (Oe_a l) = Numerics.oVe_a i l
  exacts [OV_Oe_a hF i l, OE_Oe_a hF h l]
lemma oQ_eq_a (hF : Facts) {i j : ℕ} (hi : i < Numerics.oN_a) (hj : j < Numerics.oN_a) : (inner ℝ (OX_a i) (OX_a j) - ∑ l ∈ range Numerics.gA_a, inner ℝ (OX_a i) (Oe_a l) * inner ℝ (OX_a j) (Oe_a l)) / Numerics.oal_a = Numerics.oQ_a (max i j) (min i j) := by
  wlog h : j ≤ i
  --> this : Facts → ∀ {i j : ℕ}, i < Numerics.oN_a → j < Numerics.oN_a → j ≤ i → (inner ℝ (OX_a i) (OX_a j) - ∑ l ∈ range Numerics.gA_a, inner ℝ (OX_a i) (Oe_a l) * inner ℝ (OX_a j) (Oe_a l)) / Numerics.oal_a = Numerics.oQ_a (max i j) (min i j)
  --> h : ¬j ≤ i
  · rw [real_inner_comm, max_comm, min_comm, ← this hF hj hi (by omega)]
    --> ⊢ (inner ℝ (OX_a j) (OX_a i) - …) / Numerics.oal_a = (inner ℝ (OX_a j) (OX_a i) - ∑ l ∈ range Numerics.gA_a, inner ℝ (OX_a j) (Oe_a l) * inner ℝ (OX_a i) (Oe_a l)) / Numerics.oal_a
    simp only [mul_comm]
  --> h : j ≤ i
  rw [max_eq_left h, min_eq_right h, Numerics.oQ_a, if_pos h]
  --> ⊢ … = ((if i < Numerics.gA_a then Numerics.oVV_a i j else if j < Numerics.gA_a then Numerics.oEV_a i j else Numerics.oEE_a i j) - ∑ l ∈ range Numerics.gA_a, Numerics.oXe_a i l * Numerics.oXe_a j l) / Numerics.oal_a
  simp only [OX_Oe_a hF hi, OX_Oe_a hF hj]
  --> ⊢ (inner ℝ (OX_a i) (OX_a j) - ∑ x ∈ range Numerics.gA_a, Numerics.oXe_a i x * Numerics.oXe_a j x) / Numerics.oal_a = (… - ∑ x ∈ range Numerics.gA_a, Numerics.oXe_a i x * Numerics.oXe_a j x) / Numerics.oal_a
  congr 2
  --> ⊢ inner ℝ (OX_a i) (OX_a j) = if i < Numerics.gA_a then Numerics.oVV_a i j else …
  unfold OX_a
  --> ⊢ inner ℝ (if i < Numerics.gA_a then OV_a i else OE_a i) (if j < Numerics.gA_a then OV_a j else OE_a j) = …
  split_ifs
  --> h✝¹ : i < Numerics.gA_a;  h✝ : j < Numerics.gA_a  ⊢ inner ℝ (OV_a i) (OV_a j) = Numerics.oVV_a i j
  · rw [OV_OV_a hF, max_eq_left h, min_eq_right h]
  --> h✝¹ : i < Numerics.gA_a;  h✝ : ¬j < Numerics.gA_a  ⊢ inner ℝ (OV_a i) (OE_a j) = Numerics.oVV_a i j
  · omega
  --> h✝¹ : ¬i < Numerics.gA_a;  h✝ : j < Numerics.gA_a  ⊢ inner ℝ (OE_a i) (OV_a j) = Numerics.oEV_a i j
  · exact OE_OV_a hF j hi
  --> h✝¹ : ¬i < Numerics.gA_a;  h✝ : ¬j < Numerics.gA_a  ⊢ inner ℝ (OE_a i) (OE_a j) = Numerics.oEE_a i j
  · rw [OE_OE_a hF hi hj, max_eq_left h, min_eq_right h]
lemma UU_eq_a : UU_a = fun x => npot ZZ (NN tt_a) (RG_a 0) x + ∑ _i ∈ range 1, -2 * (RG_a 0).f x := by
  ext x
  --> x : Space  ⊢ UU_a x = npot ZZ (NN tt_a) (RG_a 0) x + ∑ _i ∈ range 1, -2 * (RG_a 0).f x
  simp only [UU_a, npot, sum_range_one]
  --> ⊢ ∑ k ∈ range 5, ZZ k * ‖x - NN tt_a k‖⁻¹ - (RG_a 0).f x = ∑ k ∈ range 5, ZZ k * ‖x - NN tt_a k‖⁻¹ + (RG_a 0).f x + -2 * (RG_a 0).f x
  ring
lemma UU_pot_a (hF : Facts) : Pot UU_a := by
  rw [UU_eq_a]
  --> ⊢ Pot fun x => npot ZZ (NN tt_a) (RG_a 0) x + ∑ _i ∈ range 1, -2 * (RG_a 0).f x
  exact (npot_pot _ _ (RG_ok_a hF (by norm_num))).add (Pot.sum _ _ fun _ _ => RG_pot_a hF (by norm_num))
lemma UU_ph_a (hF : Facts) (a b : ℕ) : PP UU_a (ph_a a) (ph_a b) = Numerics.pK_a a b * (∑ k ∈ range 5, ZZ k * Numerics.att (Numerics.pE_a a b) (Numerics.pN_a a b Numerics.tv_a k) - Numerics.oG_a 0 a b) := by
  have h : 0 < 7 := by norm_num
  rw [UU_eq_a, PP_addU (npot_pot _ _ (RG_ok_a hF h)) (Pot.sum _ _ fun _ _ => RG_pot_a hF h) (ph_H1_a a) (ph_H1_a b), PP_sumU _ _ (fun _ _ => RG_pot_a hF h) (ph_H1_a a) (ph_H1_a b), oG_np_a hF h, sum_range_one, oG_eq_a hF h]
  --> ⊢ Numerics.pK_a a b * (… + Numerics.oG_a 0 a b) + -2 * (Numerics.pK_a a b * Numerics.oG_a 0 a b) = Numerics.pK_a a b * (∑ k ∈ range 5, ZZ k * Numerics.att (Numerics.pE_a a b) (Numerics.pN_a a b Numerics.tv_a k) - Numerics.oG_a 0 a b)
  ring
lemma orb_ip_a (p : ℕ) {r : Space → ℝ} (hr : H1 r) : ip (orb_a p) r = ∑ a ∈ range Numerics.gn_a, Numerics.gC_a p a * ip (ph_a a) r :=
  ip_sum (range Numerics.gn_a) (Numerics.gC_a p) (f := ph_a) (fun a _ => (ph_H1_a a).n) hr.n.1
lemma orb_H1_a (p : ℕ) : H1 (orb_a p) := LC_H1 ph_H1_a _ _ _
lemma ob_a (hF : Facts) : OB orb_a Numerics.gM_a Numerics.oA_a UU_a Numerics.kap_a := by
  intro f hf
  --> f : Space → ℝ;  hf : H1 f
  --> ⊢ (QF (range Numerics.gM_a) Numerics.oA_a fun p => ip (orb_a p) f) ≤ KK f f / 2 - PP UU_a f f + Numerics.kap_a * ip f f
  obtain ⟨a0, a1, a2⟩ := (hF.2.2.2.2.2.2.2.2.2.2.2.2.2.2.2.2.1)
  --> a0 : 0 < Numerics.oal_a;  a1 : Numerics.gn_a ≤ Numerics.gA_a;  a2 : ∀ k < 5, 0 ≤ Numerics.eps_a k
  have h1 : 1 < 7 := by norm_num
  have p1 := npot_pot Numerics.e1_a (NN tt_a) (RG_ok_a hF h1)
  --> p1 : Pot (npot Numerics.e1_a (NN tt_a) (RG_a 1))
  have p2 := p1.add (pot_const_a (∑ k ∈ range 5, Numerics.gam_a k))
  --> p2 : Pot fun x => npot Numerics.e1_a (NN tt_a) (RG_a 1) x + ∑ k ∈ range 5, Numerics.gam_a k
  have cv : CV_a.ok := fun j hj => (CV_pos_a hF (mem_range.1 hj)).1
  refine le_trans (le_of_eq ?_) (one_body (n := Numerics.gA_a) (m := Numerics.vm_a) (M := Numerics.gM_a) (g := ph_a) (φ := orb_a) (ε := 0.000000000000000000000001) (d := fun i => cu (Numerics.oa_a i) / Numerics.vc_a (i - Numerics.gA_a)) (V := OX_a) (e := Oe_a) (A := Numerics.oA_a)
    (fun i _ => ph_H1_a i) (UU_pot_a hF) ((UU_pot_a hF).add p2) (RG_pot_a hF (l := 3) (by norm_num)) (U2 := cpot Numerics.eps_a (NN tt_a) CV_a) ((Pot.sum _ _ fun _ _ => pot_r2 _).add cv.nice.1.pot) a0 (by norm_num) ?_ (hpt_a hF) ?_ ?_ ?_ ?_ hf)
  --> ⊢ … = ∑ p ∈ range Numerics.gM_a, ∑ q ∈ range Numerics.gM_a, Numerics.oA_a p q * (ip (orb_a p) f * ip (orb_a q) f)
  · exact sum_congr rfl fun _ _ => sum_congr rfl fun _ _ => by ring
  --> ⊢ ∀ p < Numerics.gM_a, Nice (orb_a p) ∧ ∀ (r : Space → ℝ), H1 r → (∀ l < Numerics.gA_a, inner ℝ (Oe_a l) (GR r) = 0) → ip (orb_a p) r = 0
  · refine fun p _ => ⟨(orb_H1_a p).n, fun r hr h => ?_⟩
    --> p : ℕ;  x✝ : p < Numerics.gM_a;  r : Space → ℝ;  hr : H1 r
    --> h : ∀ l < Numerics.gA_a, inner ℝ (Oe_a l) (GR r) = 0
    have z l : l < Numerics.gn_a → ip (ph_a l) r = 0 := by
      induction l using Nat.strong_induction_on with
      | _ l ih =>
      --> ih : ∀ m < l, m < Numerics.gn_a → ip (ph_a m) r = 0
      intro hl
      --> hl : l < Numerics.gn_a
      obtain ⟨b0, b1⟩ := ((hF.2.2.2.2.2.2.2.2.2.2.2.2.2.2.2.2.2.1)) l hl
      --> b0 : 0 < |Numerics.oR_a l l|
      --> b1 : ∀ k < Numerics.gA_a, Numerics.oP_a l k = 0 ∧ (k ≤ l ∨ Numerics.oR_a l k = 0)
      have hl' := hl.trans_le a1
      --> hl' : l < Numerics.gA_a
      have e k (hk : k < Numerics.gA_a) : inner ℝ (Numerics.oP_a l k • OV_a k + Numerics.oR_a l k • OE_a k) (GR r) = Numerics.oR_a l k * ip (ph_a k) r := by
        rw [(b1 k hk).1, zero_smul, zero_add, real_inner_smul_left, OE_a, Numerics.oa_a, Numerics.ox_a, Numerics.oy_a, Numerics.oz_a]
        simp only [if_pos hk]
        --> ⊢ Numerics.oR_a l k * inner ℝ (EF (Numerics.ge_a k) (P3 (Numerics.gx_a k) (Numerics.gy_a k) (Numerics.gz_a k))) (GR r) = Numerics.oR_a l k * ip (ph_a k) r
        rw [EF_GR (ge_pos_a k) _ hr]
        --> ⊢ Numerics.oR_a l k * ∫ (x : Space), ga (Numerics.ge_a k) … x * r x = Numerics.oR_a l k * ip (ph_a k) r
        rfl
      have := h l hl'
      --> this : inner ℝ (Oe_a l) (GR r) = 0
      rw [Oe_a, sum_inner, sum_eq_single_of_mem l (mem_range.2 hl'), e l hl'] at this
      --> this : Numerics.oR_a l l * ip (ph_a l) r = 0
      · exact (mul_eq_zero.1 this).resolve_left (abs_pos.1 b0)
      --> this : ∑ i ∈ range Numerics.gA_a, inner ℝ (Numerics.oP_a l i • OV_a i + Numerics.oR_a l i • OE_a i) (GR r) = 0
      --> ⊢ ∀ b ∈ range Numerics.gA_a, b ≠ l → inner ℝ (Numerics.oP_a l b • OV_a b + Numerics.oR_a l b • OE_a b) (GR r) = 0
      · intro k hk n
        --> k : ℕ;  hk : k ∈ range Numerics.gA_a;  n : k ≠ l
        --> ⊢ inner ℝ (Numerics.oP_a l k • OV_a k + Numerics.oR_a l k • OE_a k) (GR r) = 0
        rw [e k (mem_range.1 hk)]
        --> ⊢ Numerics.oR_a l k * ip (ph_a k) r = 0
        rcases (b1 k (mem_range.1 hk)).2 with c | c
        --> c : k ≤ l
        · rw [ih k (by omega) (by omega), mul_zero]
        --> c : Numerics.oR_a l k = 0
        · rw [c, zero_mul]
    rw [orb_ip_a p hr]
    --> ⊢ ∑ a ∈ range Numerics.gn_a, Numerics.gC_a p a * ip (ph_a a) r = 0
    exact sum_eq_zero fun a ha => by rw [z a (mem_range.1 ha), mul_zero]
  --> ⊢ ∀ i < Numerics.gA_a, ∀ (r : Space → ℝ), H1 r → inner ℝ (OX_a i) (GR r) = PP (RG_a 3).f (ph_a i) r - Numerics.kap_a * ip (ph_a i) r - KK (ph_a i) r / 2
  · intro i hi r hr
    --> i : ℕ;  hi : i < Numerics.gA_a;  r : Space → ℝ;  hr : H1 r
    rw [OX_a, if_pos hi, OV_GR_a hF i hr]
  --> ⊢ ∀ (r : Space → ℝ), H1 r → PP (cpot Numerics.eps_a (NN tt_a) CV_a) r r ≤ (1 / 2 - Numerics.oal_a) * KK r r + ∑ j ∈ range Numerics.vm_a, inner ℝ (OX_a (Numerics.gA_a + j)) (GR r) ^ 2 / (cu (Numerics.oa_a (Numerics.gA_a + j)) / Numerics.vc_a (Numerics.gA_a + j - Numerics.gA_a))
  · intro r hr
    --> r : Space → ℝ;  hr : H1 r
    refine (cover (fun k hk => a2 k (mem_range.1 hk)) (NN tt_a) cv (fun j hj => (CV_pos_a hF (mem_range.1 hj)).2) (CV_eta_a hF) hr).trans (le_of_eq ?_)
    --> ⊢ (4 * ∑ k ∈ range 5, Numerics.eps_a k + Numerics.eta_a) * KK r r + ∑ j ∈ range CV_a.n, inner ℝ (EF (CV_a.a j) (CV_a.A j)) (GR r) ^ 2 / (cu (CV_a.a j) / CV_a.c j) = …
    congr 1
    --> ⊢ (4 * ∑ k ∈ range 5, Numerics.eps_a k + Numerics.eta_a) * KK r r = (1 / 2 - Numerics.oal_a) * KK r r
    · rw [Numerics.oal_a, sub_sub_cancel]
    --> ⊢ ∑ j ∈ range CV_a.n, inner ℝ (EF (CV_a.a j) (CV_a.A j)) (GR r) ^ 2 / (cu (CV_a.a j) / CV_a.c j) = ∑ j ∈ range Numerics.vm_a, inner ℝ (OX_a (Numerics.gA_a + j)) (GR r) ^ 2 / (cu (Numerics.oa_a (Numerics.gA_a + j)) / Numerics.vc_a (Numerics.gA_a + j - Numerics.gA_a))
    · refine sum_congr rfl fun j _ => ?_
      --> j : ℕ;  x✝ : j ∈ range Numerics.vm_a
      --> ⊢ inner ℝ (EF (CV_a.a j) (CV_a.A j)) (GR r) ^ 2 / (cu (CV_a.a j) / CV_a.c j) = inner ℝ (OX_a (Numerics.gA_a + j)) (GR r) ^ 2 / (cu (Numerics.oa_a (Numerics.gA_a + j)) / Numerics.vc_a (Numerics.gA_a + j - Numerics.gA_a))
      have : ¬ Numerics.gA_a + j < Numerics.gA_a := by omega
      simp only [OX_a, OE_a, Numerics.oa_a, Numerics.ox_a, Numerics.oy_a, Numerics.oz_a, if_neg this, Nat.add_sub_cancel_left, CV_a, VA_a]
  --> ⊢ Numerics.psd Numerics.gA_a fun i j => (if i = j then 1 else 0) - inner ℝ (Oe_a i) (Oe_a j)
  · refine psd_congr ((hF.2.2.2.2.2.2.2.2.2.2.2.2.2.2.2.2.2.2.1)) fun i _ j _ => ?_
    --> i : ℕ;  x✝¹ : i < Numerics.gA_a;  j : ℕ;  x✝ : j < Numerics.gA_a
    --> ⊢ ↑(if i = j then 1 else 0) - ∑ k ∈ range Numerics.gA_a, (Numerics.oP_a i k * Numerics.oVe_a k j + Numerics.oR_a i k * Numerics.oEe_a k j) = …
    congr 1
    --> ⊢ ↑(if i = j then 1 else 0) = if i = j then 1 else 0
    · split_ifs <;> simp
    --> ⊢ … = inner ℝ (Oe_a i) (Oe_a j)
    rw [Oe_a.eq_1 i]
    --> ⊢ … = inner ℝ (∑ k ∈ range Numerics.gA_a, (Numerics.oP_a i k • OV_a k + Numerics.oR_a i k • OE_a k)) (Oe_a j)
    rw [sum_inner]
    --> ⊢ … = ∑ i_1 ∈ range Numerics.gA_a, inner ℝ (Numerics.oP_a i i_1 • OV_a i_1 + Numerics.oR_a i i_1 • OE_a i_1) (Oe_a j)
    refine sum_congr rfl fun k hk => ?_
    --> k : ℕ;  hk : k ∈ range Numerics.gA_a
    --> ⊢ … + … = inner ℝ (Numerics.oP_a i k • OV_a k + Numerics.oR_a i k • OE_a k) (Oe_a j)
    rw [inner_add_left, real_inner_smul_left, real_inner_smul_left, OV_Oe_a hF, OE_Oe_a hF (lt_oN_a hk)]
  · refine psd_congr ((hF.2.2.2.2.2.2.2.2.2.2.2.2.2.2.2.2.2.2.2.1)) fun i hi j hj => ?_
    --> i : ℕ;  hi : i < Numerics.gA_a + Numerics.vm_a;  j : ℕ;  hj : j < Numerics.gA_a + Numerics.vm_a
    --> ⊢ (long)
    rw [oQ_eq_a hF hi hj]
    congr 3
    --> ⊢ Numerics.oH_a i j = KK (ph_a i) (ph_a j) / 2 - PP (fun x => UU_a x + (npot Numerics.e1_a (NN tt_a) (RG_a 1) x + ∑ k ∈ range 5, Numerics.gam_a k)) (ph_a i) (ph_a j) + Numerics.kap_a * ip (ph_a i) (ph_a j) - ∑ p ∈ range Numerics.gM_a, ∑ q ∈ range Numerics.gM_a, Numerics.oA_a p q * (ip (orb_a p) (ph_a i) * ip (orb_a q) (ph_a j)) - if i = j then 1e-24 else 0
    have s p a : ip (orb_a p) (ph_a a) = Numerics.oS_a p a := by
      simp only [orb_ip_a p (ph_H1_a a), ph_ip_a, Numerics.oS_a]
    have t : ∑ p ∈ range Numerics.gM_a, ∑ q ∈ range Numerics.gM_a, Numerics.oA_a p q * (Numerics.oS_a p i * Numerics.oS_a q j) = ∑ p ∈ range Numerics.gM_a, Numerics.oS_a p i * Numerics.oT_a p j := by
      simp only [Numerics.oT_a, mul_sum]
      --> ⊢ … = ∑ p ∈ range Numerics.gM_a, ∑ i_1 ∈ range Numerics.gM_a, Numerics.oS_a p i * (Numerics.oA_a p i_1 * Numerics.oS_a i_1 j)
      exact sum_congr rfl fun _ _ => sum_congr rfl fun _ _ => by ring
    simp only [s]
    --> ⊢ Numerics.oH_a i j = … - ∑ x ∈ range Numerics.gM_a, ∑ x_1 ∈ range Numerics.gM_a, Numerics.oA_a x x_1 * (Numerics.oS_a x i * Numerics.oS_a x_1 j) - if i = j then 1e-24 else 0
    rw [t, PP_addU (UU_pot_a hF) p2 (ph_H1_a i) (ph_H1_a j), PP_addU p1 (pot_const_a _) (ph_H1_a i) (ph_H1_a j), PP_const_a, UU_ph_a hF, oG_np_a hF h1, ph_ip_a, ph_KK_a, Numerics.oH_a, nZZ]
    simp only [add_mul, sum_add_distrib]
    ring

end
end

section
noncomputable section
open MeasureTheory Real Finset

def KR_a : Space × Space → ℝ := RK (Numerics.ka_a 5 + 0.000000000001) (Numerics.rn_a 5) (Numerics.rc_a 5) (Numerics.ra_a 5)

lemma KR_eq_a (x y : Space) : KR_a (x, y) = Numerics.ka_a 5 + Numerics.rm_a 5 5 0 (‖x - y‖ ^ 2) + 0.000000000001 := by
  have : ∑ k ∈ range (Numerics.rn_a 5), Numerics.rc_a 5 k * ga (Numerics.ra_a 5 k) x y = Numerics.rm_a 5 5 0 (‖x - y‖ ^ 2) := by
    unfold Numerics.rm_a
    --> ⊢ … = ∑ j ∈ range (Numerics.rn_a 5), if Numerics.rk_a 5 j = 5 then Numerics.mo 0 (Numerics.rc_a 5 j) (Numerics.ra_a 5 j) * rexp (-Numerics.ra_a 5 j * ‖x - y‖ ^ 2) else 0
    refine sum_congr rfl fun k _ => ?_
    --> k : ℕ;  x✝ : k ∈ range (Numerics.rn_a 5)
    --> ⊢ … = if Numerics.rk_a 5 k = 5 then Numerics.mo 0 (Numerics.rc_a 5 k) (Numerics.ra_a 5 k) * rexp (-Numerics.ra_a 5 k * ‖x - y‖ ^ 2) else 0
    simp [Numerics.rk_a, Numerics.mo, ga, norm_sub_rev x y]
  unfold KR_a RK
  --> ⊢ Numerics.ka_a 5 + 1e-12 + ∑ k ∈ range (Numerics.rn_a 5), Numerics.rc_a 5 k * ga (Numerics.ra_a 5 k) (x, y).1 (x, y).2 = …
  rw [this]; /-> ⊢ Numerics.ka_a 5 + 1e-12 + Numerics.rm_a 5 5 0 (‖x - y‖ ^ 2) = … -/ ring

lemma KR_pos_a (hF : Facts) (z : Space × Space) : 0.000000000001 ≤ KR_a z := by
  obtain ⟨x, y⟩ := z
  --> x y : Space  ⊢ 1e-12 ≤ KR_a (x, y)
  by_cases h : x = y
  --> h : x = y
  · subst h
    --> ⊢ 1e-12 ≤ KR_a (x, x)
    have := (hF.2.2.2.2.2.2.2.2.2.2.2.2.2.2.2.2.2.2.2.2.2.2.2.1)
    --> this : 0 ≤ Numerics.ka_a 5 + ∑ k ∈ range (Numerics.rn_a 5), Numerics.rc_a 5 k
    simp only [KR_a, RK, ga, sub_self, norm_zero, ne_eq, OfNat.ofNat_ne_zero, not_false_eq_true, zero_pow, mul_zero, exp_zero, mul_one]
    --> ⊢ 1e-12 ≤ Numerics.ka_a 5 + 1e-12 + ∑ x ∈ range (Numerics.rn_a 5), Numerics.rc_a 5 x
    linarith
  --> h : ¬x = y
  · rw [KR_eq_a]
    --> ⊢ 1e-12 ≤ Numerics.ka_a 5 + Numerics.rm_a 5 5 0 (‖x - y‖ ^ 2) + 1e-12
    have := (kern_a hF (norm_pos_iff.2 (sub_ne_zero.2 h))).1
    --> this : 0 < Numerics.ka_a 5 + Numerics.rm_a 5 5 0 (‖x - y‖ ^ 2)
    linarith

lemma KR_HI_a (hF : Facts) (a b c d : ℕ) :
    HI (fun z => KR_a z * (ph_a a z.1 * ph_a b z.1 * (ph_a c z.2 * ph_a d z.2))) (Numerics.er_a a b c d) := by
  have ok : ∀ k ∈ range (Numerics.rn_a 5), 0 < Numerics.ra_a 5 k := RG_ok_a hF (l := 5) (by norm_num)
  obtain ⟨h1, h2⟩ := RK_HI (Numerics.ka_a 5 + 0.000000000001) (Numerics.rc_a 5) ok (pE_pos_a a b) (pE_pos_a c d) (PC_a a b) (PC_a c d)
  --> h1 : Integrable (fun z => RK (Numerics.ka_a 5 + 1e-12) (Numerics.rn_a 5) (Numerics.rc_a 5) (Numerics.ra_a 5) z * (ga (Numerics.pE_a a b) (PC_a a b) z.1 * ga (Numerics.pE_a c d) (PC_a c d) z.2)) volume
  have e : (fun z : Space × Space => KR_a z * (ph_a a z.1 * ph_a b z.1 * (ph_a c z.2 * ph_a d z.2))) =
      fun z => (Numerics.pK_a a b * Numerics.pK_a c d) * (KR_a z * (ga (Numerics.pE_a a b) (PC_a a b) z.1 * ga (Numerics.pE_a c d) (PC_a c d) z.2)) := by
    funext z; rw [ph_mul_a, ph_mul_a]; /-> z : Space × Space  ⊢ KR_a z * (Numerics.pK_a a b * … * (Numerics.pK_a c d * …)) = Numerics.pK_a a b * Numerics.pK_a c d * (KR_a z * (ga (Numerics.pE_a a b) (PC_a a b) z.1 * ga (Numerics.pE_a c d) (PC_a c d) z.2)) -/ ring
  have s : ∀ a b, Numerics.gS_a a b = Numerics.pK_a a b * cu (Numerics.pE_a a b) := fun a b => by
    --> h1 : Integrable (fun z => … * (ga (Numerics.pE_a a✝ b✝) (PC_a a✝ b✝) z.1 * …)) volume
    --> e : (fun z => KR_a z * (ph_a a✝ z.1 * ph_a b✝ z.1 * (ph_a c z.2 * ph_a d z.2))) = fun z => Numerics.pK_a a✝ b✝ * Numerics.pK_a c d * (KR_a z * (ga (Numerics.pE_a a✝ b✝) (PC_a a✝ b✝) z.1 * …))
    --> ⊢ Numerics.gS_a a b = Numerics.pK_a a b * cu (Numerics.pE_a a b)
    unfold Numerics.gS_a Numerics.pK_a Numerics.pE_a; rw [nov]; /-> ⊢ ov (Numerics.ge_a a) (Numerics.ge_a b) (Numerics.gd_a a b) = rexp (-(Numerics.ge_a a * Numerics.ge_a b / (Numerics.ge_a a + Numerics.ge_a b)) * Numerics.gd_a a b) * cu (Numerics.ge_a a + Numerics.ge_a b) -/ rfl
  have g : Numerics.gker = gker := by funext a u x; /-> h1 : Integrable (fun z => … * (ga (Numerics.pE_a a✝ b) (PC_a a✝ b) z.1 * …)) volume;  e : (fun z => KR_a z * (ph_a a✝ z.1 * ph_a b z.1 * (ph_a c z.2 * ph_a d z.2))) = fun z => Numerics.pK_a a✝ b * Numerics.pK_a c d * (KR_a z * (ga (Numerics.pE_a a✝ b) (PC_a a✝ b) z.1 * …));  a u x : ℝ  ⊢ Numerics.gker a u x = gker a u x -/ rfl
  rw [e]
  --> ⊢ HI (fun z => Numerics.pK_a a b * Numerics.pK_a c d * (KR_a z * (ga (Numerics.pE_a a b) (PC_a a b) z.1 * ga (Numerics.pE_a c d) (PC_a c d) z.2))) (Numerics.er_a a b c d)
  refine ⟨h1.const_mul _, ?_⟩
  --> ⊢ ∫ (x : Space × Space), … * (KR_a x * (ga (Numerics.pE_a a b) (PC_a a b) x.1 * ga (Numerics.pE_a c d) (PC_a c d) x.2)) = Numerics.er_a a b c d
  rw [integral_const_mul]
  --> ⊢ … * ∫ (a_1 : Space × Space), KR_a a_1 * (ga (Numerics.pE_a a b) (PC_a a b) a_1.1 * ga (Numerics.pE_a c d) (PC_a c d) a_1.2) = Numerics.er_a a b c d
  unfold KR_a
  --> ⊢ … * ∫ (a_1 : Space × Space), RK (Numerics.ka_a 5 + 1e-12) (Numerics.rn_a 5) (Numerics.rc_a 5) (Numerics.ra_a 5) a_1 * … = Numerics.er_a a b c d
  rw [h2, pD_eq_a]
  --> ⊢ … * (cu (Numerics.pE_a a b) * cu (Numerics.pE_a c d) * (Numerics.ka_a 5 + 1e-12 + ∑ k ∈ range (Numerics.rn_a 5), Numerics.rc_a 5 k * gker (Numerics.ra_a 5 k) (1 / Numerics.pE_a a b + 1 / Numerics.pE_a c d) (Numerics.pD_a a b c d))) = Numerics.er_a a b c d
  simp only [Numerics.er_a, s, g]
  --> ⊢ … = Numerics.pK_a a b * cu (Numerics.pE_a a b) * (Numerics.pK_a c d * cu (Numerics.pE_a c d)) * (Numerics.ka_a 5 + 1e-12 + ∑ k ∈ range (Numerics.rn_a 5), Numerics.rc_a 5 k * gker (Numerics.ra_a 5 k) (1 / Numerics.pE_a a b + 1 / Numerics.pE_a c d) (Numerics.pD_a a b c d))
  ring

lemma lower_a (hF : Facts) : LB Numerics.tv_a Numerics.fL_a := by
  have ok : ∀ k ∈ range (Numerics.rn_a 5), 0 < Numerics.ra_a 5 k := RG_ok_a hF (l := 5) (by norm_num)
  have sy : ∀ x y, KR_a (x, y) = KR_a (y, x) := RK_sym _ _ _ _
  rw [tv_eq_a]
  --> ⊢ LB tt_a Numerics.fL_a
  refine lower_gen (φ := orb_a) (fun p => (orb_H1_a p).n) (UU_pot_a hF) (RG_ok_a hF (l := 0) (by norm_num)) (fun x => rfl)
    (ob_a hF) (orb_on_a hF) (R := KR_a) (RK_bd _ _ ok) sy (δ := 0.000000000001) (by norm_num) (KR_pos_a hF)
    (inv_a hF ?_) (sos_a hF (orb_on_a hF) fun p q => ip_comm _ _)
    (w := fun x y => ∑ m ∈ range 8, Numerics.wn_a m * (cu (Numerics.wa_a m + Numerics.wa_a m) * exp (-(Numerics.wa_a m * Numerics.wa_a m / (Numerics.wa_a m + Numerics.wa_a m)) * ‖x - y‖ ^ 2)))
    (c := Numerics.gam_a 5) (s := SC Numerics.wn_a Numerics.wa_a Numerics.hc_a Numerics.hb_a fun l k => ‖NN tt_a l - NN tt_a k‖ ^ 2) ?_ ?_ ?_
  --> ⊢ ∀ (a b c d : ℕ), a < Numerics.gM_a → b < Numerics.gM_a → c < Numerics.gM_a → d < Numerics.gM_a → RM KR_a orb_a (a, b) (c, d) = Numerics.zK_a a b c d
  · intro a b c d ha hb hc hd
    --> a b c d : ℕ;  ha : a < Numerics.gM_a;  hb : b < Numerics.gM_a;  hc : c < Numerics.gM_a
    --> hd : d < Numerics.gM_a
    obtain ⟨_, h⟩ := t4_HI_a hF sy (KR_HI_a hF) ha hc hb hd
    --> i✝ : Integrable (fun z => KR_a z * (orb_a a z.1 * orb_a c z.1 * (orb_a b z.2 * orb_a d z.2))) volume
    --> h : ∫ (x : Space × Space), KR_a x * (orb_a a x.1 * orb_a c x.1 * (orb_a b x.2 * orb_a d x.2)) = Numerics.t4_a (Numerics.ix b d) (Numerics.ix a c)
    unfold RM Numerics.zK_a
    --> ⊢ ∫ (z : Space × Space), KR_a z * (orb_a (a, b).1 z.1 * orb_a (a, b).2 z.2 * (orb_a (c, d).1 z.1 * orb_a (c, d).2 z.2)) = Numerics.t4_a (Numerics.ix b d) (Numerics.ix a c)
    rw [← h]
    --> ⊢ … = ∫ (x : Space × Space), KR_a x * (orb_a a x.1 * orb_a c x.1 * (orb_a b x.2 * orb_a d x.2))
    congr 1; funext z; /-> z : Space × Space  ⊢ … = KR_a z * (orb_a a z.1 * orb_a c z.1 * (orb_a b z.2 * orb_a d z.2)) -/ ring
  --> ⊢ ∀ (x y : Space), x ≠ y → 1 / KR_a (x, y) ≤ 1 / ‖x - y‖ + Numerics.gam_a 5 - ∑ m ∈ range 8, Numerics.wn_a m * (cu (Numerics.wa_a m + Numerics.wa_a m) * rexp (-(Numerics.wa_a m * Numerics.wa_a m / (Numerics.wa_a m + Numerics.wa_a m)) * ‖x - y‖ ^ 2))
  · intro x y h
    --> x y : Space;  h : x ≠ y
    obtain ⟨h1, h2⟩ := kern_a hF (norm_pos_iff.2 (sub_ne_zero.2 h))
    --> h1 : 0 < Numerics.ka_a 5 + Numerics.rm_a 5 5 0 (‖x - y‖ ^ 2)
    --> h2 : 1 / (Numerics.ka_a 5 + Numerics.rm_a 5 5 0 (‖x - y‖ ^ 2)) ≤ 1 / ‖x - y‖ + Numerics.gam_a 5 + Numerics.rm_a 4 5 0 (‖x - y‖ ^ 2)
    have e : Numerics.rm_a 4 5 0 (‖x - y‖ ^ 2) = -∑ m ∈ range 8, Numerics.wn_a m * (cu (Numerics.wa_a m + Numerics.wa_a m) * exp (-(Numerics.wa_a m * Numerics.wa_a m / (Numerics.wa_a m + Numerics.wa_a m)) * ‖x - y‖ ^ 2)) := by
      have n : Numerics.rn_a 4 = 8 := by simp [Numerics.rn_a]
      rw [Numerics.rm_a, n, ← sum_neg_distrib]
      --> ⊢ (∑ j ∈ range 8, if Numerics.rk_a 4 j = 5 then Numerics.mo 0 (Numerics.rc_a 4 j) (Numerics.ra_a 4 j) * rexp (-Numerics.ra_a 4 j * ‖x - y‖ ^ 2) else 0) = ∑ x_1 ∈ range 8, -(Numerics.wn_a x_1 * (cu (Numerics.wa_a x_1 + Numerics.wa_a x_1) * rexp (-(Numerics.wa_a x_1 * Numerics.wa_a x_1 / (Numerics.wa_a x_1 + Numerics.wa_a x_1)) * ‖x - y‖ ^ 2)))
      refine sum_congr rfl fun k _ => ?_
      --> k : ℕ;  x✝ : k ∈ range 8
      --> ⊢ (if Numerics.rk_a 4 k = 5 then Numerics.mo 0 (Numerics.rc_a 4 k) (Numerics.ra_a 4 k) * rexp (-Numerics.ra_a 4 k * ‖x - y‖ ^ 2) else 0) = -(Numerics.wn_a k * (cu (Numerics.wa_a k + Numerics.wa_a k) * rexp (-(Numerics.wa_a k * Numerics.wa_a k / (Numerics.wa_a k + Numerics.wa_a k)) * ‖x - y‖ ^ 2)))
      have a : Numerics.rc_a 4 k = -Numerics.wn_a k * cu (Numerics.wa_a k + Numerics.wa_a k) := by rw [Numerics.rc_a, if_neg (by norm_num), if_pos rfl, ncu]
      have b : Numerics.ra_a 4 k = Numerics.wa_a k * Numerics.wa_a k / (Numerics.wa_a k + Numerics.wa_a k) := by rw [Numerics.ra_a, if_neg (by norm_num), if_pos rfl]
      have c : Numerics.rk_a 4 k = 5 := by simp [Numerics.rk_a]
      rw [if_pos c, Numerics.mo, if_pos rfl, a, b]; /-> ⊢ -Numerics.wn_a k * … * … = -(Numerics.wn_a k * (cu (Numerics.wa_a k + Numerics.wa_a k) * rexp (-(Numerics.wa_a k * Numerics.wa_a k / (Numerics.wa_a k + Numerics.wa_a k)) * ‖x - y‖ ^ 2))) -/ ring
    rw [KR_eq_a]
    --> ⊢ 1 / (Numerics.ka_a 5 + Numerics.rm_a 5 5 0 (‖x - y‖ ^ 2) + 1e-12) ≤ …
    refine (one_div_le_one_div_of_le h1 (by linarith)).trans (h2.trans_eq ?_)
    --> ⊢ 1 / ‖x - y‖ + Numerics.gam_a 5 + Numerics.rm_a 4 5 0 (‖x - y‖ ^ 2) = …
    rw [e]; /-> ⊢ 1 / ‖x - y‖ + Numerics.gam_a 5 + -… = 1 / ‖x - y‖ + Numerics.gam_a 5 - ∑ m ∈ range 8, Numerics.wn_a m * (cu (Numerics.wa_a m + Numerics.wa_a m) * rexp (-(Numerics.wa_a m * Numerics.wa_a m / (Numerics.wa_a m + Numerics.wa_a m)) * ‖x - y‖ ^ 2)) -/ ring
  --> ⊢ ∀ (x : Cf 11), (∑ i, (RG_a 0).f (x i) - SC Numerics.wn_a Numerics.wa_a Numerics.hc_a Numerics.hb_a fun l k => ‖NN tt_a l - NN tt_a k‖ ^ 2) ≤ ∑ i, ∑ j < i, ∑ m ∈ range 8, Numerics.wn_a m * (cu (Numerics.wa_a m + Numerics.wa_a m) * rexp (-(Numerics.wa_a m * Numerics.wa_a m / (Numerics.wa_a m + Numerics.wa_a m)) * ‖x i - x j‖ ^ 2))
  · intro x
    --> x : Cf 11
    refine le_trans (le_of_eq ?_) (screen8 Numerics.hc_a (NN tt_a) ((hF.2.2.2.2.2.2.1)) x)
    --> ⊢ … = ∑ i, ∑ j ∈ range 40, Numerics.wn_a (j / 5) * Numerics.hc_a j * cu (Numerics.wa_a (j / 5) + Numerics.hb_a j) * ga (Numerics.wa_a (j / 5) * Numerics.hb_a j / (Numerics.wa_a (j / 5) + Numerics.hb_a j)) (NN tt_a (j % 5)) (x i) - SC Numerics.wn_a Numerics.wa_a Numerics.hc_a Numerics.hb_a fun l k => ‖NN tt_a l - NN tt_a k‖ ^ 2
    refine congrArg₂ (fun a b : ℝ => a - b) (sum_congr rfl fun i _ => ?_) rfl
    --> i : Fin 11;  x✝ : i ∈ univ  ⊢ (RG_a 0).f (x i) = …
    have n : Numerics.rn_a 0 = 40 := by simp [Numerics.rn_a]
    show ∑ j ∈ range (Numerics.rn_a 0), Numerics.rc_a 0 j * ga (Numerics.ra_a 0 j) (NN tt_a (Numerics.rk_a 0 j)) (x i) = _
    --> ⊢ ∑ j ∈ range (Numerics.rn_a 0), Numerics.rc_a 0 j * ga (Numerics.ra_a 0 j) (NN tt_a (Numerics.rk_a 0 j)) (x i) = …
    rw [n]
    --> ⊢ ∑ j ∈ range 40, … = …
    refine sum_congr rfl fun k _ => ?_
    --> k : ℕ;  x✝ : k ∈ range 40
    --> ⊢ Numerics.rc_a 0 k * ga (Numerics.ra_a 0 k) (NN tt_a (Numerics.rk_a 0 k)) (x i) = Numerics.wn_a (k / 5) * Numerics.hc_a k * cu (Numerics.wa_a (k / 5) + Numerics.hb_a k) * ga (Numerics.wa_a (k / 5) * Numerics.hb_a k / (Numerics.wa_a (k / 5) + Numerics.hb_a k)) (NN tt_a (k % 5)) (x i)
    have c : Numerics.rk_a 0 k = k % 5 := by simp [Numerics.rk_a]
    rw [c, Numerics.rc_a, if_pos rfl, Numerics.ra_a, if_pos rfl, ncu]
  --> ⊢ Numerics.fL_a ≤ Numerics.zE_a + (EN tt_a - 11 * Numerics.kap_a - 55 * Numerics.gam_a 5 - SC Numerics.wn_a Numerics.wa_a Numerics.hc_a Numerics.hb_a fun l k => ‖NN tt_a l - NN tt_a k‖ ^ 2)
  · have d : ∀ l k, ‖NN tt_a l - NN tt_a k‖ ^ 2 = Numerics.fD_a l k := fun l k => by
      --> l k : ℕ  ⊢ ‖NN tt_a l - NN tt_a k‖ ^ 2 = Numerics.fD_a l k
      rw [P3_NN, P3_NN, P3_d, Numerics.fD_a, ndq, nNX, nNZ, tv_eq_a]
    refine le_of_eq ?_
    --> ⊢ Numerics.fL_a = …
    simp only [d]
    --> ⊢ Numerics.fL_a = Numerics.zE_a + (… - SC Numerics.wn_a Numerics.wa_a Numerics.hc_a Numerics.hb_a fun l k => Numerics.fD_a l k)
    unfold Numerics.fL_a SC Numerics.fS_a
    rw [nEN, nov, ncu, tv_eq_a]

end
end

section
noncomputable section
open MeasureTheory Real Finset
def GA_b (a : ℕ) : Space := P3 (Numerics.gx_b a) (Numerics.gy_b a) (Numerics.gz_b a)
def ph_b (a : ℕ) : Space → ℝ := ga (Numerics.ge_b a) (GA_b a)
def PC_b (a b : ℕ) : Space := P3 (Numerics.pX_b a b) (Numerics.pY_b a b) (Numerics.pZ_b a b)
def orb_b : ℕ → Space → ℝ := LC Numerics.gn_b Numerics.gC_b ph_b
lemma ge_pos_b (a : ℕ) : 0 < Numerics.ge_b a := lt_max_of_lt_right (by norm_num)
lemma pE_pos_b (a b : ℕ) : 0 < Numerics.pE_b a b := add_pos (ge_pos_b a) (ge_pos_b b)
lemma ph_H1_b (a : ℕ) : H1 (ph_b a) := ga_H1 (ge_pos_b a) _
lemma gd_eq_b (a b : ℕ) : ‖GA_b a - GA_b b‖ ^ 2 = Numerics.gd_b a b := P3_d ..
lemma PC_eq_b (a b : ℕ) : mid (Numerics.ge_b a) (Numerics.ge_b b) (GA_b a) (GA_b b) = PC_b a b := P3_mid ..
lemma pD_eq_b (a b c d : ℕ) : ‖PC_b a b - PC_b c d‖ ^ 2 = Numerics.pD_b a b c d := P3_d ..
lemma pN_eq_b (a b : ℕ) (t : ℝ) (k : ℕ) : ‖PC_b a b - NN t k‖ ^ 2 = Numerics.pN_b a b t k := by
  rw [Numerics.pN_b, nNX, nNZ, P3_NN]
  --> ⊢ ‖PC_b a b - P3 (t * NX k) 0 (t * NZ k)‖ ^ 2 = Numerics.dq (Numerics.pX_b a b) (Numerics.pY_b a b) (Numerics.pZ_b a b) (t * NX k) 0 (t * NZ k)
  exact P3_d ..
lemma ph_mul_b (a b : ℕ) (x : Space) : ph_b a x * ph_b b x = Numerics.pK_b a b * ga (Numerics.pE_b a b) (PC_b a b) x := by
  rw [ph_b, ph_b, ga_mul (pE_pos_b a b), gd_eq_b, PC_eq_b]
  --> ⊢ rexp (-(Numerics.ge_b a * Numerics.ge_b b / (Numerics.ge_b a + Numerics.ge_b b)) * Numerics.gd_b a b) * ga (Numerics.ge_b a + Numerics.ge_b b) (PC_b a b) x = …
  rfl
lemma ph_ip_b (a b : ℕ) : ip (ph_b a) (ph_b b) = Numerics.gS_b a b := by
  rw [Numerics.gS_b, ← gd_eq_b]
  --> ⊢ ip (ph_b a) (ph_b b) = Numerics.ov (Numerics.ge_b a) (Numerics.ge_b b) (‖GA_b a - GA_b b‖ ^ 2)
  exact ga_ov (pE_pos_b a b) _ _
lemma ph_KK_b (a b : ℕ) : KK (ph_b a) (ph_b b) = Numerics.kin (Numerics.ge_b a) (Numerics.ge_b b) (Numerics.gd_b a b) := by
  rw [← gd_eq_b]
  --> ⊢ KK (ph_b a) (ph_b b) = Numerics.kin (Numerics.ge_b a) (Numerics.ge_b b) (‖GA_b a - GA_b b‖ ^ 2)
  exact ga_kin (ge_pos_b a) (ge_pos_b b) _ _
lemma ph_npot_b (Z : ℕ → ℝ) (t : ℝ) {G : GS} (h : G.ok) (a b : ℕ) : PP (npot Z (NN t) G) (ph_b a) (ph_b b) =
    Numerics.pK_b a b * (∑ k ∈ range 5, Z k * Numerics.att (Numerics.pE_b a b) (Numerics.pN_b a b t k) + ∑ i ∈ range G.n, G.c i * Numerics.ov (G.a i) (Numerics.pE_b a b) (‖PC_b a b - G.A i‖ ^ 2)) := by
  rw [ph_b, ph_b, npot_ga Z _ h (ge_pos_b a) (ge_pos_b b)]
  --> ⊢ rexp (-(Numerics.ge_b a * Numerics.ge_b b / (Numerics.ge_b a + Numerics.ge_b b)) * ‖GA_b a - GA_b b‖ ^ 2) * (∑ k ∈ range 5, Z k * att (Numerics.ge_b a + Numerics.ge_b b) (‖mid (Numerics.ge_b a) (Numerics.ge_b b) (GA_b a) (GA_b b) - NN t k‖ ^ 2) + ∑ i ∈ range G.n, G.c i * ov (G.a i) (Numerics.ge_b a + Numerics.ge_b b) (‖G.A i - mid (Numerics.ge_b a) (Numerics.ge_b b) (GA_b a) (GA_b b)‖ ^ 2)) = …
  simp only [gd_eq_b, PC_eq_b, pN_eq_b, natt, norm_sub_rev (G.A _)]
  --> ⊢ rexp (… * Numerics.gd_b a b) * (∑ x ∈ range 5, Z x * att (Numerics.ge_b a + Numerics.ge_b b) (Numerics.pN_b a b t x) + ∑ x ∈ range G.n, G.c x * ov (G.a x) (Numerics.ge_b a + Numerics.ge_b b) (‖PC_b a b - G.A x‖ ^ 2)) = Numerics.pK_b a b * (∑ x ∈ range 5, Z x * att (Numerics.pE_b a b) (Numerics.pN_b a b t x) + …)
  rfl
lemma gM_ok_b (hF : Facts) : 0 < Numerics.gM_b ∧ Numerics.gM_b ≤ Numerics.gn_b := (hF.2.2.2.2.2.2.2.2.2.2.2.2.2.2.2.2.2.2.2.2.2.2.2.2.2.2.2.2.2.2.2.2.2.2.2.2.2.2.2.2.1)
lemma pix_b (hF : Facts) : PIX Numerics.gn_b Numerics.ix Numerics.pa_b Numerics.pb_b := (hF.2.2.2.2.2.2.2.2.2.2.2.2.2.2.2.2.2.2.2.2.2.2.2.2.2.2.2.2.2.2.2.2.2.2.2.2.2.2.2.2.2.2.1)
lemma orb_on_b (hF : Facts) : ∀ p < Numerics.gM_b, ∀ q < Numerics.gM_b, ip (orb_b p) (orb_b q) = if p = q then 1 else 0 := by
  have t0 p a : Numerics.gT_b 0 p a = Numerics.g0_b p a := by
    rw [Numerics.gT_b]
    --> ⊢ (if 0 = 0 then Numerics.g0_b p a else Numerics.gT_b (0 - 1) p a - (if 0 - 1 < p then Numerics.gG_b (0 - 1) p (0 - 1) / Numerics.gG_b (0 - 1) (0 - 1) (0 - 1) else 0) * Numerics.gT_b (0 - 1) (0 - 1) a) = Numerics.g0_b p a
    simp
  refine gram_schmidt ph_H1_b (G := Numerics.gG_b) (T := Numerics.gT_b) (fun p q => ?_) (fun k p q => ?_) (fun k p a => ?_) (hF.2.2.2.2.2.2.2.2.2.2.2.2.2.2.2.2.2.2.2.2.2.2.2.2.2.2.2.2.2.2.2.2.2.2.2.2.2.2.2.2.2.1) (fun _ _ => rfl)
  --> p q : ℕ
  --> ⊢ Numerics.gG_b 0 p q = T2 Numerics.gn_b (Numerics.gT_b 0) (fun a b => ip (ph_b a) (ph_b b)) p q
  · rw [Numerics.gG_b]
    simp [T2, t0, ph_ip_b, Numerics.gS1_b]
  --> k p q : ℕ
  --> ⊢ Numerics.gG_b (k + 1) p q = Numerics.gG_b k p q - gsm Numerics.gG_b k p * Numerics.gG_b k k q - gsm Numerics.gG_b k q * Numerics.gG_b k p k + gsm Numerics.gG_b k p * gsm Numerics.gG_b k q * Numerics.gG_b k k k
  · conv_lhs => rw [Numerics.gG_b]
    simp only [gsm, Nat.add_sub_cancel, Nat.succ_ne_zero, if_false, dite_false]
  --> k p a : ℕ
  --> ⊢ Numerics.gT_b (k + 1) p a = Numerics.gT_b k p a - gsm Numerics.gG_b k p * Numerics.gT_b k k a
  · conv_lhs => rw [Numerics.gT_b]
    --> ⊢ (if k + 1 = 0 then Numerics.g0_b p a else Numerics.gT_b (k + 1 - 1) p a - (if k + 1 - 1 < p then Numerics.gG_b (k + 1 - 1) p (k + 1 - 1) / Numerics.gG_b (k + 1 - 1) (k + 1 - 1) (k + 1 - 1) else 0) * Numerics.gT_b (k + 1 - 1) (k + 1 - 1) a) = …
    simp only [gsm, Nat.add_sub_cancel, Nat.succ_ne_zero, if_false, dite_false]

end
end

section
noncomputable section
open MeasureTheory Real Finset
lemma t4_eq_b (l k : ℕ) : Numerics.t4_b l k = HT Numerics.gn_b Numerics.gC_b Numerics.ix Numerics.pa_b Numerics.pb_b (fun k => HT Numerics.gn_b Numerics.gC_b Numerics.ix Numerics.pa_b Numerics.pb_b (fun j => Numerics.e0_b (max k j) (min k j)) l) k := rfl
lemma e0_eq_b (k l : ℕ) : Numerics.e0_b (max k l) (min k l) = Numerics.er_b (Numerics.pa_b k) (Numerics.pb_b k) (Numerics.pa_b l) (Numerics.pb_b l) ∨ Numerics.e0_b (max k l) (min k l) = Numerics.er_b (Numerics.pa_b l) (Numerics.pb_b l) (Numerics.pa_b k) (Numerics.pb_b k) := by
  rcases le_total l k with h | h
  --> h : l ≤ k
  · left
    --> ⊢ Numerics.e0_b (max k l) (min k l) = Numerics.er_b (Numerics.pa_b k) (Numerics.pb_b k) (Numerics.pa_b l) (Numerics.pb_b l)
    rw [max_eq_left h, min_eq_right h, Numerics.e0_b, if_pos h]
  --> h : k ≤ l
  · right
    --> ⊢ Numerics.e0_b (max k l) (min k l) = Numerics.er_b (Numerics.pa_b l) (Numerics.pb_b l) (Numerics.pa_b k) (Numerics.pb_b k)
    rw [max_eq_right h, min_eq_left h, Numerics.e0_b, if_pos h]
lemma t4_HI_b (hF : Facts) {R : Space × Space → ℝ} (hR : ∀ x y, R (x, y) = R (y, x))
    (H : ∀ a b c d, HI (fun z => R z * (ph_b a z.1 * ph_b b z.1 * (ph_b c z.2 * ph_b d z.2))) (Numerics.er_b a b c d))
    {p q r s : ℕ} (hp : p < Numerics.gM_b) (hq : q < Numerics.gM_b) (hr : r < Numerics.gM_b) (hs : s < Numerics.gM_b) :
    HI (fun z => R z * (orb_b p z.1 * orb_b q z.1 * (orb_b r z.2 * orb_b s z.2))) (Numerics.t4_b (Numerics.ix r s) (Numerics.ix p q)) := by
  have := (gM_ok_b hF).2
  --> this : Numerics.gM_b ≤ Numerics.gn_b
  rw [t4_eq_b]
  --> ⊢ HI … (HT Numerics.gn_b Numerics.gC_b Numerics.ix Numerics.pa_b Numerics.pb_b (fun k => HT Numerics.gn_b Numerics.gC_b Numerics.ix Numerics.pa_b Numerics.pb_b (fun j => Numerics.e0_b (max k j) (min k j)) (Numerics.ix r s)) (Numerics.ix p q))
  refine (pix_b hF).eri Numerics.gC_b R (e := fun k j => Numerics.e0_b (max k j) (min k j)) (fun k l => ?_) (by omega) (by omega) (by omega) (by omega)
  --> k l : ℕ
  --> ⊢ HI (fun z => R z * (ph_b (Numerics.pa_b k) z.1 * ph_b (Numerics.pb_b k) z.1 * (ph_b (Numerics.pa_b l) z.2 * ph_b (Numerics.pb_b l) z.2))) (Numerics.e0_b (max k l) (min k l))
  rcases e0_eq_b k l with h | h <;> rw [h]
  --> h : Numerics.e0_b (max k l) (min k l) = Numerics.er_b (Numerics.pa_b k) (Numerics.pb_b k) (Numerics.pa_b l) (Numerics.pb_b l)
  --> ⊢ HI … (Numerics.er_b (Numerics.pa_b k) (Numerics.pb_b k) (Numerics.pa_b l) (Numerics.pb_b l))
  · exact H ..
  --> h : Numerics.e0_b (max k l) (min k l) = Numerics.er_b (Numerics.pa_b l) (Numerics.pb_b l) (Numerics.pa_b k) (Numerics.pb_b k)
  --> ⊢ HI … (Numerics.er_b (Numerics.pa_b l) (Numerics.pb_b l) (Numerics.pa_b k) (Numerics.pb_b k))
  · exact HI.sym2 hR (f := fun x => ph_b (Numerics.pa_b l) x * ph_b (Numerics.pb_b l) x) (g := fun x => ph_b (Numerics.pa_b k) x * ph_b (Numerics.pb_b k) x) (H ..)

end
end

section
noncomputable section
open MeasureTheory Real Finset
def tt_b : ℝ := (Numerics.tN_b : ℝ) / 1000
def RG_b (l : ℕ) : GS := ⟨Numerics.rn_b l, Numerics.rc_b l, Numerics.ra_b l, fun j => NN tt_b (Numerics.rk_b l j)⟩
def VA_b (j : ℕ) : Space := P3 (((Numerics.vX_b j : ℝ) - 1073741824) / 1000000) (((Numerics.vY_b j : ℝ) - 1073741824) / 1000000) (((Numerics.vZ_b j : ℝ) - 1073741824) / 1000000)
def CV_b : GS := ⟨Numerics.vm_b, Numerics.vc_b, Numerics.va_b, VA_b⟩
lemma RG_ok_b (hF : Facts) {l : ℕ} (h : l < 7) : (RG_b l).ok := fun j hj => (hF.2.2.2.2.2.2.2.2.2.2.2.2.2.2.2.2.2.2.2.2.2.2.2.2.2.2.2.2.2.2.2.2.1) l h j (mem_range.1 hj)
lemma rm_GM_b (hF : Facts) {l : ℕ} (h : l < 7) (k : ℕ) : GM (Numerics.rm_b l k) := by
  refine GM.sum (T := fun j p s => if Numerics.rk_b l j = k then Numerics.mo p (Numerics.rc_b l j) (Numerics.ra_b l j) * exp (-Numerics.ra_b l j * s) else 0) (Numerics.rn_b l) fun j hj => ?_
  --> j : ℕ;  hj : j < Numerics.rn_b l
  --> ⊢ GM fun p s => if Numerics.rk_b l j = k then Numerics.mo p (Numerics.rc_b l j) (Numerics.ra_b l j) * rexp (-Numerics.ra_b l j * s) else 0
  by_cases e : Numerics.rk_b l j = k
  --> e : Numerics.rk_b l j = k
  · simp only [e, if_true]; /-> ⊢ GM fun p s => Numerics.mo p (Numerics.rc_b l j) (Numerics.ra_b l j) * rexp (-Numerics.ra_b l j * s) -/ exact GM.one _ ((hF.2.2.2.2.2.2.2.2.2.2.2.2.2.2.2.2.2.2.2.2.2.2.2.2.2.2.2.2.2.2.2.2.1) l h j hj)
  --> e : ¬Numerics.rk_b l j = k
  · simp only [e, if_false]; exact GM.zero
lemma rg_GM_b (hF : Facts) (i f : ℕ) (h : f < 3) : GM (Numerics.rg_b i f) := by
  unfold Numerics.rg_b
  --> ⊢ GM fun p s => Numerics.rm_b (if i < 5 then f + 1 else f + 4) i p s + Numerics.rm_b (if i < 5 ∧ 0 < f then 0 else 6) i p s
  exact (rm_GM_b hF (by split_ifs <;> omega) i).add (rm_GM_b hF (by split_ifs <;> omega) i)
lemma rt_TM_b (hF : Facts) (i f : ℕ) (h : f < 3) : TM (fun r p => Numerics.rt_b i r f p) (Numerics.rga_b i f) :=
  (TM.sg (Numerics.ral_b i f) (Numerics.rbe_b i f) (Numerics.rga_b i f)).add (rg_GM_b hF i f h)
lemma rad_b (hF : Facts) {i : ℕ} (hi : i < 6) {x : ℝ} (hx : 0 < x) : Qd (Numerics.rt_b i x 0 0) (Numerics.rt_b i x 1 0) (Numerics.rt_b i x 2 0) := by
  obtain ⟨p, e, c⟩ := (hF.2.2.2.2.2.2.2.2.2.2.2.2.2.2.2.2.2.2.2.2.2.2.2.2.2.2.2.2.2.2.2.2.2.2.1) i hi
  --> p : ∀ n < Numerics.rN_b i + 1, 0 < Numerics.rr_b i n
  --> e : 0 ≤ Numerics.rend_b i (Numerics.rr_b i 0) (Numerics.rr_b i (Numerics.rN_b i))
  --> c : ∀ n < Numerics.rN_b i, 0 ≤ Numerics.rcell_b i (Numerics.rr_b i n) (Numerics.rr_b i (n + 1))
  have t0 := rt_TM_b hF i 0 (by omega)
  --> t0 : TM (fun r p => Numerics.rt_b i r 0 p) (Numerics.rga_b i 0)
  have t1 := rt_TM_b hF i 1 (by omega)
  --> t1 : TM (fun r p => Numerics.rt_b i r 1 p) (Numerics.rga_b i 1)
  have t2 := rt_TM_b hF i 2 (by omega)
  --> t2 : TM (fun r p => Numerics.rt_b i r 2 p) (Numerics.rga_b i 2)
  simp only [Numerics.rend_b, le_min_iff] at e
  obtain ⟨⟨e1, e2⟩, e3, e4⟩ := e
  --> e2 : 0 ≤ Numerics.ok (2 * Numerics.ral_b i 0 / Numerics.rr_b i 0 + Numerics.rbe_b i 0) (2 * Numerics.ral_b i 1 / Numerics.rr_b i 0 + Numerics.rbe_b i 1) (2 * Numerics.ral_b i 2 / Numerics.rr_b i 0 + Numerics.rbe_b i 2)
  --> e3 : 0 ≤ Numerics.ok (Numerics.ral_b i 0) (Numerics.ral_b i 1) (Numerics.ral_b i 2)
  --> e4 : 0 ≤ Numerics.ok (Numerics.rga_b i 0 - Numerics.rt_b i (Numerics.rr_b i (Numerics.rN_b i)) 0 3) (Numerics.rga_b i 1 - Numerics.rt_b i (Numerics.rr_b i (Numerics.rN_b i)) 1 3) (|Numerics.rga_b i 2| + Numerics.rt_b i (Numerics.rr_b i (Numerics.rN_b i)) 2 3)
  rcases le_or_gt x (Numerics.rr_b i 0) with a | a
  --> a : x ≤ Numerics.rr_b i 0
  · have r0 := p 0 (by omega)
    --> r0 : 0 < Numerics.rr_b i 0
    generalize Numerics.rr_b i 0 = r at *
    --> r : ℝ
    --> e2 : 0 ≤ Numerics.ok (2 * Numerics.ral_b i 0 / r + Numerics.rbe_b i 0) (2 * Numerics.ral_b i 1 / r + Numerics.rbe_b i 1) (2 * Numerics.ral_b i 2 / r + Numerics.rbe_b i 2)
    --> a : x ≤ r;  r0 : 0 < r
    have s : x ^ 2 ≤ r ^ 2 := by gcongr
    have n := fun f h => (rg_GM_b hF i f h).near (sq_nonneg x) s (Numerics.sgm 0 (Numerics.ral_b i f) (Numerics.rbe_b i f) (Numerics.rga_b i f) (1 / r))
    --> n : ∀ f < 3, |Numerics.sgm 0 (Numerics.ral_b i f) (Numerics.rbe_b i f) (Numerics.rga_b i f) (1 / r) + Numerics.rg_b i f 0 (x ^ 2) - (Numerics.sgm 0 (Numerics.ral_b i f) (Numerics.rbe_b i f) (Numerics.rga_b i f) (1 / r) + Numerics.rg_b i f 0 0)| ≤ |Numerics.rg_b i f 1 0| * r ^ 2 + |Numerics.rg_b i f 2 0| * (r ^ 2) ^ 2
    have q := ok_pert e1 (n 0 (by omega)) (n 1 (by omega)) (n 2 (by omega))
    --> q : Qd (Numerics.sgm 0 (Numerics.ral_b i 0) (Numerics.rbe_b i 0) (Numerics.rga_b i 0) (1 / r) + Numerics.rg_b i 0 0 (x ^ 2)) (Numerics.sgm 0 (Numerics.ral_b i 1) (Numerics.rbe_b i 1) (Numerics.rga_b i 1) (1 / r) + Numerics.rg_b i 1 0 (x ^ 2)) (Numerics.sgm 0 (Numerics.ral_b i 2) (Numerics.rbe_b i 2) (Numerics.rga_b i 2) (1 / r) + Numerics.rg_b i 2 0 (x ^ 2))
    have y : 0 ≤ 1 / x - 1 / r := sub_nonneg.2 (one_div_le_one_div_of_le hx a)
    intro u v
    --> u v : ℝ
    --> ⊢ 0 ≤ Numerics.rt_b i x 0 0 * u ^ 2 + Numerics.rt_b i x 1 0 * v ^ 2 + 2 * Numerics.rt_b i x 2 0 * (u * v)
    refine (add_nonneg (add_nonneg (q u v) (mul_nonneg y (ok_qd e2 u v))) (mul_nonneg (sq_nonneg (1 / x - 1 / r)) (ok_qd e3 u v))).trans_eq ?_
    simp only [Numerics.rt_b, Numerics.sgm, if_true]
    ring
  --> a : Numerics.rr_b i 0 < x
  rcases lt_or_ge x (Numerics.rr_b i (Numerics.rN_b i)) with b | b
  --> b : x < Numerics.rr_b i (Numerics.rN_b i)
  · obtain ⟨n, hn, l, m⟩ := chain_cell (f := Numerics.rr_b i) _ a.le b
    --> n : ℕ;  hn : n < Numerics.rN_b i;  l : Numerics.rr_b i n ≤ x;  m : x ≤ Numerics.rr_b i (n + 1)
    exact t0.cell t1 t2 (p n (by omega)) l m (c n hn)
  --> b : Numerics.rr_b i (Numerics.rN_b i) ≤ x
  · have r0 := p (Numerics.rN_b i) (by omega)
    --> r0 : 0 < Numerics.rr_b i (Numerics.rN_b i)
    exact ok_pert e4 (t0 _ _ r0 b).2.1 (t1 _ _ r0 b).2.1 (t2 _ _ r0 b).2.1
lemma rm_six_b (k p : ℕ) (s : ℝ) : Numerics.rm_b 6 k p s = 0 := by simp [Numerics.rm_b, Numerics.rn_b]
lemma kern_b (hF : Facts) {x : ℝ} (hx : 0 < x) : 0 < Numerics.ka_b 5 + Numerics.rm_b 5 5 0 (x ^ 2) ∧ 1 / (Numerics.ka_b 5 + Numerics.rm_b 5 5 0 (x ^ 2)) ≤ 1 / x + Numerics.gam_b 5 + Numerics.rm_b 4 5 0 (x ^ 2) := by
  have h := rad_b hF (i := 5) (by omega) hx
  --> h : Qd (Numerics.rt_b 5 x 0 0) (Numerics.rt_b 5 x 1 0) (Numerics.rt_b 5 x 2 0)
  have e0 : Numerics.rt_b 5 x 0 0 = 1 / x + Numerics.gam_b 5 + Numerics.rm_b 4 5 0 (x ^ 2) := by simp [Numerics.rt_b, Numerics.sgm, Numerics.ral_b, Numerics.rbe_b, Numerics.rga_b, Numerics.rg_b, rm_six_b]
  have e1 : Numerics.rt_b 5 x 1 0 = Numerics.ka_b 5 + Numerics.rm_b 5 5 0 (x ^ 2) := by simp [Numerics.rt_b, Numerics.sgm, Numerics.ral_b, Numerics.rbe_b, Numerics.rga_b, Numerics.rg_b, rm_six_b]
  have e2 : Numerics.rt_b 5 x 2 0 = 1 := by simp [Numerics.rt_b, Numerics.sgm, Numerics.ral_b, Numerics.rbe_b, Numerics.rga_b, Numerics.rg_b, rm_six_b]
  rw [e2] at h
  --> h : Qd (Numerics.rt_b 5 x 0 0) (Numerics.rt_b 5 x 1 0) 1
  rw [← e0, ← e1]
  --> ⊢ 0 < Numerics.rt_b 5 x 1 0 ∧ 1 / Numerics.rt_b 5 x 1 0 ≤ Numerics.rt_b 5 x 0 0
  generalize Numerics.rt_b 5 x 0 0 = a at h
  --> a : ℝ;  h : Qd a (Numerics.rt_b 5 x 1 0) 1
  --> ⊢ 0 < Numerics.rt_b 5 x 1 0 ∧ 1 / Numerics.rt_b 5 x 1 0 ≤ a
  generalize Numerics.rt_b 5 x 1 0 = b at h
  --> b : ℝ;  h : Qd a b 1  ⊢ 0 < b ∧ 1 / b ≤ a
  have a0 : 0 ≤ a := by simpa using h 1 0
  have b0 : 0 < b := by
    by_contra k
    --> k : ¬0 < b  ⊢ False
    nlinarith [h 1 (-a - 1), mul_nonneg (neg_nonneg.2 (not_lt.1 k)) (sq_nonneg (-a - 1))]
  refine ⟨b0, sub_nonneg.1 ((h 1 (-1 / b)).trans_eq ?_)⟩
  --> ⊢ a * 1 ^ 2 + b * (-1 / b) ^ 2 + 2 * 1 * (1 * (-1 / b)) = a - 1 / b
  field_simp; ring
lemma RG_f_b {l : ℕ} (h : l < 4) (x : Space) : (RG_b l).f x = ∑ k ∈ range 5, Numerics.rm_b l k 0 (‖x - NN tt_b k‖ ^ 2) := by
  simp only [GS.f, RG_b, Numerics.rm_b]
  --> ⊢ ∑ i ∈ range (Numerics.rn_b l), Numerics.rc_b l i * ga (Numerics.ra_b l i) (NN tt_b (Numerics.rk_b l i)) x = ∑ k ∈ range 5, ∑ j ∈ range (Numerics.rn_b l), if Numerics.rk_b l j = k then Numerics.mo 0 (Numerics.rc_b l j) (Numerics.ra_b l j) * rexp (-Numerics.ra_b l j * ‖x - NN tt_b k‖ ^ 2) else 0
  rw [sum_comm]
  --> ⊢ … = ∑ y ∈ range (Numerics.rn_b l), ∑ x_1 ∈ range 5, if Numerics.rk_b l y = x_1 then Numerics.mo 0 (Numerics.rc_b l y) (Numerics.ra_b l y) * rexp (-Numerics.ra_b l y * ‖x - NN tt_b x_1‖ ^ 2) else 0
  refine sum_congr rfl fun j _ => ?_
  --> j : ℕ;  x✝ : j ∈ range (Numerics.rn_b l)
  --> ⊢ Numerics.rc_b l j * ga (Numerics.ra_b l j) (NN tt_b (Numerics.rk_b l j)) x = ∑ x_1 ∈ range 5, if Numerics.rk_b l j = x_1 then Numerics.mo 0 (Numerics.rc_b l j) (Numerics.ra_b l j) * rexp (-Numerics.ra_b l j * ‖x - NN tt_b x_1‖ ^ 2) else 0
  have : Numerics.rk_b l j < 5 := by rw [Numerics.rk_b, if_pos h]; /-> ⊢ (if l = 0 then j else Numerics.rk0_b l j) % 5 < 5 -/ omega
  rw [sum_ite_eq, if_pos (mem_range.2 this)]
  --> ⊢ … = … * rexp (-Numerics.ra_b l j * ‖x - NN tt_b (Numerics.rk_b l j)‖ ^ 2)
  simp [Numerics.mo, ga]
def uF_b (q : ℕ) (x y z : ℝ) : ℝ := (if q = 0 then Numerics.kap_b - ∑ i ∈ range 5, Numerics.ka_b i else Numerics.eta_b) + ∑ j ∈ range Numerics.vn_b, Numerics.uc_b q j * exp (-Numerics.ua_b j * Numerics.dq x y z (Numerics.vX_b j) (Numerics.vY_b j) (Numerics.vZ_b j))
lemma ua_pos_b (hF : Facts) {j : ℕ} (h : j ∈ range Numerics.vn_b) : 0 < Numerics.ua_b j := div_pos ((hF.2.2.2.2.2.2.2.2.2.2.2.2.2.2.2.2.2.2.2.2.2.2.2.2.2.2.2.2.2.2.2.2.2.2.2.1).2 j (mem_range.1 h)).1 (by norm_num)
lemma ucell_b (hF : Facts) (q : ℕ) {x0 x1 y0 y1 z0 z1 : ℕ} {a b c : ℝ} (a0 : x0 ≤ a) (a1 : a ≤ x1) (b0 : y0 ≤ b) (b1 : b ≤ y1) (c0 : z0 ≤ c) (c1 : c ≤ z1) : Numerics.uk_b q + Numerics.ulb_b q x0 x1 y0 y1 z0 z1 ≤ uF_b q a b c := by
  unfold Numerics.ulb_b
  extract_lets x y z hx hy hz hh N W K
  --> x y z hx hy hz hh : ℝ;  N : ℕ → ℕ;  W : ℕ → ℝ;  K : ℝ → ℝ  ⊢ (long)
  have h1 : |2 * (a - x)| ≤ hx := by simp only [x, hx, abs_le]; constructor <;> linarith
  have h2 : |2 * (b - y)| ≤ hy := by simp only [y, hy, abs_le]; constructor <;> linarith
  have h3 : |2 * (c - z)| ≤ hz := by simp only [z, hz, abs_le]; constructor <;> linarith
  have k : ∀ j ∈ range Numerics.vn_b, min (Numerics.uc_b q j) 0 * exp (-Numerics.ua_b j * (Numerics.vr_b q j : ℝ) ^ 2) + (if N j = 0 then 0 else W j * (if 0 ≤ Numerics.uc_b q j then 1 - Numerics.ua_b j * hh else K (Numerics.ua_b j * (hx * |x - Numerics.vX_b j| + hy * |y - Numerics.vY_b j| + hz * |z - Numerics.vZ_b j|)))) - (2 * (a - x)) * (if N j = 0 then 0 else W j * Numerics.ua_b j * (x - Numerics.vX_b j)) - (2 * (b - y)) * (if N j = 0 then 0 else W j * Numerics.ua_b j * (y - Numerics.vY_b j)) - (2 * (c - z)) * (if N j = 0 then 0 else W j * Numerics.ua_b j * (z - Numerics.vZ_b j)) ≤ Numerics.uc_b q j * exp (-Numerics.ua_b j * Numerics.dq a b c (Numerics.vX_b j) (Numerics.vY_b j) (Numerics.vZ_b j)) := by
    intro j hj
    --> j : ℕ;  hj : j ∈ range Numerics.vn_b
    by_cases e : N j = 0
    --> e : N j = 0
    · simp only [e, if_true, mul_zero, sub_zero, add_zero]
      --> ⊢ min (Numerics.uc_b q j) 0 * rexp (-Numerics.ua_b j * ↑(Numerics.vr_b q j) ^ 2) ≤ Numerics.uc_b q j * rexp (-Numerics.ua_b j * Numerics.dq a b c ↑(Numerics.vX_b j) ↑(Numerics.vY_b j) ↑(Numerics.vZ_b j))
      refine far_lb _ (ua_pos_b hF hj) ?_
      --> ⊢ ↑(Numerics.vr_b q j) ^ 2 ≤ Numerics.dq a b c ↑(Numerics.vX_b j) ↑(Numerics.vY_b j) ↑(Numerics.vZ_b j)
      have := (Nat.cast_le (α := ℝ)).2 (Nat.le_of_sub_eq_zero e)
      --> this : ↑(Numerics.vr_b q j * Numerics.vr_b q j) ≤ ↑(Numerics.gap x0 x1 (Numerics.vX_b j) + Numerics.gap y0 y1 (Numerics.vY_b j) + Numerics.gap z0 z1 (Numerics.vZ_b j))
      push_cast at this
      --> this : ↑(Numerics.vr_b q j) * ↑(Numerics.vr_b q j) ≤ ↑(Numerics.gap x0 x1 (Numerics.vX_b j)) + ↑(Numerics.gap y0 y1 (Numerics.vY_b j)) + ↑(Numerics.gap z0 z1 (Numerics.vZ_b j))
      unfold Numerics.dq
      --> ⊢ ↑(Numerics.vr_b q j) ^ 2 ≤ (a - ↑(Numerics.vX_b j)) ^ 2 + (b - ↑(Numerics.vY_b j)) ^ 2 + (c - ↑(Numerics.vZ_b j)) ^ 2
      linarith [gap_le (Numerics.vX_b j) a0 a1, gap_le (Numerics.vY_b j) b0 b1, gap_le (Numerics.vZ_b j) c0 c1]
    --> e : ¬N j = 0
    · have := near_lb (Numerics.uc_b q j) (Numerics.vX_b j) (Numerics.vY_b j) (Numerics.vZ_b j) (ua_pos_b hF hj) h1 h2 h3
      have m := mul_nonpos_of_nonpos_of_nonneg (min_le_right (Numerics.uc_b q j) 0) (exp_pos (-Numerics.ua_b j * (Numerics.vr_b q j : ℝ) ^ 2)).le
      --> m : min (Numerics.uc_b q j) 0 * rexp (-Numerics.ua_b j * ↑(Numerics.vr_b q j) ^ 2) ≤ 0
      simp only [W, K, hh, e, if_false]
      linarith
  have s := sum_le_sum k
  simp only [sum_sub_distrib, sum_add_distrib, ← mul_sum] at s
  have g : ∀ {c e : ℝ}, |c| ≤ e → ∀ w, c * w ≤ e * |w| := fun h w => by have := mul_ge_of_abs h (-w); rw [abs_neg] at this; linarith
  unfold Numerics.uk_b uF_b
  linarith [g h1 (∑ j ∈ range Numerics.vn_b, if N j = 0 then 0 else W j * Numerics.ua_b j * (x - Numerics.vX_b j)), g h2 (∑ j ∈ range Numerics.vn_b, if N j = 0 then 0 else W j * Numerics.ua_b j * (y - Numerics.vY_b j)), g h3 (∑ j ∈ range Numerics.vn_b, if N j = 0 then 0 else W j * Numerics.ua_b j * (z - Numerics.vZ_b j))]
lemma uck_ok_b (hF : Facts) (q : ℕ) {a b c : ℝ} (d : ℕ) : ∀ {x0 x1 y0 y1 z0 z1 : ℕ}, Numerics.uck_b q d x0 x1 y0 y1 z0 z1 = 0 → x0 ≤ a → a ≤ x1 → y0 ≤ b → b ≤ y1 → z0 ≤ c → c ≤ z1 → 0 ≤ uF_b q a b c := by
  induction d with
  --> ⊢ ∀ {x0 x1 y0 y1 z0 z1 : ℕ}, Numerics.uck_b q 0 x0 x1 y0 y1 z0 z1 = 0 → …
  | zero => intro _ _ _ _ _ _ h; rw [Numerics.uck_b] at h; /-> ⊢ ↑x0✝ ≤ a → a ≤ ↑x1✝ → ↑y0✝ ≤ b → b ≤ ↑y1✝ → ↑z0✝ ≤ c → c ≤ ↑z1✝ → 0 ≤ uF_b q a b c -/ simp at h
  | succ d ih =>
    --> ih : ∀ {x0 x1 y0 y1 z0 z1 : ℕ}, Numerics.uck_b q d x0 x1 y0 y1 z0 z1 = 0 → ↑x0 ≤ a → a ≤ ↑x1 → ↑y0 ≤ b → b ≤ ↑y1 → ↑z0 ≤ c → c ≤ ↑z1 → 0 ≤ uF_b q a b c
    --> ⊢ ∀ {x0 x1 y0 y1 z0 z1 : ℕ}, Numerics.uck_b q (d + 1) x0 x1 y0 y1 z0 z1 = 0 → …
    intro x0 x1 y0 y1 z0 z1 h a0 a1 b0 b1 c0 c1
    --> x0 x1 y0 y1 z0 z1 : ℕ;  h : Numerics.uck_b q (d + 1) x0 x1 y0 y1 z0 z1 = 0;  a0 : ↑x0 ≤ a
    --> a1 : a ≤ ↑x1;  b0 : ↑y0 ≤ b;  b1 : b ≤ ↑y1;  c0 : ↑z0 ≤ c;  c1 : c ≤ ↑z1
    rw [Numerics.uck_b, if_neg (by omega), Nat.add_sub_cancel] at h
    split_ifs at h with k
    --> k : 0 ≤ Numerics.uk_b q + Numerics.ulb_b q x0 x1 y0 y1 z0 z1;  h : 0 = 0
    · exact k.trans (ucell_b hF q a0 a1 b0 b1 c0 c1)
    --> k : ¬0 ≤ Numerics.uk_b q + Numerics.ulb_b q x0 x1 y0 y1 z0 z1
    --> h✝ : y1 - y0 ≤ x1 - x0 ∧ z1 - z0 ≤ x1 - x0
    --> h : Numerics.uck_b q d x0 ((x0 + x1) / 2) y0 y1 z0 z1 + Numerics.uck_b q d ((x0 + x1) / 2) x1 y0 y1 z0 z1 = 0
    all_goals obtain ⟨l, r⟩ := Nat.add_eq_zero_iff.1 h
    --> l : Numerics.uck_b q d x0 ((x0 + x1) / 2) y0 y1 z0 z1 = 0
    --> r : Numerics.uck_b q d ((x0 + x1) / 2) x1 y0 y1 z0 z1 = 0
    · exact (le_total _ _).elim (fun m => ih l a0 m b0 b1 c0 c1) fun m => ih r m a1 b0 b1 c0 c1
    --> h✝¹ : ¬(y1 - y0 ≤ x1 - x0 ∧ z1 - z0 ≤ x1 - x0);  h✝ : z1 - z0 ≤ y1 - y0
    --> h : Numerics.uck_b q d x0 x1 y0 ((y0 + y1) / 2) z0 z1 + Numerics.uck_b q d x0 x1 ((y0 + y1) / 2) y1 z0 z1 = 0
    --> l : Numerics.uck_b q d x0 x1 y0 ((y0 + y1) / 2) z0 z1 = 0
    --> r : Numerics.uck_b q d x0 x1 ((y0 + y1) / 2) y1 z0 z1 = 0
    · exact (le_total _ _).elim (fun m => ih l a0 a1 b0 m c0 c1) fun m => ih r a0 a1 m b1 c0 c1
    --> h✝¹ : ¬(y1 - y0 ≤ x1 - x0 ∧ z1 - z0 ≤ x1 - x0);  h✝ : ¬z1 - z0 ≤ y1 - y0
    --> h : Numerics.uck_b q d x0 x1 y0 y1 z0 ((z0 + z1) / 2) + Numerics.uck_b q d x0 x1 y0 y1 ((z0 + z1) / 2) z1 = 0
    --> l : Numerics.uck_b q d x0 x1 y0 y1 z0 ((z0 + z1) / 2) = 0
    --> r : Numerics.uck_b q d x0 x1 y0 y1 ((z0 + z1) / 2) z1 = 0
    · exact (le_total _ _).elim (fun m => ih l a0 a1 b0 b1 c0 m) fun m => ih r a0 a1 b0 b1 m c1
lemma uF_nn_b (hF : Facts) {q : ℕ} (hq : q < 2) (a b c : ℝ) : 0 ≤ uF_b q a b c := by
  wlog a0 : 1073741824 ≤ a generalizing a
  --> this : ∀ (a : ℝ), 1073741824 ≤ a → 0 ≤ uF_b q a b c;  a0 : ¬1073741824 ≤ a
  · refine (this (2147483648 - a) (by linarith)).trans_eq (congrArg (_ + ·) (sum_invol (p := Numerics.px_b) fun j hj => ?_))
    --> j : ℕ;  hj : j < Numerics.vn_b
    --> ⊢ Numerics.px_b j < Numerics.vn_b ∧ Numerics.px_b (Numerics.px_b j) = j ∧ Numerics.uc_b q j * rexp (-Numerics.ua_b j * Numerics.dq (2147483648 - a) b c ↑(Numerics.vX_b j) ↑(Numerics.vY_b j) ↑(Numerics.vZ_b j)) = Numerics.uc_b q (Numerics.px_b j) * rexp (-Numerics.ua_b (Numerics.px_b j) * Numerics.dq a b c ↑(Numerics.vX_b (Numerics.px_b j)) ↑(Numerics.vY_b (Numerics.px_b j)) ↑(Numerics.vZ_b (Numerics.px_b j)))
    obtain ⟨h1, h2, h3, h4, h5, h6, h7, h8⟩ := (hF.2.2.2.2.2.2.2.2.2.2.2.2.2.2.2.2.2.2.2.2.2.2.2.2.2.2.2.2.2.2.2.2.2.2.2.2.1) j hj
    --> h1 : Numerics.px_b j < Numerics.vn_b;  h2 : Numerics.px_b (Numerics.px_b j) = j
    --> h3 : Numerics.px_b j / Numerics.vm_b = j / Numerics.vm_b
    --> h4 : Numerics.vc_b (Numerics.px_b j) = Numerics.vc_b j
    --> h5 : Numerics.va_b (Numerics.px_b j) = Numerics.va_b j
    --> h6 : Numerics.vX_b (Numerics.px_b j) + Numerics.vX_b j = 2147483648
    --> h7 : Numerics.vY_b (Numerics.px_b j) = Numerics.vY_b j
    --> h8 : Numerics.vZ_b (Numerics.px_b j) = Numerics.vZ_b j
    refine ⟨h1, h2, ?_⟩
    --> ⊢ Numerics.uc_b q j * rexp (-Numerics.ua_b j * Numerics.dq (2147483648 - a) b c ↑(Numerics.vX_b j) ↑(Numerics.vY_b j) ↑(Numerics.vZ_b j)) = Numerics.uc_b q (Numerics.px_b j) * rexp (-Numerics.ua_b (Numerics.px_b j) * Numerics.dq a b c ↑(Numerics.vX_b (Numerics.px_b j)) ↑(Numerics.vY_b (Numerics.px_b j)) ↑(Numerics.vZ_b (Numerics.px_b j)))
    have : (Numerics.vX_b (Numerics.px_b j) : ℝ) = 2147483648 - Numerics.vX_b j := eq_sub_of_add_eq (by exact_mod_cast h6)
    simp only [Numerics.uc_b, Numerics.ua_b, h3, h4, h5, h7, h8, this, Numerics.dq]
    congr 3; /-> ⊢ (2147483648 - a - ↑(Numerics.vX_b j)) ^ 2 + (b - ↑(Numerics.vY_b j)) ^ 2 + (c - ↑(Numerics.vZ_b j)) ^ 2 = (a - (2147483648 - ↑(Numerics.vX_b j))) ^ 2 + (b - ↑(Numerics.vY_b j)) ^ 2 + (c - ↑(Numerics.vZ_b j)) ^ 2 -/ ring
  --> a0 : 1073741824 ≤ a
  wlog b0 : 1073741824 ≤ b generalizing b
  --> this : ∀ (b : ℝ), 1073741824 ≤ b → 0 ≤ uF_b q a b c;  b0 : ¬1073741824 ≤ b
  · refine (this (2147483648 - b) (by linarith)).trans_eq (congrArg (_ + ·) (sum_invol (p := Numerics.py_b) fun j hj => ?_))
    --> j : ℕ;  hj : j < Numerics.vn_b
    --> ⊢ Numerics.py_b j < Numerics.vn_b ∧ Numerics.py_b (Numerics.py_b j) = j ∧ Numerics.uc_b q j * rexp (-Numerics.ua_b j * Numerics.dq a (2147483648 - b) c ↑(Numerics.vX_b j) ↑(Numerics.vY_b j) ↑(Numerics.vZ_b j)) = Numerics.uc_b q (Numerics.py_b j) * rexp (-Numerics.ua_b (Numerics.py_b j) * Numerics.dq a b c ↑(Numerics.vX_b (Numerics.py_b j)) ↑(Numerics.vY_b (Numerics.py_b j)) ↑(Numerics.vZ_b (Numerics.py_b j)))
    obtain ⟨h1, h2, h3, h4, h5, h6, h7, h8⟩ := (hF.2.2.2.2.2.2.2.2.2.2.2.2.2.2.2.2.2.2.2.2.2.2.2.2.2.2.2.2.2.2.2.2.2.2.2.2.2.1) j hj
    --> h1 : Numerics.py_b j < Numerics.vn_b;  h2 : Numerics.py_b (Numerics.py_b j) = j
    --> h3 : Numerics.py_b j / Numerics.vm_b = j / Numerics.vm_b
    --> h4 : Numerics.vc_b (Numerics.py_b j) = Numerics.vc_b j
    --> h5 : Numerics.va_b (Numerics.py_b j) = Numerics.va_b j
    --> h6 : Numerics.vY_b (Numerics.py_b j) + Numerics.vY_b j = 2147483648
    --> h7 : Numerics.vX_b (Numerics.py_b j) = Numerics.vX_b j
    --> h8 : Numerics.vZ_b (Numerics.py_b j) = Numerics.vZ_b j
    refine ⟨h1, h2, ?_⟩
    --> ⊢ Numerics.uc_b q j * rexp (-Numerics.ua_b j * Numerics.dq a (2147483648 - b) c ↑(Numerics.vX_b j) ↑(Numerics.vY_b j) ↑(Numerics.vZ_b j)) = Numerics.uc_b q (Numerics.py_b j) * rexp (-Numerics.ua_b (Numerics.py_b j) * Numerics.dq a b c ↑(Numerics.vX_b (Numerics.py_b j)) ↑(Numerics.vY_b (Numerics.py_b j)) ↑(Numerics.vZ_b (Numerics.py_b j)))
    have : (Numerics.vY_b (Numerics.py_b j) : ℝ) = 2147483648 - Numerics.vY_b j := eq_sub_of_add_eq (by exact_mod_cast h6)
    simp only [Numerics.uc_b, Numerics.ua_b, h3, h4, h5, h7, h8, this, Numerics.dq]
    congr 3; /-> ⊢ (a - ↑(Numerics.vX_b j)) ^ 2 + (2147483648 - b - ↑(Numerics.vY_b j)) ^ 2 + (c - ↑(Numerics.vZ_b j)) ^ 2 = (a - ↑(Numerics.vX_b j)) ^ 2 + (b - (2147483648 - ↑(Numerics.vY_b j))) ^ 2 + (c - ↑(Numerics.vZ_b j)) ^ 2 -/ ring
  --> b0 : 1073741824 ≤ b
  obtain ⟨k, o, u⟩ := (hF.2.2.2.2.2.2.2.2.2.2.2.2.2.2.2.2.2.2.2.2.2.2.2.2.2.2.2.2.2.2.2.2.2.2.2.2.2.2.2.1) q hq
  --> k : 0 ≤ Numerics.uk_b q
  --> o : ∀ j < Numerics.vn_b, Numerics.vX_b j + Numerics.vr_b q j ≤ 2147483648 ∧ Numerics.vY_b j + Numerics.vr_b q j ≤ 2147483648 ∧ Numerics.vZ_b j + Numerics.vr_b q j ≤ Numerics.zg_b q 12 ∧ Numerics.zg_b q 0 + Numerics.vr_b q j ≤ Numerics.vZ_b j
  --> u : ∀ i < 12, Numerics.uck_b q 100 1073741824 2147483648 1073741824 2147483648 (Numerics.zg_b q i) (Numerics.zg_b q (i + 1)) = 0
  by_cases h : a ≤ 2147483648 ∧ b ≤ 2147483648 ∧ (Numerics.zg_b q 0 : ℝ) ≤ c ∧ c < Numerics.zg_b q 12
  --> h : a ≤ 2147483648 ∧ b ≤ 2147483648 ∧ ↑(Numerics.zg_b q 0) ≤ c ∧ c < ↑(Numerics.zg_b q 12)
  · obtain ⟨n, hn, l, m⟩ := chain_cell (f := fun i => (Numerics.zg_b q i : ℝ)) 12 h.2.2.1 h.2.2.2
    --> n : ℕ;  hn : n < 12;  l : ↑(Numerics.zg_b q n) ≤ c;  m : c ≤ ↑(Numerics.zg_b q (n + 1))
    exact uck_ok_b hF q _ (u n hn) (by exact_mod_cast a0) (by exact_mod_cast h.1) (by exact_mod_cast b0) (by exact_mod_cast h.2.1) l m
  --> h : ¬(a ≤ 2147483648 ∧ b ≤ 2147483648 ∧ ↑(Numerics.zg_b q 0) ≤ c ∧ c < ↑(Numerics.zg_b q 12))
  · refine k.trans (add_le_add le_rfl (sum_le_sum fun j hj => far_lb _ (ua_pos_b hF hj) ?_))
    --> j : ℕ;  hj : j ∈ range Numerics.vn_b
    --> ⊢ ↑(Numerics.vr_b q j) ^ 2 ≤ Numerics.dq a b c ↑(Numerics.vX_b j) ↑(Numerics.vY_b j) ↑(Numerics.vZ_b j)
    have o := o j (mem_range.1 hj)
    --> o : Numerics.vX_b j + Numerics.vr_b q j ≤ 2147483648 ∧ Numerics.vY_b j + Numerics.vr_b q j ≤ 2147483648 ∧ Numerics.vZ_b j + Numerics.vr_b q j ≤ Numerics.zg_b q 12 ∧ Numerics.zg_b q 0 + Numerics.vr_b q j ≤ Numerics.vZ_b j
    simp only [← Nat.cast_le (α := ℝ)] at o
    --> o : ↑(Numerics.vX_b j + Numerics.vr_b q j) ≤ ↑2147483648 ∧ ↑(Numerics.vY_b j + Numerics.vr_b q j) ≤ ↑2147483648 ∧ ↑(Numerics.vZ_b j + Numerics.vr_b q j) ≤ ↑(Numerics.zg_b q 12) ∧ ↑(Numerics.zg_b q 0 + Numerics.vr_b q j) ≤ ↑(Numerics.vZ_b j)
    push_cast at o
    --> o : ↑(Numerics.vX_b j) + ↑(Numerics.vr_b q j) ≤ 2147483648 ∧ ↑(Numerics.vY_b j) + ↑(Numerics.vr_b q j) ≤ 2147483648 ∧ ↑(Numerics.vZ_b j) + ↑(Numerics.vr_b q j) ≤ ↑(Numerics.zg_b q 12) ∧ ↑(Numerics.zg_b q 0) + ↑(Numerics.vr_b q j) ≤ ↑(Numerics.vZ_b j)
    obtain ⟨o1, o2, o3, o4⟩ := o
    --> o : ∀ j < Numerics.vn_b, Numerics.vX_b j + Numerics.vr_b q j ≤ 2147483648 ∧ Numerics.vY_b j + Numerics.vr_b q j ≤ 2147483648 ∧ Numerics.vZ_b j + Numerics.vr_b q j ≤ Numerics.zg_b q 12 ∧ Numerics.zg_b q 0 + Numerics.vr_b q j ≤ Numerics.vZ_b j
    --> o1 : ↑(Numerics.vX_b j) + ↑(Numerics.vr_b q j) ≤ 2147483648
    --> o2 : ↑(Numerics.vY_b j) + ↑(Numerics.vr_b q j) ≤ 2147483648
    --> o3 : ↑(Numerics.vZ_b j) + ↑(Numerics.vr_b q j) ≤ ↑(Numerics.zg_b q 12)
    --> o4 : ↑(Numerics.zg_b q 0) + ↑(Numerics.vr_b q j) ≤ ↑(Numerics.vZ_b j)
    have g : ∀ w : ℝ, Numerics.vr_b q j ≤ w → (Numerics.vr_b q j : ℝ) ^ 2 ≤ w ^ 2 := fun w h => by gcongr
    simp only [not_and_or, not_le, not_lt] at h
    --> h : 2147483648 < a ∨ 2147483648 < b ∨ c < ↑(Numerics.zg_b q 0) ∨ ↑(Numerics.zg_b q 12) ≤ c
    have s1 := sq_nonneg (a - Numerics.vX_b j)
    --> s1 : 0 ≤ (a - ↑(Numerics.vX_b j)) ^ 2
    have s2 := sq_nonneg (b - Numerics.vY_b j)
    --> s2 : 0 ≤ (b - ↑(Numerics.vY_b j)) ^ 2
    have s3 := sq_nonneg (c - Numerics.vZ_b j)
    --> s3 : 0 ≤ (c - ↑(Numerics.vZ_b j)) ^ 2
    unfold Numerics.dq
    --> ⊢ ↑(Numerics.vr_b q j) ^ 2 ≤ (a - ↑(Numerics.vX_b j)) ^ 2 + (b - ↑(Numerics.vY_b j)) ^ 2 + (c - ↑(Numerics.vZ_b j)) ^ 2
    rcases h with h | h | h | h
    --> h : 2147483648 < a
    · linarith [g (a - Numerics.vX_b j) (by linarith)]
    --> h : 2147483648 < b
    · linarith [g (b - Numerics.vY_b j) (by linarith)]
    --> h : c < ↑(Numerics.zg_b q 0)
    · linarith [g (Numerics.vZ_b j - c) (by linarith)]
    --> h : ↑(Numerics.zg_b q 12) ≤ c
    · linarith [g (c - Numerics.vZ_b j) (by linarith)]
lemma uF_sp_b (hF : Facts) {q : ℕ} (hq : q < 2) (x : Space) : 0 ≤ (if q = 0 then Numerics.kap_b - ∑ i ∈ range 5, Numerics.ka_b i else Numerics.eta_b) + ∑ j ∈ range (Numerics.vm_b + Numerics.rn_b 2), Numerics.uc_b q j * ga (Numerics.va_b j) (VA_b j) x := by
  refine (uF_nn_b hF hq (1073741824 + 1000000 * x 0) (1073741824 + 1000000 * x 1) (1073741824 + 1000000 * x 2)).trans_eq (congrArg (_ + ·) (sum_congr rfl fun j _ => ?_))
  --> j : ℕ;  x✝ : j ∈ range Numerics.vn_b
  --> ⊢ Numerics.uc_b q j * rexp (-Numerics.ua_b j * Numerics.dq (1073741824 + 1000000 * x.ofLp 0) (1073741824 + 1000000 * x.ofLp 1) (1073741824 + 1000000 * x.ofLp 2) ↑(Numerics.vX_b j) ↑(Numerics.vY_b j) ↑(Numerics.vZ_b j)) = …
  conv_rhs => rw [P3_eta x]
  --> ⊢ … = Numerics.uc_b q j * ga (Numerics.va_b j) (VA_b j) (P3 (x.ofLp 0) (x.ofLp 1) (x.ofLp 2))
  simp only [ga, VA_b, P3_d, dq, Numerics.dq, Numerics.ua_b]
  congr 2; ring
lemma CV_pos_b (hF : Facts) {j : ℕ} (h : j < Numerics.vm_b) : 0 < Numerics.va_b j ∧ 0 < Numerics.vc_b j := by
  have := (hF.2.2.2.2.2.2.2.2.2.2.2.2.2.2.2.2.2.2.2.2.2.2.2.2.2.2.2.2.2.2.2.2.2.2.2.1).2 j (by unfold Numerics.vn_b; /-> ⊢ j < Numerics.vm_b + Numerics.rn_b 2 -/ omega)
  --> this : 0 < Numerics.va_b j ∧ (Numerics.vm_b ≤ j ∨ 0 < Numerics.vc_b j)
  exact ⟨this.1, this.2.resolve_left (by omega)⟩
lemma CV_eta_b (hF : Facts) (x : Space) : ∑ j ∈ range Numerics.vm_b, Numerics.vc_b j * (5 / (8 * Numerics.va_b j)) * ga (Numerics.va_b j) (VA_b j) x ≤ Numerics.eta_b := by
  have h := uF_sp_b hF (q := 1) (by omega) x
  --> h : 0 ≤ (if 1 = 0 then Numerics.kap_b - ∑ i ∈ range 5, Numerics.ka_b i else Numerics.eta_b) + ∑ j ∈ range (Numerics.vm_b + Numerics.rn_b 2), Numerics.uc_b 1 j * ga (Numerics.va_b j) (VA_b j) x
  have m := (hF.2.2.2.2.2.2.2.2.2.2.2.2.2.2.2.2.2.2.2.2.2.2.2.2.2.2.2.2.2.2.2.2.2.2.2.1).1
  --> m : 0 < Numerics.vm_b
  rw [if_neg (by omega), sum_range_add, sum_eq_zero (s := range (Numerics.rn_b 2)), sum_congr rfl (g := fun j => -(Numerics.vc_b j * (5 / (8 * Numerics.va_b j)) * ga (Numerics.va_b j) (VA_b j) x)), sum_neg_distrib] at h
  --> h : 0 ≤ Numerics.eta_b + (-∑ x_1 ∈ range Numerics.vm_b, Numerics.vc_b x_1 * (5 / (8 * Numerics.va_b x_1)) * ga (Numerics.va_b x_1) (VA_b x_1) x + 0)
  · linarith
  --> h : 0 ≤ Numerics.eta_b + (∑ x_1 ∈ range Numerics.vm_b, Numerics.uc_b 1 x_1 * ga (Numerics.va_b x_1) (VA_b x_1) x + 0)
  --> ⊢ ∀ x_1 ∈ range Numerics.vm_b, Numerics.uc_b 1 x_1 * ga (Numerics.va_b x_1) (VA_b x_1) x = -(Numerics.vc_b x_1 * (5 / (8 * Numerics.va_b x_1)) * ga (Numerics.va_b x_1) (VA_b x_1) x)
  · intro j hj; rw [Numerics.uc_b, if_neg (by omega), if_pos (Nat.div_eq_of_lt (mem_range.1 hj))]; /-> j : ℕ;  hj : j ∈ range Numerics.vm_b  ⊢ -Numerics.vc_b j * (5 / (8 * Numerics.va_b j)) * ga (Numerics.va_b j) (VA_b j) x = -(Numerics.vc_b j * (5 / (8 * Numerics.va_b j)) * ga (Numerics.va_b j) (VA_b j) x) -/ ring
  --> h : 0 ≤ Numerics.eta_b + (∑ x_1 ∈ range Numerics.vm_b, Numerics.uc_b 1 x_1 * ga (Numerics.va_b x_1) (VA_b x_1) x + ∑ x_1 ∈ range (Numerics.rn_b 2), Numerics.uc_b 1 (Numerics.vm_b + x_1) * ga (Numerics.va_b (Numerics.vm_b + x_1)) (VA_b (Numerics.vm_b + x_1)) x)
  --> ⊢ ∀ x_1 ∈ range (Numerics.rn_b 2), Numerics.uc_b 1 (Numerics.vm_b + x_1) * ga (Numerics.va_b (Numerics.vm_b + x_1)) (VA_b (Numerics.vm_b + x_1)) x = 0
  · intro j hj; /-> j : ℕ;  hj : j ∈ range (Numerics.rn_b 2)  ⊢ Numerics.uc_b 1 (Numerics.vm_b + j) * ga (Numerics.va_b (Numerics.vm_b + j)) (VA_b (Numerics.vm_b + j)) x = 0 -/ rw [Numerics.uc_b, if_neg (by omega), if_neg (by rw [Nat.div_eq_zero_iff]; omega), zero_mul]
lemma NN_eq_b (k : ℕ) : NN tt_b k = P3 ((Numerics.tN_b : ℝ) * Numerics.NXi k / 1000000) 0 ((Numerics.tN_b : ℝ) * Numerics.NZi k / 1000000) := by
  rw [P3_NN]
  --> ⊢ P3 (tt_b * NX k) 0 (tt_b * NZ k) = …
  congr 1 <;> simp only [tt_b, NX, NZ, Numerics.NXi, Numerics.NZi] <;> split_ifs <;> ring
lemma CV_cov_b (hF : Facts) (x : Space) : ∑ i ∈ range 5, Numerics.ka_b i + (RG_b 2).f x ≤ Numerics.kap_b + CV_b.f x := by
  have h := uF_sp_b hF (q := 0) (by omega) x
  --> h : 0 ≤ (if 0 = 0 then Numerics.kap_b - ∑ i ∈ range 5, Numerics.ka_b i else Numerics.eta_b) + ∑ j ∈ range (Numerics.vm_b + Numerics.rn_b 2), Numerics.uc_b 0 j * ga (Numerics.va_b j) (VA_b j) x
  simp only [Numerics.uc_b, if_true] at h
  --> h : 0 ≤ … + ∑ x_1 ∈ …, Numerics.vc_b x_1 * ga (Numerics.va_b x_1) (VA_b x_1) x
  rw [sum_range_add, sum_congr (s₁ := range (Numerics.rn_b 2)) rfl (g := fun j => -(Numerics.rc_b 2 j * ga (Numerics.ra_b 2 j) (NN tt_b (Numerics.rk_b 2 j)) x)), sum_neg_distrib] at h
  --> h : 0 ≤ … + (∑ x_1 ∈ range Numerics.vm_b, … + -∑ x_1 ∈ range (Numerics.rn_b 2), Numerics.rc_b 2 x_1 * ga (Numerics.ra_b 2 x_1) (NN tt_b (Numerics.rk_b 2 x_1)) x)
  · simp only [GS.f, RG_b, CV_b]; /-> ⊢ ∑ i ∈ range 5, Numerics.ka_b i + ∑ i ∈ range (Numerics.rn_b 2), Numerics.rc_b 2 i * ga (Numerics.ra_b 2 i) (NN tt_b (Numerics.rk_b 2 i)) x ≤ Numerics.kap_b + ∑ i ∈ range Numerics.vm_b, Numerics.vc_b i * ga (Numerics.va_b i) (VA_b i) x -/ linarith
  --> h : 0 ≤ … + (∑ x_1 ∈ range Numerics.vm_b, … + ∑ x_1 ∈ range (Numerics.rn_b 2), Numerics.vc_b (Numerics.vm_b + x_1) * ga (Numerics.va_b (Numerics.vm_b + x_1)) (VA_b (Numerics.vm_b + x_1)) x)
  --> ⊢ ∀ x_1 ∈ range (Numerics.rn_b 2), Numerics.vc_b (Numerics.vm_b + x_1) * ga (Numerics.va_b (Numerics.vm_b + x_1)) (VA_b (Numerics.vm_b + x_1)) x = -(Numerics.rc_b 2 x_1 * ga (Numerics.ra_b 2 x_1) (NN tt_b (Numerics.rk_b 2 x_1)) x)
  · intro j hj
    --> j : ℕ;  hj : j ∈ range (Numerics.rn_b 2)
    --> ⊢ Numerics.vc_b (Numerics.vm_b + j) * ga (Numerics.va_b (Numerics.vm_b + j)) (VA_b (Numerics.vm_b + j)) x = -(Numerics.rc_b 2 j * ga (Numerics.ra_b 2 j) (NN tt_b (Numerics.rk_b 2 j)) x)
    obtain ⟨h1, h2, h3, h4, h5⟩ := (hF.2.2.2.2.2.2.2.2.2.2.2.2.2.2.2.2.2.2.2.2.2.2.2.2.2.2.2.2.2.2.2.2.2.2.2.2.2.2.1) j (mem_range.1 hj)
    --> h1 : Numerics.vc_b (Numerics.vm_b + j) = -Numerics.rc_b 2 j
    --> h2 : Numerics.va_b (Numerics.vm_b + j) = Numerics.ra_b 2 j
    --> h3 : ↑(Numerics.vX_b (Numerics.vm_b + j)) = 1073741824 + ↑Numerics.tN_b * Numerics.NXi (Numerics.rk_b 2 j)
    --> h4 : Numerics.vY_b (Numerics.vm_b + j) = 1073741824
    --> h5 : ↑(Numerics.vZ_b (Numerics.vm_b + j)) = 1073741824 + ↑Numerics.tN_b * Numerics.NZi (Numerics.rk_b 2 j)
    simp [h1, h2, VA_b, h3, h4, h5, NN_eq_b]
def UU_b (x : Space) : ℝ := ∑ k ∈ range 5, ZZ k * ‖x - NN tt_b k‖⁻¹ - (RG_b 0).f x
lemma hpt_b (hF : Facts) : ∀ᵐ x, ∀ u r : ℝ, UU_b x * (u + r) ^ 2 ≤ (UU_b x + (npot Numerics.e1_b (NN tt_b) (RG_b 1) x + ∑ k ∈ range 5, Numerics.gam_b k)) * u ^ 2 + 2 * (RG_b 3).f x * u * r + (Numerics.kap_b + cpot Numerics.eps_b (NN tt_b) CV_b x) * r ^ 2 := by
  filter_upwards [ae_all_iff.2 fun k : ℕ => ae_ne (NN tt_b k)] with x hx u r
  --> x : Space;  hx : ∀ (i : ℕ), 0 < ‖x - NN tt_b i‖;  u r : ℝ
  have c := mul_le_mul_of_nonneg_right (CV_cov_b hF x) (sq_nonneg r)
  --> c : (∑ i ∈ range 5, Numerics.ka_b i + (RG_b 2).f x) * r ^ 2 ≤ (Numerics.kap_b + CV_b.f x) * r ^ 2
  have h : ∀ k ∈ range 5, 0 ≤ (Numerics.e1_b k * ‖x - NN tt_b k‖⁻¹ + Numerics.gam_b k + Numerics.rm_b 1 k 0 (‖x - NN tt_b k‖ ^ 2)) * u ^ 2 + (Numerics.eps_b k * (‖x - NN tt_b k‖ ^ 2)⁻¹ - ZZ k * ‖x - NN tt_b k‖⁻¹ + Numerics.ka_b k + Numerics.rm_b 2 k 0 (‖x - NN tt_b k‖ ^ 2) + Numerics.rm_b 0 k 0 (‖x - NN tt_b k‖ ^ 2)) * r ^ 2 + (Numerics.rm_b 3 k 0 (‖x - NN tt_b k‖ ^ 2) + Numerics.rm_b 0 k 0 (‖x - NN tt_b k‖ ^ 2) - ZZ k * ‖x - NN tt_b k‖⁻¹) * (2 * u * r) := by
    intro k hk
    --> k : ℕ;  hk : k ∈ range 5
    rw [mem_range] at hk
    --> hk : k < 5
    refine (rad_b hF (i := k) (by omega) (hx k) u r).trans_eq ?_
    --> ⊢ Numerics.rt_b k ‖x - NN tt_b k‖ 0 0 * u ^ 2 + Numerics.rt_b k ‖x - NN tt_b k‖ 1 0 * r ^ 2 + 2 * Numerics.rt_b k ‖x - NN tt_b k‖ 2 0 * (u * r) = …
    have : Numerics.ZZ k = ZZ k := by unfold Numerics.ZZ ZZ; split_ifs <;> simp
    simp [Numerics.rt_b, Numerics.sgm, Numerics.ral_b, Numerics.rbe_b, Numerics.rga_b, Numerics.rg_b, rm_six_b, hk, this]
    ring
  have s := sum_nonneg h
  simp only [sum_add_distrib, sum_sub_distrib, ← sum_mul] at s
  simp (disch := omega) only [UU_b, npot, cpot, RG_f_b] at c ⊢
  --> c : (∑ i ∈ range 5, Numerics.ka_b i + ∑ k ∈ range 5, Numerics.rm_b 2 k 0 (‖x - NN tt_b k‖ ^ 2)) * r ^ 2 ≤ (Numerics.kap_b + CV_b.f x) * r ^ 2
  --> ⊢ (long)
  linarith

end
end

section
noncomputable section
open MeasureTheory Real Finset
def zL_b (b i k : ℕ) : ℝ := if k < Numerics.zl_b b i then (Numerics.zu_b (Numerics.zo_b b i + k) : ℝ) - 8388736 else 0
lemma zT_eq_b (b : ℕ) {i j : ℕ} (h : j ≤ i) : Numerics.zT_b b i j = ∑ k ∈ range 1800, zL_b b i k * zL_b b j k := by
  obtain ⟨n, hn⟩ : ∃ n, n = min (min (Numerics.zl_b b i) (Numerics.zl_b b j)) 1800 := ⟨_, rfl⟩
  have h1 : n ≤ Numerics.zl_b b i := by omega
  have h2 : n ≤ Numerics.zl_b b j := by omega
  have h3 : n ≤ 1800 := by omega
  rw [← sum_subset (range_mono h3) (fun k hk hk' => by
    --> k : ℕ;  hk : k ∈ range 1800;  hk' : k ∉ range n  ⊢ zL_b b i k * zL_b b j k = 0
    rw [mem_range] at hk hk'
    --> hk : k < 1800;  hk' : ¬k < n
    unfold zL_b
    --> ⊢ ((if k < Numerics.zl_b b i then ↑(Numerics.zu_b (Numerics.zo_b b i + k)) - 8388736 else 0) * if k < Numerics.zl_b b j then ↑(Numerics.zu_b (Numerics.zo_b b j + k)) - 8388736 else 0) = 0
    split_ifs <;> first | omega | simp)]
  --> ⊢ Numerics.zT_b b i j = ∑ x ∈ range n, zL_b b i x * zL_b b j x
  simp only [Numerics.zT_b, Numerics.zA_b, Numerics.zB_b, ← hn, if_pos h, if_pos h1, if_pos h2]
  --> ⊢ ↑(∑ x ∈ range n, Numerics.zu_b (Numerics.zo_b b i + x) * Numerics.zu_b (Numerics.zo_b b j + x) + n * 8388736 * 8388736) - ↑(8388736 * (∑ x ∈ range n, Numerics.zu_b (Numerics.zo_b b i + x) + ∑ x ∈ range n, Numerics.zu_b (Numerics.zo_b b j + x))) = …
  have : ∀ k ∈ range n, zL_b b i k * zL_b b j k = (Numerics.zu_b (Numerics.zo_b b i + k) : ℝ) * Numerics.zu_b (Numerics.zo_b b j + k) + 8388736 * 8388736
      - 8388736 * ((Numerics.zu_b (Numerics.zo_b b i + k) : ℝ) + Numerics.zu_b (Numerics.zo_b b j + k)) := fun k hk => by
    --> k : ℕ;  hk : k ∈ range n
    --> ⊢ zL_b b i k * zL_b b j k = ↑(Numerics.zu_b (Numerics.zo_b b i + k)) * ↑(Numerics.zu_b (Numerics.zo_b b j + k)) + 8388736 * 8388736 - 8388736 * (↑(Numerics.zu_b (Numerics.zo_b b i + k)) + ↑(Numerics.zu_b (Numerics.zo_b b j + k)))
    rw [mem_range] at hk
    --> hk : k < n
    rw [zL_b, zL_b, if_pos (by omega), if_pos (by omega)]; /-> ⊢ (… - 8388736) * (… - 8388736) = … * … + 8388736 * 8388736 - 8388736 * (↑(Numerics.zu_b (Numerics.zo_b b i + k)) + ↑(Numerics.zu_b (Numerics.zo_b b j + k))) -/ ring
  rw [sum_congr rfl this, sum_sub_distrib, sum_add_distrib, ← mul_sum (a := 8388736) (f := fun k => (Numerics.zu_b (Numerics.zo_b b i + k) : ℝ) + Numerics.zu_b (Numerics.zo_b b j + k)),
    sum_add_distrib, sum_const, card_range, nsmul_eq_mul]
  --> ⊢ … = ∑ x ∈ range n, ↑(Numerics.zu_b (Numerics.zo_b b i + x)) * ↑(Numerics.zu_b (Numerics.zo_b b j + x)) + ↑n * (8388736 * 8388736) - 8388736 * (∑ x ∈ range n, ↑(Numerics.zu_b (Numerics.zo_b b i + x)) + ∑ x ∈ range n, ↑(Numerics.zu_b (Numerics.zo_b b j + x)))
  push_cast; /-> ⊢ … + ↑n * 8388736 * 8388736 - … = ∑ x ∈ range n, ↑(Numerics.zu_b (Numerics.zo_b b i + x)) * ↑(Numerics.zu_b (Numerics.zo_b b j + x)) + ↑n * (8388736 * 8388736) - 8388736 * (∑ x ∈ range n, ↑(Numerics.zu_b (Numerics.zo_b b i + x)) + ∑ x ∈ range n, ↑(Numerics.zu_b (Numerics.zo_b b j + x))) -/ ring
lemma zZ_fac_b : Fac Numerics.zZ_b := by
  refine ⟨range 8 ×ˢ range 1800, fun l i => if Numerics.zi_b i % 8 = l.1 then Numerics.zs_b i * zL_b l.1 (Numerics.zp_b i) l.2 else 0, fun i j => ?_⟩
  --> i j : ℕ
  --> ⊢ Numerics.zZ_b i j = ∑ l ∈ range 8 ×ˢ range 1800, (fun l i => if Numerics.zi_b i % 8 = l.1 then Numerics.zs_b i * zL_b l.1 (Numerics.zp_b i) l.2 else 0) l i * (fun l i => if Numerics.zi_b i % 8 = l.1 then Numerics.zs_b i * zL_b l.1 (Numerics.zp_b i) l.2 else 0) l j
  rw [sum_product, sum_eq_single_of_mem (Numerics.zi_b i % 8) (mem_range.2 (Nat.mod_lt _ (by norm_num)))
    (fun b _ hb => sum_eq_zero fun k _ => by simp only [if_neg hb.symm, zero_mul]), Numerics.zZ_b]
  --> ⊢ (if Numerics.zi_b i % 8 = Numerics.zi_b j % 8 then Numerics.zs_b i * Numerics.zs_b j * Numerics.zT_b (Numerics.zi_b i % 8) (max (Numerics.zp_b i) (Numerics.zp_b j)) (min (Numerics.zp_b i) (Numerics.zp_b j)) else 0) = ∑ x ∈ range 1800, … (Numerics.zi_b i % 8, x) i * … (Numerics.zi_b i % 8, x) j
  by_cases h : Numerics.zi_b i % 8 = Numerics.zi_b j % 8
  --> h : Numerics.zi_b i % 8 = Numerics.zi_b j % 8
  · simp only [← h, if_true]
    --> ⊢ … = ∑ x ∈ range 1800, Numerics.zs_b i * zL_b (Numerics.zi_b i % 8) (Numerics.zp_b i) x * (Numerics.zs_b j * zL_b (Numerics.zi_b i % 8) (Numerics.zp_b j) x)
    rw [zT_eq_b _ min_le_max, mul_sum]
    --> ⊢ ∑ i_1 ∈ range 1800, Numerics.zs_b i * Numerics.zs_b j * (zL_b (Numerics.zi_b i % 8) … i_1 * zL_b (Numerics.zi_b i % 8) … i_1) = …
    refine sum_congr rfl fun k _ => ?_
    --> k : ℕ;  x✝ : k ∈ range 1800
    --> ⊢ Numerics.zs_b i * Numerics.zs_b j * (zL_b (Numerics.zi_b i % 8) … k * zL_b (Numerics.zi_b i % 8) … k) = Numerics.zs_b i * zL_b (Numerics.zi_b i % 8) (Numerics.zp_b i) k * (Numerics.zs_b j * zL_b (Numerics.zi_b i % 8) (Numerics.zp_b j) k)
    rcases le_total (Numerics.zp_b i) (Numerics.zp_b j) with l | l
    --> l : Numerics.zp_b i ≤ Numerics.zp_b j
    · rw [max_eq_right l, min_eq_left l]; /-> ⊢ Numerics.zs_b i * Numerics.zs_b j * (… * zL_b (Numerics.zi_b i % 8) (Numerics.zp_b i) k) = Numerics.zs_b i * zL_b (Numerics.zi_b i % 8) (Numerics.zp_b i) k * (Numerics.zs_b j * zL_b (Numerics.zi_b i % 8) (Numerics.zp_b j) k) -/ ring
    --> l : Numerics.zp_b j ≤ Numerics.zp_b i
    · rw [max_eq_left l, min_eq_right l]; /-> ⊢ Numerics.zs_b i * Numerics.zs_b j * (… * …) = Numerics.zs_b i * zL_b (Numerics.zi_b i % 8) (Numerics.zp_b i) k * (Numerics.zs_b j * zL_b (Numerics.zi_b i % 8) (Numerics.zp_b j) k) -/ ring
  --> h : ¬Numerics.zi_b i % 8 = Numerics.zi_b j % 8
  · rw [if_neg h]
    --> ⊢ 0 = ∑ x ∈ range 1800, (fun l i => if Numerics.zi_b i % 8 = l.1 then Numerics.zs_b i * zL_b l.1 (Numerics.zp_b i) l.2 else 0) (Numerics.zi_b i % 8, x) i * (fun l i => if Numerics.zi_b i % 8 = l.1 then Numerics.zs_b i * zL_b l.1 (Numerics.zp_b i) l.2 else 0) (Numerics.zi_b i % 8, x) j
    exact (sum_eq_zero fun k _ => by simp only [if_neg (Ne.symm h), mul_zero]).symm
def YY_b (I J : ℕ × ℕ) : ℝ := Numerics.zR_b I.1 I.2 J.1 J.2 + Numerics.zR_b I.2 I.1 J.2 J.1
lemma sos_b (hF : Facts) {S : ℕ → ℕ → ℝ} (hS : ∀ p < Numerics.gM_b, ∀ q < Numerics.gM_b, S p q = if p = q then 1 else 0) (sS : ∀ p q, S p q = S q p) :
    SOS 10 Numerics.gM_b S Numerics.oA_b YY_b Numerics.zE_b :=
  sos_main (Z := Numerics.zZ_b) (N := Numerics.zN_b) (H := Numerics.zH_b) (A := Numerics.oA_b) (Yr := Numerics.zR_b) Numerics.zx_b Numerics.zy_b hS sS zZ_fac_b (hF.2.2.2.2.2.2.2.2.2.2.2.2.2.2.2.2.2.2.2.2.2.2.2.2.2.2.2.2.2.2.2.2.2.2.2.2.2.2.2.2.2.2.2.2.2.2.2.2.2.2.2.1) (hF.2.2.2.2.2.2.2.2.2.2.2.2.2.2.2.2.2.2.2.2.2.2.2.2.2.2.2.2.2.2.2.2.2.2.2.2.2.2.2.2.2.2.2.2.2.2.2.2.2.2.2.2.1) (hF.2.2.2.2.2.2.2.2.2.2.2.2.2.2.2.2.2.2.2.2.2.2.2.2.2.2.2.2.2.2.2.2.2.2.2.2.2.2.2.2.2.2.2.2.2.2.2.2.2.2.2.2.2.1) fun _ _ _ _ => rfl
lemma inv_b (hF : Facts) {R : ℕ × ℕ → ℕ × ℕ → ℝ} (hR : ∀ a b c d, a < Numerics.gM_b → b < Numerics.gM_b → c < Numerics.gM_b → d < Numerics.gM_b → R (a, b) (c, d) = Numerics.zK_b a b c d) :
    INV (range Numerics.gM_b ×ˢ range Numerics.gM_b) R YY_b := by
  refine inv_main Numerics.bm_b Numerics.bP_b Numerics.bQ_b Numerics.bsg Numerics.bw_b Numerics.bR_b Numerics.bY_b Numerics.bW_b (hF.2.2.2.2.2.2.2.2.2.2.2.2.2.2.2.2.2.2.2.2.2.2.2.2.2.2.2.2.2.2.2.2.2.2.2.2.2.2.2.2.2.2.2.2.2.2.2.2.2.2.2.2.2.2.1) (fun _ _ _ => rfl) (hF.2.2.2.2.2.2.2.2.2.2.2.2.2.2.2.2.2.2.2.2.2.2.2.2.2.2.2.2.2.2.2.2.2.2.2.2.2.2.2.2.2.2.2.2.2.2.2.2.2.2.2.2.2.2.2.1) ?_ ?_ ?_ ?_
  · rintro b i c j ⟨h1, h2⟩ ⟨h3, h4⟩
    --> b i c j : ℕ;  h1 : Numerics.bP_b b i < Numerics.gM_b;  h2 : Numerics.bQ_b b i < Numerics.gM_b
    --> h3 : Numerics.bP_b c j < Numerics.gM_b;  h4 : Numerics.bQ_b c j < Numerics.gM_b
    --> ⊢ Numerics.bR_b b i c j = R (Numerics.bP_b b i, Numerics.bQ_b b i) (Numerics.bP_b c j, Numerics.bQ_b c j) + Numerics.bsg c * R (Numerics.bP_b b i, Numerics.bQ_b b i) (Numerics.bQ_b c j, Numerics.bP_b c j) + Numerics.bsg b * (R (Numerics.bQ_b b i, Numerics.bP_b b i) (Numerics.bP_b c j, Numerics.bQ_b c j) + Numerics.bsg c * R (Numerics.bQ_b b i, Numerics.bP_b b i) (Numerics.bQ_b c j, Numerics.bP_b c j))
    rw [hR _ _ _ _ h1 h2 h3 h4, hR _ _ _ _ h1 h2 h4 h3, hR _ _ _ _ h2 h1 h3 h4, hR _ _ _ _ h2 h1 h4 h3]; rfl
  · intro b hb i c hc j
    --> b : ℕ;  hb : b < 8;  i c : ℕ;  hc : c < 8;  j : ℕ  ⊢ (long)
    simp only [Numerics.bY_b, Numerics.zY_b, YY_b, Numerics.bsg]
    split_ifs <;> first | omega | ring
  --> ⊢ ∀ b < 8, ∀ i < Numerics.bm_b b, ∀ c < 8, ∀ j < Numerics.bm_b c, b ≠ c → |Numerics.bR_b b i c j| ≤ 1e-12 ∧ |Numerics.bY_b b i c j| ≤ 1e-12
  · intro b hb i hi c hc j hj h
    --> b : ℕ;  hb : b < 8;  i : ℕ;  hi : i < Numerics.bm_b b;  c : ℕ;  hc : c < 8;  j : ℕ
    --> hj : j < Numerics.bm_b c;  h : b ≠ c
    have h1 := ((hF.2.2.2.2.2.2.2.2.2.2.2.2.2.2.2.2.2.2.2.2.2.2.2.2.2.2.2.2.2.2.2.2.2.2.2.2.2.2.2.2.2.2.2.2.2.2.2.2.2.2.2.2.2.2.1) b hb).1
    --> h1 : Numerics.bm_b b ≤ 1000
    exact ((((hF.2.2.2.2.2.2.2.2.2.2.2.2.2.2.2.2.2.2.2.2.2.2.2.2.2.2.2.2.2.2.2.2.2.2.2.2.2.2.2.2.2.2.2.2.2.2.2.2.2.2.2.2.2.2.2.2.1) i (by omega) b hb).resolve_left (by omega)) c hc).resolve_left h j hj
  --> ⊢ ∀ b < 8, ∃ A B, (∀ (j i : ℕ), A j i = Numerics.bR_b b i b j + if i = j then 1e-8 else 0) ∧ (∀ (i j : ℕ), B i j = (Numerics.bY_b b i b j + Numerics.bY_b b j b i) / 2 + if i = j then 1e-8 else 0) ∧ Numerics.psd (Numerics.bm_b b) fun i j => A j i - ∑ k ∈ range (Numerics.bm_b b), A (max i j) k * ∑ l ∈ range (Numerics.bm_b b), B k l * A (min i j) l - if i = j then 1e-8 else 0
  · intro b hb
    --> b : ℕ;  hb : b < 8
    refine ⟨_, _, fun _ _ => rfl, fun _ _ => rfl, fun x => ((hF.2.2.2.2.2.2.2.2.2.2.2.2.2.2.2.2.2.2.2.2.2.2.2.2.2.2.2.2.2.2.2.2.2.2.2.2.2.2.2.2.2.2.2.2.2.2.2.2.2.2.2.2.2.2.2.2.2.1) b hb x).trans_eq ?_⟩
    --> x : ℕ → ℝ  ⊢ (long)
    refine sum_congr rfl fun i hi => sum_congr rfl fun j hj => ?_
    --> i : ℕ;  hi : i ∈ range (Numerics.bm_b b);  j : ℕ;  hj : j ∈ range (Numerics.bm_b b)  ⊢ (long)
    rw [mem_range] at hi hj
    --> hi : i < Numerics.bm_b b;  hj : j < Numerics.bm_b b  ⊢ (long)
    have a : ∀ j i, j < Numerics.bm_b b → i < Numerics.bm_b b → Numerics.bA_b j b i = Numerics.bR_b b i b j + if i = j then 0.00000001 else 0 := fun j i hj hi => by
      --> hi✝ : i✝ < Numerics.bm_b b;  hj✝ : j✝ < Numerics.bm_b b
      --> ⊢ Numerics.bA_b j b i = Numerics.bR_b b i b j + if i = j then 1e-8 else 0
      rw [Numerics.bA_b, if_pos ⟨hi, hj⟩]; try norm_num
    have a' : ∀ i j, i < Numerics.bm_b b → j < Numerics.bm_b b → Numerics.bB_b i b j = (Numerics.bY_b b i b j + Numerics.bY_b b j b i) / 2 + if i = j then 0.00000001 else 0 := fun i j hi hj => by
      --> hi✝ : i✝ < Numerics.bm_b b;  hj✝ : j✝ < Numerics.bm_b b
      --> ⊢ Numerics.bB_b i b j = (Numerics.bY_b b i b j + Numerics.bY_b b j b i) / 2 + if i = j then 1e-8 else 0
      rw [Numerics.bB_b, if_pos ⟨hi, hj⟩]; try norm_num
    have h1 : max i j < Numerics.bm_b b := by omega
    have h2 : min i j < Numerics.bm_b b := by omega
    beta_reduce
    rw [a j i hj hi, Numerics.bU_b, if_pos (And.intro h1 (min_le_max (a := i) (b := j)))]
    refine congrArg₂ _ (congrArg₂ _ rfl ?_) rfl
    refine congrArg₂ (fun a b : ℝ => a - b) (congrArg₂ (fun a b : ℝ => a - b) rfl ?_) rfl
    --> ⊢ ∑ k ∈ range (Numerics.bm_b b), Numerics.bA_b (max i j) b k * Numerics.bT_b (min i j) b k = ∑ k ∈ range (Numerics.bm_b b), (Numerics.bR_b b k b (max i j) + if k = max i j then 1e-8 else 0) * ∑ l ∈ range (Numerics.bm_b b), ((Numerics.bY_b b k b l + Numerics.bY_b b l b k) / 2 + if k = l then 1e-8 else 0) * (Numerics.bR_b b l b (min i j) + if l = min i j then 1e-8 else 0)
    refine sum_congr rfl fun k hk => ?_
    --> k : ℕ;  hk : k ∈ range (Numerics.bm_b b)
    --> ⊢ Numerics.bA_b (max i j) b k * Numerics.bT_b (min i j) b k = (Numerics.bR_b b k b (max i j) + if k = max i j then 1e-8 else 0) * ∑ l ∈ range (Numerics.bm_b b), ((Numerics.bY_b b k b l + Numerics.bY_b b l b k) / 2 + if k = l then 1e-8 else 0) * (Numerics.bR_b b l b (min i j) + if l = min i j then 1e-8 else 0)
    rw [mem_range] at hk
    --> hk : k < Numerics.bm_b b
    rw [a _ _ h1 hk, Numerics.bT_b, if_pos (And.intro hk h2)]
    --> ⊢ … * ∑ k_1 ∈ range (Numerics.bm_b b), Numerics.bB_b k b k_1 * Numerics.bA_b (min i j) b k_1 = (Numerics.bR_b b k b (max i j) + if k = max i j then 1e-8 else 0) * …
    congr 1
    --> ⊢ ∑ k_1 ∈ range (Numerics.bm_b b), Numerics.bB_b k b k_1 * Numerics.bA_b (min i j) b k_1 = ∑ l ∈ range (Numerics.bm_b b), ((Numerics.bY_b b k b l + Numerics.bY_b b l b k) / 2 + if k = l then 1e-8 else 0) * (Numerics.bR_b b l b (min i j) + if l = min i j then 1e-8 else 0)
    refine sum_congr rfl fun l hl => ?_
    --> l : ℕ;  hl : l ∈ range (Numerics.bm_b b)  ⊢ Numerics.bB_b k b l * Numerics.bA_b (min i j) b l = …
    rw [mem_range] at hl
    --> hl : l < Numerics.bm_b b
    rw [a _ _ h2 hl, a' _ _ hk hl]

end
end

section
noncomputable section
open MeasureTheory Real Finset
lemma dq_sy_b (g : ℕ) (x y z X Y Z : ℝ) : Numerics.dq (Numerics.osx_b g * x) (Numerics.osy_b g * y) z (Numerics.osx_b g * X) (Numerics.osy_b g * Y) Z = Numerics.dq x y z X Y Z := by
  unfold Numerics.dq Numerics.osx_b Numerics.osy_b
  split_ifs <;> ring
lemma g_sy_b (hF : Facts) {g i : ℕ} (hg : g < 4) (hi : i < Numerics.gA_b) : Numerics.om_b g i < Numerics.gA_b ∧ Numerics.ge_b (Numerics.om_b g i) = Numerics.ge_b i ∧ Numerics.gx_b (Numerics.om_b g i) = Numerics.osx_b g * Numerics.gx_b i ∧ Numerics.gy_b (Numerics.om_b g i) = Numerics.osy_b g * Numerics.gy_b i ∧ Numerics.gz_b (Numerics.om_b g i) = Numerics.gz_b i := by
  obtain ⟨a, b, c⟩ := ((hF.2.2.2.2.2.2.2.2.2.2.2.2.2.2.2.2.2.2.2.2.2.2.2.2.2.2.2.2.2.2.2.2.2.2.2.2.2.2.2.2.2.2.2.2.2.2.2.1)) g hg i hi
  --> a : Numerics.om_b g i < Numerics.gA_b;  b : Numerics.gl_b (Numerics.om_b g i) = Numerics.gl_b i
  --> c : Numerics.gx_b (Numerics.om_b g i) = Numerics.osx_b g * Numerics.gx_b i ∧ Numerics.gy_b (Numerics.om_b g i) = Numerics.osy_b g * Numerics.gy_b i ∧ Numerics.gz_b (Numerics.om_b g i) = Numerics.gz_b i
  refine ⟨a, ?_, c⟩
  --> ⊢ Numerics.ge_b (Numerics.om_b g i) = Numerics.ge_b i
  unfold Numerics.ge_b
  --> ⊢ max (Numerics.gl_b (Numerics.om_b g i)) 1e-9 = max (Numerics.gl_b i) 1e-9
  rw [b]
lemma m_sy_b (hF : Facts) {g i k : ℕ} (hg : g < 4) (hi : i < Numerics.gA_b) (hk : k < Numerics.rn_b 3 + 1) : Numerics.ot_b g k < Numerics.rn_b 3 + 1 ∧ Numerics.ot_b g (Numerics.ot_b g k) = k ∧
    Numerics.mc_b (Numerics.om_b g i) (Numerics.ot_b g k) = Numerics.mc_b i k ∧ Numerics.ma_b (Numerics.om_b g i) (Numerics.ot_b g k) = Numerics.ma_b i k ∧ Numerics.mx_b (Numerics.om_b g i) (Numerics.ot_b g k) = Numerics.osx_b g * Numerics.mx_b i k ∧
    Numerics.my_b (Numerics.om_b g i) (Numerics.ot_b g k) = Numerics.osy_b g * Numerics.my_b i k ∧ Numerics.mz_b (Numerics.om_b g i) (Numerics.ot_b g k) = Numerics.mz_b i k := by
  obtain ⟨-, e, x, y, z⟩ := g_sy_b hF hg hi
  --> e : Numerics.ge_b (Numerics.om_b g i) = Numerics.ge_b i
  --> x : Numerics.gx_b (Numerics.om_b g i) = Numerics.osx_b g * Numerics.gx_b i
  --> y : Numerics.gy_b (Numerics.om_b g i) = Numerics.osy_b g * Numerics.gy_b i
  --> z : Numerics.gz_b (Numerics.om_b g i) = Numerics.gz_b i
  obtain ⟨a, b, c, d, X, Z⟩ := ((hF.2.2.2.2.2.2.2.2.2.2.2.2.2.2.2.2.2.2.2.2.2.2.2.2.2.2.2.2.2.2.2.2.2.2.2.2.2.2.2.2.2.2.2.2.2.2.2.2.2.1)) g hg k hk
  --> a : Numerics.ot_b g k < Numerics.rn_b 3 + 1;  b : Numerics.ot_b g (Numerics.ot_b g k) = k
  --> c : Numerics.ta_b (Numerics.ot_b g k) = Numerics.ta_b k
  --> d : Numerics.otc_b (Numerics.ot_b g k) = Numerics.otc_b k
  --> X : Numerics.NXi (Numerics.rk_b 3 (Numerics.ot_b g k)) = Numerics.osx_b g * Numerics.NXi (Numerics.rk_b 3 k)
  --> Z : Numerics.NZi (Numerics.rk_b 3 (Numerics.ot_b g k)) = Numerics.NZi (Numerics.rk_b 3 k)
  have X' : Numerics.NX (Numerics.rk_b 3 (Numerics.ot_b g k)) = Numerics.osx_b g * Numerics.NX (Numerics.rk_b 3 k) := by
    unfold Numerics.NX
    --> ⊢ Numerics.NXi … / 1000 = Numerics.osx_b g * (Numerics.NXi (Numerics.rk_b 3 k) / 1000)
    rw [X]
    --> ⊢ Numerics.osx_b g * Numerics.NXi (Numerics.rk_b 3 k) / 1000 = …
    ring
  have Z' : Numerics.NZ (Numerics.rk_b 3 (Numerics.ot_b g k)) = Numerics.NZ (Numerics.rk_b 3 k) := by
    unfold Numerics.NZ
    --> ⊢ Numerics.NZi (Numerics.rk_b 3 (Numerics.ot_b g k)) / 1000 = Numerics.NZi (Numerics.rk_b 3 k) / 1000
    rw [Z]
  refine ⟨a, b, ?_, ?_, ?_, ?_, ?_⟩
  --> ⊢ Numerics.mc_b (Numerics.om_b g i) (Numerics.ot_b g k) = Numerics.mc_b i k
  · unfold Numerics.otc_b at d
    --> d : (if Numerics.ot_b g k < Numerics.rn_b 3 then Numerics.rc_b 3 (Numerics.ot_b g k) else -Numerics.kap_b) = if k < Numerics.rn_b 3 then Numerics.rc_b 3 k else -Numerics.kap_b
    unfold Numerics.mc_b
    rw [d, c, e, x, y, z, X', Z', ← dq_sy_b g (Numerics.tv_b * Numerics.NX (Numerics.rk_b 3 k)) 0, mul_zero, mul_left_comm Numerics.tv_b]
  --> ⊢ Numerics.ma_b (Numerics.om_b g i) (Numerics.ot_b g k) = Numerics.ma_b i k
  · unfold Numerics.ma_b
    --> ⊢ Numerics.ta_b (Numerics.ot_b g k) + Numerics.ge_b (Numerics.om_b g i) = Numerics.ta_b k + Numerics.ge_b i
    rw [c, e]
  --> ⊢ Numerics.mx_b (Numerics.om_b g i) (Numerics.ot_b g k) = Numerics.osx_b g * Numerics.mx_b i k
  · unfold Numerics.mx_b
    --> ⊢ (Numerics.ta_b (Numerics.ot_b g k) * (Numerics.tv_b * Numerics.NX (Numerics.rk_b 3 (Numerics.ot_b g k))) + Numerics.ge_b (Numerics.om_b g i) * Numerics.gx_b (Numerics.om_b g i)) / (Numerics.ta_b (Numerics.ot_b g k) + Numerics.ge_b (Numerics.om_b g i)) = Numerics.osx_b g * ((Numerics.ta_b k * (Numerics.tv_b * Numerics.NX (Numerics.rk_b 3 k)) + Numerics.ge_b i * Numerics.gx_b i) / (Numerics.ta_b k + Numerics.ge_b i))
    rw [c, e, x, X']
    --> ⊢ (Numerics.ta_b k * (Numerics.tv_b * (Numerics.osx_b g * Numerics.NX (Numerics.rk_b 3 k))) + Numerics.ge_b i * (Numerics.osx_b g * Numerics.gx_b i)) / (Numerics.ta_b k + Numerics.ge_b i) = …
    ring
  --> ⊢ Numerics.my_b (Numerics.om_b g i) (Numerics.ot_b g k) = Numerics.osy_b g * Numerics.my_b i k
  · unfold Numerics.my_b
    --> ⊢ (Numerics.ta_b (Numerics.ot_b g k) * 0 + Numerics.ge_b (Numerics.om_b g i) * Numerics.gy_b (Numerics.om_b g i)) / (Numerics.ta_b (Numerics.ot_b g k) + Numerics.ge_b (Numerics.om_b g i)) = Numerics.osy_b g * ((Numerics.ta_b k * 0 + Numerics.ge_b i * Numerics.gy_b i) / (Numerics.ta_b k + Numerics.ge_b i))
    rw [c, e, y]
    --> ⊢ (Numerics.ta_b k * 0 + Numerics.ge_b i * (Numerics.osy_b g * Numerics.gy_b i)) / (Numerics.ta_b k + Numerics.ge_b i) = …
    ring
  --> ⊢ Numerics.mz_b (Numerics.om_b g i) (Numerics.ot_b g k) = Numerics.mz_b i k
  · unfold Numerics.mz_b
    --> ⊢ (Numerics.ta_b (Numerics.ot_b g k) * (Numerics.tv_b * Numerics.NZ (Numerics.rk_b 3 (Numerics.ot_b g k))) + Numerics.ge_b (Numerics.om_b g i) * Numerics.gz_b (Numerics.om_b g i)) / (Numerics.ta_b (Numerics.ot_b g k) + Numerics.ge_b (Numerics.om_b g i)) = (Numerics.ta_b k * (Numerics.tv_b * Numerics.NZ (Numerics.rk_b 3 k)) + Numerics.ge_b i * Numerics.gz_b i) / (Numerics.ta_b k + Numerics.ge_b i)
    rw [c, e, z, Z']
lemma oF_sy_b (hF : Facts) {g i : ℕ} (hg : g < 4) (hi : i < Numerics.gA_b) (a x y z : ℝ) : Numerics.oF_b (Numerics.om_b g i) a (Numerics.osx_b g * x) (Numerics.osy_b g * y) z = Numerics.oF_b i a x y z := by
  obtain ⟨-, e, X, Y, Z⟩ := g_sy_b hF hg hi
  --> e : Numerics.ge_b (Numerics.om_b g i) = Numerics.ge_b i
  --> X : Numerics.gx_b (Numerics.om_b g i) = Numerics.osx_b g * Numerics.gx_b i
  --> Y : Numerics.gy_b (Numerics.om_b g i) = Numerics.osy_b g * Numerics.gy_b i
  --> Z : Numerics.gz_b (Numerics.om_b g i) = Numerics.gz_b i
  unfold Numerics.oF_b
  rw [e, X, Y, Z, dq_sy_b]
  refine congrArg₂ _ (sum_invol (p := Numerics.ot_b g) fun k hk => ?_).symm rfl
  --> k : ℕ;  hk : k < Numerics.rn_b 3 + 1  ⊢ (long)
  obtain ⟨a, b, c, d, x, y, z⟩ := m_sy_b hF hg hi hk
  --> a : Numerics.ot_b g k < Numerics.rn_b 3 + 1;  b : Numerics.ot_b g (Numerics.ot_b g k) = k
  --> c : Numerics.mc_b (Numerics.om_b g i) (Numerics.ot_b g k) = Numerics.mc_b i k
  --> d : Numerics.ma_b (Numerics.om_b g i) (Numerics.ot_b g k) = Numerics.ma_b i k
  --> x : Numerics.mx_b (Numerics.om_b g i) (Numerics.ot_b g k) = Numerics.osx_b g * Numerics.mx_b i k
  --> y : Numerics.my_b (Numerics.om_b g i) (Numerics.ot_b g k) = Numerics.osy_b g * Numerics.my_b i k
  --> z : Numerics.mz_b (Numerics.om_b g i) (Numerics.ot_b g k) = Numerics.mz_b i k  ⊢ (long)
  refine ⟨a, b, ?_⟩
  rw [c, d, x, y, z, dq_sy_b]
lemma oVf_sy_b (hF : Facts) {g i j : ℕ} (hg : g < 4) (hi : i < Numerics.gA_b) (hj : j < Numerics.gA_b) : Numerics.oVf_b (Numerics.om_b g i) (Numerics.om_b g j) = Numerics.oVf_b i j := by
  unfold Numerics.oVf_b
  --> ⊢ ∑ k ∈ range (Numerics.rn_b 3 + 1), Numerics.mc_b (Numerics.om_b g j) k * Numerics.oF_b (Numerics.om_b g i) (Numerics.ma_b (Numerics.om_b g j) k) (Numerics.mx_b (Numerics.om_b g j) k) (Numerics.my_b (Numerics.om_b g j) k) (Numerics.mz_b (Numerics.om_b g j) k) = ∑ k ∈ range (Numerics.rn_b 3 + 1), Numerics.mc_b j k * Numerics.oF_b i (Numerics.ma_b j k) (Numerics.mx_b j k) (Numerics.my_b j k) (Numerics.mz_b j k)
  refine (sum_invol (p := Numerics.ot_b g) fun k hk => ?_).symm
  --> k : ℕ;  hk : k < Numerics.rn_b 3 + 1
  --> ⊢ Numerics.ot_b g k < Numerics.rn_b 3 + 1 ∧ Numerics.ot_b g (Numerics.ot_b g k) = k ∧ … = Numerics.mc_b (Numerics.om_b g j) (Numerics.ot_b g k) * Numerics.oF_b (Numerics.om_b g i) (Numerics.ma_b (Numerics.om_b g j) (Numerics.ot_b g k)) (Numerics.mx_b (Numerics.om_b g j) (Numerics.ot_b g k)) (Numerics.my_b (Numerics.om_b g j) (Numerics.ot_b g k)) (Numerics.mz_b (Numerics.om_b g j) (Numerics.ot_b g k))
  obtain ⟨a, b, c, d, x, y, z⟩ := m_sy_b hF hg hj hk
  --> a : Numerics.ot_b g k < Numerics.rn_b 3 + 1;  b : Numerics.ot_b g (Numerics.ot_b g k) = k
  --> c : Numerics.mc_b (Numerics.om_b g j) (Numerics.ot_b g k) = Numerics.mc_b j k
  --> d : Numerics.ma_b (Numerics.om_b g j) (Numerics.ot_b g k) = Numerics.ma_b j k
  --> x : Numerics.mx_b (Numerics.om_b g j) (Numerics.ot_b g k) = Numerics.osx_b g * Numerics.mx_b j k
  --> y : Numerics.my_b (Numerics.om_b g j) (Numerics.ot_b g k) = Numerics.osy_b g * Numerics.my_b j k
  --> z : Numerics.mz_b (Numerics.om_b g j) (Numerics.ot_b g k) = Numerics.mz_b j k
  refine ⟨a, b, ?_⟩
  rw [c, d, x, y, z, oF_sy_b hF hg hi]
lemma oV2_eq_b (hF : Facts) (i j : ℕ) : Numerics.oV2_b i j = Numerics.oVf_b i j := by
  unfold Numerics.oV2_b
  --> ⊢ (if Numerics.og_b i j < 4 ∧ i < Numerics.gA_b ∧ j < Numerics.gA_b ∧ Numerics.og_b (Numerics.om_b (Numerics.og_b i j) i) (Numerics.om_b (Numerics.og_b i j) j) = 0 ∧ Numerics.om_b (Numerics.og_b i j) j ≤ Numerics.om_b (Numerics.og_b i j) i then Numerics.oV1_b (Numerics.om_b (Numerics.og_b i j) i) (Numerics.om_b (Numerics.og_b i j) j) else Numerics.oVf_b i j) = Numerics.oVf_b i j
  split_ifs with h
  --> h : Numerics.og_b i j < 4 ∧ i < Numerics.gA_b ∧ j < Numerics.gA_b ∧ Numerics.og_b (Numerics.om_b (Numerics.og_b i j) i) (Numerics.om_b (Numerics.og_b i j) j) = 0 ∧ Numerics.om_b (Numerics.og_b i j) j ≤ Numerics.om_b (Numerics.og_b i j) i
  --> ⊢ … = Numerics.oVf_b i j
  · rw [Numerics.oV1_b, if_pos h.2.2.2, oVf_sy_b hF h.1 h.2.1 h.2.2.1]
  --> h : ¬(Numerics.og_b i j < 4 ∧ i < Numerics.gA_b ∧ j < Numerics.gA_b ∧ Numerics.og_b (Numerics.om_b (Numerics.og_b i j) i) (Numerics.om_b (Numerics.og_b i j) j) = 0 ∧ Numerics.om_b (Numerics.og_b i j) j ≤ Numerics.om_b (Numerics.og_b i j) i)
  --> ⊢ Numerics.oVf_b i j = Numerics.oVf_b i j
  · rfl
lemma o_sy_b (hF : Facts) {g k : ℕ} (hg : g < 4) (hk : k < Numerics.oN_b) : Numerics.oa_b (Numerics.om_b g k) = Numerics.oa_b k ∧ Numerics.ox_b (Numerics.om_b g k) = Numerics.osx_b g * Numerics.ox_b k ∧ Numerics.oy_b (Numerics.om_b g k) = Numerics.osy_b g * Numerics.oy_b k ∧ Numerics.oz_b (Numerics.om_b g k) = Numerics.oz_b k := by
  unfold Numerics.oa_b Numerics.ox_b Numerics.oy_b Numerics.oz_b
  by_cases h : k < Numerics.gA_b
  --> h : k < Numerics.gA_b  ⊢ (long)
  · obtain ⟨a, b⟩ := g_sy_b hF hg h
    --> a : Numerics.om_b g k < Numerics.gA_b
    --> b : Numerics.ge_b (Numerics.om_b g k) = Numerics.ge_b k ∧ Numerics.gx_b (Numerics.om_b g k) = Numerics.osx_b g * Numerics.gx_b k ∧ Numerics.gy_b (Numerics.om_b g k) = Numerics.osy_b g * Numerics.gy_b k ∧ Numerics.gz_b (Numerics.om_b g k) = Numerics.gz_b k
    --> ⊢ (long)
    simp only [if_pos a, if_pos h]
    --> ⊢ Numerics.ge_b (Numerics.om_b g k) = Numerics.ge_b k ∧ Numerics.gx_b (Numerics.om_b g k) = Numerics.osx_b g * Numerics.gx_b k ∧ Numerics.gy_b (Numerics.om_b g k) = Numerics.osy_b g * Numerics.gy_b k ∧ Numerics.gz_b (Numerics.om_b g k) = Numerics.gz_b k
    exact b
  --> h : ¬k < Numerics.gA_b  ⊢ (long)
  · obtain ⟨a, b, x, y, z⟩ := (((hF.2.2.2.2.2.2.2.2.2.2.2.2.2.2.2.2.2.2.2.2.2.2.2.2.2.2.2.2.2.2.2.2.2.2.2.2.2.2.2.2.2.2.2.2.2.2.2.2.1)) g hg k hk).resolve_left h
    --> a : Numerics.gA_b ≤ Numerics.om_b g k
    --> b : Numerics.va_b (Numerics.om_b g k - Numerics.gA_b) = Numerics.va_b (k - Numerics.gA_b)
    --> x : ↑(Numerics.vX_b (Numerics.om_b g k - Numerics.gA_b)) - 1073741824 = Numerics.osx_b g * (↑(Numerics.vX_b (k - Numerics.gA_b)) - 1073741824)
    --> y : ↑(Numerics.vY_b (Numerics.om_b g k - Numerics.gA_b)) - 1073741824 = Numerics.osy_b g * (↑(Numerics.vY_b (k - Numerics.gA_b)) - 1073741824)
    --> z : Numerics.vZ_b (Numerics.om_b g k - Numerics.gA_b) = Numerics.vZ_b (k - Numerics.gA_b)  ⊢ (long)
    simp only [if_neg (not_lt.2 a), if_neg h]
    rw [x, y, z]
    exact ⟨b, mul_div_assoc _ _ _, mul_div_assoc _ _ _, rfl⟩
lemma oEV_eq_b (hF : Facts) (k i : ℕ) : Numerics.oEV_b k i = Numerics.oF_b i (Numerics.oa_b k) (Numerics.ox_b k) (Numerics.oy_b k) (Numerics.oz_b k) := by
  unfold Numerics.oEV_b
  --> ⊢ (if Numerics.og_b k i < 4 ∧ k < Numerics.oN_b ∧ i < Numerics.gA_b ∧ Numerics.og_b (Numerics.om_b (Numerics.og_b k i) k) (Numerics.om_b (Numerics.og_b k i) i) = 0 then Numerics.oE1_b (Numerics.om_b (Numerics.og_b k i) k) (Numerics.om_b (Numerics.og_b k i) i) else …) = Numerics.oF_b i (Numerics.oa_b k) (Numerics.ox_b k) (Numerics.oy_b k) (Numerics.oz_b k)
  split_ifs with h
  --> h : Numerics.og_b k i < 4 ∧ k < Numerics.oN_b ∧ i < Numerics.gA_b ∧ Numerics.og_b (Numerics.om_b (Numerics.og_b k i) k) (Numerics.om_b (Numerics.og_b k i) i) = 0
  --> ⊢ Numerics.oE1_b (Numerics.om_b (Numerics.og_b k i) k) (Numerics.om_b (Numerics.og_b k i) i) = Numerics.oF_b i (Numerics.oa_b k) (Numerics.ox_b k) (Numerics.oy_b k) (Numerics.oz_b k)
  · obtain ⟨a, x, y, z⟩ := o_sy_b hF h.1 h.2.1
    --> a : Numerics.oa_b (Numerics.om_b (Numerics.og_b k i) k) = Numerics.oa_b k
    --> x : Numerics.ox_b (Numerics.om_b (Numerics.og_b k i) k) = Numerics.osx_b (Numerics.og_b k i) * Numerics.ox_b k
    --> y : Numerics.oy_b (Numerics.om_b (Numerics.og_b k i) k) = Numerics.osy_b (Numerics.og_b k i) * Numerics.oy_b k
    --> z : Numerics.oz_b (Numerics.om_b (Numerics.og_b k i) k) = Numerics.oz_b k
    rw [Numerics.oE1_b, if_pos h.2.2.2, a, x, y, z, oF_sy_b hF h.1 h.2.2.1]
  --> h : ¬(Numerics.og_b k i < 4 ∧ k < Numerics.oN_b ∧ i < Numerics.gA_b ∧ Numerics.og_b (Numerics.om_b (Numerics.og_b k i) k) (Numerics.om_b (Numerics.og_b k i) i) = 0)
  --> ⊢ Numerics.oF_b i (Numerics.oa_b k) (Numerics.ox_b k) (Numerics.oy_b k) (Numerics.oz_b k) = Numerics.oF_b i (Numerics.oa_b k) (Numerics.ox_b k) (Numerics.oy_b k) (Numerics.oz_b k)
  · rfl

end
end

section
noncomputable section
open MeasureTheory Real Finset
def MG_b (i : ℕ) : GS := ⟨Numerics.rn_b 3 + 1, Numerics.mc_b i, Numerics.ma_b i, fun k => P3 (Numerics.mx_b i k) (Numerics.my_b i k) (Numerics.mz_b i k)⟩
def OE_b (k : ℕ) : Hs := EF (Numerics.oa_b k) (P3 (Numerics.ox_b k) (Numerics.oy_b k) (Numerics.oz_b k))
def OV_b (i : ℕ) : Hs := (MG_b i).E - (1 / 2 : ℝ) • GR (ph_b i)
def Oe_b (l : ℕ) : Hs := ∑ k ∈ range Numerics.gA_b, (Numerics.oP_b l k • OV_b k + Numerics.oR_b l k • OE_b k)
def OX_b (i : ℕ) : Hs := if i < Numerics.gA_b then OV_b i else OE_b i
lemma tv_eq_b : Numerics.tv_b = tt_b := rfl
lemma ma_pos_b (hF : Facts) (i k : ℕ) : 0 < Numerics.ta_b k + Numerics.ge_b i := by
  have := ge_pos_b i
  --> this : 0 < Numerics.ge_b i
  unfold Numerics.ta_b
  --> ⊢ 0 < (if k < Numerics.rn_b 3 then Numerics.ra_b 3 k else 0) + Numerics.ge_b i
  split_ifs with h
  --> h : k < Numerics.rn_b 3  ⊢ 0 < Numerics.ra_b 3 k + Numerics.ge_b i
  · have : 0 < Numerics.ra_b 3 k := RG_ok_b hF (l := 3) (by norm_num) k (mem_range.2 h)
    linarith
  --> h : ¬k < Numerics.rn_b 3  ⊢ 0 < 0 + Numerics.ge_b i
  · linarith
lemma MG_ok_b (hF : Facts) (i : ℕ) : (MG_b i).ok := fun k _ => ma_pos_b hF i k
lemma MG_f_b (hF : Facts) (i : ℕ) (x : Space) : (MG_b i).f x = ((RG_b 3).f x - Numerics.kap_b) * ph_b i x := by
  have h k : Numerics.mc_b i k * ga (Numerics.ma_b i k) (P3 (Numerics.mx_b i k) (Numerics.my_b i k) (Numerics.mz_b i k)) x = (if k < Numerics.rn_b 3 then Numerics.rc_b 3 k else -Numerics.kap_b) * ga (Numerics.ta_b k) (NN tt_b (Numerics.rk_b 3 k)) x * ph_b i x := by
    rw [mul_assoc, ph_b, ga_mul (ma_pos_b hF i k), P3_NN, GA_b, P3_d, P3_mid, ← mul_assoc, ← nNX, ← nNZ]
    rfl
  simp only [GS.f, MG_b, h, RG_b]
  --> ⊢ ∑ i_1 ∈ range (Numerics.rn_b 3 + 1), (if i_1 < Numerics.rn_b 3 then Numerics.rc_b 3 i_1 else -Numerics.kap_b) * ga (Numerics.ta_b i_1) (NN tt_b (Numerics.rk_b 3 i_1)) x * ph_b i x = (∑ i ∈ range (Numerics.rn_b 3), Numerics.rc_b 3 i * ga (Numerics.ra_b 3 i) (NN tt_b (Numerics.rk_b 3 i)) x - Numerics.kap_b) * ph_b i x
  rw [← sum_mul, sum_range_succ, sub_eq_add_neg]
  --> ⊢ (∑ x_1 ∈ range (Numerics.rn_b 3), (if x_1 < Numerics.rn_b 3 then Numerics.rc_b 3 x_1 else -Numerics.kap_b) * ga (Numerics.ta_b x_1) (NN tt_b (Numerics.rk_b 3 x_1)) x + (if Numerics.rn_b 3 < Numerics.rn_b 3 then Numerics.rc_b 3 (Numerics.rn_b 3) else -Numerics.kap_b) * ga (Numerics.ta_b (Numerics.rn_b 3)) (NN tt_b (Numerics.rk_b 3 (Numerics.rn_b 3))) x) * ph_b i x = (… + -Numerics.kap_b) * ph_b i x
  congr 2
  --> ⊢ ∑ x_1 ∈ range (Numerics.rn_b 3), (if x_1 < Numerics.rn_b 3 then Numerics.rc_b 3 x_1 else -Numerics.kap_b) * ga (Numerics.ta_b x_1) (NN tt_b (Numerics.rk_b 3 x_1)) x = ∑ i ∈ range (Numerics.rn_b 3), Numerics.rc_b 3 i * ga (Numerics.ra_b 3 i) (NN tt_b (Numerics.rk_b 3 i)) x
  · exact sum_congr rfl fun k hk => by simp [Numerics.ta_b, mem_range.1 hk]
  --> ⊢ … = -Numerics.kap_b
  · simp [Numerics.ta_b, ga]
lemma PP_const_b (c : ℝ) (f g : Space → ℝ) : PP (fun _ => c) f g = c * ip f g := integral_const_mul ..
lemma pot_const_b (c : ℝ) : Pot fun _ => c := (Bd.const c).pot
lemma RG_pot_b (hF : Facts) {l : ℕ} (h : l < 7) : Pot (RG_b l).f := (RG_ok_b hF h).nice.1.pot
lemma OV_GR_b (hF : Facts) (i : ℕ) {r : Space → ℝ} (hr : H1 r) : inner ℝ (OV_b i) (GR r) = PP (RG_b 3).f (ph_b i) r - Numerics.kap_b * ip (ph_b i) r - KK (ph_b i) r / 2 := by
  have : ip (MG_b i).f r = PP (fun x => (RG_b 3).f x + -Numerics.kap_b) (ph_b i) r := by
    simp only [ip, PP, MG_f_b hF, mul_assoc, sub_eq_add_neg]
  rw [OV_b, inner_sub_left, real_inner_smul_left, (MG_ok_b hF i).E_GR hr, GR_GR (ph_H1_b i) hr, this, PP_addU (RG_pot_b hF (by norm_num)) (pot_const_b _) (ph_H1_b i) hr, PP_const_b]
  --> ⊢ PP (RG_b 3).f (ph_b i) r + -Numerics.kap_b * ip (ph_b i) r - 1 / 2 * KK (ph_b i) r = …
  ring
lemma OV_EF_b (hF : Facts) (i : ℕ) {a : ℝ} (ha : 0 < a) (x y z : ℝ) : inner ℝ (OV_b i) (EF a (P3 x y z)) = Numerics.oF_b i a x y z := by
  rw [OV_b, inner_sub_left, real_inner_smul_left, (MG_ok_b hF i).E_EF ha, real_inner_comm, EF_GR ha _ (ph_H1_b i), ph_b, ga_ov (add_pos ha (ge_pos_b i)), Numerics.oF_b, ncou, nov, ndq]
  --> ⊢ ∑ i_1 ∈ range (MG_b i).n, (MG_b i).c i_1 * cou ((MG_b i).a i_1) a (‖(MG_b i).A i_1 - P3 x y z‖ ^ 2) - 1 / 2 * ov a (Numerics.ge_b i) (‖P3 x y z - GA_b i‖ ^ 2) = ∑ k ∈ range (Numerics.rn_b 3 + 1), Numerics.mc_b i k * cou (Numerics.ma_b i k) a (dq (Numerics.mx_b i k) (Numerics.my_b i k) (Numerics.mz_b i k) x y z) - ov a (Numerics.ge_b i) (dq x y z (Numerics.gx_b i) (Numerics.gy_b i) (Numerics.gz_b i)) / 2
  simp only [MG_b, GA_b, P3_d]
  ring
lemma oG_np_b (hF : Facts) {l : ℕ} (h : l < 7) (Z : ℕ → ℝ) (a b : ℕ) : PP (npot Z (NN tt_b) (RG_b l)) (ph_b a) (ph_b b) = Numerics.pK_b a b * (∑ k ∈ range 5, Z k * Numerics.att (Numerics.pE_b a b) (Numerics.pN_b a b Numerics.tv_b k) + Numerics.oG_b l a b) := by
  rw [ph_npot_b Z _ (RG_ok_b hF h)]
  --> ⊢ Numerics.pK_b a b * (∑ k ∈ range 5, Z k * Numerics.att (Numerics.pE_b a b) (Numerics.pN_b a b tt_b k) + ∑ i ∈ range (RG_b l).n, (RG_b l).c i * Numerics.ov ((RG_b l).a i) (Numerics.pE_b a b) (‖PC_b a b - (RG_b l).A i‖ ^ 2)) = …
  simp only [RG_b, pN_eq_b]
  --> ⊢ Numerics.pK_b a b * (… + ∑ i ∈ range (Numerics.rn_b l), Numerics.rc_b l i * Numerics.ov (Numerics.ra_b l i) (Numerics.pE_b a b) (Numerics.pN_b a b tt_b (Numerics.rk_b l i))) = …
  rfl
lemma oG_eq_b (hF : Facts) {l : ℕ} (h : l < 7) (a b : ℕ) : PP (RG_b l).f (ph_b a) (ph_b b) = Numerics.pK_b a b * Numerics.oG_b l a b := by
  simpa [PP, npot] using oG_np_b hF h 0 a b
lemma OV_OV_b (hF : Facts) (i j : ℕ) : inner ℝ (OV_b i) (OV_b j) = Numerics.oVV_b (max i j) (min i j) := by
  wlog h : j ≤ i
  --> this : Facts → ∀ (i j : ℕ), j ≤ i → inner ℝ (OV_b i) (OV_b j) = Numerics.oVV_b (max i j) (min i j)
  --> h : ¬j ≤ i
  · rw [real_inner_comm, this hF j i (by omega), max_comm, min_comm]
  --> h : j ≤ i
  rw [max_eq_left h, min_eq_right h, Numerics.oVV_b, if_pos h, oV2_eq_b hF, Numerics.oVf_b]
  --> ⊢ inner ℝ (OV_b i) (OV_b j) = ∑ k ∈ range (Numerics.rn_b 3 + 1), Numerics.mc_b j k * Numerics.oF_b i (Numerics.ma_b j k) (Numerics.mx_b j k) (Numerics.my_b j k) (Numerics.mz_b j k) - (Numerics.pK_b i j * Numerics.oG_b 3 i j - Numerics.kap_b * Numerics.gS_b i j - Numerics.kin (Numerics.ge_b i) (Numerics.ge_b j) (Numerics.gd_b i j) / 2) / 2
  conv_lhs => arg 3; rw [OV_b]
  --> ⊢ inner ℝ (OV_b i) ((MG_b j).E - (1 / 2) • GR (ph_b j)) = …
  rw [inner_sub_right, real_inner_smul_right, OV_GR_b hF i (ph_H1_b j), oG_eq_b hF (by norm_num), ph_ip_b, ph_KK_b, GS.E, inner_sum, one_div_mul_eq_div]
  --> ⊢ ∑ i_1 ∈ range (MG_b j).n, inner ℝ (OV_b i) ((MG_b j).c i_1 • EF ((MG_b j).a i_1) ((MG_b j).A i_1)) - … = ∑ k ∈ range (Numerics.rn_b 3 + 1), Numerics.mc_b j k * Numerics.oF_b i (Numerics.ma_b j k) (Numerics.mx_b j k) (Numerics.my_b j k) (Numerics.mz_b j k) - (Numerics.pK_b i j * Numerics.oG_b 3 i j - Numerics.kap_b * Numerics.gS_b i j - Numerics.kin (Numerics.ge_b i) (Numerics.ge_b j) (Numerics.gd_b i j) / 2) / 2
  congr 1
  --> ⊢ ∑ i_1 ∈ range (MG_b j).n, inner ℝ (OV_b i) ((MG_b j).c i_1 • EF ((MG_b j).a i_1) ((MG_b j).A i_1)) = ∑ k ∈ range (Numerics.rn_b 3 + 1), Numerics.mc_b j k * Numerics.oF_b i (Numerics.ma_b j k) (Numerics.mx_b j k) (Numerics.my_b j k) (Numerics.mz_b j k)
  refine sum_congr rfl fun k _ => ?_
  --> k : ℕ;  x✝ : k ∈ range (Numerics.rn_b 3 + 1)
  --> ⊢ inner ℝ (OV_b i) ((MG_b j).c k • EF ((MG_b j).a k) ((MG_b j).A k)) = …
  rw [real_inner_smul_right]
  --> ⊢ (MG_b j).c k * inner ℝ (OV_b i) (EF ((MG_b j).a k) ((MG_b j).A k)) = …
  exact congrArg _ (OV_EF_b hF i (ma_pos_b hF j k) _ _ _)
lemma oa_pos_b (hF : Facts) {k : ℕ} (h : k < Numerics.oN_b) : 0 < Numerics.oa_b k := by
  unfold Numerics.oa_b
  --> ⊢ 0 < if k < Numerics.gA_b then Numerics.ge_b k else Numerics.va_b (k - Numerics.gA_b)
  unfold Numerics.oN_b at h
  --> h : k < Numerics.gA_b + Numerics.vm_b
  split_ifs
  --> h✝ : k < Numerics.gA_b  ⊢ 0 < Numerics.ge_b k
  · exact ge_pos_b k
  --> h✝ : ¬k < Numerics.gA_b  ⊢ 0 < Numerics.va_b (k - Numerics.gA_b)
  · exact (CV_pos_b hF (by omega)).1
lemma OV_OE_b (hF : Facts) (i : ℕ) {k : ℕ} (h : k < Numerics.oN_b) : inner ℝ (OV_b i) (OE_b k) = Numerics.oEV_b k i := (OV_EF_b hF i (oa_pos_b hF h) _ _ _).trans (oEV_eq_b hF k i).symm
lemma OE_OV_b (hF : Facts) (i : ℕ) {k : ℕ} (h : k < Numerics.oN_b) : inner ℝ (OE_b k) (OV_b i) = Numerics.oEV_b k i := by
  rw [real_inner_comm, OV_OE_b hF i h]
lemma OE_OE_b (hF : Facts) {i j : ℕ} (hi : i < Numerics.oN_b) (hj : j < Numerics.oN_b) : inner ℝ (OE_b i) (OE_b j) = Numerics.oEE_b (max i j) (min i j) := by
  wlog h : j ≤ i
  --> this : Facts → ∀ {i j : ℕ}, i < Numerics.oN_b → j < Numerics.oN_b → j ≤ i → inner ℝ (OE_b i) (OE_b j) = Numerics.oEE_b (max i j) (min i j)
  --> h : ¬j ≤ i
  · rw [real_inner_comm, this hF hj hi (by omega), max_comm, min_comm]
  --> h : j ≤ i
  rw [max_eq_left h, min_eq_right h, Numerics.oEE_b, if_pos h, OE_b, OE_b, EF_EF (oa_pos_b hF hi) (oa_pos_b hF hj), P3_d, ncou, ndq]
lemma lt_oN_b {k : ℕ} (h : k ∈ range Numerics.gA_b) : k < Numerics.oN_b := (mem_range.1 h).trans_le (Nat.le_add_right _ _)
lemma OV_Oe_b (hF : Facts) (i l : ℕ) : inner ℝ (OV_b i) (Oe_b l) = Numerics.oVe_b i l := by
  rw [Oe_b, inner_sum]
  --> ⊢ ∑ i_1 ∈ range Numerics.gA_b, inner ℝ (OV_b i) (Numerics.oP_b l i_1 • OV_b i_1 + Numerics.oR_b l i_1 • OE_b i_1) = Numerics.oVe_b i l
  refine sum_congr rfl fun k hk => ?_
  --> k : ℕ;  hk : k ∈ range Numerics.gA_b
  --> ⊢ inner ℝ (OV_b i) (Numerics.oP_b l k • OV_b k + Numerics.oR_b l k • OE_b k) = Numerics.oP_b l k * Numerics.oVV_b (max i k) (min i k) + Numerics.oR_b l k * Numerics.oEV_b k i
  rw [inner_add_right, real_inner_smul_right, real_inner_smul_right, OV_OV_b hF, OV_OE_b hF i (lt_oN_b hk)]
lemma OE_Oe_b (hF : Facts) {i : ℕ} (h : i < Numerics.oN_b) (l : ℕ) : inner ℝ (OE_b i) (Oe_b l) = Numerics.oEe_b i l := by
  rw [Oe_b, inner_sum]
  --> ⊢ ∑ i_1 ∈ range Numerics.gA_b, inner ℝ (OE_b i) (Numerics.oP_b l i_1 • OV_b i_1 + Numerics.oR_b l i_1 • OE_b i_1) = Numerics.oEe_b i l
  refine sum_congr rfl fun k hk => ?_
  --> k : ℕ;  hk : k ∈ range Numerics.gA_b
  --> ⊢ inner ℝ (OE_b i) (Numerics.oP_b l k • OV_b k + Numerics.oR_b l k • OE_b k) = Numerics.oP_b l k * Numerics.oEV_b i k + Numerics.oR_b l k * Numerics.oEE_b (max i k) (min i k)
  rw [inner_add_right, real_inner_smul_right, real_inner_smul_right, OE_OV_b hF k h, OE_OE_b hF h (lt_oN_b hk)]
lemma OX_Oe_b (hF : Facts) {i : ℕ} (h : i < Numerics.oN_b) (l : ℕ) : inner ℝ (OX_b i) (Oe_b l) = Numerics.oXe_b i l := by
  unfold OX_b Numerics.oXe_b
  --> ⊢ inner ℝ (if i < Numerics.gA_b then OV_b i else OE_b i) (Oe_b l) = if i < Numerics.gA_b then Numerics.oVe_b i l else Numerics.oEe_b i l
  split_ifs
  --> h✝ : i < Numerics.gA_b  ⊢ inner ℝ (OV_b i) (Oe_b l) = Numerics.oVe_b i l
  exacts [OV_Oe_b hF i l, OE_Oe_b hF h l]
lemma oQ_eq_b (hF : Facts) {i j : ℕ} (hi : i < Numerics.oN_b) (hj : j < Numerics.oN_b) : (inner ℝ (OX_b i) (OX_b j) - ∑ l ∈ range Numerics.gA_b, inner ℝ (OX_b i) (Oe_b l) * inner ℝ (OX_b j) (Oe_b l)) / Numerics.oal_b = Numerics.oQ_b (max i j) (min i j) := by
  wlog h : j ≤ i
  --> this : Facts → ∀ {i j : ℕ}, i < Numerics.oN_b → j < Numerics.oN_b → j ≤ i → (inner ℝ (OX_b i) (OX_b j) - ∑ l ∈ range Numerics.gA_b, inner ℝ (OX_b i) (Oe_b l) * inner ℝ (OX_b j) (Oe_b l)) / Numerics.oal_b = Numerics.oQ_b (max i j) (min i j)
  --> h : ¬j ≤ i
  · rw [real_inner_comm, max_comm, min_comm, ← this hF hj hi (by omega)]
    --> ⊢ (inner ℝ (OX_b j) (OX_b i) - …) / Numerics.oal_b = (inner ℝ (OX_b j) (OX_b i) - ∑ l ∈ range Numerics.gA_b, inner ℝ (OX_b j) (Oe_b l) * inner ℝ (OX_b i) (Oe_b l)) / Numerics.oal_b
    simp only [mul_comm]
  --> h : j ≤ i
  rw [max_eq_left h, min_eq_right h, Numerics.oQ_b, if_pos h]
  --> ⊢ … = ((if i < Numerics.gA_b then Numerics.oVV_b i j else if j < Numerics.gA_b then Numerics.oEV_b i j else Numerics.oEE_b i j) - ∑ l ∈ range Numerics.gA_b, Numerics.oXe_b i l * Numerics.oXe_b j l) / Numerics.oal_b
  simp only [OX_Oe_b hF hi, OX_Oe_b hF hj]
  --> ⊢ (inner ℝ (OX_b i) (OX_b j) - ∑ x ∈ range Numerics.gA_b, Numerics.oXe_b i x * Numerics.oXe_b j x) / Numerics.oal_b = (… - ∑ x ∈ range Numerics.gA_b, Numerics.oXe_b i x * Numerics.oXe_b j x) / Numerics.oal_b
  congr 2
  --> ⊢ inner ℝ (OX_b i) (OX_b j) = if i < Numerics.gA_b then Numerics.oVV_b i j else …
  unfold OX_b
  --> ⊢ inner ℝ (if i < Numerics.gA_b then OV_b i else OE_b i) (if j < Numerics.gA_b then OV_b j else OE_b j) = …
  split_ifs
  --> h✝¹ : i < Numerics.gA_b;  h✝ : j < Numerics.gA_b  ⊢ inner ℝ (OV_b i) (OV_b j) = Numerics.oVV_b i j
  · rw [OV_OV_b hF, max_eq_left h, min_eq_right h]
  --> h✝¹ : i < Numerics.gA_b;  h✝ : ¬j < Numerics.gA_b  ⊢ inner ℝ (OV_b i) (OE_b j) = Numerics.oVV_b i j
  · omega
  --> h✝¹ : ¬i < Numerics.gA_b;  h✝ : j < Numerics.gA_b  ⊢ inner ℝ (OE_b i) (OV_b j) = Numerics.oEV_b i j
  · exact OE_OV_b hF j hi
  --> h✝¹ : ¬i < Numerics.gA_b;  h✝ : ¬j < Numerics.gA_b  ⊢ inner ℝ (OE_b i) (OE_b j) = Numerics.oEE_b i j
  · rw [OE_OE_b hF hi hj, max_eq_left h, min_eq_right h]
lemma UU_eq_b : UU_b = fun x => npot ZZ (NN tt_b) (RG_b 0) x + ∑ _i ∈ range 1, -2 * (RG_b 0).f x := by
  ext x
  --> x : Space  ⊢ UU_b x = npot ZZ (NN tt_b) (RG_b 0) x + ∑ _i ∈ range 1, -2 * (RG_b 0).f x
  simp only [UU_b, npot, sum_range_one]
  --> ⊢ ∑ k ∈ range 5, ZZ k * ‖x - NN tt_b k‖⁻¹ - (RG_b 0).f x = ∑ k ∈ range 5, ZZ k * ‖x - NN tt_b k‖⁻¹ + (RG_b 0).f x + -2 * (RG_b 0).f x
  ring
lemma UU_pot_b (hF : Facts) : Pot UU_b := by
  rw [UU_eq_b]
  --> ⊢ Pot fun x => npot ZZ (NN tt_b) (RG_b 0) x + ∑ _i ∈ range 1, -2 * (RG_b 0).f x
  exact (npot_pot _ _ (RG_ok_b hF (by norm_num))).add (Pot.sum _ _ fun _ _ => RG_pot_b hF (by norm_num))
lemma UU_ph_b (hF : Facts) (a b : ℕ) : PP UU_b (ph_b a) (ph_b b) = Numerics.pK_b a b * (∑ k ∈ range 5, ZZ k * Numerics.att (Numerics.pE_b a b) (Numerics.pN_b a b Numerics.tv_b k) - Numerics.oG_b 0 a b) := by
  have h : 0 < 7 := by norm_num
  rw [UU_eq_b, PP_addU (npot_pot _ _ (RG_ok_b hF h)) (Pot.sum _ _ fun _ _ => RG_pot_b hF h) (ph_H1_b a) (ph_H1_b b), PP_sumU _ _ (fun _ _ => RG_pot_b hF h) (ph_H1_b a) (ph_H1_b b), oG_np_b hF h, sum_range_one, oG_eq_b hF h]
  --> ⊢ Numerics.pK_b a b * (… + Numerics.oG_b 0 a b) + -2 * (Numerics.pK_b a b * Numerics.oG_b 0 a b) = Numerics.pK_b a b * (∑ k ∈ range 5, ZZ k * Numerics.att (Numerics.pE_b a b) (Numerics.pN_b a b Numerics.tv_b k) - Numerics.oG_b 0 a b)
  ring
lemma orb_ip_b (p : ℕ) {r : Space → ℝ} (hr : H1 r) : ip (orb_b p) r = ∑ a ∈ range Numerics.gn_b, Numerics.gC_b p a * ip (ph_b a) r :=
  ip_sum (range Numerics.gn_b) (Numerics.gC_b p) (f := ph_b) (fun a _ => (ph_H1_b a).n) hr.n.1
lemma orb_H1_b (p : ℕ) : H1 (orb_b p) := LC_H1 ph_H1_b _ _ _
lemma ob_b (hF : Facts) : OB orb_b Numerics.gM_b Numerics.oA_b UU_b Numerics.kap_b := by
  intro f hf
  --> f : Space → ℝ;  hf : H1 f
  --> ⊢ (QF (range Numerics.gM_b) Numerics.oA_b fun p => ip (orb_b p) f) ≤ KK f f / 2 - PP UU_b f f + Numerics.kap_b * ip f f
  obtain ⟨a0, a1, a2⟩ := (hF.2.2.2.2.2.2.2.2.2.2.2.2.2.2.2.2.2.2.2.2.2.2.2.2.2.2.2.2.2.2.2.2.2.2.2.2.2.2.2.2.2.2.2.1)
  --> a0 : 0 < Numerics.oal_b;  a1 : Numerics.gn_b ≤ Numerics.gA_b;  a2 : ∀ k < 5, 0 ≤ Numerics.eps_b k
  have h1 : 1 < 7 := by norm_num
  have p1 := npot_pot Numerics.e1_b (NN tt_b) (RG_ok_b hF h1)
  --> p1 : Pot (npot Numerics.e1_b (NN tt_b) (RG_b 1))
  have p2 := p1.add (pot_const_b (∑ k ∈ range 5, Numerics.gam_b k))
  --> p2 : Pot fun x => npot Numerics.e1_b (NN tt_b) (RG_b 1) x + ∑ k ∈ range 5, Numerics.gam_b k
  have cv : CV_b.ok := fun j hj => (CV_pos_b hF (mem_range.1 hj)).1
  refine le_trans (le_of_eq ?_) (one_body (n := Numerics.gA_b) (m := Numerics.vm_b) (M := Numerics.gM_b) (g := ph_b) (φ := orb_b) (ε := 0.000000000000000000000001) (d := fun i => cu (Numerics.oa_b i) / Numerics.vc_b (i - Numerics.gA_b)) (V := OX_b) (e := Oe_b) (A := Numerics.oA_b)
    (fun i _ => ph_H1_b i) (UU_pot_b hF) ((UU_pot_b hF).add p2) (RG_pot_b hF (l := 3) (by norm_num)) (U2 := cpot Numerics.eps_b (NN tt_b) CV_b) ((Pot.sum _ _ fun _ _ => pot_r2 _).add cv.nice.1.pot) a0 (by norm_num) ?_ (hpt_b hF) ?_ ?_ ?_ ?_ hf)
  --> ⊢ … = ∑ p ∈ range Numerics.gM_b, ∑ q ∈ range Numerics.gM_b, Numerics.oA_b p q * (ip (orb_b p) f * ip (orb_b q) f)
  · exact sum_congr rfl fun _ _ => sum_congr rfl fun _ _ => by ring
  --> ⊢ ∀ p < Numerics.gM_b, Nice (orb_b p) ∧ ∀ (r : Space → ℝ), H1 r → (∀ l < Numerics.gA_b, inner ℝ (Oe_b l) (GR r) = 0) → ip (orb_b p) r = 0
  · refine fun p _ => ⟨(orb_H1_b p).n, fun r hr h => ?_⟩
    --> p : ℕ;  x✝ : p < Numerics.gM_b;  r : Space → ℝ;  hr : H1 r
    --> h : ∀ l < Numerics.gA_b, inner ℝ (Oe_b l) (GR r) = 0
    have z l : l < Numerics.gn_b → ip (ph_b l) r = 0 := by
      induction l using Nat.strong_induction_on with
      | _ l ih =>
      --> ih : ∀ m < l, m < Numerics.gn_b → ip (ph_b m) r = 0
      intro hl
      --> hl : l < Numerics.gn_b
      obtain ⟨b0, b1⟩ := ((hF.2.2.2.2.2.2.2.2.2.2.2.2.2.2.2.2.2.2.2.2.2.2.2.2.2.2.2.2.2.2.2.2.2.2.2.2.2.2.2.2.2.2.2.2.1)) l hl
      --> b0 : 0 < |Numerics.oR_b l l|
      --> b1 : ∀ k < Numerics.gA_b, Numerics.oP_b l k = 0 ∧ (k ≤ l ∨ Numerics.oR_b l k = 0)
      have hl' := hl.trans_le a1
      --> hl' : l < Numerics.gA_b
      have e k (hk : k < Numerics.gA_b) : inner ℝ (Numerics.oP_b l k • OV_b k + Numerics.oR_b l k • OE_b k) (GR r) = Numerics.oR_b l k * ip (ph_b k) r := by
        rw [(b1 k hk).1, zero_smul, zero_add, real_inner_smul_left, OE_b, Numerics.oa_b, Numerics.ox_b, Numerics.oy_b, Numerics.oz_b]
        simp only [if_pos hk]
        --> ⊢ Numerics.oR_b l k * inner ℝ (EF (Numerics.ge_b k) (P3 (Numerics.gx_b k) (Numerics.gy_b k) (Numerics.gz_b k))) (GR r) = Numerics.oR_b l k * ip (ph_b k) r
        rw [EF_GR (ge_pos_b k) _ hr]
        --> ⊢ Numerics.oR_b l k * ∫ (x : Space), ga (Numerics.ge_b k) … x * r x = Numerics.oR_b l k * ip (ph_b k) r
        rfl
      have := h l hl'
      --> this : inner ℝ (Oe_b l) (GR r) = 0
      rw [Oe_b, sum_inner, sum_eq_single_of_mem l (mem_range.2 hl'), e l hl'] at this
      --> this : Numerics.oR_b l l * ip (ph_b l) r = 0
      · exact (mul_eq_zero.1 this).resolve_left (abs_pos.1 b0)
      --> this : ∑ i ∈ range Numerics.gA_b, inner ℝ (Numerics.oP_b l i • OV_b i + Numerics.oR_b l i • OE_b i) (GR r) = 0
      --> ⊢ ∀ b ∈ range Numerics.gA_b, b ≠ l → inner ℝ (Numerics.oP_b l b • OV_b b + Numerics.oR_b l b • OE_b b) (GR r) = 0
      · intro k hk n
        --> k : ℕ;  hk : k ∈ range Numerics.gA_b;  n : k ≠ l
        --> ⊢ inner ℝ (Numerics.oP_b l k • OV_b k + Numerics.oR_b l k • OE_b k) (GR r) = 0
        rw [e k (mem_range.1 hk)]
        --> ⊢ Numerics.oR_b l k * ip (ph_b k) r = 0
        rcases (b1 k (mem_range.1 hk)).2 with c | c
        --> c : k ≤ l
        · rw [ih k (by omega) (by omega), mul_zero]
        --> c : Numerics.oR_b l k = 0
        · rw [c, zero_mul]
    rw [orb_ip_b p hr]
    --> ⊢ ∑ a ∈ range Numerics.gn_b, Numerics.gC_b p a * ip (ph_b a) r = 0
    exact sum_eq_zero fun a ha => by rw [z a (mem_range.1 ha), mul_zero]
  --> ⊢ ∀ i < Numerics.gA_b, ∀ (r : Space → ℝ), H1 r → inner ℝ (OX_b i) (GR r) = PP (RG_b 3).f (ph_b i) r - Numerics.kap_b * ip (ph_b i) r - KK (ph_b i) r / 2
  · intro i hi r hr
    --> i : ℕ;  hi : i < Numerics.gA_b;  r : Space → ℝ;  hr : H1 r
    rw [OX_b, if_pos hi, OV_GR_b hF i hr]
  --> ⊢ ∀ (r : Space → ℝ), H1 r → PP (cpot Numerics.eps_b (NN tt_b) CV_b) r r ≤ (1 / 2 - Numerics.oal_b) * KK r r + ∑ j ∈ range Numerics.vm_b, inner ℝ (OX_b (Numerics.gA_b + j)) (GR r) ^ 2 / (cu (Numerics.oa_b (Numerics.gA_b + j)) / Numerics.vc_b (Numerics.gA_b + j - Numerics.gA_b))
  · intro r hr
    --> r : Space → ℝ;  hr : H1 r
    refine (cover (fun k hk => a2 k (mem_range.1 hk)) (NN tt_b) cv (fun j hj => (CV_pos_b hF (mem_range.1 hj)).2) (CV_eta_b hF) hr).trans (le_of_eq ?_)
    --> ⊢ (4 * ∑ k ∈ range 5, Numerics.eps_b k + Numerics.eta_b) * KK r r + ∑ j ∈ range CV_b.n, inner ℝ (EF (CV_b.a j) (CV_b.A j)) (GR r) ^ 2 / (cu (CV_b.a j) / CV_b.c j) = …
    congr 1
    --> ⊢ (4 * ∑ k ∈ range 5, Numerics.eps_b k + Numerics.eta_b) * KK r r = (1 / 2 - Numerics.oal_b) * KK r r
    · rw [Numerics.oal_b, sub_sub_cancel]
    --> ⊢ ∑ j ∈ range CV_b.n, inner ℝ (EF (CV_b.a j) (CV_b.A j)) (GR r) ^ 2 / (cu (CV_b.a j) / CV_b.c j) = ∑ j ∈ range Numerics.vm_b, inner ℝ (OX_b (Numerics.gA_b + j)) (GR r) ^ 2 / (cu (Numerics.oa_b (Numerics.gA_b + j)) / Numerics.vc_b (Numerics.gA_b + j - Numerics.gA_b))
    · refine sum_congr rfl fun j _ => ?_
      --> j : ℕ;  x✝ : j ∈ range Numerics.vm_b
      --> ⊢ inner ℝ (EF (CV_b.a j) (CV_b.A j)) (GR r) ^ 2 / (cu (CV_b.a j) / CV_b.c j) = inner ℝ (OX_b (Numerics.gA_b + j)) (GR r) ^ 2 / (cu (Numerics.oa_b (Numerics.gA_b + j)) / Numerics.vc_b (Numerics.gA_b + j - Numerics.gA_b))
      have : ¬ Numerics.gA_b + j < Numerics.gA_b := by omega
      simp only [OX_b, OE_b, Numerics.oa_b, Numerics.ox_b, Numerics.oy_b, Numerics.oz_b, if_neg this, Nat.add_sub_cancel_left, CV_b, VA_b]
  --> ⊢ Numerics.psd Numerics.gA_b fun i j => (if i = j then 1 else 0) - inner ℝ (Oe_b i) (Oe_b j)
  · refine psd_congr ((hF.2.2.2.2.2.2.2.2.2.2.2.2.2.2.2.2.2.2.2.2.2.2.2.2.2.2.2.2.2.2.2.2.2.2.2.2.2.2.2.2.2.2.2.2.2.1)) fun i _ j _ => ?_
    --> i : ℕ;  x✝¹ : i < Numerics.gA_b;  j : ℕ;  x✝ : j < Numerics.gA_b
    --> ⊢ ↑(if i = j then 1 else 0) - ∑ k ∈ range Numerics.gA_b, (Numerics.oP_b i k * Numerics.oVe_b k j + Numerics.oR_b i k * Numerics.oEe_b k j) = …
    congr 1
    --> ⊢ ↑(if i = j then 1 else 0) = if i = j then 1 else 0
    · split_ifs <;> simp
    --> ⊢ … = inner ℝ (Oe_b i) (Oe_b j)
    rw [Oe_b.eq_1 i]
    --> ⊢ … = inner ℝ (∑ k ∈ range Numerics.gA_b, (Numerics.oP_b i k • OV_b k + Numerics.oR_b i k • OE_b k)) (Oe_b j)
    rw [sum_inner]
    --> ⊢ … = ∑ i_1 ∈ range Numerics.gA_b, inner ℝ (Numerics.oP_b i i_1 • OV_b i_1 + Numerics.oR_b i i_1 • OE_b i_1) (Oe_b j)
    refine sum_congr rfl fun k hk => ?_
    --> k : ℕ;  hk : k ∈ range Numerics.gA_b
    --> ⊢ … + … = inner ℝ (Numerics.oP_b i k • OV_b k + Numerics.oR_b i k • OE_b k) (Oe_b j)
    rw [inner_add_left, real_inner_smul_left, real_inner_smul_left, OV_Oe_b hF, OE_Oe_b hF (lt_oN_b hk)]
  · refine psd_congr ((hF.2.2.2.2.2.2.2.2.2.2.2.2.2.2.2.2.2.2.2.2.2.2.2.2.2.2.2.2.2.2.2.2.2.2.2.2.2.2.2.2.2.2.2.2.2.2.1)) fun i hi j hj => ?_
    --> i : ℕ;  hi : i < Numerics.gA_b + Numerics.vm_b;  j : ℕ;  hj : j < Numerics.gA_b + Numerics.vm_b
    --> ⊢ (long)
    rw [oQ_eq_b hF hi hj]
    congr 3
    --> ⊢ Numerics.oH_b i j = KK (ph_b i) (ph_b j) / 2 - PP (fun x => UU_b x + (npot Numerics.e1_b (NN tt_b) (RG_b 1) x + ∑ k ∈ range 5, Numerics.gam_b k)) (ph_b i) (ph_b j) + Numerics.kap_b * ip (ph_b i) (ph_b j) - ∑ p ∈ range Numerics.gM_b, ∑ q ∈ range Numerics.gM_b, Numerics.oA_b p q * (ip (orb_b p) (ph_b i) * ip (orb_b q) (ph_b j)) - if i = j then 1e-24 else 0
    have s p a : ip (orb_b p) (ph_b a) = Numerics.oS_b p a := by
      simp only [orb_ip_b p (ph_H1_b a), ph_ip_b, Numerics.oS_b]
    have t : ∑ p ∈ range Numerics.gM_b, ∑ q ∈ range Numerics.gM_b, Numerics.oA_b p q * (Numerics.oS_b p i * Numerics.oS_b q j) = ∑ p ∈ range Numerics.gM_b, Numerics.oS_b p i * Numerics.oT_b p j := by
      simp only [Numerics.oT_b, mul_sum]
      --> ⊢ … = ∑ p ∈ range Numerics.gM_b, ∑ i_1 ∈ range Numerics.gM_b, Numerics.oS_b p i * (Numerics.oA_b p i_1 * Numerics.oS_b i_1 j)
      exact sum_congr rfl fun _ _ => sum_congr rfl fun _ _ => by ring
    simp only [s]
    --> ⊢ Numerics.oH_b i j = … - ∑ x ∈ range Numerics.gM_b, ∑ x_1 ∈ range Numerics.gM_b, Numerics.oA_b x x_1 * (Numerics.oS_b x i * Numerics.oS_b x_1 j) - if i = j then 1e-24 else 0
    rw [t, PP_addU (UU_pot_b hF) p2 (ph_H1_b i) (ph_H1_b j), PP_addU p1 (pot_const_b _) (ph_H1_b i) (ph_H1_b j), PP_const_b, UU_ph_b hF, oG_np_b hF h1, ph_ip_b, ph_KK_b, Numerics.oH_b, nZZ]
    simp only [add_mul, sum_add_distrib]
    ring

end
end

section
noncomputable section
open MeasureTheory Real Finset

def KR_b : Space × Space → ℝ := RK (Numerics.ka_b 5 + 0.000000000001) (Numerics.rn_b 5) (Numerics.rc_b 5) (Numerics.ra_b 5)

lemma KR_eq_b (x y : Space) : KR_b (x, y) = Numerics.ka_b 5 + Numerics.rm_b 5 5 0 (‖x - y‖ ^ 2) + 0.000000000001 := by
  have : ∑ k ∈ range (Numerics.rn_b 5), Numerics.rc_b 5 k * ga (Numerics.ra_b 5 k) x y = Numerics.rm_b 5 5 0 (‖x - y‖ ^ 2) := by
    unfold Numerics.rm_b
    --> ⊢ … = ∑ j ∈ range (Numerics.rn_b 5), if Numerics.rk_b 5 j = 5 then Numerics.mo 0 (Numerics.rc_b 5 j) (Numerics.ra_b 5 j) * rexp (-Numerics.ra_b 5 j * ‖x - y‖ ^ 2) else 0
    refine sum_congr rfl fun k _ => ?_
    --> k : ℕ;  x✝ : k ∈ range (Numerics.rn_b 5)
    --> ⊢ … = if Numerics.rk_b 5 k = 5 then Numerics.mo 0 (Numerics.rc_b 5 k) (Numerics.ra_b 5 k) * rexp (-Numerics.ra_b 5 k * ‖x - y‖ ^ 2) else 0
    simp [Numerics.rk_b, Numerics.mo, ga, norm_sub_rev x y]
  unfold KR_b RK
  --> ⊢ Numerics.ka_b 5 + 1e-12 + ∑ k ∈ range (Numerics.rn_b 5), Numerics.rc_b 5 k * ga (Numerics.ra_b 5 k) (x, y).1 (x, y).2 = …
  rw [this]; /-> ⊢ Numerics.ka_b 5 + 1e-12 + Numerics.rm_b 5 5 0 (‖x - y‖ ^ 2) = … -/ ring

lemma KR_pos_b (hF : Facts) (z : Space × Space) : 0.000000000001 ≤ KR_b z := by
  obtain ⟨x, y⟩ := z
  --> x y : Space  ⊢ 1e-12 ≤ KR_b (x, y)
  by_cases h : x = y
  --> h : x = y
  · subst h
    --> ⊢ 1e-12 ≤ KR_b (x, x)
    have := (hF.2.2.2.2.2.2.2.2.2.2.2.2.2.2.2.2.2.2.2.2.2.2.2.2.2.2.2.2.2.2.2.2.2.2.2.2.2.2.2.2.2.2.2.2.2.2.2.2.2.2.1)
    --> this : 0 ≤ Numerics.ka_b 5 + ∑ k ∈ range (Numerics.rn_b 5), Numerics.rc_b 5 k
    simp only [KR_b, RK, ga, sub_self, norm_zero, ne_eq, OfNat.ofNat_ne_zero, not_false_eq_true, zero_pow, mul_zero, exp_zero, mul_one]
    --> ⊢ 1e-12 ≤ Numerics.ka_b 5 + 1e-12 + ∑ x ∈ range (Numerics.rn_b 5), Numerics.rc_b 5 x
    linarith
  --> h : ¬x = y
  · rw [KR_eq_b]
    --> ⊢ 1e-12 ≤ Numerics.ka_b 5 + Numerics.rm_b 5 5 0 (‖x - y‖ ^ 2) + 1e-12
    have := (kern_b hF (norm_pos_iff.2 (sub_ne_zero.2 h))).1
    --> this : 0 < Numerics.ka_b 5 + Numerics.rm_b 5 5 0 (‖x - y‖ ^ 2)
    linarith

lemma KR_HI_b (hF : Facts) (a b c d : ℕ) :
    HI (fun z => KR_b z * (ph_b a z.1 * ph_b b z.1 * (ph_b c z.2 * ph_b d z.2))) (Numerics.er_b a b c d) := by
  have ok : ∀ k ∈ range (Numerics.rn_b 5), 0 < Numerics.ra_b 5 k := RG_ok_b hF (l := 5) (by norm_num)
  obtain ⟨h1, h2⟩ := RK_HI (Numerics.ka_b 5 + 0.000000000001) (Numerics.rc_b 5) ok (pE_pos_b a b) (pE_pos_b c d) (PC_b a b) (PC_b c d)
  --> h1 : Integrable (fun z => RK (Numerics.ka_b 5 + 1e-12) (Numerics.rn_b 5) (Numerics.rc_b 5) (Numerics.ra_b 5) z * (ga (Numerics.pE_b a b) (PC_b a b) z.1 * ga (Numerics.pE_b c d) (PC_b c d) z.2)) volume
  have e : (fun z : Space × Space => KR_b z * (ph_b a z.1 * ph_b b z.1 * (ph_b c z.2 * ph_b d z.2))) =
      fun z => (Numerics.pK_b a b * Numerics.pK_b c d) * (KR_b z * (ga (Numerics.pE_b a b) (PC_b a b) z.1 * ga (Numerics.pE_b c d) (PC_b c d) z.2)) := by
    funext z; rw [ph_mul_b, ph_mul_b]; /-> z : Space × Space  ⊢ KR_b z * (Numerics.pK_b a b * … * (Numerics.pK_b c d * …)) = Numerics.pK_b a b * Numerics.pK_b c d * (KR_b z * (ga (Numerics.pE_b a b) (PC_b a b) z.1 * ga (Numerics.pE_b c d) (PC_b c d) z.2)) -/ ring
  have s : ∀ a b, Numerics.gS_b a b = Numerics.pK_b a b * cu (Numerics.pE_b a b) := fun a b => by
    --> h1 : Integrable (fun z => … * (ga (Numerics.pE_b a✝ b✝) (PC_b a✝ b✝) z.1 * …)) volume
    --> e : (fun z => KR_b z * (ph_b a✝ z.1 * ph_b b✝ z.1 * (ph_b c z.2 * ph_b d z.2))) = fun z => Numerics.pK_b a✝ b✝ * Numerics.pK_b c d * (KR_b z * (ga (Numerics.pE_b a✝ b✝) (PC_b a✝ b✝) z.1 * …))
    --> ⊢ Numerics.gS_b a b = Numerics.pK_b a b * cu (Numerics.pE_b a b)
    unfold Numerics.gS_b Numerics.pK_b Numerics.pE_b; rw [nov]; /-> ⊢ ov (Numerics.ge_b a) (Numerics.ge_b b) (Numerics.gd_b a b) = rexp (-(Numerics.ge_b a * Numerics.ge_b b / (Numerics.ge_b a + Numerics.ge_b b)) * Numerics.gd_b a b) * cu (Numerics.ge_b a + Numerics.ge_b b) -/ rfl
  have g : Numerics.gker = gker := by funext a u x; /-> h1 : Integrable (fun z => … * (ga (Numerics.pE_b a✝ b) (PC_b a✝ b) z.1 * …)) volume;  e : (fun z => KR_b z * (ph_b a✝ z.1 * ph_b b z.1 * (ph_b c z.2 * ph_b d z.2))) = fun z => Numerics.pK_b a✝ b * Numerics.pK_b c d * (KR_b z * (ga (Numerics.pE_b a✝ b) (PC_b a✝ b) z.1 * …));  a u x : ℝ  ⊢ Numerics.gker a u x = gker a u x -/ rfl
  rw [e]
  --> ⊢ HI (fun z => Numerics.pK_b a b * Numerics.pK_b c d * (KR_b z * (ga (Numerics.pE_b a b) (PC_b a b) z.1 * ga (Numerics.pE_b c d) (PC_b c d) z.2))) (Numerics.er_b a b c d)
  refine ⟨h1.const_mul _, ?_⟩
  --> ⊢ ∫ (x : Space × Space), … * (KR_b x * (ga (Numerics.pE_b a b) (PC_b a b) x.1 * ga (Numerics.pE_b c d) (PC_b c d) x.2)) = Numerics.er_b a b c d
  rw [integral_const_mul]
  --> ⊢ … * ∫ (a_1 : Space × Space), KR_b a_1 * (ga (Numerics.pE_b a b) (PC_b a b) a_1.1 * ga (Numerics.pE_b c d) (PC_b c d) a_1.2) = Numerics.er_b a b c d
  unfold KR_b
  --> ⊢ … * ∫ (a_1 : Space × Space), RK (Numerics.ka_b 5 + 1e-12) (Numerics.rn_b 5) (Numerics.rc_b 5) (Numerics.ra_b 5) a_1 * … = Numerics.er_b a b c d
  rw [h2, pD_eq_b]
  --> ⊢ … * (cu (Numerics.pE_b a b) * cu (Numerics.pE_b c d) * (Numerics.ka_b 5 + 1e-12 + ∑ k ∈ range (Numerics.rn_b 5), Numerics.rc_b 5 k * gker (Numerics.ra_b 5 k) (1 / Numerics.pE_b a b + 1 / Numerics.pE_b c d) (Numerics.pD_b a b c d))) = Numerics.er_b a b c d
  simp only [Numerics.er_b, s, g]
  --> ⊢ … = Numerics.pK_b a b * cu (Numerics.pE_b a b) * (Numerics.pK_b c d * cu (Numerics.pE_b c d)) * (Numerics.ka_b 5 + 1e-12 + ∑ k ∈ range (Numerics.rn_b 5), Numerics.rc_b 5 k * gker (Numerics.ra_b 5 k) (1 / Numerics.pE_b a b + 1 / Numerics.pE_b c d) (Numerics.pD_b a b c d))
  ring

lemma lower_b (hF : Facts) : LB Numerics.tv_b Numerics.fL_b := by
  have ok : ∀ k ∈ range (Numerics.rn_b 5), 0 < Numerics.ra_b 5 k := RG_ok_b hF (l := 5) (by norm_num)
  have sy : ∀ x y, KR_b (x, y) = KR_b (y, x) := RK_sym _ _ _ _
  rw [tv_eq_b]
  --> ⊢ LB tt_b Numerics.fL_b
  refine lower_gen (φ := orb_b) (fun p => (orb_H1_b p).n) (UU_pot_b hF) (RG_ok_b hF (l := 0) (by norm_num)) (fun x => rfl)
    (ob_b hF) (orb_on_b hF) (R := KR_b) (RK_bd _ _ ok) sy (δ := 0.000000000001) (by norm_num) (KR_pos_b hF)
    (inv_b hF ?_) (sos_b hF (orb_on_b hF) fun p q => ip_comm _ _)
    (w := fun x y => ∑ m ∈ range 8, Numerics.wn_b m * (cu (Numerics.wa_b m + Numerics.wa_b m) * exp (-(Numerics.wa_b m * Numerics.wa_b m / (Numerics.wa_b m + Numerics.wa_b m)) * ‖x - y‖ ^ 2)))
    (c := Numerics.gam_b 5) (s := SC Numerics.wn_b Numerics.wa_b Numerics.hc_b Numerics.hb_b fun l k => ‖NN tt_b l - NN tt_b k‖ ^ 2) ?_ ?_ ?_
  --> ⊢ ∀ (a b c d : ℕ), a < Numerics.gM_b → b < Numerics.gM_b → c < Numerics.gM_b → d < Numerics.gM_b → RM KR_b orb_b (a, b) (c, d) = Numerics.zK_b a b c d
  · intro a b c d ha hb hc hd
    --> a b c d : ℕ;  ha : a < Numerics.gM_b;  hb : b < Numerics.gM_b;  hc : c < Numerics.gM_b
    --> hd : d < Numerics.gM_b
    obtain ⟨_, h⟩ := t4_HI_b hF sy (KR_HI_b hF) ha hc hb hd
    --> i✝ : Integrable (fun z => KR_b z * (orb_b a z.1 * orb_b c z.1 * (orb_b b z.2 * orb_b d z.2))) volume
    --> h : ∫ (x : Space × Space), KR_b x * (orb_b a x.1 * orb_b c x.1 * (orb_b b x.2 * orb_b d x.2)) = Numerics.t4_b (Numerics.ix b d) (Numerics.ix a c)
    unfold RM Numerics.zK_b
    --> ⊢ ∫ (z : Space × Space), KR_b z * (orb_b (a, b).1 z.1 * orb_b (a, b).2 z.2 * (orb_b (c, d).1 z.1 * orb_b (c, d).2 z.2)) = Numerics.t4_b (Numerics.ix b d) (Numerics.ix a c)
    rw [← h]
    --> ⊢ … = ∫ (x : Space × Space), KR_b x * (orb_b a x.1 * orb_b c x.1 * (orb_b b x.2 * orb_b d x.2))
    congr 1; funext z; /-> z : Space × Space  ⊢ … = KR_b z * (orb_b a z.1 * orb_b c z.1 * (orb_b b z.2 * orb_b d z.2)) -/ ring
  --> ⊢ ∀ (x y : Space), x ≠ y → 1 / KR_b (x, y) ≤ 1 / ‖x - y‖ + Numerics.gam_b 5 - ∑ m ∈ range 8, Numerics.wn_b m * (cu (Numerics.wa_b m + Numerics.wa_b m) * rexp (-(Numerics.wa_b m * Numerics.wa_b m / (Numerics.wa_b m + Numerics.wa_b m)) * ‖x - y‖ ^ 2))
  · intro x y h
    --> x y : Space;  h : x ≠ y
    obtain ⟨h1, h2⟩ := kern_b hF (norm_pos_iff.2 (sub_ne_zero.2 h))
    --> h1 : 0 < Numerics.ka_b 5 + Numerics.rm_b 5 5 0 (‖x - y‖ ^ 2)
    --> h2 : 1 / (Numerics.ka_b 5 + Numerics.rm_b 5 5 0 (‖x - y‖ ^ 2)) ≤ 1 / ‖x - y‖ + Numerics.gam_b 5 + Numerics.rm_b 4 5 0 (‖x - y‖ ^ 2)
    have e : Numerics.rm_b 4 5 0 (‖x - y‖ ^ 2) = -∑ m ∈ range 8, Numerics.wn_b m * (cu (Numerics.wa_b m + Numerics.wa_b m) * exp (-(Numerics.wa_b m * Numerics.wa_b m / (Numerics.wa_b m + Numerics.wa_b m)) * ‖x - y‖ ^ 2)) := by
      have n : Numerics.rn_b 4 = 8 := by simp [Numerics.rn_b]
      rw [Numerics.rm_b, n, ← sum_neg_distrib]
      --> ⊢ (∑ j ∈ range 8, if Numerics.rk_b 4 j = 5 then Numerics.mo 0 (Numerics.rc_b 4 j) (Numerics.ra_b 4 j) * rexp (-Numerics.ra_b 4 j * ‖x - y‖ ^ 2) else 0) = ∑ x_1 ∈ range 8, -(Numerics.wn_b x_1 * (cu (Numerics.wa_b x_1 + Numerics.wa_b x_1) * rexp (-(Numerics.wa_b x_1 * Numerics.wa_b x_1 / (Numerics.wa_b x_1 + Numerics.wa_b x_1)) * ‖x - y‖ ^ 2)))
      refine sum_congr rfl fun k _ => ?_
      --> k : ℕ;  x✝ : k ∈ range 8
      --> ⊢ (if Numerics.rk_b 4 k = 5 then Numerics.mo 0 (Numerics.rc_b 4 k) (Numerics.ra_b 4 k) * rexp (-Numerics.ra_b 4 k * ‖x - y‖ ^ 2) else 0) = -(Numerics.wn_b k * (cu (Numerics.wa_b k + Numerics.wa_b k) * rexp (-(Numerics.wa_b k * Numerics.wa_b k / (Numerics.wa_b k + Numerics.wa_b k)) * ‖x - y‖ ^ 2)))
      have a : Numerics.rc_b 4 k = -Numerics.wn_b k * cu (Numerics.wa_b k + Numerics.wa_b k) := by rw [Numerics.rc_b, if_neg (by norm_num), if_pos rfl, ncu]
      have b : Numerics.ra_b 4 k = Numerics.wa_b k * Numerics.wa_b k / (Numerics.wa_b k + Numerics.wa_b k) := by rw [Numerics.ra_b, if_neg (by norm_num), if_pos rfl]
      have c : Numerics.rk_b 4 k = 5 := by simp [Numerics.rk_b]
      rw [if_pos c, Numerics.mo, if_pos rfl, a, b]; /-> ⊢ -Numerics.wn_b k * … * … = -(Numerics.wn_b k * (cu (Numerics.wa_b k + Numerics.wa_b k) * rexp (-(Numerics.wa_b k * Numerics.wa_b k / (Numerics.wa_b k + Numerics.wa_b k)) * ‖x - y‖ ^ 2))) -/ ring
    rw [KR_eq_b]
    --> ⊢ 1 / (Numerics.ka_b 5 + Numerics.rm_b 5 5 0 (‖x - y‖ ^ 2) + 1e-12) ≤ …
    refine (one_div_le_one_div_of_le h1 (by linarith)).trans (h2.trans_eq ?_)
    --> ⊢ 1 / ‖x - y‖ + Numerics.gam_b 5 + Numerics.rm_b 4 5 0 (‖x - y‖ ^ 2) = …
    rw [e]; /-> ⊢ 1 / ‖x - y‖ + Numerics.gam_b 5 + -… = 1 / ‖x - y‖ + Numerics.gam_b 5 - ∑ m ∈ range 8, Numerics.wn_b m * (cu (Numerics.wa_b m + Numerics.wa_b m) * rexp (-(Numerics.wa_b m * Numerics.wa_b m / (Numerics.wa_b m + Numerics.wa_b m)) * ‖x - y‖ ^ 2)) -/ ring
  --> ⊢ ∀ (x : Cf 11), (∑ i, (RG_b 0).f (x i) - SC Numerics.wn_b Numerics.wa_b Numerics.hc_b Numerics.hb_b fun l k => ‖NN tt_b l - NN tt_b k‖ ^ 2) ≤ ∑ i, ∑ j < i, ∑ m ∈ range 8, Numerics.wn_b m * (cu (Numerics.wa_b m + Numerics.wa_b m) * rexp (-(Numerics.wa_b m * Numerics.wa_b m / (Numerics.wa_b m + Numerics.wa_b m)) * ‖x i - x j‖ ^ 2))
  · intro x
    --> x : Cf 11
    refine le_trans (le_of_eq ?_) (screen8 Numerics.hc_b (NN tt_b) ((hF.2.2.2.2.2.2.2.2.2.2.2.2.2.2.2.2.2.2.2.2.2.2.2.2.2.2.2.2.2.2.2.2.2.1)) x)
    --> ⊢ … = ∑ i, ∑ j ∈ range 40, Numerics.wn_b (j / 5) * Numerics.hc_b j * cu (Numerics.wa_b (j / 5) + Numerics.hb_b j) * ga (Numerics.wa_b (j / 5) * Numerics.hb_b j / (Numerics.wa_b (j / 5) + Numerics.hb_b j)) (NN tt_b (j % 5)) (x i) - SC Numerics.wn_b Numerics.wa_b Numerics.hc_b Numerics.hb_b fun l k => ‖NN tt_b l - NN tt_b k‖ ^ 2
    refine congrArg₂ (fun a b : ℝ => a - b) (sum_congr rfl fun i _ => ?_) rfl
    --> i : Fin 11;  x✝ : i ∈ univ  ⊢ (RG_b 0).f (x i) = …
    have n : Numerics.rn_b 0 = 40 := by simp [Numerics.rn_b]
    show ∑ j ∈ range (Numerics.rn_b 0), Numerics.rc_b 0 j * ga (Numerics.ra_b 0 j) (NN tt_b (Numerics.rk_b 0 j)) (x i) = _
    --> ⊢ ∑ j ∈ range (Numerics.rn_b 0), Numerics.rc_b 0 j * ga (Numerics.ra_b 0 j) (NN tt_b (Numerics.rk_b 0 j)) (x i) = …
    rw [n]
    --> ⊢ ∑ j ∈ range 40, … = …
    refine sum_congr rfl fun k _ => ?_
    --> k : ℕ;  x✝ : k ∈ range 40
    --> ⊢ Numerics.rc_b 0 k * ga (Numerics.ra_b 0 k) (NN tt_b (Numerics.rk_b 0 k)) (x i) = Numerics.wn_b (k / 5) * Numerics.hc_b k * cu (Numerics.wa_b (k / 5) + Numerics.hb_b k) * ga (Numerics.wa_b (k / 5) * Numerics.hb_b k / (Numerics.wa_b (k / 5) + Numerics.hb_b k)) (NN tt_b (k % 5)) (x i)
    have c : Numerics.rk_b 0 k = k % 5 := by simp [Numerics.rk_b]
    rw [c, Numerics.rc_b, if_pos rfl, Numerics.ra_b, if_pos rfl, ncu]
  --> ⊢ Numerics.fL_b ≤ Numerics.zE_b + (EN tt_b - 11 * Numerics.kap_b - 55 * Numerics.gam_b 5 - SC Numerics.wn_b Numerics.wa_b Numerics.hc_b Numerics.hb_b fun l k => ‖NN tt_b l - NN tt_b k‖ ^ 2)
  · have d : ∀ l k, ‖NN tt_b l - NN tt_b k‖ ^ 2 = Numerics.fD_b l k := fun l k => by
      --> l k : ℕ  ⊢ ‖NN tt_b l - NN tt_b k‖ ^ 2 = Numerics.fD_b l k
      rw [P3_NN, P3_NN, P3_d, Numerics.fD_b, ndq, nNX, nNZ, tv_eq_b]
    refine le_of_eq ?_
    --> ⊢ Numerics.fL_b = …
    simp only [d]
    --> ⊢ Numerics.fL_b = Numerics.zE_b + (… - SC Numerics.wn_b Numerics.wa_b Numerics.hc_b Numerics.hb_b fun l k => Numerics.fD_b l k)
    unfold Numerics.fL_b SC Numerics.fS_b
    rw [nEN, nov, ncu, tv_eq_b]

end
end

section
noncomputable section
open MeasureTheory Real

theorem main : Facts → Claim (0.5647) ∧ ¬Claim (2.200000000001) := by
  intro hF
  --> hF : Facts
  obtain ⟨h1, h2, h3, h4⟩ := (hF.2.2.2.2.2.2.2.2.2.2.2.2.2.2.2.2.2.2.2.2.2.2.2.2.2.2.2.2.2.2.2.2.2.2.2.2.2.2.2.2.2.2.2.2.2.2.2.2.2.2.2.2.2.2.2.2.2.2.2.2.2.1)
  --> h1 : Numerics.tN_a = 400;  h2 : (1 - Numerics.xua) * Numerics.tv_a ≤ 0.4
  --> h3 : 0.401 ≤ (1 + Numerics.xua) * Numerics.tv_a
  --> h4 : (1 - Numerics.xub) * Numerics.tv_b ≤ (1 + Numerics.xua) * Numerics.tv_a
  have h5 := (hF.2.2.2.2.2.2.2.2.2.2.2.2.2.2.2.2.2.2.2.2.2.2.2.2.2.2.2.2.2.2.2.2.2.2.2.2.2.2.2.2.2.2.2.2.2.2.2.2.2.2.2.2.2.2.2.2.2.2.2.2.2.2.1)
  --> h5 : 0.5647 ≤ (1 + Numerics.xub) * Numerics.tv_b
  have h6 : Numerics.tv_a = 0.4 := by rw [tv_eq_a, tt_a, h1]; /-> ⊢ ↑400 / 1000 = 0.4 -/ norm_num
  refine final (upper hF) (fun t a b => ?_) (by norm_num)
  --> t : ℝ;  a : 0.4 ≤ t;  b : t < 0.5647  ⊢ Excl t
  by_cases h : t ≤ (1 + Numerics.xua) * Numerics.tv_a
  --> h : t ≤ (1 + Numerics.xua) * Numerics.tv_a
  · exact excl (upper hF) (lower_a hF) Numerics.xua ((hF.2.2.2.2.2.2.2.2.2.2.2.2.2.2.2.2.2.2.2.2.2.2.2.2.2.2.2.2.2.2.2.2.2.2.2.2.2.2.2.2.2.2.2.2.2.2.2.2.2.2.2.2.2.2.2.2.2.2.2.1)) ⟨a, by linarith, by linarith, h⟩ (Or.inl (by linarith))
  --> h : ¬t ≤ (1 + Numerics.xua) * Numerics.tv_a
  · exact excl (upper hF) (lower_b hF) Numerics.xub ((hF.2.2.2.2.2.2.2.2.2.2.2.2.2.2.2.2.2.2.2.2.2.2.2.2.2.2.2.2.2.2.2.2.2.2.2.2.2.2.2.2.2.2.2.2.2.2.2.2.2.2.2.2.2.2.2.2.2.2.2.2.1)) ⟨a, by linarith, by linarith, by linarith⟩ (Or.inr (by linarith))

end
end
```
